# Semidefinite relaxation of the maximum cut of a sparse random graph: bounds proved in Lean

## Problem

A random graph has n vertices and 2n independent edges, each with two ends chosen independently and uniformly, so its mean degree is 4. Give each vertex i a unit vector v(i) in n dimensions, so as to maximise the sum over the edges (i,j) of (1 − v(i)·v(j)) / 2 (the Goemans–Williamson relaxation of the maximum cut). The number is the limit superior, as n goes to infinity, of the expected maximum, divided by n.

## Result

The exact value is between 1.8395867995827342679 and 1.83958679958273426875. The gap is 4.6e-19 of its size.

## The claim in Lean 4

```lean
import Mathlib

namespace Problem

noncomputable section

open scoped BigOperators

abbrev Edges (n : ℕ) := Fin (2 * n) → Fin n × Fin n

def cut {n : ℕ} (G : Edges n) (v : Fin n → Fin n → ℝ) : ℝ :=
  ∑ e, (1 - ∑ k, v (G e).1 k * v (G e).2 k) / 2

def best {n : ℕ} (G : Edges n) : ℝ := sSup (cut G '' {v | ∀ i, ∑ k, v i k ^ 2 = 1})

def meanBest (n : ℕ) : ℝ := 𝔼 G : Edges n, best G

end

end Problem

noncomputable def value : ℝ :=
  Filter.limsup (fun n : ℕ => Problem.meanBest n / (n : ℝ)) Filter.atTop

def Lower (b : ℝ) : Prop := b ≤ value

def Upper (b : ℝ) : Prop := value ≤ b
```

## Numerical facts for the lower bound

These assertions were checked in ball arithmetic. The proof assumes them, as the proposition `Facts` about exact real numbers, with their definitions in the namespace `Numerics`. A body of `...` stands for an array in the certificate.

```python
# ---- Fixed point: a Nat a stands for a / 2^60 (unsigned) or for a / 2^60 - 1 (signed)
def mh(a: Nat, b: Nat) -> Nat:
    return a // 1073741824 * (b // 1073741824) + (a // 1073741824 * (b % 1073741824) + a % 1073741824 * (b // 1073741824)) // 1073741824
def fma(c: Nat, a: Nat, b: Nat) -> Nat:
    return a // 1073741824 * (b // 1073741824) + (a // 1073741824 * (b % 1073741824) + a % 1073741824 * (b // 1073741824)) // 1073741824 + c + 1152921504606846976 - (a + b)
def bs(t: Real, a: Nat, m: Nat) -> Nat:
    return a if m == 0 else bs(t, a + 2 ** (m - 1) if a + 2 ** (m - 1) <= t else a, m - 1)
def wid(t: Real) -> Nat:
    return 0 if t < 1 else (10 if t < 1024 else 16 if t < 65536 else 22) if t < 4194304 else 28 if t < 268435456 else 36 if t < 68719476736 else 48 if t < 281474976710656 else 64
def flo(t: Real) -> Nat:
    return bs(t, 0, wid(t))
def ufx(x: Real) -> Nat:
    return flo(x * 1152921504606846976 + 0.3)
def sfx(x: Real) -> Nat:
    return 1152921504606846976 + ufx(x) - ufx(-x)
def adif(a: Nat, b: Nat) -> Nat:
    return a - b + (b - a)
# ---- Poisson weights, panels and levels
def edge(i: Nat) -> Real: ...
def lD(i: Nat, c: Nat) -> Real: ...
def wD(i: Nat, j: Nat, k: Nat) -> Real: ...
def nw(i: Nat) -> Nat: ...
def lvD(e: Nat, l: Nat, i: Nat) -> Nat: ...
def KK(e: Nat, l: Nat, i: Nat) -> Nat: ...
def KX(n: Nat, i: Nat) -> Nat: ...
def bI(l: Nat, i: Nat) -> Real: ...
def njD(d: Nat, i: Nat) -> Nat: ...
def nj(d: Nat, i: Nat) -> Nat:
    return min(njD(d, i), 6 if d == 0 else 7)
@table(37)
def poi(N: Nat) -> Real:
    return exp(-4) * real(4) ** N / factorial(N)
q0 = 0.019827401281778414109777161846615944869
eps = 1e-44
RES = 3.4e-21
ERR = 4.2e-19
TOL = 1e-20
PHI = 3.358347198330937073309891
half = 1 / 2
@table(2, 37)
def coef(o: Nat, j: Nat) -> Real:
    return sum(poi(N) * (q0 ** (N - j) * choose(N, j)) for N in range(36 + o))
assert abs(q0 - coef(0, 0)) <= 1e-30 and abs(4 * q0 - coef(1, 1)) <= 1e-30 # fQ
@table(59)
def rc(i: Nat) -> Real:
    return (edge(i) + edge(i + 1)) / 2
@table(59)
def rh(i: Nat) -> Real:
    return (edge(i + 1) - edge(i)) / 2
@table(59)
def xa(i: Nat) -> Real:
    return 1 / 8 if i < 3 else rc(i)
@table(59)
def xb(i: Nat) -> Real:
    return 0 if i < 3 else rh(i)
assert edge(0) == 0 and edge(57) == 11 and edge(59) == 12 and all(nw(i + 57) == 0 and lD(i + 57, 1) == 0 and lD(i + 57, 0) <= 101 for i in range(2)) # fEdge
assert all(0 <= edge(i) and edge(i) < edge(i + 1) and (edge(i + 1) <= 1 / 8 if i < 3 else 1 / 8 <= edge(i)) and (nw(i) + 24 <= lD(i, 0) - lD(i, 1) if i < 23 else 1 <= edge(i)) and 0 <= lD(i, 1) and 1 <= lD(i, 0) - lD(i, 1) and nw(i) <= 2048 for i in range(59)) # fPan
@table(59, 59)
def near(i: Nat, k: Nat) -> Nat:
    return 1 if edge(k) < edge(i + 1) + 1 and edge(i) < edge(k + 1) + 1 else 0
@table(59, 6, 2048)
def wt(i: Nat, j: Nat, k: Nat) -> Real:
    return ((1 - q0 if j == 0 else 0) - sum(wD(i, j, n) if n < nw(i) else 0 for n in range(2048)) if k == 0 and i < 23 else 0) + (wD(i, j, k) if k < nw(i) else 0)
@table(59, 6)
def mom(i: Nat, j: Nat) -> Real:
    return sum(wt(i, j, k) * (real(k) + 12) for k in range(2048))
assert all(sum(abs(wt(i, j, k)) for j in range(6) for k in range(2048)) <= 1 for i in range(59)) # fV
assert all(j < nj(0, i) or all(wt(i, j, k) == 0 for k in range(2048)) for i in range(59) for j in range(6)) # fZ
def lmd(l: Nat) -> Nat:
    return 0 if l == 0 else 1 if l < 6 else 2
def lix(l: Nat) -> Nat:
    return l - 1 if l < 6 else l - 5
def nlo(n: Nat) -> Nat:
    return 1 if n == 0 else 37 if n == 5 else 2 ** (n - 1) + 1
def sn(n: Nat) -> Nat:
    return 1 if n == 4 else 2 ** (5 - n)
def st(l: Nat) -> Nat:
    return sn(lix(l))
@table(10)
def LL(l: Nat) -> Real:
    return 98304 / st(l)
def SS(l: Nat, i: Nat) -> Nat:
    return (nlo(lix(l) + 1) - 1) * (nw(i) + 24)
@table(10, 37)
def cf(l: Nat, j: Nat) -> Real:
    return 0 if j < nlo(lix(l)) else 1 if l == 0 else coef(l // 6, j)
def pol(l: Nat, v: Real) -> Real:
    return sum(cf(l, j) * v ** j for j in range(nlo(lix(l) + 1)))
def dpol(l: Nat, v: Real) -> Real:
    return sum(cf(l, j) * (j * v ** (j - 1)) for j in range(nlo(lix(l) + 1)))
@table(10, 50000)
def xi(l: Nat, k: Nat) -> Real:
    return 2 * pi * k / LL(l)
@table(10, 50000)
def kap(l: Nat, k: Nat) -> Real:
    return 0 if k == 0 else 2 / LL(l) / xi(l, k) ** (l // 6 + 1)
# ---- Fourier transform of the spline
@table(420000)
def kab(k: Nat) -> Real:
    return 1 if k == 0 else (sin(pi * k / 98304) / (pi * k / 98304)) ** 24
@table(98304, 2, 2)
def tw(n: Nat, c: Nat, e: Nat) -> Real:
    return cos(2 * pi * n / 98304) if c == e else (real(c) - e) * sin(2 * pi * n / 98304)
@table(6144, 2, 2)
def t6(n: Nat, c: Nat, e: Nat) -> Real:
    return tw(16 * n, c, e)
def fa0(i: Nat, s: Nat, k: Nat, c: Nat) -> Real:
    return wt(i // 3, 2 * (i % 3) + c, s)
@table(177, 512, 12, 2)
def fa1(g: Nat, s: Nat, k: Nat, c: Nat) -> Real:
    return sum(t6(512 * r * k % 6144, c, 0) * fa0(g, s + 512 * r, k % 3, 0) + t6(512 * r * k % 6144, c, 1) * fa0(g, s + 512 * r, k % 3, 1) for r in range(4))
@table(177, 128, 48, 2)
def fa2(g: Nat, s: Nat, k: Nat, c: Nat) -> Real:
    return sum(t6(128 * r * k % 6144, c, 0) * fa1(g, s + 128 * r, k % 12, 0) + t6(128 * r * k % 6144, c, 1) * fa1(g, s + 128 * r, k % 12, 1) for r in range(4))
@table(177, 32, 192, 2)
def fa3(g: Nat, s: Nat, k: Nat, c: Nat) -> Real:
    return sum(t6(32 * r * k % 6144, c, 0) * fa2(g, s + 32 * r, k % 48, 0) + t6(32 * r * k % 6144, c, 1) * fa2(g, s + 32 * r, k % 48, 1) for r in range(4))
@table(177, 8, 768, 2)
def fa4(g: Nat, s: Nat, k: Nat, c: Nat) -> Real:
    return sum(t6(8 * r * k % 6144, c, 0) * fa3(g, s + 8 * r, k % 192, 0) + t6(8 * r * k % 6144, c, 1) * fa3(g, s + 8 * r, k % 192, 1) for r in range(4))
@table(177, 2, 3072, 2)
def fa5(g: Nat, s: Nat, k: Nat, c: Nat) -> Real:
    return sum(t6(2 * r * k % 6144, c, 0) * fa4(g, s + 2 * r, k % 768, 0) + t6(2 * r * k % 6144, c, 1) * fa4(g, s + 2 * r, k % 768, 1) for r in range(4))
@table(177, 1, 6144, 2)
def fa6(g: Nat, s: Nat, k: Nat, c: Nat) -> Real:
    return sum(t6(1 * r * k % 6144, c, 0) * fa5(g, s + 1 * r, k % 3072, 0) + t6(1 * r * k % 6144, c, 1) * fa5(g, s + 1 * r, k % 3072, 1) for r in range(2))
def fz(i: Nat, j: Nat, k: Nat, c: Nat) -> Real:
    return fa6(3 * i + j // 2, 0, k % 6144, c)
def wh(i: Nat, j: Nat, k: Nat, c: Nat) -> Real:
    return half * (fz(i, j, 6143 * k, j % 2) + fz(i, j, k, j % 2) if c == 0 else fz(i, j, 6143 * k, 1) - fz(i, j, k, 1) if j % 2 == 0 else fz(i, j, k, 0) - fz(i, j, 6143 * k, 0))
@table(59, 6, 6144, 2)
def wc(i: Nat, j: Nat, k: Nat, c: Nat) -> Real:
    return t6(1024 * k % 6144, c, 0) * wh(i, j, k, 0) + t6(1024 * k % 6144, c, 1) * wh(i, j, k, 1)
# Frequencies between those of the FFT are interpolated.
def ID(h: Nat, a: Nat, e: Nat) -> Real: ...
def IM(a: Nat) -> Real: ...
@table(16, 40)
def IF(h: Nat, a: Nat) -> Real:
    return ID(h, a, 0) + ID(h, a, 1)
assert all(all(sum(abs(tw(h * (99328 - n) % 98304, c, 0) - sum(IF(h, a) * t6((a + 6125) * (99328 - n) % 6144, c, 0) for a in range(40))) for c in range(2)) <= 1e-22 for n in range(2048)) and all(abs(IF(h, a)) <= IM(a) for a in range(40)) for h in range(16)) # fIF
def wi(i: Nat, j: Nat, k: Nat, c: Nat) -> Real:
    return wc(i, j, k // 16 % 6144, c) if k % 16 == 0 else sum(IF(k % 16, a) * wc(i, j, (k // 16 + a + 6125) % 6144, c) for a in range(40))
@table(5, 59, 6, 3072, 2)
def wT(n: Nat, i: Nat, j: Nat, k: Nat, c: Nat) -> Real:
    return kab(sn(n) * k) * wi(i, j, sn(n) * k, c) if k < KX(n, i) and j < nj(0, i) else 0
@table(5, 59, 3072, 6, 2)
def nu(n: Nat, i: Nat, k: Nat, j: Nat, c: Nat) -> Real:
    return tw(97268 * (sn(n) * k) % 98304, c, 0) * wT(n, i, j, k, 0) + tw(97268 * (sn(n) * k) % 98304, c, 1) * wT(n, i, j, k, 1) if k < KX(n, i) else 0
def nuB(n: Nat, i: Nat, k: Nat, b: Real) -> Real:
    return sum(b ** j * (abs(nu(n, i, k, j, 0)) + abs(nu(n, i, k, j, 1))) for j in range(6))
@table(59, 6144)
def mag(i: Nat, k: Nat) -> Real:
    return sum(abs(wc(i, j, k, 0)) + abs(wc(i, j, k, 1)) for j in range(6))
@table(59, 6144)
def maj(i: Nat, k: Nat) -> Real:
    return sum(IM(a) * mag(i, (k + a + 6125) % 6144) for a in range(40)) + 1e-22
def mj(n: Nat, i: Nat, k: Nat) -> Real:
    return nuB(n, i, k, 1) + 1e-22 if k < KX(n, i) else kab(sn(n) * k) * maj(i, sn(n) * k // 16 % 6144)
def crude(l: Nat, k: Nat) -> Real:
    return 2 * k * (kap(l, k) * ((2 / xi(l, k)) ** 24) ** nlo(lix(l)))
def tterm(l: Nat, i: Nat, k: Nat) -> Real:
    return kap(l, k) * mj(lix(l), i, k) ** nlo(lix(l))
@table(2, 10, 59)
def tail(e: Nat, l: Nat, i: Nat) -> Real:
    return 2 * pol(l, 1) * (sum(tterm(l, i, KK(e, l, i) + k) for k in range(lvD(e, l, i))) + crude(l, KK(e, l, i) + lvD(e, l, i))) + sum(kap(l, k) for k in range(KK(e, l, i))) * (dpol(l, 1.01) * 1e-22 * 2)
assert all(0 < KK(e, l, i) and KK(e, l, i) <= KX(lix(l), i) and KK(e, l, i) <= 3072 and 0 < bI(l, i) for e in range(2) for l in range(10) for i in range(59)) # fKK
@table(10, 59, 3072)
def amp(l: Nat, i: Nat, k: Nat) -> Real:
    return kap(l, k) * pol(l, nuB(lix(l), i, k, 2)) if k < KX(lix(l), i) else 0
# ---- Quadrature rules
def gD(a: Nat, c: Nat, e: Nat) -> Real: ...
def ro(r: Nat) -> Nat: ...
def rn(r: Nat) -> Nat: ...
@table(26154)
def th(a: Nat) -> Real:
    return gD(a, 0, 2) + gD(a, 0, 1) + gD(a, 0, 0)
@table(26154)
def wq(a: Nat) -> Real:
    return abs(gD(a, 1, 2) + gD(a, 1, 1) + gD(a, 1, 0))
@table(26154)
def xq(a: Nat) -> Real:
    return cos(th(a))
@table(26154, 8)
def Tn(a: Nat, j: Nat) -> Real:
    return cos(j * th(a))
NR = 108
@table(26154, 7)
def TN(a: Nat, j: Nat) -> Nat:
    return sfx(Tn(a, j))
def cis(t: Real, c: Nat) -> Real:
    return cos(t) if c == 0 else sin(t)
def rok(r: Nat) -> Nat:
    @table(32, rn(r), 2)
    def u(k: Nat, a: Nat, c: Nat) -> Real:
        return wq(ro(r) + a) * cis(k * th(ro(r) + a), c)
    @table(rn(r) // 16 + 1, rn(r), 2)
    def v(k: Nat, a: Nat, c: Nat) -> Real:
        return cis(32 * k * th(ro(r) + a), c)
    return 1 if all(abs((2 / (1 - real(k) ** 2) if k % 2 == 0 else 0) - sum(u(k % 32, a, 0) * v(k // 32, a, 0) - u(k % 32, a, 1) * v(k // 32, a, 1) for a in range(rn(r)))) <= 1e-33 for k in range(2 * rn(r))) else 0
assert all(sum(wq(ro(r) + a) for a in range(rn(r))) <= 2.01 and rok(r) == 1 for r in range(NR)) # fRok
def err(C: Real, b: Real, N: Nat) -> Real:
    return 2 * (1e-33 + C * exp(-b) ** N) / (1 - exp(-b))
# ---- The series, summed directly
def cle(l: Nat, m: Nat, a: Real, b: Real, s: Real, n: Real, p: Real, q: Real) -> Real:
    return a * p + b * q if m == 0 else cle(l, m - 1, cf(l, m - 1) - b * n, a + s * b, s, n, p, q)
def rp(l: Nat, u: Real, v: Real, p: Real, q: Real) -> Real:
    return cle(l, nlo(lix(l) + 1), 0, 0, u + u, u * u + v * v, p, p * u - q * v)
def nux(l: Nat, i: Nat, a: Nat, k: Nat, c: Nat) -> Real:
    return sum(Tn(a, j) * nu(lix(l), i, k, j, c) for j in range(6))
def full(l: Nat, i: Nat, a: Nat, t: Real) -> Real:
    return pol(l, nux(l, i, a, 0, 0)) if l < 6 else pol(l, nux(l, i, a, 0, 0)) * t - dpol(l, nux(l, i, a, 0, 0)) * sum(Tn(a, j) * mom(i, j) for j in range(6))
def sterm(l: Nat, i: Nat, a: Nat, k: Nat, c: Real, s: Real) -> Real:
    return kap(l, k) * rp(l, nux(l, i, a, k, 0), nux(l, i, a, k, 1), s if l < 6 else 1 - c, 1 - c if l < 6 else -s)
def ssum(l: Nat, i: Nat, a: Nat, t: Real) -> Real:
    @table(32, 2)
    def u(k: Nat, c: Nat) -> Real:
        return cis(xi(l, k) * t, c)
    @table(KK(0, l, i) // 32 + 1, 2)
    def v(k: Nat, c: Nat) -> Real:
        return cis(xi(l, 32 * k) * t, c)
    return sum(sterm(l, i, a, k, u(k % 32, 0) * v(k // 32, 0) - u(k % 32, 1) * v(k // 32, 1), u(k % 32, 1) * v(k // 32, 0) + u(k % 32, 0) * v(k // 32, 1)) for k in range(KK(0, l, i)))
def slow(l: Nat, i: Nat, a: Nat, t: Real) -> Real:
    return full(l, i, a, t) if SS(l, i) <= t else full(l, i, a, (LL(l) + t) / 2) * t / LL(l) + ssum(l, i, a, t)
# ---- Interpolation in x, and Taylor tables in t
@table(10, 10)
def ci(j: Nat, m: Nat) -> Real:
    return cos(j * (pi * (2 * m + 1) / 20))
@table(10, 10)
def ic(j: Nat, m: Nat) -> Real:
    return ci(j, m) / (10 if j == 0 else 5)
assert all(sum(abs((1 if j == k else 0) - sum(ic(j, m) * ci(k, m) for m in range(10))) for j in range(10)) <= 1e-33 for k in range(10)) and sum(abs(ic(j, m)) for j in range(10) for m in range(10)) <= 19 # fInt
@table(4, 59, 1536, 10, 2)
def gam(l: Nat, i: Nat, k: Nat, m: Nat, c: Nat) -> Real:
    return rp(l + 2, sum(ci(j, m) * nu(lix(l + 2), i, k, j, 0) for j in range(6)), sum(ci(j, m) * nu(lix(l + 2), i, k, j, 1) for j in range(6)), 1 - c, -c) if k < KK(0, l + 2, i) else 0
@table(4, 59, 1536, 10, 2)
def gcT(l: Nat, i: Nat, k: Nat, j: Nat, c: Nat) -> Real:
    return sum(ic(j, m) * gam(l, i, k, m, c) for m in range(10)) if k < KK(0, l + 2, i) else 0
def gc(l: Nat, i: Nat, j: Nat, k: Nat, c: Nat) -> Real:
    return gcT(l - 2, i, k, j, c) if 2 <= l else cf(l, 1) * nu(0, i, k, j, c) if j < 6 else 0
def gn(l: Nat, i: Nat, j: Nat, k: Nat) -> Real:
    return abs(gc(l, i, j, k, 0)) + abs(gc(l, i, j, k, 1))
def ie(l: Nat, i: Nat, k: Nat) -> Real:
    return pol(l, nuB(lix(l), i, k, exp(bI(l, i)))) * err(20, bI(l, i), 10) if 2 <= l else 0
def ce(l: Nat, i: Nat, k: Nat) -> Real:
    return ie(l, i, k) + sum(gn(l, i, nj(lmd(l), i) + j, k) for j in range(10 - nj(lmd(l), i)))
@table(6, 59, 7)
def cst(l: Nat, i: Nat, j: Nat) -> Real:
    return sum(kap(l, k) * gc(l, i, j, k, 1) for k in range(KK(0, l, i)))
def Dm(h: Nat, p: Nat, a: Nat) -> Real: ...
def sc(l: Nat, i: Nat, j: Nat) -> Real: ...
@table(3072)
def dec(k: Nat) -> Real:
    return 1 if k == 0 else (pi * k / 6144 / sin(pi * k / 6144)) ** 12
@table(10, 3072)
def DE(p: Nat, k: Nat) -> Real:
    return sum(abs(dec(k) * sum(Dm(h, p, a) * tw(k * (16 * a + 98224 - h) % 98304, c, 0) for a in range(12)) - (2 * pi * k / 3072) ** p / factorial(p) * tw(24576 * p % 98304, c, 0)) for h in range(16) for c in range(2))
@table(6, 10)
def scp(l: Nat, p: Nat) -> Real:
    return (st(l) / 32) ** p
@table(6, 3072)
def SE(l: Nat, k: Nat) -> Real:
    return sum(0.51 ** p * scp(l, p) * DE(p, k) for p in range(10)) + (exp(xi(l, k) * 0.51) - sum((xi(l, k) * 0.51) ** p / factorial(p) for p in range(10)))
@table(2, 6, 59)
def lerr(f: Nat, l: Nat, i: Nat) -> Real:
    return ce(l, i, 0) if f == 0 else tail(0, l, i) + (ce(l, i, 0) + sum(kap(l, k) * (ce(l, i, k) * 2) for k in range(KK(0, l, i)))) + sum(kap(l, k) * gn(l, i, j, k) * SE(l, k) for j in range(nj(lmd(l), i)) for k in range(KK(0, l, i)))
def rowE(d: Nat, i: Nat, c: Nat) -> Real:
    return sum(lerr(0 if SS(l, i) < c else 1, l, i) if lmd(l) == d else 0 for l in range(6))
# ---- The inverse FFT and the Taylor tables, in fixed point
def spec(l: Nat, i: Nat, j: Nat, k: Nat, c: Nat) -> Real:
    return kap(l, k) * dec(k) * gc(l, i, j, k, c) / sc(l, i, j) if k < KK(0, l, i) else 0
assert all(0 < sc(l, i, j) and sc(l, i, j) <= 1 and sum(abs(spec(l, i, j, k, 0)) + abs(spec(l, i, j, k, 1)) for k in range(3072)) <= 0.9 and abs(gc(l, i, j, 0, 0)) <= 1 and abs(cst(l, i, j)) <= 1 for i in range(59) for l in range(6) for j in range(7)) # fSpec
assert all(sum(sc(l, i, j) if lmd(l) == d else 0 for j in range(nj(d, i)) for l in range(6)) <= 1.5 for i in range(59) for d in range(2)) # fSc
assert all(sum(abs(Dm(h, p, a)) for a in range(12)) <= 2.1 and all(abs(Dm(h, p, a)) <= 1 for a in range(12)) for h in range(16) for p in range(10)) # fDm
@table(6144, 2, 2)
def tN(n: Nat, c: Nat, e: Nat) -> Nat:
    return sfx(t6(n, c, e))
@table(2478)
def live(g: Nat) -> Nat:
    return 1 if g % 7 < nj(lmd(g // 413), g // 7 % 59) and 1 < KK(0, g // 413, g // 7 % 59) else 0
@table(2478, 3072, 2)
def sN(g: Nat, s: Nat, c: Nat) -> Nat:
    return sfx(spec(g // 413, g // 7 % 59, g % 7, s, c)) if live(g) == 1 and s < KK(0, g // 413, g // 7 % 59) else 1152921504606846976
def fb0(g: Nat, s: Nat, k: Nat, c: Nat) -> Nat:
    return sN(g, s, c)
@table(2478, 512, 12, 2)
def fb1(g: Nat, s: Nat, k: Nat, c: Nat) -> Nat:
    return sum(fma(fma(1152921504606846976, tN(512 * r * k % 6144, c, 0), fb0(g, s + 512 * r, k % 2, 0)), tN(512 * r * k % 6144, c, 1), fb0(g, s + 512 * r, k % 2, 1)) for r in range(6)) + 1152921504606846976 - 6 * 1152921504606846976 if live(g) == 1 else 0
@table(2478, 64, 96, 2)
def fb2(g: Nat, s: Nat, k: Nat, c: Nat) -> Nat:
    return sum(fma(fma(1152921504606846976, tN(64 * r * k % 6144, c, 0), fb1(g, s + 64 * r, k % 12, 0)), tN(64 * r * k % 6144, c, 1), fb1(g, s + 64 * r, k % 12, 1)) for r in range(8)) + 1152921504606846976 - 8 * 1152921504606846976 if live(g) == 1 else 0
@table(2478, 8, 768, 2)
def fb3(g: Nat, s: Nat, k: Nat, c: Nat) -> Nat:
    return sum(fma(fma(1152921504606846976, tN(8 * r * k % 6144, c, 0), fb2(g, s + 8 * r, k % 96, 0)), tN(8 * r * k % 6144, c, 1), fb2(g, s + 8 * r, k % 96, 1)) for r in range(8)) + 1152921504606846976 - 8 * 1152921504606846976 if live(g) == 1 else 0
def fb4(g: Nat, s: Nat, k: Nat, c: Nat) -> Nat:
    return sum(fma(fma(1152921504606846976, tN(1 * r * k % 6144, c, 0), fb3(g, s + 1 * r, k % 768, 0)), tN(1 * r * k % 6144, c, 1), fb3(g, s + 1 * r, k % 768, 1)) for r in range(8)) + 1152921504606846976 - 8 * 1152921504606846976 if live(g) == 1 else 0
@table(6, 59, 7, 3)
def cN(l: Nat, i: Nat, j: Nat, c: Nat) -> Nat:
    return sfx(sc(l, i, j) if c == 0 else gc(l, i, j, 0, 0) if c == 1 else -cst(l, i, j))
@table(6, 59, 7, 6144)
def gN(l: Nat, i: Nat, j: Nat, n: Nat) -> Nat:
    return fma(1152921504606846976, cN(l, i, j, 0), fb4(413 * l + 7 * i + j, 0, n, 1)) if live(413 * l + 7 * i + j) == 1 else 1152921504606846976
@table(6, 16, 10, 12)
def DN(l: Nat, h: Nat, p: Nat, a: Nat) -> Nat:
    return sfx(scp(l, p) * Dm(h, p, a))
@table(98304)
def qN(n: Nat) -> Nat:
    return sfx(n / 98304)
def levN(l: Nat, i: Nat, j: Nat, c: Nat, p: Nat, s: Nat) -> Nat:
    return 13 * 1152921504606846976 + (cN(l, i, j, 1) if p == 0 else 1152921504606846976) if SS(l, i) < c else sum(fma(1152921504606846976, DN(l, s * c % 16, p, a), gN(l, i, j, (s * c // 16 + a + 6139) % 6144)) for a in range(12)) + fma(1152921504606846976, cN(l, i, j, 1), qN(s * c if p == 0 else s if p == 1 else 0)) + (cN(l, i, j, 2) if p == 0 else 1152921504606846976)
def entN(d: Nat, i: Nat, j: Nat, c: Nat, p: Nat) -> Nat:
    return 8 * (sum((levN(l, i, j, c, p, st(l)) if lmd(l) == d else 14 * 1152921504606846976) // 8 for l in range(6)) - 83 * 144115188075855872) if j < nj(d, i) else 0
def own(n: Nat) -> Nat: ...
def pos(n: Nat) -> Nat: ...
def hD(i: Nat, c: Nat) -> Nat: ...
@table(333298 * 70)
def tabR(m: Nat) -> Nat:
    return entN(own(m // 70) % 2, own(m // 70) // 2, m // 10 % 7, pos(m // 70), m % 10)
@table(2, 59)
def fe(d: Nat, i: Nat) -> Real:
    return rowE(d, i, hD(i, 2 + d)) + 7e-13
def rgood(d: Nat, i: Nat, n: Nat) -> Nat:
    return 1 if i < 59 and rowE(d, i, pos(n)) + 6.9e-13 < fe(d, i) and all(adif(tabR(70 * n + 10 * j), 1152921504606846976) <= 253 * 4503599627370496 for j in range(nj(d, i))) and sum(adif(tabR(70 * n + 10 * j + 1 + p), 1152921504606846976) for j in range(nj(d, i)) for p in range(9)) <= 2251799813685248 else 0
@table(333298)
def rkey(n: Nat) -> Nat:
    return pos(n) * 128 + own(n) + 1 if rgood(own(n) % 2, own(n) // 2, n) == 1 else 0
def horR(m: Nat, u: Nat) -> Nat:
    a9 = tabR(m + 9)
    a8 = u // 1073741824 * (a9 // 1073741824) + (u // 1073741824 * (a9 % 1073741824) + u % 1073741824 * (a9 // 1073741824)) // 1073741824 + tabR(m + 8) + 1152921504606846976 - (u + a9)
    a7 = u // 1073741824 * (a8 // 1073741824) + (u // 1073741824 * (a8 % 1073741824) + u % 1073741824 * (a8 // 1073741824)) // 1073741824 + tabR(m + 7) + 1152921504606846976 - (u + a8)
    a6 = u // 1073741824 * (a7 // 1073741824) + (u // 1073741824 * (a7 % 1073741824) + u % 1073741824 * (a7 // 1073741824)) // 1073741824 + tabR(m + 6) + 1152921504606846976 - (u + a7)
    a5 = u // 1073741824 * (a6 // 1073741824) + (u // 1073741824 * (a6 % 1073741824) + u % 1073741824 * (a6 // 1073741824)) // 1073741824 + tabR(m + 5) + 1152921504606846976 - (u + a6)
    a4 = u // 1073741824 * (a5 // 1073741824) + (u // 1073741824 * (a5 % 1073741824) + u % 1073741824 * (a5 // 1073741824)) // 1073741824 + tabR(m + 4) + 1152921504606846976 - (u + a5)
    a3 = u // 1073741824 * (a4 // 1073741824) + (u // 1073741824 * (a4 % 1073741824) + u % 1073741824 * (a4 // 1073741824)) // 1073741824 + tabR(m + 3) + 1152921504606846976 - (u + a4)
    a2 = u // 1073741824 * (a3 // 1073741824) + (u // 1073741824 * (a3 % 1073741824) + u % 1073741824 * (a3 // 1073741824)) // 1073741824 + tabR(m + 2) + 1152921504606846976 - (u + a3)
    a1 = u // 1073741824 * (a2 // 1073741824) + (u // 1073741824 * (a2 % 1073741824) + u % 1073741824 * (a2 // 1073741824)) // 1073741824 + tabR(m + 1) + 1152921504606846976 - (u + a2)
    a0 = u // 1073741824 * (a1 // 1073741824) + (u // 1073741824 * (a1 % 1073741824) + u % 1073741824 * (a1 // 1073741824)) // 1073741824 + tabR(m + 0) + 1152921504606846976 - (u + a1)
    return a0
def evR(d: Nat, i: Nat, a: Nat, c: Nat, n: Nat, u: Nat) -> Nat:
    return sum(fma(1152921504606846976, TN(a, j), horR(70 * n + 10 * j, u)) for j in range(nj(d, i))) + (7 - nj(d, i)) * 1152921504606846976 if rkey(n) == c * 128 + 2 * i + d + 1 else 0
def evN(d: Nat, i: Nat, a: Nat, t: Nat) -> Nat:
    return 7 * 1152921504606846976 if t == 0 else evR(d, i, a, t // 70368744177664, hD(i, d) + t // 70368744177664 - hD(i, 2 + d), t % 70368744177664 * 16384 + 576460752303423488)
# ---- The polynomial pieces of the spline: three real coefficients, and the others in fixed point
@table(26, 25, 25)
def bdf(m: Nat, p: Nat, a: Nat) -> Real:
    return (a + half) ** (24 - p) / factorial(24 - p) / factorial(p) if m == 0 else bdf(m - 1, p, a) - (0 if a == 0 else bdf(m - 1, p, a - 1))
@table(59, 6, 2049)
def W0(i: Nat, j: Nat, n: Nat) -> Real:
    return 0 if n == 0 else W0(i, j, n - 1) + wt(i, j, n - 1)
def W1(i: Nat, j: Nat, n: Nat) -> Real:
    return wt(i, j, n - 1) if 0 < n and n <= 2048 else 0
def W3(i: Nat, j: Nat, n: Nat) -> Real:
    return 4096 * (W1(i, j, n) - W1(i, j, n - 1) - (W1(i, j, n - 1) - W1(i, j, n - 1 - 1)))
assert all(abs(W3(i, j, n)) <= 1 for i in range(59) for j in range(6) for n in range(3072)) and all(abs(16 * bdf(22, p + 3, a)) <= 1 for p in range(22) for a in range(22)) # fW3
@table(59, 6, 3072)
def WN(i: Nat, j: Nat, n: Nat) -> Nat:
    return sfx(W3(i, j, n))
@table(22, 22)
def bN(p: Nat, a: Nat) -> Nat:
    return sfx(16 * bdf(22, p + 3, a))
@table(88591, 3, 6)
def CA(n: Nat, p: Nat, j: Nat) -> Real:
    return sum(bdf(25, p, a) * W0(own(n) // 2, j, min(pos(n) + 1 - a, 2048)) for a in range(25))
def entE(i: Nat, j: Nat, c: Nat, p: Nat) -> Nat:
    return 2 * (sum(fma(1152921504606846976, bN(p, a), WN(i, j, c + 1 - a)) // 2 for a in range(22)) - 21 * 576460752303423488)
@table(88591 * 132)
def tabE(m: Nat) -> Nat:
    return entE(own(m // 132) // 2, m // 22 % 6, pos(m // 132), m % 22)
@table(88591)
def ekey(n: Nat) -> Nat:
    return own(n) // 2 if pos(n) < 3071 and all(adif(tabE(132 * n + 22 * j), 1152921504606846976) <= 576460752303423488 for j in range(6)) and sum(adif(tabE(132 * n + 22 * j + 1 + p), 1152921504606846976) for j in range(nj(0, own(n) // 2)) for p in range(21)) <= 3 * 9007199254740992 else 59
def horE(m: Nat, u: Nat) -> Nat:
    a21 = tabE(m + 21)
    a20 = u // 1073741824 * (a21 // 1073741824) + (u // 1073741824 * (a21 % 1073741824) + u % 1073741824 * (a21 // 1073741824)) // 1073741824 + tabE(m + 20) + 1152921504606846976 - (u + a21)
    a19 = u // 1073741824 * (a20 // 1073741824) + (u // 1073741824 * (a20 % 1073741824) + u % 1073741824 * (a20 // 1073741824)) // 1073741824 + tabE(m + 19) + 1152921504606846976 - (u + a20)
    a18 = u // 1073741824 * (a19 // 1073741824) + (u // 1073741824 * (a19 % 1073741824) + u % 1073741824 * (a19 // 1073741824)) // 1073741824 + tabE(m + 18) + 1152921504606846976 - (u + a19)
    a17 = u // 1073741824 * (a18 // 1073741824) + (u // 1073741824 * (a18 % 1073741824) + u % 1073741824 * (a18 // 1073741824)) // 1073741824 + tabE(m + 17) + 1152921504606846976 - (u + a18)
    a16 = u // 1073741824 * (a17 // 1073741824) + (u // 1073741824 * (a17 % 1073741824) + u % 1073741824 * (a17 // 1073741824)) // 1073741824 + tabE(m + 16) + 1152921504606846976 - (u + a17)
    a15 = u // 1073741824 * (a16 // 1073741824) + (u // 1073741824 * (a16 % 1073741824) + u % 1073741824 * (a16 // 1073741824)) // 1073741824 + tabE(m + 15) + 1152921504606846976 - (u + a16)
    … (14 more lines like those above)
    a0 = u // 1073741824 * (a1 // 1073741824) + (u // 1073741824 * (a1 % 1073741824) + u % 1073741824 * (a1 // 1073741824)) // 1073741824 + tabE(m + 0) + 1152921504606846976 - (u + a1)
    return a0
tiny76 = half ** 76
def cA(i: Nat, a: Nat, n: Nat, p: Nat) -> Real:
    return sum(Tn(a, j) * CA(n, p, j) for j in range(nj(0, i)))
def ev2(i: Nat, a: Nat, n: Nat, t: Real, u: Real, v: Nat) -> Real:
    return cA(i, a, n, 0) + u * (cA(i, a, n, 1) + u * (cA(i, a, n, 2) + u * (tiny76 * (real(sum(fma(1152921504606846976, TN(a, j), horE(132 * n + 22 * j, v)) for j in range(nj(0, i)))) - nj(0, i) * 1152921504606846976)))) if ekey(n) == i and adif(v, 1152921504606846976) + 131072 <= 576460752303423488 and abs(u * 1152921504606846976 - (real(v) - 1152921504606846976)) < 131072 else 0 if t < 0 else slow(0, i, a, t)
def ev(i: Nat, a: Nat, t: Real, v: Nat) -> Real:
    return 0 if v == 0 and t < 0 else ev2(i, a, hD(i, 0) + v // 1125899906842624, t, t - (pos(hD(i, 0) + v // 1125899906842624) + half), v % 1125899906842624 * 1024 + 576460752303423488)
def fE(i: Nat) -> Real:
    return max(tail(0, 0, i), 9e-21)
# ---- Midpoint-radius arithmetic, and bounds on the geometry in a complex disc
def mulR(c: Real, r: Real, d: Real, t: Real) -> Real:
    return abs(c) * t + r * (abs(d) + t)
def invC(c: Real, r: Real) -> Real:
    return c / (c * c - r * r)
def invR(c: Real, r: Real) -> Real:
    return r / (c * c - r * r)
def sqrtR(c: Real, r: Real) -> Real:
    return sqrt(c) - sqrt(c - r)
def maxC(c: Real, r: Real, d: Real, t: Real) -> Real:
    return (max(c + r, d + t) + max(c - r, d - t)) / 2
def maxR(c: Real, r: Real, d: Real, t: Real) -> Real:
    return (max(c + r, d + t) - max(c - r, d - t)) / 2
def ge(d: Nat, i: Nat, k: Nat, j: Nat) -> Real: ...
def mA(d: Nat) -> Real:
    return real(0) if d == 0 else 1
def mB(d: Nat) -> Real:
    return 1 if d == 0 else -1 if d == 1 else 0
def geo(d: Nat, i: Nat, k: Nat, ra: Real, rb: Real, sa: Real, sb: Real, ya: Real, yb: Real, la: Real, lb: Real, ma: Real, mb: Real, ep: Real, xC: Real, xR: Real, zC: Real, zR: Real) -> Nat:
    c2 = real(ra)
    r2 = real(0)
    c3 = real(rb)
    r3 = real(0)
    c4 = c3 * xC
    r4 = mulR(c3, r3, xC, xR)
    c5 = c2 + c4
    r5 = r2 + r4
    c6 = real(sa)
    r6 = real(0)
    c7 = real(sb)
    r7 = real(0)
    c8 = c7 * zC
    r8 = mulR(c7, r7, zC, zR)
    c9 = c6 + c8
    r9 = r6 + r8
    c10 = real(1)
    r10 = real(0)
    c11 = real(4)
    r11 = real(0)
    c12 = c11 * c5
    r12 = mulR(c11, r11, c5, r5)
    c13 = c12 * c9
    r13 = mulR(c12, r12, c9, r9)
    c14 = c10 + c13
    r14 = r10 + r13
    c15 = sqrt(c14)
    r15 = sqrtR(c14, r14)
    c16 = invC(c15, r15)
    r16 = invR(c15, r15)
    c17 = real(2)
    r17 = real(0)
    c18 = c10 + c15
    r18 = r10 + r15
    c19 = invC(c18, … (the rest is unrolled code or a table)
assert all(near(i, k) != 1 or all(geo(d, i, k, rc(i), rh(i), rc(k), rh(k), xa(i), xb(i), lD(i, 0), lD(i, 1), mA(d), mB(d), eps, (2 * a + 1) / 8 - 1, 0.77 if e == 0 else 0.125, (2 * b + 1) / 8 - 1, 0.77 if e == 1 else 0.125) == 1 for d in range(3) for e in range(3) for a in range(8) for b in range(8)) for i in range(59) for k in range(59)) # fGeo
assert all(near(i, k) != 1 or all(SS(l, i) <= ge(lmd(l), i, k, 0) - ge(lmd(l), i, k, 1) or (SS(l, i) - LL(l) < ge(lmd(l), i, k, 0) - ge(lmd(l), i, k, 1) and ge(lmd(l), i, k, 0) + ge(lmd(l), i, k, 1) < LL(l)) for l in range(10 if i == k else 6)) for i in range(59) for k in range(59)) # fValid
# ---- Integrals over pairs of panels
def rule(e: Nat, i: Nat, k: Nat, d: Nat) -> Nat: ...
def bq(e: Nat, i: Nat, k: Nat, d: Nat) -> Real: ...
assert all(rule(e, i, k, d) < NR and 0 < bq(e, i, k, d) and bq(e, i, k, d) <= 0.6 for e in range(3) for i in range(59) for k in range(59) for d in range(2)) # fCell
def fullB(l: Nat, i: Nat, t: Real) -> Real:
    return pol(l, nuB(lix(l), i, 0, 2)) if l < 6 else pol(l, nuB(lix(l), i, 0, 2)) * t + dpol(l, nuB(lix(l), i, 0, 2)) * sum(real(2) ** j * abs(mom(i, j)) for j in range(6))
def serB(e: Nat, l: Nat, i: Nat, t: Real, s: Real) -> Real:
    return fullB(l, i, (LL(l) + t) / 2) * t / LL(l) + sum(amp(l, i, k) * (exp(xi(l, k) * s) + 1) for k in range(KK(e, l, i)))
def tmax(d: Nat, i: Nat, k: Nat) -> Real:
    return abs(ge(d, i, k, 0)) + ge(d, i, k, 1)
def tau(l: Nat, i: Nat, k: Nat, d: Nat, b: Real) -> Real:
    return ge(lmd(l), i, k, 2 + d) * ((exp(b) - exp(-b)) / 2)
def levB(e: Nat, l: Nat, i: Nat, k: Nat, d: Nat, b: Real) -> Real:
    return fullB(l, i, tmax(lmd(l), i, k) + tau(l, i, k, d, b)) if SS(l, i) <= ge(lmd(l), i, k, 0) - ge(lmd(l), i, k, 1) else serB(e, l, i, tmax(lmd(l), i, k) + tau(l, i, k, d, b), tau(l, i, k, d, b))
def funB(e: Nat, m: Nat, i: Nat, k: Nat, d: Nat, b: Real) -> Real:
    return sum(levB(e, l, i, k, d, b) if lmd(l) == m else 0 for l in range(6))
def ctail(e: Nat, l: Nat, i: Nat, k: Nat) -> Real:
    return 0 if SS(l, i) <= ge(lmd(l), i, k, 0) - ge(lmd(l), i, k, 1) else tail(e, l, i)
def ae(e: Nat, m: Nat, i: Nat, k: Nat) -> Real:
    return sum(ctail(e, l, i, k) if lmd(l) == m else 0 for l in range(6))
def combB(e: Nat, A: Real, B: Real) -> Real:
    return A * B if e == 0 else 1.15 * (A + B) ** 2
def combE(e: Nat, A: Real, B: Real) -> Real:
    return A + B + A * B if e == 0 else 23 / 3 * (A + B) ** 2
def cerr(e: Nat, i: Nat, k: Nat) -> Real:
    return 4.05 * (ge(0, i, k, 4) * (combE(e, ae(e, 0, i, k), ae(e, e, k, i)) + (combE(0, ae(0, 0, i, k), ae(0, 0, k, i)) + combE(0, fE(i), fE(k)) if e == 0 else 0))) + 2.01 * sum(ge(0, i, k, 4) * combB(e, funB(e, 0, i, k, d, bq(e, i, k, d)), funB(e, e, k, i, 1 - d, bq(e, i, k, d))) * err(6, bq(e, i, k, d), 2 * rn(rule(e, i, k, d))) for d in range(2))
def lam(i: Nat, x: Real) -> Real:
    return lD(i, 0) + lD(i, 1) * x
def Xe(i: Nat, x: Real) -> Real:
    return 1 / (xa(i) + xb(i) * x) ** 2 - eps
@table(59, 26154, 2)
def rq(i: Nat, a: Nat, c: Nat) -> Real:
    return rc(i) + rh(i) * xq(a) if c == 0 else lam(i, xq(a))
def yS(g: Real, n: Real) -> Real:
    return (1 - g * g) * n
@table(26154)
def xN(a: Nat) -> Nat:
    return ufx((1 + xq(a)) / 2)
def pR(i: Nat, c: Nat) -> Real:
    return edge(i) if c == 0 else 2 * rh(i) if c == 1 else (lD(i, 0) - lD(i, 1)) / 1024 if c == 2 else lD(i, 1) / 512
assert all(lD(i, 0) + lD(i, 1) <= 9000 and rh(i) <= 0.5 and lD(i, 1) <= 512 for i in range(59)) # fPR
@table(59, 4)
def pN(i: Nat, c: Nat) -> Nat:
    return ufx(pR(i, c))
@table(59, 26154, 2)
def rN(i: Nat, a: Nat, c: Nat) -> Nat:
    return pN(i, 2 * c) + mh(pN(i, 2 * c + 1), xN(a))
# Guesses of c = 2 / (1 + S) and n = 1 / S. Nothing is proved about them.
def cH(r: Nat, s: Nat) -> Nat:
    D = 18014398509481984 + 4 * (r // 8589934592) * (s // 8589934592)
    S0 = max(134217728, r // 8589934592 + s // 8589934592) + 26000000
    S1 = (S0 + D // S0) // 2
    S2 = (S1 + D // S1) // 2
    S3 = (S2 + D // S2) // 2
    n = 18014398509481984 // S3
    c0 = 1152921504606846976 // (134217728 + S3) * 268435456
    c1 = c0 + (1152921504606846976 + 68719476736 - c0 - mh(mh(s, c0), mh(r, c0))) * n // 134217728 - n * 512
    return c1 + (1152921504606846976 + 68719476736 - c1 - mh(mh(s, c1), mh(r, c1))) * n // 134217728 - n * 512
def nH(c: Nat) -> Nat:
    n = 2 * c // ((2305843009213693952 - c) // 536870912)
    return n * 1073741824 + (8589934592 + c - mh(n * 1073741824, 2305843009213693952 - c)) * ((1073741824 + n) // 2) // 1073741824 - (1073741824 + n) // 2 * 8
def tH(l: Nat, g: Nat, n: Nat) -> Nat:
    return mh(l, n - mh(n, mh(g, g)))
def node(i: Nat, k: Nat, a: Nat, b: Nat) -> Real:
    S = sqrt(1 + 4 * rq(i, a, 0) * rq(k, b, 0))
    n = 1 / S
    c = 2 / (1 + S)
    C = cH(rN(i, a, 0), rN(k, b, 0))
    N = nH(C)
    A = ev(i, a, rq(i, a, 1) * yS(rq(k, b, 0) * c, n), tH(rN(i, a, 1), mh(rN(k, b, 0), C), N))
    B = ev(k, b, rq(k, b, 1) * yS(rq(i, a, 0) * c, n), tH(rN(k, b, 1), mh(rN(i, a, 0), C), N))
    return 2 * (rq(i, a, 0) + rq(k, b, 0)) * (n * n * n) * (A * B)
def quad(i: Nat, k: Nat) -> Real:
    return sum(wq(ro(rule(0, i, k, 1)) + b) * sum(wq(ro(rule(0, i, k, 0)) + a) * node(i, k, ro(rule(0, i, k, 0)) + a, ro(rule(0, i, k, 1)) + b) for a in range(rn(rule(0, i, k, 0)))) for b in range(rn(rule(0, i, k, 1))))
def omN(r: Nat, n: Nat) -> Nat:
    return mh(r, mh(n, mh(n, n) + 2) + 2) + 2
def worst(i: Nat, k: Nat) -> Real:
    return real(2) ** 178 * (ge(0, i, k, 4) * (funB(1, 0, i, k, 0, 0.5) + funB(1, 1, k, i, 1, 0.5)) ** 2)
def nodeR(i: Nat, k: Nat, a: Nat, b: Nat, s: Nat, m: Nat, X: Nat, E: Nat) -> Real:
    r = rN(i, a, 0)
    l = rN(i, a, 1) // 16
    c = cH(r, s)
    n = nH(c)
    g = mh(s, c)
    h = mh(r, c)
    A = evN(0, i, a, mh(l, n) + 35184372088832 - mh(l, mh(n, mh(g, g))))
    B = evN(1, k, b, X + mh(m, mh(n, mh(h, h))) + 35184372088832 - mh(m, n))
    D = real(adif(A, B) + E)
    return omN(r // 2 + s // 2 + 1000, n + 1000) * (D * D) if (c <= 1152921504606846976 and n <= 1152921504606846976 and g <= 2305843009213693952 and h <= 2305843009213693952 and adif(c + mh(g, h), 1152921504606846976) <= 40 and adif(2 * n, c + mh(n, c)) <= 8) and 0 < A and 0 < B and X <= 15 * 1152921504606846976 and E <= 1152921504606846976 else worst(i, k)
def rowR(i: Nat, k: Nat, b: Nat, s: Nat, m: Nat, X: Nat, E: Nat, o: Nat) -> Real:
    return sum(wq(o + a) * nodeR(i, k, o + a, b, s, m, X, E) for a in range(rn(rule(1, i, k, 0))))
def quadR(i: Nat, k: Nat, E: Nat, o: Nat) -> Real:
    return sum(wq(o + b) * rowR(i, k, o + b, rN(k, o + b, 0), rN(k, o + b, 1) // 16, ufx(lam(k, xq(o + b)) * Xe(k, xq(o + b)) / 16384), E, ro(rule(1, i, k, 0))) for b in range(rn(rule(1, i, k, 1))))
@table(2, 59, 59)
def cellE(e: Nat, i: Nat, k: Nat) -> Real:
    return rh(i) * rh(k) * cerr(e, i, k) if near(i, k) == 1 and (e == 1 or i <= k) else 0
@table(2, 59, 59)
def cellQ(e: Nat, i: Nat, k: Nat) -> Real:
    return rh(i) * rh(k) * (quad(i, k) if e == 0 else 1.15 / real(2) ** 178 * quadR(i, k, ufx(ae(1, 0, i, k) + fe(0, i) + (ae(1, 1, k, i) + fe(1, k))) + 1, ro(rule(1, i, k, 1)))) if near(i, k) == 1 and (e == 1 or i <= k) else 0
def vnode(l: Nat, i: Nat, a: Nat) -> Real:
    return slow(l, i, a, lam(i, xq(a)) * Xe(i, xq(a))) / lam(i, xq(a))
@table(59, 4)
def vertQ(i: Nat, l: Nat) -> Real:
    return rh(i) * sum(wq(ro(rule(2, i, l, 0)) + a) * vnode(l + 6, i, ro(rule(2, i, l, 0)) + a) for a in range(rn(rule(2, i, l, 0))))
@table(59, 4)
def vertE(i: Nat, l: Nat) -> Real:
    return rh(i) * (ge(2, i, i, 5) * (6.02 * ctail(0, l + 6, i, i) + levB(0, l + 6, i, i, 0, bq(2, i, l, 0)) * err(6, bq(2, i, l, 0), 2 * rn(rule(2, i, l, 0)))))
assert show(sum(cellQ(1, i, k) + cellE(1, i, k) for i in range(59) for k in range(59))) <= RES # fRes
assert show(2 * show(sum(cellE(0, min(i, k), max(i, k)) for i in range(59) for k in range(59))) + sum(vertE(i, l) for i in range(59) for l in range(4))) <= ERR # fErr
assert abs(show(show(16 * (sum(poi(N) for N in range(37)) - coef(1, 0)) - 14 * coef(1, 1) * (1 - q0) + 4 * q0 ** 2 - sum(vertQ(i, l) for i in range(59) for l in range(4)) + 2 * sum(cellQ(0, min(i, k), max(i, k)) for i in range(59) for k in range(59))) - PHI)) <= TOL # fPhi
# ---- Coarse envelopes. s = 0 is the upper one, s = 1 the Schur test function, s = 2..10 the lower ones.
def mwD(s: Nat, i: Nat, k: Nat) -> Real: ...
def jm(i: Nat) -> Nat: ...
def ns(i: Nat, k: Nat) -> Nat: ...
@table(11, 59, 256)
def mw(s: Nat, i: Nat, k: Nat) -> Real:
    return 0 if 256 <= k or s == 2 else mwD(s, i, k) if s == 1 else abs(mwD(s, i, k))
@table(11, 59, 256)
def cum(s: Nat, i: Nat, n: Nat) -> Real:
    return sum(mw(s, i, k) for k in range(n + 1))
@table(11, 59, 255)
def km(s: Nat, i: Nat, k: Nat) -> Real:
    return (k + 1) * mw(s, i, k + 1)
assert all(km(s, i, k) <= 400 and mw(s, i, 0) <= 1 for i in range(59) for s in range(11) for k in range(255)) # fKm
def dir(s: Nat, a: Nat) -> Nat:
    return a + 1 if s == 0 else a - 1
@table(649 * 256)
def kmN(m: Nat) -> Nat:
    return dir(m // 256 // 59, ufx(km(m // 256 // 59, m // 256 % 59, m % 256) / 32)) if m % 256 < 255 else 0
@table(649, 12415)
def pj(g: Nat, n: Nat) -> Nat:
    return 0 if jm(g % 59) <= n or (59 <= g and 4000 <= n) else dir(g // 59, ufx(exp(4 * mw(g // 59, g % 59, 0) - 4))) if n == 0 else 128 * ((sum(mh(kmN(256 * g + ((a * 7 + b) * 7 + c)), pj(g, n - 1 - ((a * 7 + b) * 7 + c))) if (a * 7 + b) * 7 + c < min(n, 255) else 0 for a in range(6) for b in range(7) for c in range(7)) + (510 + n if g < 59 else 0)) // n)
@table(649, 12415)
def pcN(g: Nat, n: Nat) -> Nat:
    return 0 if n == 0 else pcN(g, n - 1) + pj(g, n - 1)
tiny60 = half ** 60
def pc(s: Nat, i: Nat, n: Nat) -> Real:
    return tiny60 * pcN(59 * s + i, n)
def cpL(s: Nat, i: Nat, n: Nat) -> Real:
    return max(0, pc(s, i, n) - 1e-12)
@table(59, 256)
def sg(i: Nat, k: Nat) -> Nat:
    return 0 if 0 <= mw(1, i, k) else 1
@table(59, 12415, 2)
def pT(i: Nat, n: Nat, c: Nat) -> Real:
    return pc(0, i, n) if c == 0 else cpL(10, i, n)
def Psi(i: Nat, n: Nat) -> Real:
    return sum(mw(1, i, k) * pT(i, n - k, sg(i, k)) for k in range(256))
@table(11, 59, 12415)
def GT(s: Nat, i: Nat, n: Nat) -> Real:
    return 0 if jm(i) < n else min(1, pc(0, i, n)) if s == 0 else max(0, 4 * Psi(i, n)) if s == 1 else -cpL(s, i, n)
@table(11, 59, 256)
def FT(s: Nat, i: Nat, n: Nat) -> Real:
    return -cum(0, i, n) if s == 0 else 1 / cum(1, i, n) if s == 1 else cum(min(s + 1, 10), i, n)
def TT(d: Nat, s: Nat, i: Nat, n: Nat) -> Real:
    return FT(s, i, n) if d == 0 else GT(s, i, n)
def gmax(s: Nat, i: Nat, a: Nat, n: Nat) -> Real:
    return GT(s, i, a) if n == 0 else max(GT(s, i, a + n), gmax(s, i, a, n - 1))
@table(11, 59, 12415 // 32)
def blk(s: Nat, i: Nat, n: Nat) -> Real:
    return 0 if jm(i) < 32 * n else gmax(s, i, 32 * n, 31)
def rmax(d: Nat, s: Nat, i: Nat, a: Nat, n: Nat) -> Real:
    return TT(d, s, i, a) if n == 0 else max(blk(s, i, (a + n) // 32), rmax(d, s, i, a, n - 32)) if d == 1 and 32 <= n and (a + n) % 32 == 31 else max(TT(d, s, i, a + n), rmax(d, s, i, a, n - 1))
def Wmax(i: Nat, a: Nat, b: Nat, c: Nat, d: Nat) -> Real:
    return max(0.09, rmax(0, 1, i, a, b - a) * rmax(1, 1, i, c, d - c))
def good(i: Nat, k: Nat, a: Nat, b: Nat, c: Nat, d: Nat, e: Nat, f: Nat, g: Nat, h: Nat) -> Nat:
    return 1 if b < 256 and d <= jm(i) and f < 256 and h <= jm(k) and Wmax(i, a, b, c, d) * Wmax(k, e, f, g, h) <= 0.49 and all(s == 1 or rmax(0, s, i, a, b - a) + rmax(1, s, k, g, h - g) <= 0 for s in range(11)) else 0
def yN(r: Real, s: Real) -> Real:
    return yS(s * (2 / (1 + sqrt(1 + 4 * r * s))), 1 / sqrt(1 + 4 * r * s))
def tv(d: Nat, i: Nat, k: Nat, x: Real, z: Real) -> Real:
    return lam(i, x) * (mA(d) * Xe(i, x) + mB(d) * yN(rc(i) + rh(i) * x, rc(k) + rh(k) * z))
def ix(d: Nat, e: Real, i: Nat, k: Nat, a: Nat, b: Nat) -> Nat:
    return bs((tv(d, i, k, (2 * a + 1) / ns(i, k) - 1, (2 * b + 1) / ns(k, i) - 1) + e * (ge(d, i, k, 2) / ns(i, k) + ge(d, i, k, 3) / ns(k, i))) / 12 + d, 0, 14)
assert all(near(i, k) != 1 or (0 < ns(i, k) and all(good(i, k, ix(0, -1, i, k, a, b), ix(0, 1, i, k, a, b), ix(1, -1, i, k, a, b), ix(1, 1, i, k, a, b), ix(0, -1, k, i, b, a), ix(0, 1, k, i, b, a), ix(1, -1, k, i, b, a), ix(1, 1, k, i, b, a)) == 1 for a in range(ns(i, k)) for b in range(ns(k, i)))) for i in range(59) for k in range(59)) and all(good(i + 57, k + 57, 0, 0, 0, 1, 0, 0, 0, 1) == 1 for i in range(2) for k in range(2)) # fGood
@table(25)
def bino(m: Nat) -> Real:
    return choose(24, m) / real(2) ** 24
@table(59, 6, 6144)
def vv(i: Nat, j: Nat, n: Nat) -> Real:
    return sum(bino(m) * (wt(i, j, (n - m) // 2) if m <= n and (n - m) % 2 == 0 and (n - m) // 2 < 2048 else 0) for m in range(25))
@table(59, 6, 6145)
def vc(i: Nat, j: Nat, n: Nat) -> Real:
    return 0 if n == 0 else vc(i, j, n - 1) + vv(i, j, n - 1)
def ng(i: Nat, n: Nat) -> Real:
    return max(0, sum(abs(vv(i, j + 1, n)) for j in range(5)) - vv(i, 0, n))
@table(59)
def ngs(i: Nat) -> Real:
    return sum(ng(i, n) for n in range(6144))
def vr(i: Nat, n: Nat) -> Real:
    return sum(abs(vc(i, j + 1, n)) for j in range(5))
assert all(cum(10, i, n) <= q0 + vc(i, 0, 24 * n - 23) - vr(i, 24 * n - 23) and q0 + vc(i, 0, 24 * n + 24) + vr(i, 24 * n + 24) + 2 * ngs(i) <= cum(0, i, n) and 1e-9 <= cum(1, i, n) and (23 <= i or (n < 255 and 12 * (n + 1) <= lD(i, 0) - lD(i, 1)) or 1 <= cum(0, i, n)) for i in range(59) for n in range(256)) # fSharp
assert all(jm(i) < 16383 and all(cum(s + 2, i, 255) <= 1 for s in range(9)) for i in range(59)) # fMass
# ---- The transfer operator has no eigenvalue below -1
def KB(j: Nat, k: Nat) -> Real: ...
def kz(k: Nat) -> Nat: ...
def KA(j: Nat, z: Nat) -> Real: ...
def M0() -> Real: ...
def key(gC: Real, gR: Real, nC: Real, nR: Real, alC: Real, alR: Real, beC: Real, beR: Real, gaC: Real, gaR: Real, f2C: Real, f2R: Real, vC: Real, vR: Real, uC: Real, uR: Real) -> Nat:
    c8 = gC * gC
    r8 = mulR(gC, gR, gC, gR)
    c9 = real(1)
    r9 = real(0)
    c10 = c9 - c8
    r10 = r9 + r8
    c11 = real(2)
    r11 = real(0)
    c12 = c9 - uC
    r12 = r9 + uR
    c13 = c11 * c12
    r13 = mulR(c11, r11, c12, r12)
    c14 = c9 + nC
    r14 = r9 + nR
    c15 = invC(c14, r14)
    r15 = invR(c14, r14)
    c16 = c13 * c15
    r16 = mulR(c13, r13, c15, r15)
    c17 = alC * c16
    r17 = mulR(alC, alR, c16, r16)
    c18 = c11 - c17
    r18 = r11 + r17
    c19 = gaC * c16
    r19 = mulR(gaC, gaR, c16, r16)
    c20 = c9 - c19
    r20 = r9 + r19
    c21 = c10 * c14
    r21 = mulR(c10, r10, c14, r14)
    c22 = c11 - c21
    r22 = r11 + r21
    c23 = c18 - c14
    r23 = r18 + r14
    c24 … (the rest is unrolled code or a table)
assert all(kz(b) <= kz(a) and all(KB(j, a) <= KB(j, b) for j in range(9)) for a in range(1401) for b in range(a + 1)) # fKB
def fra(x: Real, y: Real) -> Real:
    return x / (x + y)
def mid(a: Real, b: Real) -> Real:
    return (a + b) / 2
def rad(a: Real, b: Real) -> Real:
    return (b - a) / 2
def key1(g0: Real, g1: Real, n0: Real, n1: Real, a0: Real, a1: Real, v0: Real, v1: Real, u0: Real, u1: Real) -> Nat:
    return key(mid(g0, g1), rad(g0, g1), mid(n0, n1), rad(n0, n1), mid(a0, a1), rad(a0, a1), 0, 2.5, mid(0, 0.5), rad(0, 0.5), 0, 1.25, mid(v0, v1), rad(v0, v1), mid(u0, u1), rad(u0, u1))
def key2(g0: Real, g1: Real, n0: Real, n1: Real, a0: Real, a1: Real) -> Nat:
    return key1(g0, g1, n0, n1, a0, a1, fra(2 * g0 * n0, 1 - n0), fra(2 * g1 * n1, 1 - n1), fra(2 * n0, g1 * (1 + n1)), fra(2 * n1, g0 * (1 + n0)))
assert all(key2(a / 256, (a + 1) / 256, b / 160, (b + 1) / 160, c / 4, (c + 1) / 4) == 1 for a in range(256) for b in range(160) for c in range(4)) # fKey
@table(1400)
def kJ(k: Nat) -> Nat:
    return bs(lam(19, (0.75 - rc(19)) / rh(19)) * ((k + 0.5) / 192 - eps) / 12 + 1, 0, 14)
@table(1401)
def kd(k: Nat) -> Real:
    return sum(KA(j, min(kz(k), 78)) * KB(9 + j, k) for j in range(3))
@table(4, 1401)
def kT(j: Nat, k: Nat) -> Real:
    return KB(6, k) * (KA(0, kz(k)) * KB(0, k) + KA(1, kz(k)) * KB(1, k) + KA(2, kz(k)) * KB(3, k)) + KB(7, k) * (kd(k) + M0()) if j == 0 else KB(6, k) * (KA(1, kz(k)) * KB(2, k) + KA(2, kz(k)) * KB(4, k)) if j == 1 else KB(6, k) * KA(2, kz(k)) * KB(5, k) + KB(8, k) * (kd(k) + M0()) if j == 2 else KB(6, k) * max(kd(k) - 0.99 * M0(), 0)
def kD(j: Nat, k: Nat) -> Real:
    return kT(j, min(k, 1400)) - kT(j, min(k + 1, 1400))
def kE(j: Nat, z: Nat) -> Real:
    return max(kT(j, 1400), 0) + sum(max(kD(j, z + k) * cpL(10, 19, kJ(k)), kD(j, z + k) * pc(0, 19, kJ(k))) for k in range(1400))
assert edge(19) <= 0.75 and 0.75 < edge(20) and all(kJ(k) <= jm(19) for k in range(1400)) # fKJ
assert all(4 * kE(j, z) <= 0.99 * KA(j, z) and 0.001 <= KA(j, z) and KA(j, z) <= 20 and all(KA(j, z) <= KA(j, k) for k in range(z + 1)) for j in range(3) for z in range(193)) # fKA
assert 4 * kE(3, 78) <= 0.99 * M0() and 0.001 <= M0() and M0() <= 10 # fM0
```

The certificate's arrays, by value or by size: edge: 60; lD: 59 × 2; wD: 59 × 6 × 2048; nw: 59; lvD: 2 × 10 × 59; KK: 2 × 10 × 59; KX: 5 × 59; bI: 10 × 59; gD: 26154 × 2 × 3; rn: 108; ro: 108; Dm: 16 × 10 × 12; own: 333298; pos: 333298; njD: 2 × 59; ID: 16 × 40 × 2; IM: 40; sc: 6 × 59 × 7; hD: 59 × 4; ge: 3 × 59 × 59 × 6; rule: 3 × 59 × 59 × 2; bq: 3 × 59 × 59 × 2; mwD: 11 × 59 × 256; jm: 59; ns: 59 × 59; KB: 12 × 1401; kz: 1401; KA: 3 × 193; M0 = 0.25048646527558044.

The calls to `show` printed:

```text
[3.347920962149051305192958e-21 +/- 7.26e-47]
[1.368982579299039784414492e-19 +/- 2.93e-44]
[4.007846727714417326086480e-19 +/- 2.27e-44]
[3.358347198330937073309889 +/- 4.99e-25]
[-2.424357501074774847646058e-24 +/- 7.42e-26]
```

## Proof for the lower bound

Comments that start with `-->` or `/->` are Lean's own output: what is new in the first goal and its hypotheses before the next tactic, apart from very long entries. In them, … is a subterm that hasn't changed since that goal or hypothesis was last shown.

```lean
section -- A.Base

namespace Numerics
noncomputable section
open Finset hiding Icc Ico Ioo Ioc Ici Ioi Iic Iio mem_Icc mem_Ico mem_Ioo mem_Ioc mem_Ioi mem_Ici
set_option autoImplicit false
set_option maxHeartbeats 400000
open Real Filter MeasureTheory Topology
section
variable {α β : Type*} [MeasurableSpace α] [MeasurableSpace β] {f g : α → ℝ}

/-- Bounded measurable functions. -/
@[fun_prop] def BM (f : α → ℝ) : Prop := Measurable f ∧ ∃ C, ∀ x, |f x| ≤ C

@[fun_prop] lemma BM.const (c : ℝ) : BM fun _ : α => c := ⟨measurable_const, _, fun _ => le_rfl⟩
lemma BM.comp (h : BM f) {k : β → α} (hk : Measurable k := by fun_prop) : BM fun x => f (k x) :=
  ⟨h.1.comp hk, h.2.imp fun _ h _ => h _⟩
@[fun_prop] lemma BM.add : BM f → BM g → BM fun x => f x + g x
  | ⟨a, C, h⟩, ⟨b, D, k⟩ => ⟨a.add b, C + D, fun x => by grw [abs_add_le, h, k]⟩
@[fun_prop] lemma BM.mul : BM f → BM g → BM fun x => f x * g x
  | ⟨a, C, h⟩, ⟨b, D, k⟩ => ⟨a.mul b, |C| * D, fun x => by grw [abs_mul, (h x).trans (le_abs_self C), k]⟩
@[fun_prop] lemma BM.neg (h : BM f) : BM fun x => -f x := by simpa using h.mul (.const (-1))
@[fun_prop] lemma BM.sub (h : BM f) (k : BM g) : BM fun x => f x - g x := h.add k.neg
@[fun_prop] lemma BM.pow (h : BM f) (n : ℕ) : BM fun x => f x ^ n := by
  induction n <;> simp only [pow_zero, pow_succ] <;> fun_prop
@[fun_prop] lemma BM.div (h : BM f) (k : BM fun x => (g x)⁻¹) : BM fun x => f x / g x := h.mul k
lemma BM.int {μ : Measure α} [IsFiniteMeasure μ] (h : BM f := by fun_prop) : Integrable f μ :=
  .of_bound h.1.aestronglyMeasurable _ (ae_of_all _ h.2.choose_spec)
lemma BM.mul_int {μ : Measure α} (h : BM f) (k : Integrable g μ) : Integrable (fun x => g x * f x) μ :=
  k.mul_bdd h.1.aestronglyMeasurable (ae_of_all _ h.2.choose_spec)
lemma BM.integral {F : α × β → ℝ} (μ : Measure β) [IsFiniteMeasure μ] (h : BM F) :
    BM fun x => ∫ y, F (x, y) ∂μ :=
  ⟨h.1.stronglyMeasurable.integral_prod_right'.measurable, _,
    fun x => norm_integral_le_of_norm_le_const (G := ℝ) (ae_of_all μ fun y => h.2.choose_spec (x, y))⟩
lemma BM.mono {μ : Measure α} [IsFiniteMeasure μ] (H : ∀ x, f x ≤ g x) (h : BM f := by fun_prop)
    (k : BM g := by fun_prop) : ∫ x, f x ∂μ ≤ ∫ x, g x ∂μ := integral_mono h.int k.int H
lemma BM.iadd {μ : Measure α} [IsFiniteMeasure μ] (h : BM f) (k : BM g) :
    ∫ x, f x + g x ∂μ = ∫ x, f x ∂μ + ∫ x, g x ∂μ := integral_add h.int k.int
lemma BM.isub {μ : Measure α} [IsFiniteMeasure μ] (h : BM f) (k : BM g) :
    ∫ x, f x - g x ∂μ = ∫ x, f x ∂μ - ∫ x, g x ∂μ := integral_sub h.int k.int
end

macro "int_lin" l:(Lean.Parser.Tactic.location)? : tactic =>
  `(tactic| simp (disch := fun_prop) only [BM.iadd, BM.isub, integral_const_mul, integral_neg] $(l)?)
syntax "rng" (num)? : tactic
macro_rules
  | `(tactic| rng) => `(tactic| all_goals rng 7)
  | `(tactic| rng $n) =>
    if n.getNat = 0 then `(tactic| fail) else
    let m := Lean.Syntax.mkNatLit (n.getNat - 1)
    `(tactic| first | with_reducible rfl | ring1 | (funext _; rng $m) | ((with_reducible congr 1) <;> rng $m) | (ring_nf; fail))
macro "acr" : tactic => `(tactic| simp only [div_eq_mul_inv, mul_assoc, mul_comm, mul_left_comm, pow_zero, pow_one, one_mul, mul_one] <;> ring)
macro "scongr" x:ident h:ident : tactic => `(tactic| refine sum_congr rfl fun $x $h => ?_)

lemma abs_sum_le {ι : Type*} {s : Finset ι} {f g : ι → ℝ} (h : ∀ i ∈ s, |f i| ≤ g i) :
    |∑ i ∈ s, f i| ≤ ∑ i ∈ s, g i := norm_sum_le_of_le (f := f) s h
lemma abs_mul_le {a b c d : ℝ} (h : |a| ≤ c) (k : |b| ≤ d) : |a * b| ≤ c * d :=
  norm_mul_le_of_le (a₁ := a) h k
lemma abs_tri {a b c d e : ℝ} (h : |a - b| ≤ d) (k : |b - c| ≤ e) : |a - c| ≤ d + e := by grind

def Po (N : ℕ) : ℝ := exp (-4) * 4 ^ N / N.factorial
lemma Po_pos (N) : 0 < Po N := by unfold Po; /-> ⊢ 0 < rexp (-4) * 4 ^ N / ↑N.factorial -/ positivity
lemma Po_succ (N : ℕ) : Po (N + 1) * (N + 1) = 4 * Po N := by
  simp [Po, Nat.factorial_succ]; /-> ⊢ rexp (-4) * 4 ^ (N + 1) / ((↑N + 1) * ↑N.factorial) * (↑N + 1) = 4 * (rexp (-4) * 4 ^ N / ↑N.factorial) -/ field
lemma Po_gen (x : ℝ) : HasSum (fun N => Po N * x ^ N) (exp (4 * x - 4)) := by
  convert! (NormedSpace.expSeries_div_hasSum_exp (4 * x)).mul_left (exp (-4)) using 1
  --> ⊢ (fun N => Po N * x ^ N) = fun i => rexp (-4) * ((4 * x) ^ i / ↑i.factorial)
  · ext; unfold Po; /-> x✝ : ℕ  ⊢ rexp (-4) * 4 ^ x✝ / ↑x✝.factorial * x ^ x✝ = rexp (-4) * ((4 * x) ^ x✝ / ↑x✝.factorial) -/ ring
  --> ⊢ rexp (4 * x - 4) = rexp (-4) * NormedSpace.exp (4 * x)
  · rw [← exp_eq_exp_ℝ, ← exp_add]; /-> ⊢ rexp (4 * x - 4) = rexp (-4 + 4 * x) -/ ring_nf
lemma Po_sum : HasSum Po 1 := by simpa using Po_gen 1
def PoS (D : ℕ) := ∑ N ∈ range D, Po N
lemma PoS_le (D) : PoS D ≤ 1 := sum_le_hasSum _ (fun _ _ => (Po_pos _).le) Po_sum
lemma Po_tail (D) : 1 - PoS D ≤ 4 ^ D / D.factorial := by
  rw [← mul_one (_ / _)]
  --> ⊢ 1 - PoS D ≤ 4 ^ D / ↑D.factorial * 1
  refine hasSum_le (fun n => ?_) ((hasSum_nat_add_iff' D).2 Po_sum) (Po_sum.mul_left _)
  --> n : ℕ  ⊢ Po (n + D) ≤ 4 ^ D / ↑D.factorial * Po n
  unfold Po
  --> ⊢ rexp (-4) * 4 ^ (n + D) / ↑(n + D).factorial ≤ 4 ^ D / ↑D.factorial * (rexp (-4) * 4 ^ n / ↑n.factorial)
  grw [← Nat.le_of_dvd (by positivity) (Nat.factorial_mul_factorial_dvd_factorial_add n D)]
  --> ⊢ rexp (-4) * 4 ^ (n + D) / ↑(n.factorial * D.factorial) ≤ …
  apply le_of_eq; push_cast; /-> ⊢ rexp (-4) * 4 ^ (n + D) / (↑n.factorial * ↑D.factorial) = … -/ ring

variable {α β : Type}
inductive IsLaw : ((α → ℝ) → ℝ) → Prop
  | zero : IsLaw fun _ => 0
  | pt (a) : IsLaw fun f => f a
  | mul {c E} : 0 ≤ c → IsLaw E → IsLaw fun f => c * E f
  | add {E F} : IsLaw E → IsLaw F → IsLaw fun f => E f + F f

/-- Finitely supported measures, as functionals. -/
structure Law (α : Type) where
  E : (α → ℝ) → ℝ
  is : IsLaw E
attribute [coe] Law.E
instance Law.fn : CoeFun (Law α) fun _ => (α → ℝ) → ℝ := ⟨Law.E⟩

namespace Law
variable (L : Law α) (f g : α → ℝ) (c : ℝ)
lemma add : L (fun a => f a + g a) = L f + L g := by obtain ⟨E, h⟩ := L; dsimp only; /-> E : (α → ℝ) → ℝ;  h : IsLaw E  ⊢ (E fun a => f a + g a) = E f + E g -/ induction h <;> grind
lemma mul : L (fun a => c * f a) = c * L f := by obtain ⟨E, h⟩ := L; dsimp only; /-> E : (α → ℝ) → ℝ;  h : IsLaw E  ⊢ (E fun a => c * f a) = c * E f -/ induction h <;> grind
lemma mulr : L (fun a => f a * c) = L f * c := by simp only [mul_comm _ c, mul]
@[simp] lemma zero : L (fun _ => 0) = 0 := by simpa using L.mul 0 0
lemma neg : L (fun a => -f a) = -L f := by simpa using L.mul f (-1)
lemma sub : L (fun a => f a - g a) = L f - L g := by simp only [sub_eq_add_neg, add, neg]
def mass := L fun _ => 1
lemma const : L (fun _ => c) = c * L.mass := by simp [mass, ← mul]
lemma sum {ι} (s : Finset ι) (f : ι → α → ℝ) : L (fun a => ∑ i ∈ s, f i a) = ∑ i ∈ s, L (f i) := by
  induction s using Finset.cons_induction <;> simp [add, *]
lemma comm (M : Law β) (f : α → β → ℝ) : L (fun a => M (f a)) = M fun b => L (f · b) := by
  obtain ⟨E, h⟩ := L; dsimp only; /-> E : (α → ℝ) → ℝ;  h : IsLaw E  ⊢ (E fun a => ↑M (f a)) = ↑M fun b => E fun x => f x b -/ induction h <;> simp [add, mul, *]
variable {f g c}
@[gcongr] lemma mono (H : ∀ a, f a ≤ g a) : L f ≤ L g := by
  obtain ⟨E, h⟩ := L; dsimp only
  --> E : (α → ℝ) → ℝ;  h : IsLaw E  ⊢ E f ≤ E g
  induction h with | mul => dsimp only; gcongr | _ => grind
lemma nonneg (H : ∀ a, 0 ≤ f a) : 0 ≤ L f := by simpa using L.mono H
lemma abs_le (H : ∀ a, |f a| ≤ g a) : |L f| ≤ L g :=
  _root_.abs_le.2 ⟨L.neg g ▸ L.mono (by grind), L.mono (by grind)⟩
lemma ind (P : (β → ℝ) → Prop) (F : α → β → ℝ) (h0 : P fun _ => 0) (h1 : ∀ a, P (F a))
    (h2 : ∀ c f, 0 ≤ c → P f → P fun x => c * f x) (h3 : ∀ f g, P f → P g → P fun x => f x + g x) :
    P fun x => L (F · x) := by
  obtain ⟨E, h⟩ := L; dsimp only; /-> E : (α → ℝ) → ℝ;  h : IsLaw E  ⊢ P fun x => E fun x_1 => F x_1 x -/ induction h <;> solve_by_elim
@[fun_prop] lemma bm [MeasurableSpace β] {F : β → α → ℝ} (H : ∀ a, BM (F · a)) : BM fun x => L (F x) :=
  L.ind BM _ (.const _) H (by intros; fun_prop) (by intros; /-> f✝ g✝ : β → ℝ;  a✝¹ : BM f✝;  a✝ : BM g✝  ⊢ BM fun x => f✝ x + g✝ x -/ fun_prop)
lemma integral [MeasurableSpace β] {μ : Measure β} {F : α → β → ℝ} (H : ∀ a, Integrable (F a) μ) :
    Integrable (fun x => L (F · x)) μ ∧ L (fun a => ∫ x, F a x ∂μ) = ∫ x, L (F · x) ∂μ := by
  obtain ⟨E, h⟩ := L; dsimp only
  --> E : (α → ℝ) → ℝ;  h : IsLaw E
  --> ⊢ Integrable (fun x => E fun x_1 => F x_1 x) μ ∧ (E fun a => ∫ (x : β), F a x ∂μ) = ∫ (x : β), E fun x_1 => F x_1 x ∂μ
  induction h with
  --> c✝ : ℝ;  a✝¹ : 0 ≤ c✝;  a✝ : IsLaw E✝
  --> h : Integrable (fun x => E✝ fun x_1 => F x_1 x) μ ∧ (E✝ fun a => ∫ (x : β), F a x ∂μ) = ∫ (x : β), E✝ fun x_1 => F x_1 x ∂μ
  --> ⊢ Integrable (fun x => (fun f => c✝ * E✝ f) fun x_1 => F x_1 x) μ ∧ ((fun f => c✝ * E✝ f) fun a => ∫ (x : β), F a x ∂μ) = ∫ (x : β), (fun f => c✝ * E✝ f) fun x_1 => F x_1 x ∂μ
  | mul _ _ h => simp [h, h.1.const_mul, integral_const_mul]
  --> a✝¹ : IsLaw E✝;  a✝ : IsLaw F✝
  --> h : Integrable (fun x => E✝ fun x_1 => F x_1 x) μ ∧ (E✝ fun a => ∫ (x : β), F a x ∂μ) = ∫ (x : β), E✝ fun x_1 => F x_1 x ∂μ
  --> k : Integrable (fun x => F✝ fun x_1 => F x_1 x) μ ∧ (F✝ fun a => ∫ (x : β), F a x ∂μ) = ∫ (x : β), F✝ fun x_1 => F x_1 x ∂μ
  --> ⊢ Integrable (fun x => (fun f => E✝ f + F✝ f) fun x_1 => F x_1 x) μ ∧ ((fun f => E✝ f + F✝ f) fun a => ∫ (x : β), F a x ∂μ) = ∫ (x : β), (fun f => E✝ f + F✝ f) fun x_1 => F x_1 x ∂μ
  | add _ _ h k => simp [h, k, integral_add h.1 k.1]
  | _ => simp [H]
lemma isBind {M : α → (β → ℝ) → ℝ} (H : ∀ a, IsLaw (M a)) : IsLaw fun f => L (M · f) :=
  L.ind _ _ .zero H (fun _ _ => .mul) fun _ _ => .add

def iidE : ℕ → (Multiset α → ℝ) → ℝ
  | 0, f => f 0
  | N + 1, f => L fun a => iidE N fun S => f (a ::ₘ S)
def iid (N : ℕ) : Law (Multiset α) := ⟨L.iidE N, by
  --> ⊢ IsLaw (L.iidE N)
  induction N with
  --> ⊢ IsLaw (L.iidE 0)
  | zero => exact .pt _
  --> h : IsLaw (L.iidE N)  ⊢ IsLaw (L.iidE (N + 1))
  | succ N h => exact L.isBind fun a => isBind ⟨_, h⟩ fun _ => .pt _⟩
@[simp] lemma iid_zero (f) : L.iid 0 f = f 0 := rfl
lemma iid_succ (N f) : L.iid (N + 1) f = L fun a => L.iid N fun S => f (a ::ₘ S) := rfl
/-- The Poisson process with intensity `4 L`, restricted to fewer than `D` points. -/
def po (D : ℕ) : Law (Multiset α) := ⟨fun f => ∑ N ∈ range D, Po N * L.iid N f, by
  --> ⊢ IsLaw fun f => ∑ N ∈ range D, Po N * ↑(L.iid N) f
  induction D with
  --> ⊢ IsLaw fun f => ∑ N ∈ range 0, Po N * ↑(L.iid N) f
  | zero => exact .zero
  --> N : ℕ;  h : IsLaw fun f => ∑ N ∈ range N, Po N * ↑(L.iid N) f
  --> ⊢ IsLaw fun f => ∑ N ∈ range (N + 1), Po N * ↑(L.iid N) f
  | succ N h => simp only [sum_range_succ]; /-> ⊢ IsLaw fun f => ∑ N ∈ range N, Po N * ↑(L.iid N) f + Po N * ↑(L.iid N) f -/ exact h.add (.mul (Po_pos _).le (L.iid N).is)⟩
lemma po_eq (D f) : L.po D f = ∑ N ∈ range D, Po N * L.iid N f := rfl
lemma iid_const (h : L.mass = 1) (N c) : L.iid N (fun _ => c) = c := by
  induction N <;> simp [iid_succ, L.const, *]
lemma po_const (h : L.mass = 1) (D c) : L.po D (fun _ => c) = PoS D * c := by
  simp [po_eq, L.iid_const h, PoS, sum_mul]
end Law

structure Scheme (α : Type) where
  init : α
  top : α
  step : Multiset α → α
def Scheme.law (σ : Scheme α) : ℕ → Law α
  | 0 => ⟨_, .pt σ.init⟩
  | K + 1 => ⟨fun f => (σ.law K).po 36 (fun S => f (σ.step S)) + (1 - PoS 36) * f σ.top,
      .add (Law.isBind _ fun _ => .pt _) (.mul (sub_nonneg.2 (PoS_le _)) (.pt _))⟩
lemma Scheme.law_zero (σ : Scheme α) (f) : σ.law 0 f = f σ.init := rfl
lemma Scheme.law_succ (σ : Scheme α) (K f) :
    σ.law (K + 1) f = (σ.law K).po 36 (fun S => f (σ.step S)) + (1 - PoS 36) * f σ.top := rfl
@[simp] lemma Scheme.mass (σ : Scheme α) (K) : (σ.law K).mass = 1 := by
  induction K with
  --> ⊢ (σ.law 0).mass = 1
  | zero => rfl
  --> h : (σ.law K).mass = 1  ⊢ (σ.law (K + 1)).mass = 1
  | succ K h => simp [Law.mass, law_succ, Law.po_const _ h]
@[simp] lemma Scheme.const (σ : Scheme α) (K c) : σ.law K (fun _ => c) = c := by simp [Law.const]
@[simp] lemma Scheme.po_const (σ : Scheme α) (K D c) : (σ.law K).po D (fun _ => c) = PoS D * c :=
  Law.po_const _ (σ.mass K) _ _

end
end Numerics
end

section -- A.Graph

namespace Numerics
noncomputable section
open Finset hiding Icc Ico Ioo Ioc Ici Ioi Iic Iio mem_Icc mem_Ico mem_Ioo mem_Ioc mem_Ioi mem_Ici
set_option autoImplicit false
set_option maxHeartbeats 400000
open Real Filter MeasureTheory Topology
open scoped BigOperators
abbrev Vt (n : ℕ) := Fin (n + 1)
abbrev Ed (n : ℕ) := Fin (2 * (n + 1))
abbrev He (n : ℕ) := Ed n × Bool
abbrev Gr (n : ℕ) := He n → Vt n
abbrev Fam (α : Type) := ∀ ⦃n⦄, Gr n → He n → α
variable {α β : Type} {n K L : ℕ} {c d C : ℝ}
open Classical in
def ind (P : Prop) : ℝ := if P then 1 else 0
@[simp] lemma ind_nonneg {P} : 0 ≤ ind P := by unfold ind; positivity
lemma ex_le [Fintype α] {f g : α → ℝ} (h : ∀ a, f a ≤ g a) : 𝔼 a, f a ≤ 𝔼 a, g a := expect_le_expect fun a _ => h a
lemma ex_nonneg [Fintype α] {f : α → ℝ} (h : ∀ a, 0 ≤ f a) : 0 ≤ 𝔼 a, f a := expect_nonneg fun a _ => h a
lemma ex_abs [Fintype α] [Nonempty α] {f : α → ℝ} (h : ∀ a, |f a| ≤ C) : |𝔼 a, f a| ≤ C := by grw [abs_expect_le, ex_le h]; /-> ⊢ 𝔼 a, C ≤ C -/ simp
macro "ex_lin" l:(Lean.Parser.Tactic.location)? : tactic =>
  `(tactic| simp only [expect_add_distrib, expect_sub_distrib, expect_neg_distrib, ← mul_expect, ← expect_mul, ← expect_div, Fintype.expect_const] $(l)?)
lemma ex_v (f : Vt n → ℝ) : 𝔼 v, f v = (∑ v, f v) / (n + 1) := by simp [expect_eq_sum_div_card]
lemma ex_h (f : He n → ℝ) : 𝔼 h, f h = (∑ h, f h) / (n + 1) / 4 := by simp [expect_eq_sum_div_card]; /-> ⊢ (∑ h, f h) / (2 * (↑n + 1) * 2) = (∑ h, f h) / (↑n + 1) / 4 -/ field
lemma lim_div (C : ℝ) : Tendsto (fun n : ℕ => C / (n + 1)) atTop (𝓝 0) := by simpa using! tendsto_one_div_add_atTop_nhds_zero_nat.const_mul C

/-- With high probability. -/
def 𝓦 : Filter (Sigma Gr) := .comk (fun s => Tendsto (fun n => 𝔼 G, ind (Sigma.mk n G ∈ s)) atTop (𝓝 0)) (by simp [ind])
  (fun t h s k => squeeze_zero (by simp [ex_nonneg]) (fun _ => ex_le (by grind [ind])) h)
  fun s h t k => squeeze_zero (by simp [ex_nonneg]) (fun _ => by rw [← expect_add_distrib]; exact ex_le (by grind [ind])) (add_zero (0 : ℝ) ▸ h.add k)
lemma whp_iff {P : _ → Prop} : (∀ᶠ ω in 𝓦, P ω) ↔ Tendsto (fun n => 𝔼 G, ind ¬ P ⟨n, G⟩) atTop (𝓝 0) := .rfl
lemma whp_n : Tendsto (·.1) 𝓦 atTop := fun s h => whp_iff.2 (tendsto_nhds_of_eventually_eq (Eventually.mono h fun n h => by simp [ind, show n ∈ s from h]))
instance whp_ne : 𝓦.NeBot := ⟨by rw [Ne, ← eventually_false_iff_eq_bot, whp_iff]; /-> ⊢ ¬Tendsto (fun n => 𝔼 G, ind ¬False) atTop (𝓝 0) -/ simp [ind]⟩
lemma markov {f : Sigma Gr → ℝ} (h : ∀ ω, 0 ≤ f ω) (k : ∀ d > 0, ∀ᶠ n in atTop, 𝔼 G, f ⟨n, G⟩ ≤ d) (p : 0 < c) : ∀ᶠ ω in 𝓦, f ω < c := by
  rw [whp_iff, (nhds_basis_Icc_pos _).tendsto_right_iff]
  --> ⊢ ∀ (i : ℝ), 0 < i → ∀ᶠ (x : ℕ) in atTop, (𝔼 G, ind ¬f ⟨x, G⟩ < c) ∈ Set.Icc (0 - i) (0 + i)
  refine fun d q => (k _ (mul_pos q p)).mono fun n e => ⟨by simp; grw [← q]; simp [ex_nonneg], le_of_mul_le_mul_right ?_ p⟩
  --> d : ℝ;  q : 0 < d;  n : ℕ;  e : 𝔼 G, f ⟨n, G⟩ ≤ d * c  ⊢ (𝔼 G, ind ¬f ⟨n, G⟩ < c) * c ≤ (0 + d) * c
  grw [zero_add, ← e, expect_mul]; /-> ⊢ 𝔼 i, (ind ¬f ⟨n, i⟩ < c) * c ≤ 𝔼 G, f ⟨n, G⟩ -/ exact ex_le (by intro; unfold ind; /-> a✝ : Gr n  ⊢ (if ¬f ⟨n, a✝⟩ < c then 1 else 0) * c ≤ f ⟨n, a✝⟩ -/ split_ifs <;> simp_all)
lemma cheby {f : Sigma Gr → ℝ} (k : ∀ d > 0, ∀ᶠ n in atTop, 𝔼 G, f ⟨n, G⟩ ^ 2 ≤ d) : Tendsto f 𝓦 (𝓝 0) :=
  NormedAddGroup.tendsto_nhds_zero.2 fun _ h => (markov (fun ω => sq_nonneg (f ω)) k (pow_pos h 2)).mono fun _ k => abs_lt_of_sq_lt_sq k h.le
lemma whp_le {f : Sigma Gr → ℝ} (h : ∀ ω, f ω ≤ C) (k : ∀ᶠ ω in 𝓦, f ω ≤ c) (p : c < d) : ∀ᶠ n in atTop, 𝔼 G, f ⟨n, G⟩ ≤ d := by
  refine ((((whp_iff.1 k).const_mul (C - c)).const_add c).eventually_le_const (u := d) (by simpa)).mono fun n => le_trans ?_
  --> n : ℕ  ⊢ 𝔼 G, f ⟨n, G⟩ ≤ c + (C - c) * 𝔼 G, ind ¬f ⟨n, G⟩ ≤ c
  grw [ex_le (g := fun G => c + (C - c) * ind ¬ f ⟨n, G⟩ ≤ c) (by intro; unfold ind; split_ifs <;> simp_all)]; ex_lin; /-> ⊢ (c + (C - c) * 𝔼 i, ind ¬f ⟨n, i⟩ ≤ c) ≤ c + (C - c) * 𝔼 i, ind ¬f ⟨n, i⟩ ≤ c -/ rfl

def E3 (f : ∀ ⦃n⦄, Gr n → He n → Vt n → ℝ) (n : ℕ) := 𝔼 G : Gr n, 𝔼 z, 𝔼 u, f G z u
def Typ (P : ∀ ⦃n⦄, Gr n → He n → Vt n → Prop) := Tendsto (E3 fun _ G z u => ind ¬ P G z u) atTop (𝓝 0)
macro "∀ʰ" G:ident z:ident u:ident "," p:term : term => `(Typ fun _ $G $z $u => $p)
notation "upd" => Function.update
lemma E3_swap (f) : E3 (fun _ G z u => f (upd G z u) z (G z)) n = E3 f n := by
  rw [E3, E3, expect_comm, expect_comm (ι := Gr n)]; congr; ext z; simp only [← expect_product']
  --> z : He n  ⊢ 𝔼 i ∈ univ ×ˢ univ, f (upd i.1 z i.2) z (i.1 z) = 𝔼 i ∈ univ ×ˢ univ, f i.1 z i.2
  exact Fintype.expect_bijective (fun x => (upd x.1 z x.2, x.1 z)) (Function.Involutive.bijective fun _ => by simp) _ _ fun _ => rfl

def bar (h : He n) : He n := (h.1, !h.2)
@[simp, grind =] lemma bar_bar (h : He n) : bar (bar h) = h := by simp [bar]
@[simp, grind .] lemma bar_ne (h : He n) : bar h ≠ h := by simp [bar, Prod.ext_iff]
lemma sum_bar (f : He n → ℝ) : ∑ h, f (bar h) = ∑ h, f h := (Function.Involutive.bijective bar_bar).sum_comp f
lemma ex_bar (f : He n → ℝ) : 𝔼 h, f (bar h) = 𝔼 h, f h := by rw [ex_h, ex_h, sum_bar]
def str (G : Gr n) (v : Vt n) : Finset (He n) := {h | G h = v}
def sib (G : Gr n) (h : He n) := (str G (G h)).erase h
abbrev Lt (G : Gr n) (v : Vt n) := #(str G v) < 37
def ls (G : Gr n) (h : He n) := if Lt G (G h) then sib G h else ∅
variable {G : Gr n} {h k z : He n} {u v : Vt n}
@[simp, grind =] lemma mem_str : h ∈ str G v ↔ G h = v := by simp [str]
@[grind =] lemma mem_ls : k ∈ ls G h ↔ Lt G (G h) ∧ k ≠ h ∧ G k = G h := by grind [ls, sib]
lemma sib_card : #(str G (G h)) = #(sib G h) + 1 := (card_erase_add_one (by simp)).symm
@[simp] lemma sib_lt : #(sib G h) < 36 ↔ Lt G (G h) := by rw [Lt, sib_card]; /-> ⊢ #(sib G h) < 36 ↔ #(sib G h) + 1 < 37 -/ omega
lemma ls_card : #(ls G h) < 36 := by unfold ls; /-> ⊢ #(if Lt G (G h) then sib G h else ∅) < 36 -/ split_ifs <;> simp [*]
lemma sum_str (G : Gr n) (f : Vt n → He n → ℝ) : ∑ v, ∑ h ∈ str G v, f v h = ∑ h, f (G h) h := by
  rw [← sum_fiberwise univ G]; scongr v a; scongr h b; /-> v : Vt n;  a : v ∈ univ;  h : He n;  b : h ∈ {i | G i = v}  ⊢ f v h = f (G h) h -/ rw [mem_str.1 b]
lemma sum_ls (G : Gr n) (f : He n → He n → ℝ) : ∑ h, ∑ k ∈ ls G h, f h k = ∑ h, ∑ k ∈ ls G h, f k h := sum_comm' (by grind)
lemma spread (G : Gr n) {f : He n → ℝ} (p : ∀ h, 0 ≤ f h) : ∑ h, ∑ k ∈ ls G h, f k ≤ 36 * ∑ h, f h := by
  rw [sum_ls, mul_sum]; gcongr with h; have := p h; simp; grw [ls_card]; /-> h : He n;  a✝ : h ∈ univ;  this : 0 ≤ f h  ⊢ ↑36 * f h ≤ 36 * f h -/ simp

def Rx (G : Gr n) : ℕ → He n → Finset (Vt n)
  | 0, _ => ∅
  | K + 1, h => insert (G h) ((ls G h).biUnion fun k => Rx G K (bar k))
lemma Rx_card : #(Rx G K h) ≤ 37 ^ K := by
  induction K generalizing h with
  --> ⊢ #(Rx G 0 h) ≤ 37 ^ 0
  | zero => simp [Rx]
  --> i : ∀ {h : He n}, #(Rx G K h) ≤ 37 ^ K  ⊢ #(Rx G (K + 1) h) ≤ 37 ^ (K + 1)
  | succ K i => grw [Rx, card_insert_le, card_biUnion_le_card_mul _ _ _ fun _ _ => i, ls_card]; /-> ⊢ 36 * 37 ^ K + 1 ≤ 37 ^ (K + 1) -/ grind [Nat.one_le_pow]
lemma not_Rx : v ∉ Rx G (K + 1) h ↔ v ≠ G h ∧ ∀ k ∈ ls G h, v ∉ Rx G K (bar k) := by simp [Rx, -Prod.forall, -Prod.exists]
lemma upd_same (a : G z ≠ G h) (b : u ≠ G h) : upd G z u h = G h ∧ str (upd G z u) (G h) = str G (G h) := ⟨by grind, by ext; /-> ⊢ a✝ ∈ str (upd G z u) (G h) ↔ a✝ ∈ str G (G h) -/ grind⟩

namespace Typ
variable {P Q : ∀ ⦃n⦄, Gr n → He n → Vt n → Prop}
lemma of {f} (h : Tendsto f atTop (𝓝 c)) (k : ∀ n, 𝔼 G : Gr n, 𝔼 z, 𝔼 u, ind (¬ P G z u) ≤ f n) (e : c = 0 := by simp) : Typ P :=
  squeeze_zero (fun _ => ex_nonneg (by simp [ex_nonneg])) k (e ▸ h)
lemma all (h : ∀ n G z u, @P n G z u) : Typ P := by simp +unfoldPartialApp [Typ, E3, h, ind]
lemma and (h : Typ P) (k : Typ Q) : ∀ʰ G z u, P G z u ∧ Q G z u := of (h.add k) fun n => by
  --> ⊢ (𝔼 G, 𝔼 z, 𝔼 u, ind ¬(P G z u ∧ Q G z u)) ≤ E3 (fun x G z u => ind ¬P G z u) n + E3 (fun x G z u => ind ¬Q G z u) n
  simp only [E3, ← expect_add_distrib]; gcongr; /-> G : Gr n;  a✝² : G ∈ univ;  z : He n;  a✝¹ : z ∈ univ;  u : Vt n;  a✝ : u ∈ univ  ⊢ (ind ¬(P G z u ∧ Q G z u)) ≤ (ind ¬P G z u) + ind ¬Q G z u -/ grind [ind]
lemma mono (h : Typ P) (k : ∀ n G z u, @P n G z u → Q G z u) : Typ Q := of h fun n => by unfold E3; gcongr; /-> G : Gr n;  a✝² : G ∈ univ;  z : He n;  a✝¹ : z ∈ univ;  u : Vt n;  a✝ : u ∈ univ  ⊢ (ind ¬Q G z u) ≤ (fun x G z u => ind ¬P G z u) n G z u -/ grind [ind]
lemma swap (h : Typ P) : ∀ʰ G z u, P (upd G z u) z (G z) := h.congr fun _ => (E3_swap fun _ G z u => ind ¬ P G z u).symm
lemma rev (h : Typ P) : ∀ʰ G z u, P G (bar z) u := of h fun _ => ex_le fun G => (ex_bar fun z => 𝔼 u, ind ¬ P G z u).le
lemma sib (h : Typ P) : ∀ʰ G z u, ∀ k ∈ ls G z, P G k u := of (h.const_mul 36) fun n => by
  --> ⊢ (𝔼 G, 𝔼 z, 𝔼 u, ind ¬∀ k ∈ ls G z, P G k u) ≤ 36 * E3 (fun x G z u => ind ¬P G z u) n
  rw [E3, mul_expect]; gcongr 1 with G; rw [expect_comm, expect_comm (ι := He n), mul_expect]; gcongr 1 with u
  --> G : Gr n;  a✝¹ : G ∈ univ;  u : Vt n;  a✝ : u ∈ univ
  --> ⊢ (𝔼 i, ind ¬∀ k ∈ ls G i, P G k u) ≤ 36 * 𝔼 i, ind ¬P G i u
  grw [ex_h, ex_h, mul_div, mul_div, ← spread G (by simp)]; gcongr with z
  --> z : He n;  a✝ : z ∈ univ  ⊢ (ind ¬∀ k ∈ ls G z, P G k u) ≤ ∑ k ∈ ls G z, ind ¬P G k u
  by_cases! a : ∀ k ∈ ls G z, P G k u
  --> a : ∀ k ∈ ls G z, P G k u
  · rw [ind, if_neg (· a)]; /-> ⊢ 0 ≤ ∑ k ∈ ls G z, ind ¬P G k u -/ simp [sum_nonneg]
  --> a : ∃ k ∈ ls G z, ¬P G k u
  obtain ⟨k, a, b⟩ := a
  --> k : He n;  a : k ∈ ls G z;  b : ¬P G k u
  grw [← single_le_sum (by simp) a]; /-> ⊢ (ind ¬∀ k ∈ ls G z, P G k u) ≤ ind ¬P G k u -/ grind [ind]
lemma avoid (K) : ∀ʰ G z u, u ∉ Rx G K z := of (lim_div (37 ^ K)) fun n => expect_le (by simp) fun G _ => expect_le (by simp) fun z _ => by
  --> ⊢ (𝔼 u, ind ¬u ∉ Rx G K z) ≤ 37 ^ K / (↑n + 1)
  rw [ex_v]; gcongr; simp [ind]; /-> ⊢ ↑(#(Rx G K z)) ≤ 37 ^ K -/ exact mod_cast Rx_card
lemma away (K) : ∀ʰ G z u, G z ∉ Rx G K (bar z) := by
  induction K with
  --> ⊢ Typ fun x G z u => G z ∉ Rx G 0 (bar z)
  | zero => exact all (by simp [Rx])
  | succ K i =>
    --> i : Typ fun x G z u => G z ∉ Rx G K (bar z)  ⊢ Typ fun x G z u => G z ∉ Rx G (K + 1) (bar z)
    refine (i.sib.rev.and ((avoid (K + 1)).rev.and (avoid (K + 1)).rev.swap)).mono fun n G z u ⟨a, b⟩ => ?_
    --> n : ℕ;  G : Gr n;  z : He n;  u : Vt n
    --> x✝ : (∀ k ∈ ls G (bar z), G k ∉ Rx G K (bar k)) ∧ u ∉ Rx G (K + 1) (bar z) ∧ G z ∉ Rx (upd G z u) (K + 1) (bar z)
    --> a : ∀ k ∈ ls G (bar z), G k ∉ Rx G K (bar k)
    --> b : u ∉ Rx G (K + 1) (bar z) ∧ G z ∉ Rx (upd G z u) (K + 1) (bar z)  ⊢ G z ∉ Rx G (K + 1) (bar z)
    suffices ∀ L h, h ≠ z → G (bar z) ∉ Rx G L h ∨ L = K + 1 ∧ h = bar z → u ∉ Rx G L h → G z ∉ Rx (upd G z u) L h → G z ∉ Rx G L h from
      this _ _ (by simp) (by simp) b.1 b.2
    --> ⊢ ∀ (L : ℕ) (h : He n), h ≠ z → G (bar z) ∉ Rx G L h ∨ L = K + 1 ∧ h = bar z → u ∉ Rx G L h → G z ∉ Rx (upd G z u) L h → G z ∉ Rx G L h
    clear i b; intro L
    --> L : ℕ  ⊢ ∀ (h : He n), …
    induction L with
    --> ⊢ ∀ (h : He n), h ≠ z → G (bar z) ∉ Rx G 0 h ∨ 0 = K + 1 ∧ h = bar z → u ∉ Rx G 0 h → G z ∉ Rx (upd G z u) 0 h → G z ∉ Rx G 0 h
    | zero => simp [Rx]
    | succ L i =>
      --> i : ∀ (h : He n), h ≠ z → G (bar z) ∉ Rx G L h ∨ L = K + 1 ∧ h = bar z → u ∉ Rx G L h → G z ∉ Rx (upd G z u) L h → G z ∉ Rx G L h
      --> ⊢ ∀ (h : He n), h ≠ z → G (bar z) ∉ Rx G (L + 1) h ∨ L + 1 = K + 1 ∧ h = bar z → u ∉ Rx G (L + 1) h → G z ∉ Rx (upd G z u) (L + 1) h → G z ∉ Rx G (L + 1) h
      simp only [not_Rx]; intro h b c d e
      --> h : He n;  b : h ≠ z
      --> c : (G (bar z) ≠ G h ∧ ∀ k ∈ ls G h, G (bar z) ∉ Rx G L (bar k)) ∨ L + 1 = K + 1 ∧ h = bar z
      --> d : u ≠ G h ∧ ∀ k ∈ ls G h, u ∉ Rx G L (bar k)
      --> e : G z ≠ upd G z u h ∧ ∀ k ∈ ls (upd G z u) h, G z ∉ Rx (upd G z u) L (bar k)
      --> ⊢ G z ≠ G h ∧ ∀ k ∈ ls G h, G z ∉ Rx G L (bar k)
      have f : G z ≠ G h := by simpa [b] using e.1
      rw [show ls (upd G z u) h = ls G h by simp only [ls, Lt, Numerics.sib, upd_same f d.1]] at e
      --> e : G z ≠ upd G z u h ∧ ∀ k ∈ ls G h, G z ∉ Rx (upd G z u) L (bar k)
      exact ⟨f, fun k p => i _ (by clear * - c p; grind) (by clear * - a c p; grind) (d.2 k p) (e.2 k p)⟩
lemma disj (K L) : ∀ʰ G z u, ∀ v ∈ Rx G L (bar z), v ∉ Rx G K z := by
  induction K generalizing L with
  --> ⊢ Typ fun x G z u => ∀ v ∈ Rx G L (bar z), v ∉ Rx G 0 z
  | zero => exact all (by simp [Rx])
  | succ K i =>
    --> i : ∀ (L : ℕ), Typ fun x G z u => ∀ v ∈ Rx G L (bar z), v ∉ Rx G K z
    --> ⊢ Typ fun x G z u => ∀ v ∈ Rx G L (bar z), v ∉ Rx G (K + 1) z
    refine ((away L).and (i (L + 1)).rev.sib).mono fun n G z _ ⟨a, b⟩ v c => not_Rx.2 ⟨by grind, fun k d => b k d v ?_⟩
    --> n : ℕ;  G : Gr n;  z : He n;  x✝¹ : Vt n
    --> x✝ : G z ∉ Rx G L (bar z) ∧ ∀ k ∈ ls G z, ∀ v ∈ Rx G (L + 1) (bar (bar k)), v ∉ Rx G K (bar k)
    --> v : Vt n;  c : v ∈ Rx G L (bar z);  a : G z ∉ Rx G L (bar z)
    --> b : ∀ k ∈ ls G z, ∀ v ∈ Rx G (L + 1) (bar (bar k)), v ∉ Rx G K (bar k);  k : He n;  d : k ∈ ls G z
    --> ⊢ v ∈ Rx G (L + 1) (bar (bar k))
    exact mem_insert_of_mem (mem_biUnion.2 ⟨z, by clear * - d; grind, c⟩)
lemma le {f} (h : ∀ n (G : Gr n) z u, f G z u ≤ C) (k : ∀ʰ G z u, f G z u ≤ 0) (p : 0 < d) : ∀ᶠ n in atTop, E3 f n ≤ d :=
  ((k.const_mul C).eventually_le_const (u := d) (by simpa)).mono fun n => le_trans (by simp only [E3, mul_expect]; gcongr with G _ z _ u; unfold ind; /-> G : Gr n;  a✝² : G ∈ univ;  z : He n;  a✝¹ : z ∈ univ;  u : Vt n;  a✝ : u ∈ univ  ⊢ f G z u ≤ C * if ¬f G z u ≤ 0 then 1 else 0 -/ split_ifs <;> simp [*])
end Typ

def inc (m : He n → α) (s : Finset (He n)) := s.val.map fun h => m (bar h)
@[simp] lemma inc_card {m : He n → α} {s} : (inc m s).card = #s := Multiset.card_map ..
def cap (S : Multiset α) := if S.card < 36 then some S else none
lemma cap_map (f : α → β) (m : He n → α) (s) : cap (inc (fun h => f (m h)) s) = (cap (inc m s)).map (.map f) := by simp [cap, inc]
lemma cap_congr {m m' : He n → α} (e : ∀ k ∈ ls G h, m (bar k) = m' (bar k)) : cap (inc m (sib G h)) = cap (inc m' (sib G h)) := by
  simp only [cap, inc_card, sib_lt, ls] at *; split_ifs at *
  --> h✝ : Lt G (G h);  e : ∀ k ∈ sib G h, m (bar k) = m' (bar k)
  --> ⊢ some (inc m (sib G h)) = some (inc m' (sib G h))
  exacts [congrArg _ (Multiset.map_congr rfl e), rfl]
def typ : ℕ → Fam ℕ
  | 0, _, _, h => Encodable.encode (h.2, @none (Multiset ℕ))
  | K + 1, _, G, h => Encodable.encode (h.2, cap (inc (typ K G) (sib G h)))
def dcd (x : ℕ) : Bool × Option (Multiset ℕ) := (Encodable.decode x).getD default
@[simp] lemma dcd_enc (x) : dcd (Encodable.encode x) = x := by rw [dcd, Encodable.encodek]; /-> ⊢ (some x).getD default = x -/ rfl
@[simp] lemma dcd_side : (dcd (typ K G h)).1 = h.2 := by cases K <;> rw [typ, dcd_enc]
@[simp] lemma dcd_succ : (dcd (typ (K + 1) G h)).2 = cap (inc (typ K G) (sib G h)) := by rw [typ, dcd_enc]
def Lc (K : ℕ) (m : Fam α) := ∃ F : ℕ → α, m = fun _ G h => F (typ K G h)
variable {m : Fam α}
lemma Lc.step (H : Lc K m) (f : Bool → _ → β) : Lc (K + 1) fun _ G h => f h.2 (cap (inc (m G) (sib G h))) := by
  obtain ⟨F, rfl⟩ := H; /-> F : ℕ → α  ⊢ Lc (K + 1) fun x G h => f h.2 (cap (inc ((fun x G h => F (typ K G h)) x G) (sib G h))) -/ exact ⟨fun x => f (dcd x).1 ((dcd x).2.map (.map F)), by simp [cap_map F]⟩
lemma Lc.typ (h : K ≤ L) : Lc L (typ K) := by
  induction K generalizing L with
  --> h : 0 ≤ L  ⊢ Lc L (Numerics.typ 0)
  | zero => exact ⟨fun x => Encodable.encode ((dcd x).1, @none (Multiset ℕ)), by simp only [dcd_side]; /-> ⊢ Numerics.typ 0 = fun x G h => Encodable.encode (h.2, none) -/ rfl⟩
  --> i : ∀ {L : ℕ}, K ≤ L → Lc L (Numerics.typ K);  h : K + 1 ≤ L  ⊢ Lc L (Numerics.typ (K + 1))
  | succ K i => cases L; omega; /-> h : K + 1 ≤ n✝ + 1  ⊢ Lc (n✝ + 1) (Numerics.typ (K + 1)) -/ exact (i (by omega)).step fun a b => Encodable.encode (a, b)
lemma Lc.map (H : Lc K m) (f : α → β) : Lc K fun _ G h => f (m G h) := by obtain ⟨F, rfl⟩ := H; /-> F : ℕ → α  ⊢ Lc K fun x G h => f ((fun x G h => F (Numerics.typ K G h)) x G h) -/ exact ⟨f ∘ F, rfl⟩
lemma Lc.mono (H : Lc K m) (h : K ≤ L) : Lc L m := by obtain ⟨F, rfl⟩ := H; /-> F : ℕ → α  ⊢ Lc L fun x G h => F (Numerics.typ K G h) -/ exact (typ h).map F
lemma cap_fin (B : Finset ℕ) : ∃ T : Finset _, ∀ n (m : He n → ℕ) s, (∀ h, m h ∈ B) → cap (inc m s) ∈ T := by
  refine ⟨insertNone (36 • B.val).powerset.toFinset, fun n m s H => ?_⟩
  --> n : ℕ;  m : He n → ℕ;  s : Finset (He n);  H : ∀ (h : He n), m h ∈ B
  --> ⊢ cap (inc m s) ∈ insertNone (36 • B.val).powerset.toFinset
  unfold cap; split_ifs with h <;> simp
  --> h : (inc m s).card < 36  ⊢ inc m s ≤ 36 • B.val
  refine Multiset.le_iff_count.2 fun a => ?_
  --> a : ℕ  ⊢ Multiset.count a (inc m s) ≤ Multiset.count a (36 • B.val)
  by_cases k : a ∈ B
  --> k : a ∈ B
  · grw [Multiset.count_le_card, h]; /-> ⊢ 36 ≤ Multiset.count a (36 • B.val) -/ simp [Multiset.count_eq_one_of_mem B.2 k]
  --> k : a ∉ B
  · rw [Multiset.count_eq_zero.2 (by rw [inc, Multiset.mem_map]; grind)]; /-> ⊢ 0 ≤ Multiset.count a (36 • B.val) -/ simp
lemma typ_fin (K) : ∃ B : Finset ℕ, ∀ n (G : Gr n) h, typ K G h ∈ B := by
  induction K with
  --> ⊢ ∃ B, ∀ (n : ℕ) (G : Gr n) (h : He n), typ 0 G h ∈ B
  | zero => exact ⟨_, fun _ _ _ => mem_image_of_mem _ (mk_mem_product (mem_univ _) (mem_singleton_self _))⟩
  | succ K i =>
    --> i : ∃ B, ∀ (n : ℕ) (G : Gr n) (h : He n), typ K G h ∈ B
    --> ⊢ ∃ B, ∀ (n : ℕ) (G : Gr n) (h : He n), typ (K + 1) G h ∈ B
    obtain ⟨B, i⟩ := i; obtain ⟨T, j⟩ := cap_fin B
    --> B : Finset ℕ;  i : ∀ (n : ℕ) (G : Gr n) (h : He n), typ K G h ∈ B;  T : Finset (Option (Multiset ℕ))
    --> j : ∀ (n : ℕ) (m : He n → ℕ) (s : Finset (He n)), (∀ (h : He n), m h ∈ B) → cap (inc m s) ∈ T
    exact ⟨_, fun _ G _ => mem_image_of_mem _ (mk_mem_product (mem_univ _) (j _ _ _ (i _ G)))⟩
lemma bd_fin (f : α → ℝ) {s : Finset α} {a} (h : a ∈ s) : |f a| ≤ ∑ x ∈ s, |f x| := single_le_sum (f := (|f ·|)) (by simp) h

lemma typ_upd (a : G z ∉ Rx G K h) (b : u ∉ Rx G K h) : typ K (upd G z u) h = typ K G h := by
  induction K generalizing h with
  --> a : G z ∉ Rx G 0 h;  b : u ∉ Rx G 0 h  ⊢ typ 0 (upd G z u) h = typ 0 G h
  | zero => rfl
  --> i : ∀ {h : He n}, G z ∉ Rx G K h → u ∉ Rx G K h → typ K (upd G z u) h = typ K G h
  --> a : G z ∉ Rx G (K + 1) h;  b : u ∉ Rx G (K + 1) h  ⊢ typ (K + 1) (upd G z u) h = typ (K + 1) G h
  | succ K i => rw [not_Rx] at a b; rw [typ, typ, ← cap_congr fun k p => i (a.2 k p) (b.2 k p)]; /-> a : G z ≠ G h ∧ ∀ k ∈ ls G h, G z ∉ Rx G K (bar k);  b : u ≠ G h ∧ ∀ k ∈ ls G h, u ∉ Rx G K (bar k)  ⊢ Encodable.encode (h.2, cap (inc (typ K (upd G z u)) (sib (upd G z u) h))) = Encodable.encode (h.2, cap (inc (typ K (upd G z u)) (sib G h))) -/ simp only [sib, upd_same a.1 b.1]
lemma typ_lip (K) : ∃ C, ∀ n (G : Gr n) z u, ∑ h, ind (typ K (upd G z u) h ≠ typ K G h) ≤ C := by
  induction K with
  --> ⊢ ∃ C, ∀ (n : ℕ) (G : Gr n) (z : He n) (u : Vt n), ∑ h, ind (typ 0 (upd G z u) h ≠ typ 0 G h) ≤ C
  | zero => exact ⟨0, by simp [typ, ind]⟩
  | succ K i =>
    --> i : ∃ C, ∀ (n : ℕ) (G : Gr n) (z : He n) (u : Vt n), ∑ h, ind (typ K (upd G z u) h ≠ typ K G h) ≤ C
    --> ⊢ ∃ C, ∀ (n : ℕ) (G : Gr n) (z : He n) (u : Vt n), ∑ h, ind (typ (K + 1) (upd G z u) h ≠ typ (K + 1) G h) ≤ C
    obtain ⟨C, i⟩ := i
    --> C : ℝ;  i : ∀ (n : ℕ) (G : Gr n) (z : He n) (u : Vt n), ∑ h, ind (typ K (upd G z u) h ≠ typ K G h) ≤ C
    refine ⟨1 + 38 + 38 + 36 * C, fun n G z u => ?_⟩
    --> n : ℕ;  G : Gr n;  z : He n;  u : Vt n
    --> ⊢ ∑ h, ind (typ (K + 1) (upd G z u) h ≠ typ (K + 1) G h) ≤ 1 + 38 + 38 + 36 * C
    have A (v) : ∑ h, ind (h ∈ str G v ∧ #(str G v) ≤ 38) ≤ 38 := by by_cases h : #(str G v) ≤ 38 <;> simp [ind, h, -mem_str]
    grw [← i n G z u, ← sum_bar (fun h => ind (typ K _ h ≠ _)), ← spread G (by simp)]; nth_grw 1 [← A u]
    --> ⊢ … ≤ 1 + ∑ h, ind (h ∈ str G u ∧ #(str G u) ≤ 38) + 38 + ∑ h, ∑ k ∈ ls G h, ind (typ K (upd G z u) (bar k) ≠ typ K G (bar k))
    grw [← A (G z), show (1 : ℝ) = ∑ h, ind (h = z) by rw [sum_eq_single z] <;> simp +contextual [ind]]; simp only [← sum_add_distrib]; gcongr with h
    --> h : He n;  a✝ : h ∈ univ
    --> ⊢ … ≤ ind (h = z) + ind (h ∈ str G u ∧ #(str G u) ≤ 38) + ind (h ∈ str G (G z) ∧ #(str G (G z)) ≤ 38) + …
    have p {a b c} : 0 ≤ ind a + ind b + ind c := by simp [add_nonneg]
    by_cases! a : ∃ k ∈ ls G h, typ K (upd G z u) (bar k) ≠ typ K G (bar k)
    --> a : ∃ k ∈ ls G h, typ K (upd G z u) (bar k) ≠ typ K G (bar k)
    · obtain ⟨k, a, b⟩ := a; grw [← p, ← single_le_sum (by simp) a]; clear * - b; /-> k : He n;  b : typ K (upd G z u) (bar k) ≠ typ K G (bar k)  ⊢ ind (typ (K + 1) (upd G z u) h ≠ typ (K + 1) G h) ≤ 0 + ind (typ K (upd G z u) (bar k) ≠ typ K G (bar k)) -/ grind [ind]
    --> a : ∀ k ∈ ls G h, typ K (upd G z u) (bar k) = typ K G (bar k)
    grw [← sum_nonneg (s := ls G h) (by simp)]
    --> ⊢ ind (typ (K + 1) (upd G z u) h ≠ typ (K + 1) G h) ≤ ind (h = z) + ind (h ∈ str G u ∧ #(str G u) ≤ 38) + ind (h ∈ str G (G z) ∧ #(str G (G z)) ≤ 38) + 0
    suffices h ≠ z → (G z ≠ G h ∧ u ≠ G h) ∨ 38 < #(str G (G h)) → typ (K + 1) (upd G z u) h = typ (K + 1) G h by clear * - this; /-> this : h ≠ z → G z ≠ G h ∧ u ≠ G h ∨ 38 < #(str G (G h)) → typ (K + 1) (upd G z u) h = typ (K + 1) G h -/ grind [ind]
    rintro e (b | b) <;> rw [typ, typ, ← cap_congr a]
    --> e : h ≠ z;  b : G z ≠ G h ∧ u ≠ G h
    --> ⊢ Encodable.encode (h.2, cap (inc (typ K (upd G z u)) (sib (upd G z u) h))) = Encodable.encode (h.2, cap (inc (typ K (upd G z u)) (sib G h)))
    · simp only [sib, upd_same b.1 b.2]
    --> e : h ≠ z;  b : 38 < #(str G (G h))
    --> ⊢ Encodable.encode (h.2, cap (inc (typ K (upd G z u)) (sib (upd G z u) h))) = Encodable.encode (h.2, cap (inc (typ K (upd G z u)) (sib G h)))
    have := (card_le_card (s := sib G h) (t := insert z (sib (upd G z u) h)) (by clear * - e; intro; grind [sib])).trans (card_insert_le ..)
    --> this : #(sib G h) ≤ #(sib (upd G z u) h) + 1
    rw [sib_card] at b; /-> b : 38 < #(sib G h) + 1 -/ rw [cap, cap, if_neg, if_neg] <;> rw [inc_card] <;> omega

end
end Numerics
end

section -- A.Edge

namespace Numerics
noncomputable section
open Finset hiding Icc Ico Ioo Ioc Ici Ioi Iic Iio mem_Icc mem_Ico mem_Ioo mem_Ioc mem_Ioi mem_Ici
set_option autoImplicit false
set_option maxHeartbeats 400000
open Real Filter MeasureTheory Topology
def eS (r s : ℝ) := √(1 + 4 * r * s)
def gg (r s : ℝ) := s * (2 / (1 + eS r s))
def yy (r s : ℝ) := (1 - gg r s ^ 2) / eS r s
def om (r s : ℝ) := 2 * (r + s) / eS r s ^ 3
variable {r s g c : ℝ}
lemma eS_comm (r s) : eS r s = eS s r := by simp [eS, mul_right_comm]
lemma om_comm (r s) : om r s = om s r := by rw [om, om, eS_comm, add_comm]
lemma eS_par (hr : 0 ≤ r) (hg : 0 ≤ g) : eS r (g + r * g ^ 2) = 1 + 2 * r * g :=
  (sqrt_eq_iff_mul_self_eq_of_pos (by positivity)).2 (by ring)
lemma gg_par (hr : 0 ≤ r) (hg : 0 ≤ g) : gg r (g + r * g ^ 2) = g := by rw [gg, eS_par hr hg]; /-> ⊢ (g + r * g ^ 2) * (2 / (1 + (1 + 2 * r * g))) = g -/ field
lemma gg_par' (hr : 0 ≤ r) (hg : 0 ≤ g) : gg (g + r * g ^ 2) r = r / (1 + r * g) := by
  rw [gg, eS_comm, eS_par hr hg]; /-> ⊢ r * (2 / (1 + (1 + 2 * r * g))) = r / (1 + r * g) -/ field
lemma yy_par (hr : 0 ≤ r) (hg : 0 ≤ g) : yy r (g + r * g ^ 2) = (1 - g ^ 2) / (1 + 2 * r * g) := by
  rw [yy, gg_par hr hg, eS_par hr hg]
lemma yy_par' (hr : 0 ≤ r) (hg : 0 < g) :
    yy (g + r * g ^ 2) r = 1 / (g + r * g ^ 2) ^ 2 - (1 - g ^ 2) / (1 + 2 * r * g) / g ^ 2 := by
  rw [yy, gg_par' hr hg.le, eS_comm, eS_par hr hg.le]; /-> ⊢ (1 - (r / (1 + r * g)) ^ 2) / (1 + 2 * r * g) = … -/ field
lemma epar (hr : 0 ≤ r) (hs : 0 < s) : ∃ g, 0 < g ∧ s = g + r * g ^ 2 := by
  refine ⟨gg r s, by unfold gg eS; positivity, ?_⟩
  --> ⊢ s = gg r s + r * gg r s ^ 2
  have : eS r s ^ 2 = _ := sq_sqrt (by positivity)
  --> this : eS r s ^ 2 = 1 + 4 * r * s
  have : 0 ≤ eS r s := sqrt_nonneg _
  unfold gg; field_simp; /-> ⊢ (1 + eS r s) ^ 2 = 2 * (1 + eS r s + s * 2 * r) -/ linarith
lemma yy_deriv (hr : 0 ≤ r) (hs : 0 ≤ s) : HasDerivAt (yy r) (-om r s) s := by
  have S : HasDerivAt (eS r) (4 * r * 1 / (2 * eS r s)) s := (((hasDerivAt_id' s).const_mul _).const_add 1).sqrt (by positivity)
  have e : eS r s ^ 2 = _ := sq_sqrt (by positivity)
  --> e : eS r s ^ 2 = 1 + 4 * r * s
  have : 0 < eS r s := by unfold eS; /-> ⊢ 0 < √(1 + 4 * r * s) -/ positivity
  refine (((((hasDerivAt_id' s).fun_mul ((hasDerivAt_const s 2).fun_div (S.const_add 1) (by positivity))).fun_pow 2).const_sub 1).div S this.ne').congr_deriv ?_
  --> ⊢ (-(↑2 * (s * (2 / (1 + eS r s))) ^ (2 - 1) * (1 * (2 / (1 + eS r s)) + s * ((0 * (1 + eS r s) - 2 * (4 * r * 1 / (2 * eS r s))) / (1 + eS r s) ^ 2))) * eS r s - (1 - (s * (2 / (1 + eS r s))) ^ 2) * (4 * r * 1 / (2 * eS r s))) / eS r s ^ 2 = -om r s
  simp [om]; field_simp; /-> ⊢ -(2 ^ 3 * s * eS r s * (2 * eS r s * (1 + eS r s) + -(s * 4 * r))) - (1 + eS r s) * 4 * r * ((1 + eS r s) ^ 2 - 2 ^ 2 * s ^ 2) = -(2 ^ 2 * (1 + eS r s) ^ 3 * (r + s)) -/ grind

def Xc (c r : ℝ) := 1 / max r c ^ 2
notation "Xr" => Xc 8⁻¹
lemma Xc_pos (h : 0 < c) : 0 < Xc c r := by unfold Xc; /-> ⊢ 0 < 1 / max r c ^ 2 -/ positivity
lemma Xc_int (h : 0 < c) : ∫ r in .Ioi 0, Xc c r = 2 / c := by
  have d (x) (k : x ∈ Set.Ici c) : HasDerivAt (fun x => -x⁻¹) (Xc c x) x :=
    (hasDerivAt_inv (by grind)).neg.congr_deriv (by simp [Xc, k.out])
  have p (x) (_ : x ∈ Set.Ioi c) := (@Xc_pos x c h).le
  --> p : ∀ x ∈ Set.Ioi c, 0 ≤ Xc c x
  have t := (tendsto_inv_atTop_zero (𝕜 := ℝ)).neg
  --> t : Tendsto (fun x => -x⁻¹) atTop (𝓝 (-0))
  rw [← Set.Ioc_union_Ioi_eq_Ioi h.le, setIntegral_union (by simp) (by simp)
    (Continuous.integrableOn_Ioc (by unfold Xc; fun_prop (disch := intro; positivity))) (integrableOn_Ioi_deriv_of_nonneg' d p t),
    integral_Ioi_of_hasDerivAt_of_nonneg' d p t, setIntegral_congr_fun (g := fun _ => 1 / c ^ 2) (by simp) fun x h => by simp [Xc, h.2]]
  --> ⊢ (∫ (x : ℝ) in Set.Ioc 0 c, 1 / c ^ 2) + (-0 - -c⁻¹) = 2 / c
  simp [h.le]; /-> ⊢ c * (c ^ 2)⁻¹ + c⁻¹ = 2 / c -/ field
lemma Xc_ig (h : 0 < c) : Integrable (Xc c) (volume.restrict (.Ioi 0)) := .of_integral_ne_zero (by rw [Xc_int h]; /-> ⊢ 2 / c ≠ 0 -/ positivity)

lemma yy_ends (hr : 0 < r) : yy r (max 0 (r - 1)) = Xc 1 r ∧ yy r (r + 1) = 0 := by
  refine ⟨?_, by simpa [add_comm] using yy_par hr.le zero_le_one⟩
  --> ⊢ yy r (max 0 (r - 1)) = Xc 1 r
  rcases le_total r 1 with h | h
  --> h : r ≤ 1
  · simp [h, yy, Xc, gg, eS]
  --> h : 1 ≤ r
  · have : 0 ≤ (r - 1) / r := by bound
    convert! yy_par hr.le this using 1 <;> simp [h, Xc]
    --> ⊢ yy r (r - 1) = yy r ((r - 1) / r + r * ((r - 1) / r) ^ 2)
    · congr 1; /-> ⊢ r - 1 = (r - 1) / r + r * ((r - 1) / r) ^ 2 -/ field
    --> ⊢ (r ^ 2)⁻¹ = (1 - ((r - 1) / r) ^ 2) / (1 + 2 * r * ((r - 1) / r))
    · rw [eq_div_iff (by positivity)]; /-> ⊢ (r ^ 2)⁻¹ * (1 + 2 * r * ((r - 1) / r)) = 1 - ((r - 1) / r) ^ 2 -/ field
def Strip (r s : ℝ) := 0 < r ∧ 0 < s ∧ r ≤ s + 1 ∧ s ≤ r + 1
lemma Strip.symm (h : Strip r s) : Strip s r := by grind [Strip]
lemma yy_cont (hr : 0 ≤ r) : ContinuousOn (yy r) (.Ici 0) := HasDerivAt.continuousOn fun _ => yy_deriv hr
lemma yy_anti (hr : 0 < r) : StrictAntiOn (yy r) (.Ici 0) :=
  strictAntiOn_of_deriv_neg (convex_Ici _) (yy_cont hr.le) fun s h => by
    --> ⊢ deriv (yy r) s < 0
    simp at h; rw [(yy_deriv hr.le h.le).deriv, neg_lt_zero, om, eS]; /-> h : 0 < s  ⊢ 0 < 2 * (r + s) / √(1 + 4 * r * s) ^ 3 -/ positivity
lemma yy_image (hr : 0 < r) : yy r '' .Ioc (max 0 (r - 1)) (r + 1) = .Ico 0 (Xc 1 r) := by
  have s : Set.Icc (max 0 (r - 1)) (r + 1) ⊆ .Ici 0 := by grind
  simpa [yy_ends hr] using ((yy_cont hr.le).mono s).image_Ioc_of_strictAntiOn (by grind) ((yy_anti hr).mono s)

open Classical in
def Om (p : ℝ × ℝ) := if Strip p.1 p.2 then om p.1 p.2 else 0
lemma Om_nonneg (p) : 0 ≤ Om p := by
  unfold Om om eS; split_ifs with h
  --> h : Strip p.1 p.2  ⊢ 0 ≤ 2 * (p.1 + p.2) / √(1 + 4 * p.1 * p.2) ^ 3
  · obtain ⟨_, _, _⟩ := h; /-> left✝¹ : 0 < p.1;  left✝ : 0 < p.2;  right✝ : p.1 ≤ p.2 + 1 ∧ p.2 ≤ p.1 + 1 -/ positivity
  --> h : ¬Strip p.1 p.2  ⊢ 0 ≤ 0
  · rfl
@[fun_prop] lemma Om_meas : Measurable Om :=
  .ite (measurableSet_setOf.2 (by unfold Strip; fun_prop)) (by unfold om eS; fun_prop) measurable_const
@[fun_prop] lemma yy_meas : Measurable fun p : ℝ × ℝ => yy p.1 p.2 := by unfold yy gg eS; /-> ⊢ Measurable fun p => (1 - (p.2 * (2 / (1 + √(1 + 4 * p.1 * p.2)))) ^ 2) / √(1 + 4 * p.1 * p.2) -/ fun_prop
lemma Om_row (f : ℝ → ℝ → ℝ) : ∫ s, Om (r, s) * f r (yy r s) = (Set.Ioi 0).indicator (fun r => ∫ u in .Ico 0 (Xc 1 r), f r u) r := by
  by_cases hr : 0 < r
  swap; /-> hr : ¬0 < r -/ simp [Om, Strip, hr]
  --> hr : 0 < r
  rw [Set.indicator_of_mem (by exact hr), ← yy_image hr, integral_image_eq_integral_deriv_smul_of_antitoneOn (by simp)
    (fun s h => (yy_deriv hr.le (by grind)).hasDerivWithinAt) ((yy_anti hr).antitoneOn.mono (by grind)), ← integral_indicator (by simp)]
  --> ⊢ ∫ (s : ℝ), Om (r, s) * f r (yy r s) = ∫ (x : ℝ), (Set.Ioc (max 0 (r - 1)) (r + 1)).indicator (fun x => - -om r x • f r (yy r x)) x
  refine integral_congr_ae ((volume.ae_ne (r - 1)).mono fun s h => ?_)
  --> s : ℝ;  h : s ≠ r - 1
  --> ⊢ (fun s => Om (r, s) * f r (yy r s)) s = … (fun x => - -om r x • f r (yy r x)) s
  simp [Set.indicator, Om, Strip]; /-> ⊢ (if 0 < r ∧ 0 < s ∧ r ≤ s + 1 ∧ s ≤ r + 1 then om r s else 0) * f r (yy r s) = if (0 < s ∧ r - 1 < s) ∧ s ≤ r + 1 then om r s * f r (yy r s) else 0 -/ grind
lemma Om_one : ∫ s, Om (r, s) = (Set.Ioi 0).indicator (Xc 1) r := by
  simpa [(Xc_pos one_pos).le] using Om_row (r := r) 1
lemma Om_int : Integrable Om := by
  refine (integrable_prod_iff (by fun_prop)).2 ⟨ae_of_all _ fun r => ?_, ?_⟩
  --> r : ℝ  ⊢ Integrable (fun y => Om (r, y)) volume
  · by_cases hr : 0 < r
    --> hr : 0 < r
    · exact .of_integral_ne_zero (by simp [Om_one, hr, (Xc_pos one_pos).ne'])
    --> hr : ¬0 < r
    · simp [Om, Strip, hr]
  --> ⊢ Integrable (fun x => ∫ (y : ℝ), ‖Om (x, y)‖) volume
  · simpa [abs_of_nonneg, Om_nonneg, Om_one, integrable_indicator_iff] using! Xc_ig one_pos
def 𝔪 : Measure (ℝ × ℝ) := volume.withDensity fun p => .ofReal (Om p)
instance 𝔪_fin : IsFiniteMeasure 𝔪 := isFiniteMeasure_withDensity_ofReal Om_int.2
lemma 𝔪_eq (f : ℝ × ℝ → ℝ) : ∫ p, f p ∂𝔪 = ∫ p, Om p * f p := by
  simp [𝔪, integral_withDensity_eq_integral_toReal_smul Om_meas.ennreal_ofReal, Om_nonneg]
lemma 𝔪_ae : ∀ᵐ p ∂𝔪, Strip p.1 p.2 :=
  (ae_withDensity_iff (by fun_prop)).2 (ae_of_all _ fun p => by contrapose; /-> ⊢ ¬Strip p.1 p.2 → ENNReal.ofReal (Om p) = 0 -/ simp +contextual [Om])
lemma 𝔪_swap (f : ℝ × ℝ → ℝ) : ∫ p, f p.swap ∂𝔪 = ∫ p, f p ∂𝔪 := by
  rw [𝔪_eq, 𝔪_eq, Measure.volume_eq_prod, ← integral_prod_swap]
  --> ⊢ ∫ (z : ℝ × ℝ), Om z.swap * f z.swap.swap ∂volume.prod volume = ∫ (p : ℝ × ℝ), Om p * f p ∂volume.prod volume
  congr; ext p; simp [Om, om_comm]; /-> p : ℝ × ℝ  ⊢ (if Strip p.2 p.1 then om p.1 p.2 * f p else 0) = if Strip p.1 p.2 then om p.1 p.2 * f p else 0 -/ grind [Strip]
lemma 𝔪_row (f : ℝ → ℝ → ℝ) (h : BM fun p : ℝ × ℝ => f p.1 (yy p.1 p.2)) :
    Integrable (fun r => ∫ u in .Ico 0 (Xc 1 r), f r u) (volume.restrict (.Ioi 0)) ∧
    ∫ p, f p.1 (yy p.1 p.2) ∂𝔪 = ∫ r in .Ioi 0, ∫ u in .Ico 0 (Xc 1 r), f r u := by
  have := h.mul_int Om_int
  --> this : Integrable (fun x => Om x * f x.1 (yy x.1 x.2)) volume
  simpa [𝔪_eq, Om_row, integrable_indicator_iff, integral_indicator] using! And.intro this.integral_prod_left (integral_prod _ this)
@[simp] lemma 𝔪_univ : 𝔪.real .univ = 2 := by
  simpa [(Xc_pos one_pos).le, Xc_int] using (𝔪_row 1 (.const 1)).2
lemma int_scale (f : ℝ → ℝ) (h : 0 < c) (k : 0 < s) : ∫ u in .Ico 0 s, f (c * u) = (∫ t in .Ico 0 (c * s), f t) / c := by
  simp [integral_Ico_eq_integral_Ioc, ← intervalIntegral.integral_of_le, h.ne', h, k.le, div_eq_inv_mul]

end
end Numerics
end

section -- A.Sys

namespace Numerics
noncomputable section
open Finset hiding Icc Ico Ioo Ioc Ici Ioi Iic Iio mem_Icc mem_Ico mem_Ioo mem_Ioc mem_Ioi mem_Ici
set_option autoImplicit false
set_option maxHeartbeats 400000
open Real Filter MeasureTheory Topology
variable {α β : Type}
lemma Law.po_mono (L : Law α) {D f g} (h : ∀ S : Multiset α, S.card < D → f S ≤ g S) : L.po D f ≤ L.po D g := by
  rw [po_eq, po_eq]; refine sum_le_sum fun N k => mul_le_mul_of_nonneg_left ?_ (Po_pos N).le
  --> N : ℕ;  k : N ∈ range D  ⊢ ↑(L.iid N) f ≤ ↑(L.iid N) g
  replace h (S : Multiset α) (e : S.card = N) := h S (by grind)
  --> h : ∀ (S : Multiset α), S.card = N → f S ≤ g S
  clear k
  induction N generalizing f g with
  --> h : ∀ (S : Multiset α), S.card = 0 → f S ≤ g S  ⊢ ↑(L.iid 0) f ≤ ↑(L.iid 0) g
  | zero => exact h 0 rfl
  --> k : ∀ {f g : Multiset α → ℝ}, (∀ (S : Multiset α), S.card = N → f S ≤ g S) → ↑(L.iid N) f ≤ ↑(L.iid N) g
  --> h : ∀ (S : Multiset α), S.card = N + 1 → f S ≤ g S  ⊢ ↑(L.iid (N + 1)) f ≤ ↑(L.iid (N + 1)) g
  | succ N k => exact L.mono fun a => k fun S e => h _ (by simpa)
lemma Law.po_congr (L : Law α) {D f g} (h : ∀ S : Multiset α, S.card < D → f S = g S) : L.po D f = L.po D g :=
  (L.po_mono fun S k => (h S k).le).antisymm (L.po_mono fun S k => (h S k).ge)
lemma Law.po_integral (L : Law α) {D} {μ : Measure ℝ} {F : Multiset α → ℝ → ℝ} (h : ∀ S : Multiset α, S.card < D → Integrable (F S) μ) :
    L.po D (fun S => ∫ x, F S x ∂μ) = ∫ x, L.po D (F · x) ∂μ := by
  convert ((L.po D).integral (μ := μ) (F := fun S => if S.card < D then F S else 0) fun S => by split_ifs <;> simp [*]).2 using 1
  --> ⊢ (↑(L.po D) fun S => ∫ (x : ℝ), F S x ∂μ) = ↑(L.po D) fun a => ∫ (x : ℝ), (if a.card < D then F a else 0) x ∂μ
  · exact L.po_congr (by simp +contextual)
  --> ⊢ … = ∫ (x : ℝ), ↑(L.po D) fun x_1 => (if x_1.card < D then F x_1 else 0) x ∂μ
  · congr; ext; /-> x✝ : ℝ  ⊢ (↑(L.po D) fun x => F x x✝) = ↑(L.po D) fun x => (if x.card < D then F x else 0) x✝ -/ exact L.po_congr (by simp +contextual)
lemma cs_int [MeasurableSpace β] {μ : Measure β} [IsFiniteMeasure μ] {f g w : β → ℝ} (_ : BM f) (_ : BM g) (_ : BM w)
    (_ : BM fun x => (w x)⁻¹) (p : ∀ x, 0 < w x) {c : ℝ} (_ : 0 < c) :
    |∫ x, f x * g x ∂μ| ≤ c / 2 * ∫ x, f x ^ 2 * w x ∂μ + c⁻¹ / 2 * ∫ x, g x ^ 2 / w x ∂μ := by
  refine (norm_integral_le_of_norm_le (G := ℝ) (g := fun x => c / 2 * (f x ^ 2 * w x) + c⁻¹ / 2 * (g x ^ 2 / w x)) BM.int
    (ae_of_all _ fun x => ?_)).trans_eq (by int_lin)
  --> x : β  ⊢ ‖f x * g x‖ ≤ c / 2 * (f x ^ 2 * w x) + c⁻¹ / 2 * (g x ^ 2 / w x)
  have := p x
  --> this : 0 < w x
  simp [field]; rw [← sq_abs (f x), ← sq_abs (g x)]; /-> ⊢ |f x| * |g x| * c * 2 * w x ≤ c ^ 2 * w x ^ 2 * |f x| ^ 2 + |g x| ^ 2 -/ linarith [sq_nonneg (c * w x * |f x| - |g x|)]

def Vv (Y : ℝ → ℝ) := ∫ r in .Ioi 0, min (Y r) (1 / r ^ 2)
/-- What the numerical part needs to know about the messages. -/
structure Sys (α : Type) where
  σ : Scheme α
  y : α → ℝ → ℝ
  meas : ∀ a, Measurable (y a)
  mem : ∀ a r, 0 < r → 0 ≤ y a r ∧ y a r ≤ 1
  init : σ.init = σ.top
  top : ∀ r, 0 < r → y σ.top r = 1
  rde : ∀ S r s, S.card < 36 → 0 < r → 0 < s → (y (σ.step S) r ≤ yy r s ↔ 1e-44 + (S.map (y · s)).sum ≤ 1 / s ^ 2 - yy s r)
def Sys.Y (X : Sys α) (S : Multiset α) (r : ℝ) := 1e-44 + (S.map (X.y · r)).sum
def Sys.Phi (X : Sys α) (K : ℕ) := (X.σ.law K).po 37 (fun S => Vv (X.Y S)) +
  2 * (X.σ.law K).po 36 fun S => X.σ.law K fun a => Vv (fun r => X.Y S r + 1) - Vv fun r => X.Y S r + X.y a r

end
end Numerics
end

section -- A.Local


namespace Numerics
noncomputable section
open Finset hiding Icc Ico Ioo Ioc Ici Ioi Iic Iio mem_Icc mem_Ico mem_Ioo mem_Ioc mem_Ioi mem_Ici
set_option autoImplicit false
set_option maxHeartbeats 400000
open Real Filter MeasureTheory Topology
open scoped BigOperators
variable {α β : Type} {n K N D : ℕ} {m : Fam α} {μ : Law α} {c : ℝ}
lemma ind_eq {P} [Decidable P] : ind P = if P then 1 else 0 := by unfold ind; congr
lemma stein (φ : ℕ → ℝ) (ψ : _ → ℝ) (H : Tendsto (fun ω => 𝔼 v, ψ (cap (inc (typ K ω.2) (str ω.2 v)))) 𝓦 (𝓝 0)) :
    Tendsto (fun ω => 𝔼 h, φ (typ K ω.2 (bar h)) * ψ (cap (inc (typ K ω.2) (sib ω.2 h)))) 𝓦 (𝓝 0) := by
  obtain ⟨A, B, a, b⟩ : ∃ A B, (∀ {n} (G : Gr n) h, |φ (typ K G h)| ≤ A) ∧ ∀ {n} (G : Gr n) s, |ψ (cap (inc (typ K G) s))| ≤ B :=
    let ⟨B, i⟩ := typ_fin K; let ⟨T, j⟩ := cap_fin B
    ⟨_, _, fun _ _ => bd_fin _ (i ..), fun G _ => bd_fin _ (j _ _ _ (i _ G))⟩
  let F {n} (G : Gr n) h := φ (typ K G (bar h)) * ψ (cap (inc (typ K G) (sib G h)))
  have f {n} G h : |@F n G h| ≤ A * B := abs_mul_le (a ..) (b ..)
  let X {n} (G : Gr n) := 𝔼 h, F G h
  have x {n} G : |@X n G| ≤ A * B := ex_abs (f G)
  have p := (abs_nonneg _).trans (@x 0 0)
  --> p : 0 ≤ A * B
  obtain ⟨C, L⟩ : ∃ C, ∀ n (G : Gr n) z u, |X G - X (upd G z u)| ≤ C / (n + 1) / 4 := by
    obtain ⟨C, i⟩ := typ_lip K; obtain ⟨D, j⟩ := typ_lip (K + 1)
    --> C : ℝ;  i : ∀ (n : ℕ) (G : Gr n) (z : He n) (u : Vt n), ∑ h, ind (typ K (upd G z u) h ≠ typ K G h) ≤ C
    --> D : ℝ
    --> j : ∀ (n : ℕ) (G : Gr n) (z : He n) (u : Vt n), ∑ h, ind (typ (K + 1) (upd G z u) h ≠ typ (K + 1) G h) ≤ D
    refine ⟨2 * (A * B) * (C + D), fun n G z u => ?_⟩
    --> n : ℕ;  G : Gr n;  z : He n;  u : Vt n
    --> ⊢ |X G - X (upd G z u)| ≤ 2 * (A * B) * (C + D) / (↑n + 1) / 4
    grw [← i n G z u, ← j n G z u, ← sum_bar, ← sum_add_distrib, mul_sum, ← ex_h, ← expect_sub_distrib, abs_expect_le]; gcongr with h
    --> h : He n;  a✝ : h ∈ univ
    --> ⊢ |F G h - F (upd G z u) h| ≤ 2 * (A * B) * (ind (typ K (upd G z u) (bar h) ≠ typ K G (bar h)) + ind (typ (K + 1) (upd G z u) h ≠ typ (K + 1) G h))
    have := f G h; have := f (upd G z u) h
    --> this✝ : |F G h| ≤ A * B;  this : |F (upd G z u) h| ≤ A * B
    have : typ K (upd G z u) (bar h) = typ K G (bar h) → typ (K + 1) (upd G z u) h = typ (K + 1) G h → F G h = F (upd G z u) h := by
      simp +contextual only [F, ← dcd_succ, implies_true]
    clear x X i j f a b H; clear_value F; generalize A * B = M at *; unfold ind; /-> M : ℝ;  p : 0 ≤ M;  this✝ : |F G h| ≤ M;  this : |F (upd G z u) h| ≤ M  ⊢ |F G h - F (upd G z u) h| ≤ 2 * M * ((if typ K (upd G z u) (bar h) ≠ typ K G (bar h) then 1 else 0) + if typ (K + 1) (upd G z u) h ≠ typ (K + 1) G h then 1 else 0) -/ split_ifs <;> grind
  have Y := bdd_le_mul_tendsto_zero' _ (.of_forall fun ω => abs_mul_le (x ω.2) (ex_abs fun h => a ω.2 (bar h))) H
  --> Y : Tendsto (fun x => (X x.snd * 𝔼 a, φ (typ K x.snd (bar a))) * 𝔼 v, ψ (cap (inc (typ K x.snd) (str x.snd v)))) 𝓦 (𝓝 0)
  refine cheby fun d q => ?_
  --> d : ℝ;  q : d > 0
  --> ⊢ ∀ᶠ (n : ℕ) in atTop, 𝔼 G, (𝔼 h, φ (typ K ⟨n, G⟩.snd (bar h)) * ψ (cap (inc (typ K ⟨n, G⟩.snd) (sib ⟨n, G⟩.snd h)))) ^ 2 ≤ d
  have q := div_pos q three_pos
  --> q : 0 < d / 3
  let P ⦃n⦄ (G : Gr n) z u := X G * φ (typ K G (bar z)) * ψ (cap (inc (typ K G) (str G u)))
  have T := (Typ.away K).and (Typ.avoid K).rev
  --> T : Typ fun x G z u => G z ∉ Rx G K (bar z) ∧ u ∉ Rx G K (bar z)
  have T := Typ.le (f := fun _ G z u => X (upd G z u) * F G z - P (upd G z u) z (G z))
    (fun _ _ _ _ => le_of_abs_le ((abs_sub ..).trans (add_le_add (abs_mul_le (x _) (f ..)) (abs_mul_le (abs_mul_le (x _) (a ..)) (b ..)))))
    (((T.and T.sib).and (.avoid 1)).mono fun n G z u ⟨⟨i, j⟩, k⟩ => by
      --> n : ℕ;  G : Gr n;  z : He n;  u : Vt n
      --> x✝ : ((G z ∉ Rx G K (bar z) ∧ u ∉ Rx G K (bar z)) ∧ ∀ k ∈ ls G z, G k ∉ Rx G K (bar k) ∧ u ∉ Rx G K (bar k)) ∧ u ∉ Rx G 1 z
      --> i : G z ∉ Rx G K (bar z) ∧ u ∉ Rx G K (bar z)
      --> j : ∀ k ∈ ls G z, G k ∉ Rx G K (bar k) ∧ u ∉ Rx G K (bar k);  k : u ∉ Rx G 1 z
      --> ⊢ X (upd G z u) * F G z - P (upd G z u) z (G z) ≤ 0
      have : str (upd G z u) (G z) = sib G z := by have := (not_Rx.1 k).1; clear * - this; ext; /-> this : u ≠ G z  ⊢ a✝ ∈ str (upd G z u) (G z) ↔ a✝ ∈ sib G z -/ grind [sib]
      simp [P, F, this, typ_upd i.1 i.2, cap_congr fun k p => typ_upd (z := z) ((mem_ls.1 p).2.2 ▸ (j k p).1) (j k p).2, mul_assoc]) q
  --> T : ∀ᶠ (n : ℕ) in atTop, E3 (fun x G z u => X (upd G z u) * F G z - P (upd G z u) z (G z)) n ≤ d / 3
  filter_upwards [T, whp_le (fun ω => le_of_abs_le (abs_mul_le (abs_mul_le (x _) (ex_abs fun _ => a ..)) (ex_abs fun _ => b ..)))
    (Y.eventually_le_const (half_pos q)) (half_lt_self q), (((lim_div C).div_const 4).mul_const (A * B)).eventually_le_const (u := d / 3) (by simpa)] with n i j k
  --> n : ℕ;  i : E3 (fun x G z u => X (upd G z u) * F G z - P (upd G z u) z (G z)) n ≤ d / 3
  --> j : 𝔼 G, (X G * 𝔼 a, φ (typ K G (bar a))) * 𝔼 a, ψ (cap (inc (typ K G) (str G a))) ≤ d / 3
  --> k : C / (↑n + 1) / 4 * (A * B) ≤ d / 3
  --> ⊢ 𝔼 G, (𝔼 h, φ (typ K G (bar h)) * ψ (cap (inc (typ K G) (sib G h)))) ^ 2 ≤ d
  simp only [E3, expect_sub_distrib] at i
  --> i : 𝔼 i, 𝔼 i_1, 𝔼 i_2, X (upd i i_1 i_2) * F i i_1 - 𝔼 i, 𝔼 i_1, 𝔼 i_2, P (upd i i_1 i_2) i_1 (i i_1) ≤ d / 3
  have e := E3_swap (n := n) P; unfold E3 at e
  --> e : 𝔼 G, 𝔼 z, 𝔼 u, (fun x G z u => P (upd G z u) z (G z)) n G z u = 𝔼 G, 𝔼 z, 𝔼 u, P G z u
  conv_rhs at e => simp only [P, ← mul_expect, ← expect_mul]
  --> e : … = 𝔼 i, (X i * 𝔼 i_1, φ (typ K i (bar i_1))) * 𝔼 i_1, ψ (cap (inc (typ K i) (str i i_1)))
  have := le_of_abs_le (ex_abs fun G => ex_abs fun z => ex_abs fun u => abs_mul_le (L n G z u) (f G z))
  --> this : 𝔼 a, 𝔼 a_1, 𝔼 a_2, (X a - X (upd a a_1 a_2)) * F a a_1 ≤ C / (↑n + 1) / 4 * (A * B)
  simp only [sub_mul] at this; ex_lin at this i
  --> this : 𝔼 i, X i * 𝔼 i_1, F i i_1 - 𝔼 i, 𝔼 i_1, (𝔼 i_2, X (upd i i_1 i_2)) * F i i_1 ≤ C / (↑n + 1) / 4 * (A * B)
  --> i : 𝔼 i, 𝔼 i_1, (𝔼 i_2, X (upd i i_1 i_2)) * F i i_1 - 𝔼 i, 𝔼 i_1, 𝔼 i_2, P (upd i i_1 i_2) i_1 (i i_1) ≤ d / 3
  change 𝔼 G : Gr n, X G ^ 2 ≤ d; dsimp +instances only at j; rw [← e] at j
  --> j : 𝔼 G, 𝔼 z, 𝔼 u, (fun x G z u => P (upd G z u) z (G z)) n G z u ≤ d / 3
  have : 𝔼 G : Gr n, X G * 𝔼 z, F G z = 𝔼 G : Gr n, X G ^ 2 := by simp only [sq, X]
  linarith

lemma isolated : Tendsto (fun ω => 𝔼 v, ind (str ω.2 v = ∅)) 𝓦 (𝓝 (Po 0)) := by
  let a (k : ℝ) (n : ℕ) := ((1 + -k / (n + 1 : ℕ)) ^ (n + 1)) ^ 4
  have A (k) : Tendsto (a k) _ _ := ((tendsto_one_add_div_pow_exp (-k)).comp (tendsto_add_atTop_nat 1)).pow 4
  --> A : ∀ (k : ℝ), Tendsto (a k) atTop (𝓝 (rexp (-k) ^ 4))
  have B {n} (s : Finset (Vt n)) : 𝔼 G, ∏ v ∈ s, ind (str G v = ∅) = a #s n := by
    have (G : Gr n) : (∀ v ∈ s, str G v = ∅) ↔ G ∈ Fintype.piFinset fun _ => sᶜ := by simp [str]; /-> ⊢ (∀ v ∈ s, ∀ (a : Ed n), ¬G (a, false) = v ∧ ¬G (a, true) = v) ↔ ∀ (a : Ed n), G (a, false) ∉ s ∧ G (a, true) ∉ s -/ grind
    --> this : ∀ (G : Gr n), (∀ v ∈ s, str G v = ∅) ↔ G ∈ Fintype.piFinset fun x => sᶜ
    have (G : Gr n) : ∏ v ∈ s, ind (str G v = ∅) = ind (G ∈ Fintype.piFinset fun _ => sᶜ) := by rw [← this]; simp only [ind_eq]; /-> ⊢ (∏ x ∈ s, if str G x = ∅ then 1 else 0) = if ∀ v ∈ s, str G v = ∅ then 1 else 0 -/ convert prod_boole (M₀ := ℝ)
    --> this : ∀ (G : Gr n), ∏ v ∈ s, ind (str G v = ∅) = ind (G ∈ Fintype.piFinset fun x => sᶜ)
    simp only [this]
    --> ⊢ 𝔼 i, ind (i ∈ Fintype.piFinset fun x => sᶜ) = a (↑(#s)) n
    simp [ind_eq, -Fintype.mem_piFinset, expect_eq_sum_div_card, ← div_pow, card_compl, card_finset_fin_le, a, ← pow_mul]
    --> ⊢ ((↑n + 1 - ↑(#s)) / (↑n + 1)) ^ (2 * (n + 1) * 2) = (1 + -↑(#s) / (↑n + 1)) ^ ((n + 1) * 4)
    congr 1; field; /-> ⊢ 2 * (n + 1) * 2 = (n + 1) * 4 -/ ring
  rw [← tendsto_sub_nhds_zero_iff]
  --> ⊢ Tendsto (fun x => 𝔼 v, ind (str x.snd v = ∅) - Po 0) 𝓦 (𝓝 0)
  refine cheby fun d p => (((((A 2).add (lim_div 1)).sub (((A 1).const_mul 2).mul_const (Po 0))).add_const (Po 0 ^ 2)).eventually_le_const (u := d)
    (by norm_num [Po, ← exp_nat_mul, mul_assoc, ← exp_add]; linarith)).mono fun n => le_trans ?_
  --> d : ℝ;  p : d > 0;  n : ℕ
  --> ⊢ 𝔼 G, (𝔼 v, ind (str ⟨n, G⟩.snd v = ∅) - Po 0) ^ 2 ≤ a 2 n + 1 / (↑n + 1) - 2 * a 1 n * Po 0 + Po 0 ^ 2
  simp +instances only [sub_sq]; ex_lin; gcongr ?_ - 2 * ?_ * _ + _
  swap; /-> ⊢ 0 ≤ Po 0 -/ exact (Po_pos 0).le
  swap; rw [expect_comm]; /-> ⊢ a 1 n ≤ 𝔼 j, 𝔼 i, ind (str i j = ∅) -/ exact le_expect (by simp) fun v _ => by simpa using (B {v}).ge
  --> ⊢ 𝔼 i, (𝔼 i_1, ind (str i i_1 = ∅)) ^ 2 ≤ a 2 n + 1 / (↑n + 1)
  simp only [sq, Fintype.expect_mul_expect]; rw [expect_comm]; refine expect_le (by simp) fun v _ => ?_
  --> v : Vt n;  x✝ : v ∈ univ  ⊢ 𝔼 i, 𝔼 j, ind (str i v = ∅) * ind (str i j = ∅) ≤ a 2 n + 1 / (↑n + 1)
  grw [expect_comm, ex_le (g := fun u => a 2 n + ind (v = u)) fun u => ?_]
  --> ⊢ 𝔼 a_1, (a 2 n + ind (v = a_1)) ≤ a 2 n + 1 / (↑n + 1)
  · ex_lin; rw [ex_v]; /-> ⊢ a 2 n + (∑ v_1, ind (v = v_1)) / (↑n + 1) ≤ a 2 n + 1 / (↑n + 1) -/ simp [ind_eq]
  --> u : Vt n  ⊢ 𝔼 i, ind (str i v = ∅) * ind (str i u = ∅) ≤ a 2 n + ind (v = u)
  by_cases h : v = u
  --> h : v = u
  · grw [← show 0 ≤ a 2 n by positivity]; /-> ⊢ 𝔼 i, ind (str i v = ∅) * ind (str i u = ∅) ≤ 0 + ind (v = u) -/ exact expect_le (by simp) fun _ _ => by unfold ind; /-> x✝¹ : Gr n;  x✝ : x✝¹ ∈ univ  ⊢ ((if str x✝¹ v = ∅ then 1 else 0) * if str x✝¹ u = ∅ then 1 else 0) ≤ 0 + if v = u then 1 else 0 -/ split_ifs <;> simp
  --> h : ¬v = u
  · have := (B {v, u}).le; rw [card_pair h] at this; /-> this : 𝔼 G, ∏ v ∈ {v, u}, ind (str G v = ∅) ≤ a (↑2) n -/ simpa [h, ind] using this

def Conv (m : Fam α) (μ : Law α) := ∀ F, Tendsto (fun ω => 𝔼 h, F (m ω.2 h)) 𝓦 (𝓝 (μ F))
lemma inc_erase {m : He n → α} {s h} (H : h ∈ s) : m (bar h) ::ₘ inc m (s.erase h) = inc m s :=
  (Multiset.map_cons (fun h => m (bar h)) ..).symm.trans (congrArg _ (Multiset.cons_erase H))
lemma inc_sib (m : He n → α) (G h) : m (bar h) ::ₘ inc m (sib G h) = inc m (str G (G h)) := inc_erase (by simp)
lemma Law.iid_congr {f g} (h : ∀ S : Multiset α, S.card = N → f S = g S) : μ.iid N f = μ.iid N g := by
  induction N generalizing f g with
  --> h : ∀ (S : Multiset α), S.card = 0 → f S = g S  ⊢ ↑(μ.iid 0) f = ↑(μ.iid 0) g
  | zero => exact h 0 rfl
  --> k : ∀ {f g : Multiset α → ℝ}, (∀ (S : Multiset α), S.card = N → f S = g S) → ↑(μ.iid N) f = ↑(μ.iid N) g
  --> h : ∀ (S : Multiset α), S.card = N + 1 → f S = g S  ⊢ ↑(μ.iid (N + 1)) f = ↑(μ.iid (N + 1)) g
  | succ N k => exact congrArg μ (funext fun a => k fun S e => h _ (by simpa))
namespace Conv
variable (H : Conv m μ) (L : Lc K m)
include H L
lemma joint (F : α → _ → ℝ) {c} (k : ∀ x, Tendsto (fun ω => 𝔼 v, F x (cap (inc (m ω.2) (str ω.2 v)))) 𝓦 (𝓝 (c x))) :
    Tendsto (fun ω => 𝔼 h, F (m ω.2 (bar h)) (cap (inc (m ω.2) (sib ω.2 h)))) 𝓦 (𝓝 (μ c)) := by
  obtain ⟨f, rfl⟩ := L; obtain ⟨B, b⟩ := typ_fin K
  --> f : ℕ → α;  H : Conv (fun x G h => f (typ K G h)) μ
  --> k : ∀ (x : α), Tendsto (fun ω => 𝔼 v, F x (cap (inc ((fun x G h => f (typ K G h)) ω.fst ω.snd) (str ω.snd v)))) 𝓦 (𝓝 (c x))
  --> B : Finset ℕ;  b : ∀ (n : ℕ) (G : Gr n) (h : He n), typ K G h ∈ B
  --> ⊢ Tendsto (fun ω => 𝔼 h, F ((fun x G h => f (typ K G h)) ω.fst ω.snd (bar h)) (cap (inc ((fun x G h => f (typ K G h)) ω.fst ω.snd) (sib ω.snd h)))) 𝓦 (𝓝 (↑μ c))
  have := (tendsto_finset_sum B fun x _ => stein (K := K) (fun y => ind (y = x)) (fun o => F (f x) (o.map (.map f)) - c (f x))
    (by simpa [cap_map f, expect_sub_distrib] using (k (f x)).sub_const (c (f x)))).add (H c)
  --> this : Tendsto (fun x => ∑ c_1 ∈ B, 𝔼 h, ind (typ K x.snd (bar h) = c_1) * (F (f c_1) (Option.map (Multiset.map f) (cap (inc (typ K x.snd) (sib x.snd h)))) - c (f c_1)) + 𝔼 h, c ((fun x G h => f (typ K G h)) x.fst x.snd h)) 𝓦 (𝓝 (∑ c ∈ B, 0 + ↑μ c))
  simpa [← expect_sum_comm, ind, b, cap_map f, expect_sub_distrib, fun n (G : Gr n) => ex_bar fun h => c (f (typ K G h))] using this
lemma deg (h : N < 37) (F) : Tendsto (fun ω => 𝔼 v, if #(str ω.2 v) = N then F (inc (m ω.2) (str ω.2 v)) else 0) 𝓦 (𝓝 (Po N * μ.iid N F)) := by
  induction N generalizing F with
  --> h : 0 < 37
  --> ⊢ Tendsto (fun ω => 𝔼 v, if #(str ω.snd v) = 0 then F (inc (m ω.snd) (str ω.snd v)) else 0) 𝓦 (𝓝 (Po 0 * ↑(μ.iid 0) F))
  | zero => simpa +contextual [expect_mul, ind, inc] using isolated.mul_const (F 0)
  | succ N i =>
    --> i : N < 37 → ∀ (F : Multiset α → ℝ), Tendsto (fun ω => 𝔼 v, if #(str ω.snd v) = N then F (inc (m ω.snd) (str ω.snd v)) else 0) 𝓦 (𝓝 (Po N * ↑(μ.iid N) F))
    --> h : N + 1 < 37
    --> ⊢ Tendsto (fun ω => 𝔼 v, if #(str ω.snd v) = N + 1 then F (inc (m ω.snd) (str ω.snd v)) else 0) 𝓦 (𝓝 (Po (N + 1) * ↑(μ.iid (N + 1)) F))
    convert (H.joint L (fun x o => o.elim 0 fun S => if S.card = N then F (x ::ₘ S) else 0) fun x => (i (by omega) (F <| x ::ₘ ·)).congr fun ω =>
      expect_congr rfl fun v _ => by unfold cap; clear * - h; grind [inc_card]).const_mul (4 / (N + 1) : ℝ) using 2 with ω
    swap; rw [Law.mul, ← Law.iid_succ]; /-> ⊢ Po (N + 1) * ↑(μ.iid (N + 1)) F = 4 / (↑N + 1) * (Po N * ↑(μ.iid (N + 1)) F) -/ linear_combination (norm := field) Po_succ N * μ.iid (N + 1) F / (N + 1)
    --> ω : Sigma Gr
    --> ⊢ (𝔼 v, …) = 4 / (↑N + 1) * 𝔼 h, (cap (inc (m ω.snd) (sib ω.snd h))).elim 0 fun S => if S.card = N then F (m ω.snd (bar h) ::ₘ S) else 0
    rw [ex_h, ex_v, ← sum_fiberwise univ ω.2]; field_simp; rw [sum_mul]; scongr v hv
    --> v : Vt ω.fst;  hv : v ∈ univ
    --> ⊢ (if #(str ω.snd v) = N + 1 then F (inc (m ω.snd) (str ω.snd v)) else 0) * (↑N + 1) = ∑ i with ω.snd i = v, (cap (inc (m ω.snd) (sib ω.snd i))).elim 0 fun S => if S.card = N then F (m ω.snd (bar i) ::ₘ S) else 0
    rw [sum_eq_card_nsmul (b := if #(str ω.2 v) = N + 1 then F (inc (m ω.2) (str ω.2 v)) else 0)]
    --> ⊢ … = #{i | ω.snd i = v} • if #(str ω.snd v) = N + 1 then F (inc (m ω.snd) (str ω.snd v)) else 0
    · split_ifs with e <;> rw [← str] <;> simp [e, mul_comm]
    --> ⊢ ∀ a ∈ {i | ω.snd i = v}, ((cap (inc (m ω.snd) (sib ω.snd a))).elim 0 fun S => if S.card = N then F (m ω.snd (bar a) ::ₘ S) else 0) = if #(str ω.snd v) = N + 1 then F (inc (m ω.snd) (str ω.snd v)) else 0
    intro k e; rw [← mem_str.1 e, sib_card, ← inc_sib, cap]; clear * - h; /-> k : He ω.fst  ⊢ ((if (inc (m ω.snd) (sib ω.snd k)).card < 36 then some (inc (m ω.snd) (sib ω.snd k)) else none).elim 0 fun S => if S.card = N then F (m ω.snd (bar k) ::ₘ S) else 0) = if #(sib ω.snd k) + 1 = N + 1 then F (m ω.snd (bar k) ::ₘ inc (m ω.snd) (sib ω.snd k)) else 0 -/ grind [inc_card]
lemma vert (h : D ≤ 37) (F) : Tendsto (fun ω => 𝔼 v, if #(str ω.2 v) < D then F (inc (m ω.2) (str ω.2 v)) else 0) 𝓦 (𝓝 (μ.po D F)) := by
  simpa [← expect_sum_comm] using! tendsto_finset_sum (range D) fun N k => H.deg L ((mem_range.1 k).trans_le h) F
lemma edge (F : α → _ → ℝ) : Tendsto (fun ω => 𝔼 h, if Lt ω.2 (ω.2 h) then F (m ω.2 (bar h)) (inc (m ω.2) (sib ω.2 h)) else 0) 𝓦
    (𝓝 (μ fun x => μ.po 36 (F x))) := by
  have e (S : Multiset α) (f : _ → ℝ) : (cap S).elim 0 f = if S.card < 36 then f S else 0 := by grind [cap]
  have := H.joint L (fun x o => o.elim 0 (F x)) (c := fun x => μ.po 36 (F x))
  --> this : (∀ (x : α), Tendsto (fun ω => 𝔼 v, (cap (inc (m ω.snd) (str ω.snd v))).elim 0 (F x)) 𝓦 (𝓝 (↑(μ.po 36) (F x)))) → Tendsto (fun ω => 𝔼 h, (cap (inc (m ω.snd) (sib ω.snd h))).elim 0 (F (m ω.snd (bar h)))) 𝓦 (𝓝 (↑μ fun x => ↑(μ.po 36) (F x)))
  simp only [e, inc_card, sib_lt] at this; /-> this : (∀ (x : α), Tendsto (fun ω => 𝔼 i, if #(str ω.snd i) < 36 then F x (inc (m ω.snd) (str ω.snd i)) else 0) 𝓦 (𝓝 (↑(μ.po 36) (F x)))) → Tendsto (fun ω => 𝔼 i, if Lt ω.snd (ω.snd i) then F (m ω.snd (bar i)) (inc (m ω.snd) (sib ω.snd i)) else 0) 𝓦 (𝓝 (↑μ fun x => ↑(μ.po 36) (F x))) -/ exact this fun x => H.vert L (by simp) _
lemma full (F : α → _ → ℝ) : Tendsto (fun ω => 𝔼 h, F (m ω.2 (bar h)) (cap (inc (m ω.2) (sib ω.2 h)))) 𝓦
    (𝓝 (μ fun x => μ.po 36 (fun S => F x (some S)) + (1 - PoS 36) * F x none)) := H.joint L F fun x => by
  --> ⊢ Tendsto (fun ω => 𝔼 v, F x (cap (inc (m ω.snd) (str ω.snd v)))) 𝓦 (𝓝 ((↑(μ.po 36) fun S => F x (some S)) + (1 - PoS 36) * F x none))
  have : 1 = μ.mass := by simpa using! H fun _ => 1
  convert (H.vert L (D := 36) (by simp) fun S => F x (some S) - F x none).add_const (F x none) using 2 with ω
  --> ω : Sigma Gr
  --> ⊢ … = (𝔼 v, if #(str ω.snd v) < 36 then F x (some (inc (m ω.snd) (str ω.snd v))) - F x none else 0) + F x none
  · rw [← Fintype.expect_const (ι := Vt ω.1) (F x none), ← expect_add_distrib]; congr; ext; simp [cap]; /-> x✝ : Vt ω.fst  ⊢ F x (if #(str ω.snd x✝) < 36 then some (inc (m ω.snd) (str ω.snd x✝)) else none) = (if #(str ω.snd x✝) < 36 then F x (some (inc (m ω.snd) (str ω.snd x✝))) - F x none else 0) + F x none -/ split_ifs <;> simp
  --> ⊢ (↑(μ.po 36) fun S => F x (some S)) + (1 - PoS 36) * F x none = (↑(μ.po 36) fun S => F x (some S) - F x none) + F x none
  · rw [Law.sub, μ.po_const this.symm]; /-> ⊢ … = (↑(μ.po 36) fun S => F x (some S)) - PoS 36 * F x none + F x none -/ ring
end Conv
lemma Lc.conv (L : Lc K m) : ∃ μ, Conv m μ := by
  suffices ∃ μ, Conv (Numerics.typ K) μ by obtain ⟨μ, h⟩ := this; obtain ⟨f, rfl⟩ := L; /-> μ : Law ℕ;  h : Conv (Numerics.typ K) μ;  f : ℕ → α  ⊢ ∃ μ, Conv (fun x G h => f (Numerics.typ K G h)) μ -/ exact ⟨⟨_, μ.isBind fun x => .pt (f x)⟩, fun F => h (F ∘ f)⟩
  clear L
  induction K with
  | zero =>
    --> ⊢ ∃ μ, Conv (Numerics.typ 0) μ
    refine ⟨⟨_, .mul (c := 2⁻¹) (by simp) (.add (.pt (@Numerics.typ 0 0 0 (0, true))) (.pt (@Numerics.typ 0 0 0 (0, false))))⟩, fun F => tendsto_const_nhds.congr fun ω => ?_⟩
    --> F : ℕ → ℝ;  ω : Sigma Gr
    --> ⊢ ↑{ E := fun f => 2⁻¹ * (f (Numerics.typ 0 0 (0, true)) + f (Numerics.typ 0 0 (0, false))), is := ⋯ } F = 𝔼 h, F (Numerics.typ 0 ω.snd h)
    simp [ex_h, Numerics.typ, Fintype.sum_prod_type]; /-> ⊢ 2⁻¹ * (F (Nat.pair 1 0) + F (Nat.pair 0 0)) = (2 * (↑ω.fst + 1) * F (Nat.pair 1 0) + 2 * (↑ω.fst + 1) * F (Nat.pair 0 0)) / (↑ω.fst + 1) / 4 -/ field
  | succ K i =>
    --> i : ∃ μ, Conv (Numerics.typ K) μ  ⊢ ∃ μ, Conv (Numerics.typ (K + 1)) μ
    obtain ⟨μ, i⟩ := i
    --> μ : Law ℕ;  i : Conv (Numerics.typ K) μ
    let f x (o : Option (Multiset ℕ)) := Encodable.encode (!(dcd x).1, o)
    refine ⟨⟨_, μ.isBind fun x => .add ((μ.po 36).isBind fun S => .pt (f x S)) (.mul (sub_nonneg.2 (PoS_le 36)) (.pt (f x none)))⟩,
      fun F => (i.full (.typ le_rfl) fun x o => F (f x o)).congr fun ω => ?_⟩
    --> F : ℕ → ℝ;  ω : Sigma Gr
    --> ⊢ 𝔼 h, F (f (Numerics.typ K ω.snd (bar h)) (cap (inc (Numerics.typ K ω.snd) (sib ω.snd h)))) = 𝔼 h, F (Numerics.typ (K + 1) ω.snd h)
    simp only [f, dcd_side, bar, Bool.not_not, Numerics.typ]

def Scheme.msg (σ : Scheme α) : ℕ → Fam α
  | 0, _, _, _ => σ.init
  | K + 1, _, G, h => (cap (inc (σ.msg K G) (sib G h))).elim σ.top σ.step
lemma Scheme.lc (σ : Scheme α) : ∀ K, Lc K (σ.msg K)
  | 0 => ⟨fun _ => σ.init, rfl⟩
  | K + 1 => (σ.lc K).step fun _ o => o.elim σ.top σ.step
lemma Scheme.conv (σ : Scheme α) : ∀ K, Conv (σ.msg K) (σ.law K)
  | 0, F => by simp [msg, law_zero]
  | K + 1, F => by simpa using! (σ.conv K).full (σ.lc K) fun _ o => F (o.elim σ.top σ.step)

end
end Numerics
end

section -- A.Fact

namespace Numerics
noncomputable section
open Finset hiding Icc Ico Ioo Ioc Ici Ioi Iic Iio mem_Icc mem_Ico mem_Ioo mem_Ioc mem_Ioi mem_Ici
set_option autoImplicit false
set_option maxHeartbeats 400000
open Real Filter MeasureTheory Topology
-- Generated by make.py
class HF : Prop where out : Facts
variable [F : HF]
lemma fQ : type_of% F.out.1 := F.out.1
lemma fEdge : type_of% F.out.2.1 := F.out.2.1
lemma fPan : type_of% F.out.2.2.1 := F.out.2.2.1
lemma fV : type_of% F.out.2.2.2.1 := F.out.2.2.2.1
lemma fZ : type_of% F.out.2.2.2.2.1 := F.out.2.2.2.2.1
lemma fIF : type_of% F.out.2.2.2.2.2.1 := F.out.2.2.2.2.2.1
lemma fKK : type_of% F.out.2.2.2.2.2.2.1 := F.out.2.2.2.2.2.2.1
lemma fRok : type_of% F.out.2.2.2.2.2.2.2.1 := F.out.2.2.2.2.2.2.2.1

-- Left out here: 21 repetitive declarations (fInt, fSpec, fSc, …, fM0).
end
noncomputable section
open Finset hiding Icc Ico Ioo Ioc Ici Ioi Iic Iio mem_Icc mem_Ico mem_Ioo mem_Ioc mem_Ioi mem_Ici
open Real Filter MeasureTheory Topology
def uv (a : ℕ) : ℝ := a / 1152921504606846976
def sv (a : ℕ) : ℝ := uv a - 1
variable {a b c n : ℕ} {x y z e f t u v M N : ℝ}
lemma of_ite_one {p : Prop} [Decidable p] (h : (if p then 1 else 0) = 1) : p := by simpa using h
@[congr] lemma sum_range_congr {M} [AddCommMonoid M] {n m} {f g : ℕ → M} (h : n = m) (k : ∀ i < m, f i = g i) :
    (range n).sum f = (range m).sum g := sum_congr (by rw [h]) (by simpa)
lemma abs_sum_sub {f g e : ℕ → ℝ} (h : ∀ i < n, |f i - g i| ≤ e i) : |∑ i ∈ range n, f i - ∑ i ∈ range n, g i| ≤ ∑ i ∈ range n, e i := by
  rw [← sum_sub_distrib]; exact abs_sum_le fun i k => h i (mem_range.1 k)
lemma abs_near (h : |x - y| ≤ e) (k : |y| ≤ M) : |x| ≤ e + M := by simpa using abs_tri (c := 0) h (by rwa [sub_zero])
lemma abs_flip (h : |x - y| ≤ e) : |y - x| ≤ e := by rwa [abs_sub_comm]
lemma add_err (h : |u - x| ≤ e) (k : |v - y| ≤ f) : |u + v - (x + y)| ≤ e + f := by grw [add_sub_add_comm, abs_add_le, h, k]
lemma sub_err (h : |u - x| ≤ e) (k : |v - y| ≤ f) : |u - v - (x - y)| ≤ e + f := by grw [sub_sub_sub_comm, abs_sub, h, k]
lemma mul_err (h : |u - x| ≤ e) (k : |v - y| ≤ f) (p : |x| ≤ M) (q : |v| ≤ N) : |u * v - x * y| ≤ e * N + M * f := by
  grw [show u * v - x * y = (u - x) * v + x * (v - y) by ring, abs_add_le, abs_mul_le h q, abs_mul_le p k]
lemma smul_err (p : |x| ≤ M) (k : |v - y| ≤ f) : |x * v - x * y| ≤ M * f := mul_sub x v y ▸ abs_mul_le p k

lemma uv_nonneg (a) : 0 ≤ uv a := by unfold uv; /-> ⊢ 0 ≤ ↑a / 1152921504606846976 -/ positivity
lemma uv_lit (n : ℕ) [n.AtLeastTwo] : uv (ofNat(n)) = ofNat(n) / 1152921504606846976 := rfl
lemma uv_zero : uv 0 = 0 := by simp [uv]
lemma uv_one : uv 1 = 1 / 1152921504606846976 := by simp [uv]
lemma uv_O : uv 𝟏 = 1 := by simp [uv]
lemma sv_O : sv 𝟏 = 0 := by simp [sv, uv_O]
lemma uv_add : uv (a + b) = uv a + uv b := by simp [uv, add_div]
lemma uv_mul : uv (n * a) = n * uv a := by simp [uv, mul_div]
lemma uv_sum {f : ℕ → ℕ} : uv (∑ i ∈ range n, f i) = ∑ i ∈ range n, uv (f i) := by simp [uv, sum_div]
lemma sv_sum {f : ℕ → ℕ} : uv (∑ i ∈ range n, f i) = ∑ i ∈ range n, sv (f i) + n := by simp [uv_sum, sv]
lemma uv_mono (h : a ≤ b) : uv a ≤ uv b := by unfold uv; /-> ⊢ ↑a / 1152921504606846976 ≤ ↑b / 1152921504606846976 -/ gcongr
lemma uv_sub : uv (a - b) = max (uv a - uv b) 0 := by
  rcases le_total a b with h | h
  --> h : a ≤ b
  · simp [h, uv_mono h, uv_zero]
  --> h : b ≤ a
  · obtain ⟨c, rfl⟩ := Nat.exists_eq_add_of_le h; /-> c : ℕ;  h : b ≤ b + c  ⊢ uv (b + c - b) = max (uv (b + c) - uv b) 0 -/ simp [uv_add, uv_nonneg]
lemma uv_sub' (h : a - b ≠ 0) : uv (a - b) = uv a - uv b := by rw [eq_sub_iff_add_eq, ← uv_add]; congr 1; /-> ⊢ a - b + b = a -/ omega
lemma uv_sub_max (h : |uv a - uv b - x| ≤ e) : |uv (a - b) - max x 0| ≤ e := uv_sub ▸ (abs_max_sub_max_le_abs ..).trans h
lemma sv_sub (k : |x| ≤ 1) (h : |uv a - uv b - 1 - x| ≤ e) : |sv (a - b) - x| ≤ e := by
  rw [sub_sub _ 1] at h
  --> h : |uv a - uv b - (1 + x)| ≤ e
  rw [sv, sub_sub, ← max_eq_left (neg_le_iff_add_nonneg'.1 (neg_le_of_abs_le k))]; /-> ⊢ |uv (a - b) - max (1 + x) 0| ≤ e -/ exact uv_sub_max h
lemma uv_div (a n) : uv (a / n) ≤ uv a / n ∧ uv a / n ≤ uv (a / n) + uv 1 := by
  simp only [uv, div_right_comm _ _ (n : ℝ), ← add_div]; constructor <;> gcongr
  --> ⊢ ↑(a / n) ≤ ↑a / ↑n
  · exact Nat.cast_div_le
  --> ⊢ ↑a / ↑n ≤ ↑(a / n) + ↑1
  · rw [← Nat.floor_div_eq_div (K := ℝ), Nat.cast_one]; /-> ⊢ ↑a / ↑n ≤ ↑⌊↑a / ↑n⌋₊ + 1 -/ exact (Nat.lt_floor_add_one _).le
lemma div_err (n) (h : |uv a - x| ≤ e) : |uv (a / n) - x / n| ≤ 1e-18 + e / n := by
  refine abs_tri (b := uv a / n) ?_ (by grw [← sub_div, abs_div, h, n.abs_cast])
  --> ⊢ |uv (a / n) - uv a / ↑n| ≤ 1e-18
  rw [abs_le]; /-> ⊢ -1e-18 ≤ uv (a / n) - uv a / ↑n ∧ uv (a / n) - uv a / ↑n ≤ 1e-18 -/ constructor <;> linarith [uv_div a n, uv_one]
lemma sum_div_err {f : ℕ → ℕ} {g E : ℕ → ℝ} (h : c * (∑ i ∈ range n, f i / c - a * b) ≠ 0) (H : ∀ i < n, |uv (f i) - (g i + z)| ≤ E i)
    (e : c * (a * uv b) + 1 = n * z) : |sv (c * (∑ i ∈ range n, f i / c - a * b)) - ∑ i ∈ range n, g i| ≤ c * (n * 1e-18) + ∑ i ∈ range n, E i := by
  have c0 := left_ne_zero_of_mul h
  --> c0 : c ≠ 0
  have := smul_err c.abs_cast.le (abs_sum_sub fun i k => div_err c (H i k))
  --> this : |↑c * ∑ i ∈ range n, uv (f i / c) - ↑c * ∑ i ∈ range n, (g i + z) / ↑c| ≤ ↑c * ∑ i ∈ range n, (1e-18 + E i / ↑c)
  simp only [sum_add_distrib, ← sum_div, sum_const, card_range, nsmul_eq_mul] at this
  --> this : |↑c * ∑ i ∈ range n, uv (f i / c) - ↑c * ((∑ x ∈ range n, g x + ↑n * z) / ↑c)| ≤ ↑c * (↑n * 1e-18 + (∑ i ∈ range n, E i) / ↑c)
  rw [sv, uv_mul, uv_sub' (right_ne_zero_of_mul h), uv_mul, uv_sum]
  --> ⊢ |↑c * (∑ i ∈ range n, uv (f i / c) - ↑a * uv b) - 1 - ∑ i ∈ range n, g i| ≤ …
  refine (this.trans_eq (by field)).trans_eq' (congrArg _ ?_); rw [← e]; /-> ⊢ ↑c * ∑ i ∈ range n, uv (f i / c) - ↑c * ((∑ x ∈ range n, g x + (↑c * (↑a * uv b) + 1)) / ↑c) = … -/ field
lemma uv_adif : uv (adif a b) = |uv a - uv b| := by rw [adif, uv_add, uv_sub, uv_sub, ← neg_sub (uv a), max_zero_add_max_neg_zero_eq_abs_self]
lemma sv_adif : uv (adif a 𝟏) = |sv a| := by rw [uv_adif, uv_O, sv]

lemma mh_le (a b) : uv (mh a b) ≤ uv a * uv b ∧ uv a * uv b ≤ uv (mh a b + 2) := by
  have e : a * b = 𝟏 * (a / 1073741824 * (b / 1073741824)) +
      1073741824 * (a / 1073741824 * (b % 1073741824) + a % 1073741824 * (b / 1073741824)) + a % 1073741824 * (b % 1073741824) := by
    conv_lhs => rw [← a.div_add_mod 1073741824, ← b.div_add_mod 1073741824]
    --> ⊢ (1073741824 * (a / 1073741824) + a % 1073741824) * (1073741824 * (b / 1073741824) + b % 1073741824) = …
    ring
  have : a % 1073741824 * (b % 1073741824) ≤ 1073741824 * 1073741824 := Nat.mul_le_mul (by omega) (by omega)
  have : 𝟏 * mh a b ≤ a * b ∧ a * b ≤ 𝟏 * (mh a b + 2) := by unfold mh; /-> ⊢ 1152921504606846976 * (a / 1073741824 * (b / 1073741824) + (a / 1073741824 * (b % 1073741824) + a % 1073741824 * (b / 1073741824)) / 1073741824) ≤ a * b ∧ a * b ≤ 1152921504606846976 * (a / 1073741824 * (b / 1073741824) + (a / 1073741824 * (b % 1073741824) + a % 1073741824 * (b / 1073741824)) / 1073741824 + 2) -/ omega
  have p := uv_mono this.1; have q := uv_mono this.2
  --> p : uv (1152921504606846976 * mh a b) ≤ uv (a * b)
  --> q : uv (a * b) ≤ uv (1152921504606846976 * (mh a b + 2))
  simp only [uv_mul, Nat.cast_ofNat] at p q; rw [uv.eq_1 a]; /-> p : 1152921504606846976 * uv (mh a b) ≤ ↑a * uv b;  q : ↑a * uv b ≤ 1152921504606846976 * uv (mh a b + 2)  ⊢ uv (mh a b) ≤ ↑a / 1152921504606846976 * uv b ∧ ↑a / 1152921504606846976 * uv b ≤ uv (mh a b + 2) -/ constructor <;> linarith
lemma mh_err (a b) : |uv (mh a b) - uv a * uv b| ≤ 2e-18 := by
  have := mh_le a b; rw [uv_add, uv_lit] at this
  --> this : uv (mh a b) ≤ uv a * uv b ∧ uv a * uv b ≤ uv (mh a b) + 2 / 1152921504606846976
  rw [abs_le]; /-> ⊢ -2e-18 ≤ uv (mh a b) - uv a * uv b ∧ uv (mh a b) - uv a * uv b ≤ 2e-18 -/ constructor <;> linarith
lemma fma_err (k : |z| ≤ 1) (h : |sv c + sv a * sv b - z| ≤ e) : |sv (fma c a b) - z| ≤ 2e-18 + e := by
  rw [fma, ← mh]; refine sv_sub k (abs_tri ((mh_err a b).trans_eq' ?_) h)
  --> ⊢ |uv (mh a b) - uv a * uv b| = |uv (mh a b + c + 1152921504606846976) - uv (a + b) - 1 - (sv c + sv a * sv b)|
  simp only [uv_add, uv_O, sv]; congr 1; /-> ⊢ uv (mh a b) - uv a * uv b = uv (mh a b) + uv c + 1 - (uv a + uv b) - 1 - (uv c - 1 + (uv a - 1) * (uv b - 1)) -/ ring

lemma bs_eq (m a) (h : a ≤ ⌊t⌋₊) : bs t a m = min ⌊t⌋₊ (a + 2 ^ m - 1) := by
  induction m generalizing a with
  | zero => simpa [bs]
  | succ m k =>
    rw [bs, if_neg m.succ_ne_zero]; simp only [Nat.add_one_sub_one, ← Nat.le_floor_iff' (n := a + 2 ^ m) (by positivity)]
    split_ifs <;> rw [k _ ‹_›] <;> omega
lemma flo_eq : flo t = min ⌊t⌋₊ (2 ^ 64 - 1) := by
  rw [flo, bs_eq _ _ (Nat.zero_le _), wid]
  --> ⊢ min ⌊t⌋₊ ((0 + 2 ^ if t < 1 then 0 else if t < 4194304 then if t < 1024 then 10 else if t < 65536 then 16 else 22 else if t < 268435456 then 28 else if t < 68719476736 then 36 else if t < 281474976710656 then 48 else 64) - 1) = min ⌊t⌋₊ (2 ^ 64 - 1)
  have (n : ℕ) [n.AtLeastTwo] : t < ofNat(n) ↔ ⌊t⌋₊ < ofNat(n) := (Nat.floor_lt' (NeZero.ne n)).symm
  simp only [this, ← Nat.floor_eq_zero]; /-> ⊢ min ⌊t⌋₊ ((0 + 2 ^ if ⌊t⌋₊ = 0 then 0 else if ⌊t⌋₊ < 4194304 then if ⌊t⌋₊ < 1024 then 10 else if ⌊t⌋₊ < 65536 then 16 else 22 else if ⌊t⌋₊ < 268435456 then 28 else if ⌊t⌋₊ < 68719476736 then 36 else if ⌊t⌋₊ < 281474976710656 then 48 else 64) - 1) = min ⌊t⌋₊ (2 ^ 64 - 1) -/ split_ifs <;> omega
lemma ufx_max (h : x ≤ 15 ∨ ufx x ≤ 15 * 𝟏) : |uv (ufx x) - max x 0| ≤ 0.7 * uv 1 := by
  have e : ufx x = ⌊x * 1152921504606846976 + 0.3⌋₊ := by
    have := h.imp_left fun h => Nat.floor_le_of_le (a := x * 1152921504606846976 + 0.3) (n := 18000000000000000000) (by push_cast; /-> h : x ≤ 15  ⊢ x * 1152921504606846976 + 0.3 ≤ 18000000000000000000 -/ linarith)
    --> this : ⌊x * 1152921504606846976 + 0.3⌋₊ ≤ 18000000000000000000 ∨ ufx x ≤ 15 * 1152921504606846976
    clear h; rw [ufx, flo_eq] at *; /-> this : … ∨ min ⌊x * 1152921504606846976 + 0.3⌋₊ (2 ^ 64 - 1) ≤ 15 * 1152921504606846976  ⊢ min ⌊x * 1152921504606846976 + 0.3⌋₊ (2 ^ 64 - 1) = ⌊x * 1152921504606846976 + 0.3⌋₊ -/ omega
  rw [e, uv_one, uv, abs_le]; rcases le_total x 0 with k | k
  --> k : x ≤ 0
  --> ⊢ -(0.7 * (1 / 1152921504606846976)) ≤ ↑⌊x * 1152921504606846976 + 0.3⌋₊ / 1152921504606846976 - max x 0 ∧ ↑⌊x * 1152921504606846976 + 0.3⌋₊ / 1152921504606846976 - max x 0 ≤ 0.7 * (1 / 1152921504606846976)
  · rw [max_eq_right k, Nat.floor_eq_zero.2 (by linarith)]; /-> ⊢ -(0.7 * (1 / 1152921504606846976)) ≤ ↑0 / 1152921504606846976 - 0 ∧ ↑0 / 1152921504606846976 - 0 ≤ 0.7 * (1 / 1152921504606846976) -/ norm_num
  --> k : 0 ≤ x
  --> ⊢ -(0.7 * (1 / 1152921504606846976)) ≤ ↑⌊x * 1152921504606846976 + 0.3⌋₊ / 1152921504606846976 - max x 0 ∧ ↑⌊x * 1152921504606846976 + 0.3⌋₊ / 1152921504606846976 - max x 0 ≤ 0.7 * (1 / 1152921504606846976)
  · have := Nat.floor_le (a := x * 1152921504606846976 + 0.3) (by positivity)
    --> this : ↑⌊x * 1152921504606846976 + 0.3⌋₊ ≤ x * 1152921504606846976 + 0.3
    rw [max_eq_left k]; /-> ⊢ -(0.7 * (1 / 1152921504606846976)) ≤ … - x ∧ … - x ≤ 0.7 * (1 / 1152921504606846976) -/ constructor <;> linarith [Nat.lt_floor_add_one (x * 1152921504606846976 + 0.3)]
lemma ufx_le (k : 0 ≤ x) (h : x ≤ 15 ∨ ufx x ≤ 15 * 𝟏) : uv (ufx x - 1) ≤ x ∧ x ≤ uv (ufx x + 1) := by
  have := abs_le.1 (max_eq_left k ▸ ufx_max h)
  --> this : -(0.7 * uv 1) ≤ uv (ufx x) - x ∧ uv (ufx x) - x ≤ 0.7 * uv 1
  rw [uv_sub, uv_add]; /-> ⊢ max (uv (ufx x) - uv 1) 0 ≤ x ∧ x ≤ uv (ufx x) + uv 1 -/ refine ⟨max_le ?_ k, ?_⟩ <;> linarith [uv_nonneg 1]
lemma ufx_err (k : 0 ≤ x) (h : x ≤ 15 ∨ ufx x ≤ 15 * 𝟏) : |uv (ufx x) - x| ≤ 1e-18 := by
  have := ufx_max h; rw [max_eq_left k, uv_one] at this; /-> this : |uv (ufx x) - x| ≤ 0.7 * (1 / 1152921504606846976) -/ exact this.trans (by norm_num)
lemma sfx_err (h : |x| ≤ 1) : |sv (sfx x)| ≤ 1 ∧ |sv (sfx x) - x| ≤ 1e-18 := by
  have Z {x : ℝ} (h : x ≤ 0) : ufx x = 0 := by rw [ufx, flo_eq, Nat.floor_eq_zero.2 (by linarith), Nat.zero_min]
  have ⟨p, q⟩ := abs_le.1 h
  --> p : -1 ≤ x;  q : x ≤ 1
  have : |sv (sfx x) - x| ≤ 0.7 * uv 1 := by
    rw [sfx]; apply sv_sub h; rw [uv_add, uv_O]; rcases le_total x 0 with k | k
    --> k : x ≤ 0  ⊢ |1 + uv (ufx x) - uv (ufx (-x)) - 1 - x| ≤ 0.7 * uv 1
    · grw [← @ufx_max (-x) (.inl (by linarith)), Z k, uv_zero, max_eq_left (neg_nonneg.2 k), ← abs_neg]; apply le_of_eq; congr 1; /-> ⊢ -(1 + 0 - uv (ufx (-x)) - 1 - x) = uv (ufx (-x)) - -x -/ ring
    --> k : 0 ≤ x  ⊢ |1 + uv (ufx x) - uv (ufx (-x)) - 1 - x| ≤ 0.7 * uv 1
    · grw [← @ufx_max x (.inl (by linarith)), Z (neg_nonpos.2 k), uv_zero, max_eq_left k]; apply le_of_eq; congr 1; /-> ⊢ 1 + uv (ufx x) - 0 - 1 - x = uv (ufx x) - x -/ ring
  rw [uv_one] at this
  --> this : |sv (sfx x) - x| ≤ 0.7 * (1 / 1152921504606846976)
  refine ⟨?_, this.trans (by norm_num)⟩
  --> ⊢ |sv (sfx x)| ≤ 1
  rw [abs_le, sv] at this ⊢
  --> this : -(0.7 * (1 / 1152921504606846976)) ≤ uv (sfx x) - 1 - x ∧ uv (sfx x) - 1 - x ≤ 0.7 * (1 / 1152921504606846976)
  --> ⊢ -1 ≤ uv (sfx x) - 1 ∧ uv (sfx x) - 1 ≤ 1
  have := @uv_mono (sfx x) 2305843009213693952 (by by_contra! k; /-> k : 2305843009213693952 < sfx x  ⊢ False -/ linarith [@uv_mono 2305843009213693953 _ k, uv_lit 2305843009213693953])
  --> this : uv (sfx x) ≤ uv 2305843009213693952
  rw [uv_lit] at this; /-> this : uv (sfx x) ≤ 2305843009213693952 / 1152921504606846976 -/ constructor <;> linarith [uv_nonneg (sfx x)]

lemma sm_err (h : |x| ≤ 1) (k : |sv b| ≤ 1) (H : |sv b - y| ≤ e) : |sv (fma 𝟏 (sfx x) b) - x * y| ≤ 3e-18 + |x| * e := by
  refine abs_tri ((fma_err (e := 1e-18 * 1) (by simpa using abs_mul_le h k) ?_).trans (by norm_num)) (smul_err le_rfl H)
  --> ⊢ |sv 1152921504606846976 + sv (sfx x) * sv b - x * sv b| ≤ 1e-18 * 1
  rw [sv_O, zero_add, ← sub_mul]; /-> ⊢ |(sv (sfx x) - x) * sv b| ≤ 1e-18 * 1 -/ exact abs_mul_le (sfx_err h).2 k

def hornerN (u : ℕ) : ℕ → (ℕ → ℕ) → ℕ
  | 0, f => f 0
  | n + 1, f => fma (f 0) u (hornerN u n fun p => f (p + 1))
lemma hornerN_zero (f) : hornerN a 0 f = f 0 := by rw [hornerN]
lemma hornerN_succ {f : ℕ → ℕ} (h : (hornerN a n fun p => f (p + 1)) = b) : hornerN a (n + 1) f = a / 1073741824 * (b / 1073741824) +
    (a / 1073741824 * (b % 1073741824) + a % 1073741824 * (b / 1073741824)) / 1073741824 + f 0 + 𝟏 - (a + b) := by
  rw [hornerN, h, fma]
lemma poly_le {f : ℕ → ℝ} (h : |u| ≤ 0.51) : |∑ p ∈ range n, u ^ p * f p| ≤ ∑ p ∈ range n, |f p| :=
  abs_sum_le fun p _ => by grw [abs_mul, abs_pow, show |u| ≤ 1 by linarith, one_pow, one_mul]
lemma horner_err {f : ℕ → ℕ} (h : |sv b| ≤ 0.51) (k : ∑ p ∈ range (n + 1), |sv (f p)| ≤ 1) :
    |sv (hornerN b n f) - ∑ p ∈ range (n + 1), sv b ^ p * sv (f p)| ≤ 5e-18 := by
  induction n generalizing f with
  --> k : ∑ p ∈ range (0 + 1), |sv (f p)| ≤ 1
  --> ⊢ |sv (hornerN b 0 f) - ∑ p ∈ range (0 + 1), sv b ^ p * sv (f p)| ≤ 5e-18
  | zero => norm_num [hornerN]
  | succ n ih =>
    --> ih : ∀ {f : ℕ → ℕ}, ∑ p ∈ range (n + 1), |sv (f p)| ≤ 1 → |sv (hornerN b n f) - ∑ p ∈ range (n + 1), sv b ^ p * sv (f p)| ≤ 5e-18
    --> k : ∑ p ∈ range (n + 1 + 1), |sv (f p)| ≤ 1
    --> ⊢ |sv (hornerN b (n + 1) f) - ∑ p ∈ range (n + 1 + 1), sv b ^ p * sv (f p)| ≤ 5e-18
    rw [hornerN]; refine (fma_err (e := 0.51 * 5e-18) ((poly_le h).trans k) ?_).trans (by norm_num)
    --> ⊢ |sv (f 0) + sv b * sv (hornerN b n fun p => f (p + 1)) - …| ≤ 0.51 * 5e-18
    rw [sum_range_succ'] at k ⊢
    --> k : ∑ k ∈ range (n + 1), |sv (f (k + 1))| + |sv (f 0)| ≤ 1
    --> ⊢ |… - (∑ k ∈ range (n + 1), sv b ^ (k + 1) * sv (f (k + 1)) + sv b ^ 0 * sv (f 0))| ≤ 0.51 * 5e-18
    simpa [pow_succ', mul_assoc, mul_sum, add_comm (sv _)] using smul_err h (ih (le_of_add_le_of_nonneg_left k (abs_nonneg _)))
lemma pow_err (p : |u| ≤ 0.51) (q : |v| ≤ 0.51) (h : |v - u| ≤ e) : |v ^ (n + 1) - u ^ (n + 1)| ≤ 1.05 * e := by
  have := (abs_nonneg _).trans h
  --> this : 0 ≤ e
  induction n with
  --> ⊢ |v ^ (0 + 1) - u ^ (0 + 1)| ≤ 1.05 * e
  | zero => simp; /-> ⊢ |v - u| ≤ 1.05 * e -/ linarith
  --> k : |v ^ (n + 1) - u ^ (n + 1)| ≤ 1.05 * e  ⊢ |v ^ (n + 1 + 1) - u ^ (n + 1 + 1)| ≤ 1.05 * e
  | succ n k => exact (mul_err (M := 0.51) k h (by grw [abs_pow, p, pow_succ, pow_le_one₀] <;> norm_num) q).trans (by linarith)

lemma poly_err {J L : ℕ} {f : ℕ → ℕ → ℕ} {C : ℕ → ℕ → ℝ} {E : ℕ → ℝ} (hu : |u| ≤ 0.51) (hv : |sv b| ≤ 0.51) (h : |sv b - u| ≤ e)
    (h0 : ∀ j < J, adif (f j 0) 𝟏 ≤ c) (h1 : ∑ j ∈ range J, ∑ p ∈ range n, adif (f j (p + 1)) 𝟏 ≤ L) (hc : uv L + uv c ≤ 0.999)
    (H : ∀ j < J, ∀ p < n + 1, f j p ≠ 0 → |sv (f j p) - C j p| ≤ E j) :
    |uv (∑ j ∈ range J, fma 𝟏 (TN a j) (hornerN b n (f j))) - J - ∑ j ∈ range J, Tn a j * ∑ p ∈ range (n + 1), u ^ p * C j p| ≤
      J * 8e-18 + 1.05 * e * uv L + 2.05 * ∑ j ∈ range J, E j := by
  have e0 := (abs_nonneg _).trans h
  --> e0 : 0 ≤ e
  have h1 := uv_mono h1; simp only [uv_sum, sv_adif] at h1
  --> h1 : ∑ i ∈ range J, ∑ i_1 ∈ range n, |sv (f i (i_1 + 1))| ≤ uv L
  grw [sv_sum, add_sub_cancel_right, ← h1, abs_sum_sub (e := fun j => 8e-18 + 1.05 * e * ∑ p ∈ range n, |sv (f j (p + 1))| + 2.05 * E j)]
  --> ⊢ ∑ i ∈ range J, (8e-18 + 1.05 * e * ∑ p ∈ range n, |sv (f i (p + 1))| + 2.05 * E i) ≤ ↑J * 8e-18 + 1.05 * e * ∑ i ∈ range J, ∑ i_1 ∈ range n, |sv (f i (i_1 + 1))| + 2.05 * ∑ j ∈ range J, E j
  · simp [sum_add_distrib, ← mul_sum]
  --> ⊢ ∀ i < J, |sv (fma 1152921504606846976 (TN a i) (hornerN b n (f i))) - Tn a i * ∑ p ∈ range (n + 1), u ^ p * C i p| ≤ 8e-18 + 1.05 * e * ∑ p ∈ range n, |sv (f i (p + 1))| + 2.05 * E i
  intro j hj
  --> j : ℕ;  hj : j < J
  --> ⊢ |sv (fma 1152921504606846976 (TN a j) (hornerN b n (f j))) - Tn a j * ∑ p ∈ range (n + 1), u ^ p * C j p| ≤ 8e-18 + 1.05 * e * ∑ p ∈ range n, |sv (f j (p + 1))| + 2.05 * E j
  have A : ∑ p ∈ range (n + 1), |sv (f j p)| ≤ 0.999 := by
    grw [← hc, ← uv_mono (h0 j hj), sv_adif, ← h1, ← single_le_sum (fun _ _ => by positivity) (mem_range.2 hj), sum_range_succ']
  have H (p) (hp : p < n + 1) := H j hj p hp fun k => by
    --> p : ℕ;  hp : p < n + 1;  k : f j p = 0  ⊢ False
    have := (single_le_sum (fun _ _ => by positivity) (mem_range.2 hp)).trans A
    --> this : |sv (f j p)| ≤ 0.999
    norm_num [k, sv, uv_zero] at this
  --> H : ∀ p < n + 1, |sv (f j p) - C j p| ≤ E j
  have B := horner_err hv (A.trans (by norm_num))
  --> B : |sv (hornerN b n (f j)) - ∑ p ∈ range (n + 1), sv b ^ p * sv (f j p)| ≤ 5e-18
  have D := abs_sum_sub fun p hp => mul_err (u := sv b ^ p) (x := u ^ p) (M := 0.51 ^ p) le_rfl (H p hp) (by grw [abs_pow, hu]) le_rfl
  --> D : |∑ i ∈ range (n + 1), sv b ^ i * sv (f j i) - ∑ i ∈ range (n + 1), u ^ i * C j i| ≤ ∑ i ∈ range (n + 1), (|sv b ^ i - u ^ i| * |sv (f j i)| + 0.51 ^ i * E j)
  have G : ∑ p ∈ range (n + 1), (0.51 : ℝ) ^ p ≤ 2.05 := by grw [range_eq_Ico, geom_sum_Ico_le_of_lt_one] <;> norm_num
  have := (abs_nonneg _).trans (H 0 (by simp))
  --> this : 0 ≤ E j
  grw [sum_add_distrib, ← sum_mul, G, sum_range_succ' (fun p => |_| * _), pow_err hu hv h, ← mul_sum] at D
  --> D : … ≤ 1.05 * e * ∑ i ∈ range n, |sv (f j (i + 1))| + |sv b ^ 0 - u ^ 0| * |sv (f j 0)| + 2.05 * E j
  have T : |Tn a j| ≤ 1 := abs_cos_le_one _
  grw [TN, sm_err T ((abs_near B ((poly_le hv).trans A)).trans (by norm_num)) (abs_tri B D), T]
  --> ⊢ 3e-18 + 1 * (5e-18 + (1.05 * e * ∑ i ∈ range n, |sv (f j (i + 1))| + |sv b ^ 0 - u ^ 0| * |sv (f j 0)| + 2.05 * E j)) ≤ …
  simp; /-> ⊢ 3e-18 + (5e-18 + (… + 2.05 * E j)) ≤ 8e-18 + 1.05 * e * ∑ i ∈ range n, |sv (f j (i + 1))| + 2.05 * E j -/ linarith

end
end Numerics
end

section -- A.Ball

namespace Numerics
noncomputable section
open Finset hiding Icc Ico Ioo Ioc Ici Ioi Iic Iio mem_Icc mem_Ico mem_Ioo mem_Ioc mem_Ioi mem_Ici
set_option autoImplicit false
set_option maxHeartbeats 400000
open Real Filter MeasureTheory Topology
def CB (z : ℂ) (c r : ℝ) := ‖z - c‖ ≤ r
def RB (x c r : ℝ) := CB x c r
variable {z w : ℂ} {x y c r d t : ℝ}
lemma CB.const (c : ℝ) : CB c c 0 := by simp [CB]
lemma CB.add (h : CB z c r) (k : CB w d t) : CB (z + w) (c + d) (r + t) := by
  simpa [CB, sub_add_sub_comm] using norm_add_le_of_le h k
lemma CB.neg (h : CB z c r) : CB (-z) (-c) r := by rwa [CB, Complex.ofReal_neg, neg_sub_neg, norm_sub_rev]
lemma CB.sub (h : CB z c r) (k : CB w d t) : CB (z - w) (c - d) (r + t) := h.add k.neg
lemma CB.move (h : CB z c r) (k : |c - d| + r ≤ t) : CB z d t := by
  unfold CB at *
  --> h : ‖z - ↑c‖ ≤ r  ⊢ ‖z - ↑d‖ ≤ t
  grw [norm_sub_le_norm_sub_add_norm_sub z c, h, ← k, add_comm]; /-> ⊢ ‖↑c - ↑d‖ + r ≤ |c - d| + r -/ norm_cast
lemma CB.le (h : CB z c r) : ‖z‖ ≤ |c| + r := by simpa [CB] using h.move (d := 0) le_rfl
lemma CB.mul (h : CB z c r) (k : CB w d t) : CB (z * w) (c * d) (mulR c r d t) := by
  unfold CB mulR
  --> ⊢ ‖z * w - ↑(c * d)‖ ≤ |c| * t + r * (|d| + t)
  convert! norm_add_le_of_le (norm_mul_le_of_le (Complex.norm_real c).le k) (norm_mul_le_of_le h k.le) using 2
  --> ⊢ z * w - ↑(c * d) = ↑c * (w - ↑d) + (z - ↑c) * w
  simp; /-> ⊢ z * w - ↑c * ↑d = ↑c * (w - ↑d) + (z - ↑c) * w -/ ring
lemma CB.re' (h : CB z c r) : |z.re - c| ≤ r := (Complex.abs_re_le_norm _).trans h
lemma CB.re (h : CB z c r) (k : r < c) : 0 < z.re := by grind [h.re']
lemma CB.inv (h : CB z c r) (k : r < c) : CB z⁻¹ (invC c r) (invR c r) := by
  have r0 := (norm_nonneg _).trans h
  --> r0 : 0 ≤ r
  have z0 := h.re k
  --> z0 : 0 < z.re
  have : 0 < c ^ 2 - r ^ 2 := by nlinarith
  simp only [CB, invC, invR, ← sq] at *
  --> h : ‖z - ↑c‖ ≤ r  ⊢ ‖z⁻¹ - ↑(c / (c ^ 2 - r ^ 2))‖ ≤ r / (c ^ 2 - r ^ 2)
  rw [← sq_le_sq₀ (by simp) (by positivity), Complex.sq_norm] at h ⊢
  --> h : Complex.normSq (z - ↑c) ≤ r ^ 2
  --> ⊢ Complex.normSq (z⁻¹ - ↑(c / (c ^ 2 - r ^ 2))) ≤ (r / (c ^ 2 - r ^ 2)) ^ 2
  simp only [Complex.normSq_apply, Complex.sub_re, Complex.sub_im, Complex.inv_re, Complex.inv_im, Complex.ofReal_re, Complex.ofReal_im, ← sq] at *
  --> h : (z.re - c) ^ 2 + (z.im - 0) ^ 2 ≤ r ^ 2
  --> ⊢ (z.re / (z.re ^ 2 + z.im ^ 2) - c / (c ^ 2 - r ^ 2)) ^ 2 + (-z.im / (z.re ^ 2 + z.im ^ 2) - 0) ^ 2 ≤ (r / (c ^ 2 - r ^ 2)) ^ 2
  field_simp
  --> ⊢ (z.re * (c ^ 2 - r ^ 2) - (z.re ^ 2 + z.im ^ 2) * c) ^ 2 + (c ^ 2 - r ^ 2) ^ 2 * (-z.im - (z.re ^ 2 + z.im ^ 2) * 0) ^ 2 ≤ (z.re ^ 2 + z.im ^ 2) ^ 2 * r ^ 2
  linear_combination (c ^ 2 - r ^ 2) * (z.re ^ 2 + z.im ^ 2) * h
lemma csqrt_sq (z : ℂ) : z.sqrt ^ 2 = z := by simp [Complex.sqrt]
lemma CB.sqrt (h : CB z c r) (k : r < c) : CB z.sqrt √c (sqrtR c r) := by
  have a := h.re'
  --> a : |z.re - c| ≤ r
  have b : √(c - r) ≤ z.sqrt.re := by
    rw [Complex.sqrt, Complex.cpow_inv_two_re]; gcongr; /-> ⊢ c - r ≤ (‖z‖ + z.re) / 2 -/ grind [Complex.re_le_norm z]
  have c0 : 0 < c := by grind
  refine le_of_mul_le_mul_left (a := √(c - r) + √c) ?_ (by positivity)
  --> ⊢ (√(c - r) + √c) * ‖z.sqrt - ↑√c‖ ≤ (√(c - r) + √c) * sqrtR c r
  trans ‖z.sqrt + √c‖ * ‖z.sqrt - √c‖
  --> ⊢ (√(c - r) + √c) * ‖z.sqrt - ↑√c‖ ≤ ‖z.sqrt + ↑√c‖ * ‖z.sqrt - ↑√c‖
  · gcongr; grw [← Complex.re_le_norm]; /-> ⊢ √(c - r) + √c ≤ (z.sqrt + ↑√c).re -/ simpa
  --> ⊢ ‖z.sqrt + ↑√c‖ * ‖z.sqrt - ↑√c‖ ≤ (√(c - r) + √c) * sqrtR c r
  · rw [← norm_mul, ← sq_sub_sq, csqrt_sq]; norm_cast
    --> ⊢ ‖z - ↑(√c ^ 2)‖ ≤ (√(c - r) + √c) * sqrtR c r
    rw [sq_sqrt c0.le]; unfold CB sqrtR at *; /-> h : ‖z - ↑c‖ ≤ r  ⊢ ‖z - ↑c‖ ≤ (√(c - r) + √c) * (√c - √(c - r)) -/ linarith [sq_sqrt c0.le, sq_sqrt (sub_pos.2 k).le]
lemma RB_iff : RB x c r ↔ |x - c| ≤ r := by unfold RB CB; /-> ⊢ ‖↑x - ↑c‖ ≤ r ↔ |x - c| ≤ r -/ norm_cast
lemma RB.const (c) : RB c c 0 := CB.const c
lemma RB.add (h : RB x c r) (k : RB y d t) : RB (x + y) (c + d) (r + t) := by simpa [RB] using CB.add h k
lemma RB.neg (h : RB x c r) : RB (-x) (-c) r := by simpa [RB] using CB.neg h
lemma RB.sub (h : RB x c r) (k : RB y d t) : RB (x - y) (c - d) (r + t) := h.add k.neg
lemma RB.mul (h : RB x c r) (k : RB y d t) : RB (x * y) (c * d) (mulR c r d t) := by simpa [RB] using CB.mul h k
lemma RB.inv (h : RB x c r) (k : r < c) : RB x⁻¹ (invC c r) (invR c r) := by simpa [RB] using CB.inv h k
lemma RB.max (h : RB x c r) (k : RB y d t) : RB (max x y) (maxC c r d t) (maxR c r d t) := by
  simp only [RB_iff, abs_le, maxC, maxR] at *; /-> h : -r ≤ x - c ∧ x - c ≤ r;  k : -t ≤ y - d ∧ y - d ≤ t  ⊢ -((Max.max (c + r) (d + t) - Max.max (c - r) (d - t)) / 2) ≤ Max.max x y - (Max.max (c + r) (d + t) + Max.max (c - r) (d - t)) / 2 ∧ Max.max x y - (Max.max (c + r) (d + t) + Max.max (c - r) (d - t)) / 2 ≤ (Max.max (c + r) (d + t) - Max.max (c - r) (d - t)) / 2 -/ grind

end
end Numerics
end

section -- A.KeyP

namespace Numerics
noncomputable section
open Finset hiding Icc Ico Ioo Ioc Ici Ioi Iic Iio mem_Icc mem_Ico mem_Ioo mem_Ioc mem_Ioi mem_Ici
set_option autoImplicit false
set_option maxHeartbeats 400000
open Real Filter MeasureTheory Topology
-- Generated by make.py
structure Key where (g n al be ga f2 v u : ℝ)
def Key.g2 (p : Key) : ℝ := (p.g * p.g)
def Key.e (p : Key) : ℝ := (1 - p.g2)
def Key.gh (p : Key) : ℝ := ((2 * (1 - p.u)) * (1 + p.n)⁻¹)
def Key.B (p : Key) : ℝ := (2 - (p.al * p.gh))
def Key.mu (p : Key) : ℝ := (1 - (p.ga * p.gh))
def Key.P (p : Key) : ℝ := (2 - (p.e * (1 + p.n)))
def Key.Di (p : Key) : ℝ := (2 + (p.e * (p.B - (1 + p.n))))⁻¹
def Key.om (p : Key) : ℝ := (p.B * p.Di)
def Key.eo (p : Key) : ℝ := (p.e * p.om)
def Key.ka (p : Key) : ℝ := (1 - p.eo)
def Key.k (p : Key) : ℝ := (p.g * p.n)
def Key.J (p : Key) : ℝ := (p.g2 * p.Di)
def Key.c (p : Key) : ℝ := (p.ka * p.g2)
def Key.y (p : Key) : ℝ := (p.e * p.n)
def Key.sl (p : Key) : ℝ := (p.e * (2 - (p.ka * p.B)))
def Key.y1 (p : Key) : ℝ := (-((p.k * p.n) * p.sl))
def Key.fo (p : Key) : ℝ := (-((p.k * p.eo) + (p.c * (p.ga * p.u))))
def Key.m0 (p : Key) : ℝ := (-((4 * p.g2) + ((p.e * (p.al * p.gh)) * (5 - (2 * p.n)))))
def Key.dP (p : Key) : ℝ := ((2 * p.g2) + (p.n * p.P))
def Key.yL (p : Key) : ℝ := (((p.k * p.n) * (((((1 - (2 * p.n)) * p.sl) + (4 * p.g2)) + ((p.eo * p.eo) * p.dP)) + ((p.ka * p.ka) * p.m0))) + (p.be * (((p.ka * p.c) * p.e) * p.g)))
def Key.fL (p : Key) : ℝ := (((((p.g * p.mu) * p.Di) * (((p.n * p.n) * ((p.eo * p.dP) - (p.ka * p.m0))) - (p.be * (p.c * p.e)))) + (p.c * ((p.f2 * p.g) - ((2 * p.n) * (p.ga * p.u))))) - ((p.k * (p.n * p.n)) * p.eo))
def Key.Q0 (p : Key) : ℝ := ((p.eo * p.om) * (((p.e * ((1 - p.n) * (1 - p.n))) - (2 * p.n)) + 4))
def Key.ys (p : Key) : ℝ := (((p.k * p.k) * (3 * p.om)) * ((p.Q0 + (p.om * ((p.e * ((6 * p.n) - 4)) - 8))) + 8))
def Key.yr (p : Key) : ℝ := ((1 + p.g2) + (((p.g2 * p.g2) * p.om) * (1 + (p.ka * (1 + p.ka)))))
def Key.fs (p : Key) : ℝ := (((p.k * p.om) * ((p.k * (2 + (p.n * p.eo))) + ((2 * p.c) * (p.ga * p.u)))) + ((p.mu * p.Di) * (((p.k * p.k) * (((3 * p.Q0) - (p.om * (((10 * p.e) * (1 - p.n)) + 12))) + 8)) - (p.be * (p.c * p.c)))))
def Key.fr (p : Key) : ℝ := ((1 + p.g2) + (((p.g2 * p.g2) * p.om) * (1 + p.ka)))
def Key.j (p : Key) : ℝ := (p.v + ((2 * p.g) * (1 - p.v)))
def Key.i (p : Key) : ℝ := (p.g2 + (p.v * (p.e + p.g)))
def Key.h (p : Key) : ℝ := (p.n + ((0.5 * p.g) * (1 + p.n)))
def Key.u0 (p : Key) : ℝ := (0.25 + (0.75 * p.u))
def Key.u1 (p : Key) : ℝ := (0.125 + (0.875 * p.u))
def Key.u2 (p : Key) : ℝ := (0.15 + (2.5 * ((p.u - 0.3) * (p.u - 0.3))))
def Key.v0 (p : Key) : ℝ := (0.25 + (0.75 * p.v))⁻¹
def Key.v1 (p : Key) : ℝ := (0.125 + (0.875 * p.v))⁻¹
def Key.v2 (p : Key) : ℝ := (0.15 + (2.5 * (max ((p.v - 0.3) * (p.v - 0.3)) 0)))⁻¹
def Key.vc (p : Key) : ℝ := (1 - (1 + p.v)⁻¹)
def Key.o0 (p : Key) : ℝ := ((p.c * p.u0) * p.v0)
def Key.o1 (p : Key) : ℝ := ((((p.J * p.j) * p.u0) * p.v1) * p.yL)
def Key.o2 (p : Key) : ℝ := ((((p.c * p.c) * p.i) * p.u1) * p.v1)
def Key.o3 (p : Key) : ℝ := (((((p.J * p.j) * p.j) * p.u0) * p.v2) * p.fL)
def Key.o4 (p : Key) : ℝ := ((((((p.J * p.j) * p.c) * p.i) * p.u1) * p.v2) * p.mu)
def Key.o5 (p : Key) : ℝ := (((p.c * (p.i * p.i)) * p.u2) * p.v2)
def Key.rp (p : Key) : ℝ := (p.g + (0.75 * p.g2))
def Key.o6 (p : Key) : ℝ := (p.g * (1 - (max ((0.875 * p.u) - 0.5) 0))⁻¹)
def Key.o7 (p : Key) : ℝ := ((((p.o6 * p.J) * (1 + (1.5 * p.g))) * p.u0) * p.mu)
def Key.o8 (p : Key) : ℝ := ((p.o6 * (p.rp - 0.75)) * (1 + (0.375 * (max ((p.rp - 1) * (p.rp - 1)) 0.0625))))
def Key.o9 (p : Key) : ℝ := ((p.y - (1.125 * p.vc)) * p.v0)
def Key.o10 (p : Key) : ℝ := (((p.y1 + (1.125 * (p.vc * p.vc))) * p.v) * p.v1)
def Key.o11 (p : Key) : ℝ := (((p.fo + (0.25 * p.v)) * (p.v * p.v)) * p.v2)
def Key.zh (p : Key) : ℝ := (p.e * (max (7 * p.n) (4 * p.h)))
def Key.zl (p : Key) : ℝ := (p.e * (-(max (-(7 * p.n)) (-(4 * p.h)))))
lemma RB.le {x c r d} (h : RB x c r) (k : |c| + r ≤ d) : |x| ≤ d := by simpa using (CB.le h).trans k
lemma RB.lo {x c r} (h : RB x c r) : c - r ≤ x := by grind [RB_iff]
lemma RB.hi {x c r} (h : RB x c r) : x ≤ c + r := by grind [RB_iff]
def Key.Out (p : Key) := |p.ys| ≤ 2.5 * p.yr ∧ |p.fs| ≤ 1.25 * p.fr ∧ ∀ k : ℕ, k < 1401 → (k - 0.5) * (7 * p.g2) ≤ 192 * p.zh →
  (|p.o0| ≤ KB 0 k ∧ |p.o1| ≤ KB 1 k ∧ |p.o2| ≤ KB 2 k ∧ |p.o3| ≤ KB 3 k ∧ |p.o4| ≤ KB 4 k ∧ |p.o5| ≤ KB 5 k) ∧ (p.v = 4 / 7 → |p.o6| ≤ KB 6 k ∧ |p.o7| ≤ KB 7 k ∧ |p.o8| ≤ KB 8 k ∧ (kz k = 0 ∨ kz k ≤ 192 * p.y)) ∧ ((k < 1400 → 192 * p.zl ≤ (k + 1.5) * (7 * p.g2)) → |p.o9| ≤ KB 9 k ∧ |p.o10| ≤ KB 10 k ∧ |p.o11| ≤ KB 11 k)
lemma key_aux {k m : ℕ} {a b c d : ℝ} (H : m = 1400 ∨ 192 * d + 1e-9 < (m + 0.5) * (7 * c)) (_ : k < 1401)
    (h : (k - 0.5) * (7 * a) ≤ 192 * b) (_ : 0 ≤ c) (_ : c ≤ a) (_ : b ≤ d) : k < m + 1 := by
  by_contra! e; have := H.resolve_left (by omega); rify at e; /-> this : 192 * d + 1e-9 < (↑m + 0.5) * (7 * c);  e : ↑m + 1 ≤ ↑k  ⊢ False -/ nlinarith [m.cast_nonneg (α := ℝ)]
lemma key_aux2 {k m : ℕ} {a b c d : ℝ} (H : m = 0 ∨ (m + 0.5) * (7 * c) < 192 * d - 1e-9) (_ : m ≤ 1400)
    (h : k < 1400 → 192 * b ≤ (k + 1.5) * (7 * a)) (_ : 0 ≤ a) (_ : a ≤ c) (_ : d ≤ b) : ¬ k + 1 ≤ m := by
  intro e; have := H.resolve_left (by omega); have := h (by omega); rify at e; /-> this✝ : (↑m + 0.5) * (7 * c) < 192 * d - 1e-9;  this : 192 * b ≤ (↑k + 1.5) * (7 * a);  e : ↑k + 1 ≤ ↑m  ⊢ False -/ nlinarith [k.cast_nonneg (α := ℝ)]
lemma Key.sound [HF] (p : Key) {gC gR nC nR alC alR beC beR gaC gaR f2C f2R vC vR uC uR} (m0 : RB p.g gC gR) (m1 : RB p.n nC nR) (m2 : RB p.al alC alR) (m3 : RB p.be beC beR) (m4 : RB p.ga gaC gaR) (m5 : RB p.f2 f2C f2R) (m6 : RB p.v vC vR) (m7 : RB p.u uC uR) :
    key gC gR nC nR alC alR beC beR gaC gaR f2C f2R vC vR uC uR = 1 → p.Out := by
  have tiny : (0 : ℝ) < 1e-9 := by norm_num
  have mm {a b : ℝ} (c : ℝ) (h : a ≤ b) (k : 0 ≤ c := by positivity) : c * a ≤ c * b := mul_le_mul_of_nonneg_left h k
  unfold key
  extract_lets -merge c8 r8 c9 r9 c10 r10 c11 r11 c12 r12 c13 r13 c14 r14 c15 r15 c16 r16 c17 r17 c18 r18 c19 r19 c20 r20 c21 r21 c22 r22 c23 r23 c24 r24 c25 r25 c26 r26 c27 r27 c28 r28 c29 r29 c30 r30 c31 r31 c32 r32 c33 r33 c34 r34 c35 r35 c36 r36 c37 r37 c38 r38 c39 r39 c40 r40 c41 r41 c42 r42 c43 r43 c44 r44 c45 r45 c46 r46 c47 r47 c48 r48 c49 r49 c50 r50 c51 r51 c52 r52 c53 r53 c54 r54 c55 r55 c56 r56 c57 r57 c58 r58 c59 r59 c60 r60 c61 r61 c62 r62 c63 r63 c64 r64 c65 r65 c66 r66 c67 r67 c68 r68 c69 r69 c70 r70 c71 r71 c72 r72 c73 r73 c74 r74 c75 r75 c76 r76 c77 r77 c78 r78 c79 r79 c80 r80 c81 r81 c82 r82 c83 r83 c84 r84 c85 r85 c86 r86 c87 r87 c88 r88 c89 r89 c90 r90 c91 r91 c92 r92 c93 r93 c94 r94 c95 r95 c96 r96 c97 r97 c98 r98 c99 r99 c100 r100 c101 r101 c102 r102 c103 r103 c104 r104 c105 r105 c106 r106 c107 r107 c108 r108 c109 r109 c110 r110 c111 r111 c112 r112 c113 r113 c114 r114 c115 r115 c116 r116 c117 r117 c118 r118 c119 r119 c120 r120 c121 r121 c122 r122 c123 r123 c124 r124 c125 r125 c126 r126 c127 r127 c128 r128 c129 r129 c130 r130 c131 r131 c132 r132 c133 r133 c134 r134 c135 r135 c136 r136 c137 r137 c138 r138 c139 r139 c140 r140 c141 r141 c142 r142 c143 r143 c144 r144 c145 r145 c146 r146 c147 r147 c148 r148 c149 r149 c150 r150 c151 r151 c152 r152 c153 r153 c154 r154 c155 r155 c156 r156 c157 r157 c158 r158 c159 r159 c160 r160 c161 r161 c162 r162 c163 r163 c164 r164 c165 r165 c166 r166 c167 r167 c168 r168 c169 r169 c170 r170 c171 r171 c172 r172 c173 r173 c174 r174 c175 r175 c176 r176 c177 r177 c178 r178 c179 r179 c180 r180 c181 r181 c182 r182 c183 r183 c184 r184 c185 r185 c186 r186 c187 r187 c188 r188 c189 r189 c190 r190 c191 r191 c192 r192 c193 r193 c194 r194 c195 r195 c196 r196 c197 r197 c198 r198 c199 r199 c200 r200 c201 r201 c202 r202 c203 r203 c204 r204 c205 r205 c206 r206 c207 r207 c208 r208 c209 r209 c210 r210 c211 r211 c212 r212 c213 r213 c214 r214 c215 r215 c216 r216 c217 r217 c218 r218 c219 r219 c220 r220 c221 r221 c222 r222 c223 r223 c224 r224 c225 r225 c226 r226 c227 r227 c228 r228 c229 r229 c230 r230 c231 r231 c232 r232 c233 r233 c234 r234 c235 r235 c236 r236 c237 r237 c238 r238 c239 r239 c240 r240 c241 r241 c242 r242 c243 r243 c244 r244 c245 r245 c246 r246 c247 r247 c248 r248 c249 r249 c250 r250 c251 r251 c252 r252 c253 r253 c254 r254 c255 r255 c256 r256 c257 r257 b0 b1 b2 b3 b4 b5 b6 b7 b8 b9 b10 b11 lo hi zh zl at' k0 k1
  intro h
  obtain ⟨g14, g25, g173, g176, g183, g185, g214, hy, hf, K1, K0, ⟨h0, h1, h2, h3, h4, h5⟩, A, B⟩ := of_ite_one h
  have m8 : RB p.g2 c8 r8 := RB.mul m0 m0
  have m9 : RB _ c9 r9 := RB.const 1
  have m10 : RB p.e c10 r10 := RB.sub m9 m8
  have m11 : RB _ c11 r11 := RB.const 2
  have m12 : RB _ c12 r12 := RB.sub m9 m7
  have m13 : RB _ c13 r13 := RB.mul m11 m12
  have m14 : RB _ c14 r14 := RB.add m9 m1
  have m15 : RB _ c15 r15 := RB.inv m14 g14
  have m16 : RB p.gh c16 r16 := RB.mul m13 m15
  have m17 : RB _ c17 r17 := RB.mul m2 m16
  have m18 : RB p.B c18 r18 := RB.sub m11 m17
  have m19 : RB _ c19 r19 := RB.mul m4 m16
  have m20 : RB p.mu c20 r20 := RB.sub m9 m19
  have m21 : RB _ c21 r21 := RB.mul m10 m14
  have m22 : RB p.P c22 r22 := RB.sub m11 m21
  have m23 : RB _ c23 r23 := RB.sub m18 m14
  have m24 : RB _ c24 r24 := RB.mul m10 m23
  have m25 : RB _ c25 r25 := RB.add m11 m24
  have m26 : RB p.Di c26 r26 := RB.inv m25 g25
  have m27 : RB p.om c27 r27 := RB.mul m18 m26
  have m28 : RB p.eo c28 r28 := RB.mul m10 m27
  have m29 : RB p.ka c29 r29 := RB.sub m9 m28
  have m30 : RB p.k c30 r30 := RB.mul m0 m1
  have m31 : RB p.J c31 r31 := RB.mul m8 m26
  have m32 : RB p.c c32 r32 := RB.mul m29 m8
  have m33 : RB p.y c33 r33 := RB.mul m10 m1
  have m34 : RB _ c34 r34 := RB.mul m29 m18
  have m35 : RB _ c35 r35 := RB.sub m11 m34
  have m36 : RB p.sl c36 r36 := RB.mul m10 m35
  have m37 : RB _ c37 r37 := RB.mul m30 m1
  have m38 : RB _ c38 r38 := RB.mul m37 m36
  have m39 : RB p.y1 c39 r39 := RB.neg m38
  have m40 : RB _ c40 r40 := RB.mul m30 m28
  have m41 : RB _ c41 r41 := RB.mul m4 m7
  have m42 : RB _ c42 r42 := RB.mul m32 m41
  have m43 : RB _ c43 r43 := RB.add m40 m42
  have m44 : RB p.fo c44 r44 := RB.neg m43
  have m45 : RB _ c45 r45 := RB.const 4
  have m46 : RB _ c46 r46 := RB.mul m45 m8
  have m47 : RB _ c47 r47 := RB.mul m10 m17
  have m48 : RB _ c48 r48 := RB.const 5
  have m49 : RB _ c49 r49 := RB.mul m11 m1
  have m50 : RB _ c50 r50 := RB.sub m48 m49
  have m51 : RB _ c51 r51 := RB.mul m47 m50
  have m52 : RB _ c52 r52 := RB.add m46 m51
  have m53 : RB p.m0 c53 r53 := RB.neg m52
  have m54 : RB _ c54 r54 := RB.mul m11 m8
  have m55 : RB _ c55 r55 := RB.mul m1 m22
  have m56 : RB p.dP c56 r56 := RB.add m54 m55
  have m57 : RB _ c57 r57 := RB.sub m9 m49
  have m58 : RB _ c58 r58 := RB.mul m57 m36
  have m59 : RB _ c59 r59 := RB.add m58 m46
  have m60 : RB _ c60 r60 := RB.mul m28 m28
  have m61 : RB _ c61 r61 := RB.mul m60 m56
  have m62 : RB _ c62 r62 := RB.add m59 m61
  have m63 : RB _ c63 r63 := RB.mul m29 m29
  have m64 : RB _ c64 r64 := RB.mul m63 m53
  have m65 : RB _ c65 r65 := RB.add m62 m64
  have m66 : RB _ c66 r66 := RB.mul m37 m65
  have m67 : RB _ c67 r67 := RB.mul m29 m32
  have m68 : RB _ c68 r68 := RB.mul m67 m10
  have m69 : RB _ c69 r69 := RB.mul m68 m0
  have m70 : RB _ c70 r70 := RB.mul m3 m69
  have m71 : RB p.yL c71 r71 := RB.add m66 m70
  have m72 : RB _ c72 r72 := RB.mul m0 m20
  have m73 : RB _ c73 r73 := RB.mul m72 m26
  have m74 : RB _ c74 r74 := RB.mul m1 m1
  … (14 more lines like those above)
  have m89 : RB _ c89 r89 := RB.mul m88 m28
  have m90 : RB p.fL c90 r90 := RB.sub m87 m89
  have m91 : RB _ c91 r91 := RB.mul m28 m27
  have m92 : RB _ c92 r92 := RB.sub m9 m1
  have m93 : RB _ c93 r93 := RB.mul m92 m92
  have m94 : RB _ c94 r94 := RB.mul m10 m93
  have m95 : RB _ c95 r95 := RB.sub m94 m49
  have m96 : RB _ c96 r96 := RB.add m95 m45
  have m97 : RB p.Q0 c97 r97 := RB.mul m91 m96
  have m98 : RB _ c98 r98 := RB.mul m30 m30
  have m99 : RB _ c99 r99 := RB.const 3
  have m100 : RB _ c100 r100 := RB.mul m99 m27
  have m101 : RB _ c101 r101 := RB.mul m98 m100
  have m102 : RB _ c102 r102 := RB.const 6
  have m103 : RB _ c103 r103 := RB.mul m102 m1
  have m104 : RB _ c104 r104 := RB.sub m103 m45
  have m105 : RB _ c105 r105 := RB.mul m10 m104
  have m106 : RB _ c106 r106 := RB.const 8
  have m107 : RB _ c107 r107 := RB.sub m105 m106
  have m108 : RB _ c108 r108 := RB.mul m27 m107
  have m109 : RB _ c109 r109 := RB.add m97 m108
  have m110 : RB _ c110 r110 := RB.add m109 m106
  have m111 : RB p.ys c111 r111 := RB.mul m101 m110
  have m112 : RB _ c112 r112 := RB.add m9 m8
  have m113 : RB _ c113 r113 := RB.mul m8 m8
  have m114 : RB _ c114 r114 := RB.mul m113 m27
  have m115 : RB _ c115 r115 := RB.add m9 m29
  have m116 : RB _ c116 r116 := RB.mul m29 m115
  have m117 : RB _ c117 r117 := RB.add m9 m116
  have m118 : RB _ c118 r118 := RB.mul m114 m117
  have m119 : RB p.yr c119 r119 := RB.add m112 m118
  have m120 : RB _ c120 r120 := RB.mul m30 m27
  have m121 : RB _ c121 r121 := RB.mul m1 m28
  have m122 : RB _ c122 r122 := RB.add m11 m121
  … (19 more lines like those above)
  have m142 : RB _ c142 r142 := RB.mul m128 m141
  have m143 : RB p.fs c143 r143 := RB.add m127 m142
  have m144 : RB _ c144 r144 := RB.mul m114 m115
  have m145 : RB p.fr c145 r145 := RB.add m112 m144
  have m146 : RB _ c146 r146 := RB.mul m11 m0
  have m147 : RB _ c147 r147 := RB.sub m9 m6
  have m148 : RB _ c148 r148 := RB.mul m146 m147
  have m149 : RB p.j c149 r149 := RB.add m6 m148
  have m150 : RB _ c150 r150 := RB.add m10 m0
  have m151 : RB _ c151 r151 := RB.mul m6 m150
  have m152 : RB p.i c152 r152 := RB.add m8 m151
  have m153 : RB _ c153 r153 := RB.const 0.5
  have m154 : RB _ c154 r154 := RB.mul m153 m0
  have m155 : RB _ c155 r155 := RB.mul m154 m14
  have m156 : RB p.h c156 r156 := RB.add m1 m155
  have m157 : RB _ c157 r157 := RB.const 0.25
  have m158 : RB _ c158 r158 := RB.const 0.75
  have m159 : RB _ c159 r159 := RB.mul m158 m7
  have m160 : RB p.u0 c160 r160 := RB.add m157 m159
  have m161 : RB _ c161 r161 := RB.const 0.125
  have m162 : RB _ c162 r162 := RB.const 0.875
  have m163 : RB _ c163 r163 := RB.mul m162 m7
  have m164 : RB p.u1 c164 r164 := RB.add m161 m163
  have m165 : RB _ c165 r165 := RB.const 0.15
  have m166 : RB _ c166 r166 := RB.const 2.5
  have m167 : RB _ c167 r167 := RB.const 0.3
  have m168 : RB _ c168 r168 := RB.sub m7 m167
  have m169 : RB _ c169 r169 := RB.mul m168 m168
  have m170 : RB _ c170 r170 := RB.mul m166 m169
  have m171 : RB p.u2 c171 r171 := RB.add m165 m170
  have m172 : RB _ c172 r172 := RB.mul m158 m6
  have m173 : RB _ c173 r173 := RB.add m157 m172
  have m174 : RB p.v0 c174 r174 := RB.inv m173 g173
  have m175 : RB _ c175 r175 := RB.mul m162 m6
  have m176 : RB _ c176 r176 := RB.add m161 m175
  have m177 : RB p.v1 c177 r177 := RB.inv m176 g176
  have m178 : RB _ c178 r178 := RB.sub m6 m167
  have m179 : RB _ c179 r179 := RB.mul m178 m178
  have m180 : RB _ c180 r180 := RB.const 0
  have m181 : RB _ c181 r181 := RB.max m179 m180
  have m182 : RB _ c182 r182 := RB.mul m166 m181
  have m183 : RB _ c183 r183 := RB.add m165 m182
  have m184 : RB p.v2 c184 r184 := RB.inv m183 g183
  have m185 : RB _ c185 r185 := RB.add m9 m6
  have m186 : RB _ c186 r186 := RB.inv m185 g185
  have m187 : RB p.vc c187 r187 := RB.sub m9 m186
  have m188 : RB _ c188 r188 := RB.mul m32 m160
  have m189 : RB p.o0 c189 r189 := RB.mul m188 m174
  have m190 : RB _ c190 r190 := RB.mul m31 m149
  have m191 : RB _ c191 r191 := RB.mul m190 m160
  have m192 : RB _ c192 r192 := RB.mul m191 m177
  have m193 : RB p.o1 c193 r193 := RB.mul m192 m71
  have m194 : RB _ c194 r194 := RB.mul m139 m152
  have m195 : RB _ c195 r195 := RB.mul m194 m164
  have m196 : RB p.o2 c196 r196 := RB.mul m195 m177
  have m197 : RB _ c197 r197 := RB.mul m190 m149
  have m198 : RB _ c198 r198 := RB.mul m197 m160
  have m199 : RB _ c199 r199 := RB.mul m198 m184
  have m200 : RB p.o3 c200 r200 := RB.mul m199 m90
  have m201 : RB _ c201 r201 := RB.mul m190 m32
  have m202 : RB _ c202 r202 := RB.mul m201 m152
  have m203 : RB _ c203 r203 := RB.mul m202 m164
  have m204 : RB _ c204 r204 := RB.mul m203 m184
  have m205 : RB p.o4 c205 r205 := RB.mul m204 m20
  have m206 : RB _ c206 r206 := RB.mul m152 m152
  have m207 : RB _ c207 r207 := RB.mul m32 m206
  have m208 : RB _ c208 r208 := RB.mul m207 m171
  have m209 : RB p.o5 c209 r209 := RB.mul m208 m184
  have m210 : RB _ c210 r210 := RB.mul m158 m8
  have m211 : RB p.rp c211 r211 := RB.add m0 m210
  have m212 : RB _ c212 r212 := RB.sub m163 m153
  have m213 : RB _ c213 r213 := RB.max m212 m180
  have m214 : RB _ c214 r214 := RB.sub m9 m213
  have m215 : RB _ c215 r215 := RB.inv m214 g214
  have m216 : RB p.o6 c216 r216 := RB.mul m0 m215
  have m217 : RB _ c217 r217 := RB.mul m216 m31
  have m218 : RB _ c218 r218 := RB.const 1.5
  have m219 : RB _ c219 r219 := RB.mul m218 m0
  have m220 : RB _ c220 r220 := RB.add m9 m219
  have m221 : RB _ c221 r221 := RB.mul m217 m220
  have m222 : RB _ c222 r222 := RB.mul m221 m160
  have m223 : RB p.o7 c223 r223 := RB.mul m222 m20
  have m224 : RB _ c224 r224 := RB.sub m211 m158
  have m225 : RB _ c225 r225 := RB.mul m216 m224
  have m226 : RB _ c226 r226 := RB.const 0.375
  have m227 : RB _ c227 r227 := RB.sub m211 m9
  have m228 : RB _ c228 r228 := RB.mul m227 m227
  have m229 : RB _ c229 r229 := RB.const 0.0625
  have m230 : RB _ c230 r230 := RB.max m228 m229
  have m231 : RB _ c231 r231 := RB.mul m226 m230
  have m232 : RB _ c232 r232 := RB.add m9 m231
  have m233 : RB p.o8 c233 r233 := RB.mul m225 m232
  … (17 more lines like those above)
  have m251 : RB _ c251 r251 := RB.max m249 m250
  have m252 : RB p.zh c252 r252 := RB.mul m10 m251
  have m253 : RB _ c253 r253 := RB.neg m249
  have m254 : RB _ c254 r254 := RB.neg m250
  have m255 : RB _ c255 r255 := RB.max m253 m254
  have m256 : RB _ c256 r256 := RB.neg m255
  have m257 : RB p.zl c257 r257 := RB.mul m10 m256
  refine ⟨m111.le (hy.trans (mm 2.5 m119.lo)), m143.le (hf.trans (mm 1.25 m145.lo)), fun k hk b => ?_⟩
  have K := key_aux K1 hk b (le_max_right _ _) (max_le m8.lo (mul_self_nonneg _)) m252.hi
  obtain ⟨Z, M⟩ := fKB k1 (Nat.lt_succ_of_le (min_le_right _ _)) k K
  refine ⟨⟨m189.le (h0.trans (M 0 (by decide))), m193.le (h1.trans (M 1 (by decide))), m196.le (h2.trans (M 2 (by decide))), m200.le (h3.trans (M 3 (by decide))), m205.le (h4.trans (M 4 (by decide))), m209.le (h5.trans (M 5 (by decide)))⟩, fun e => ?_, fun e => ?_⟩
  · obtain ⟨h6, h7, h8, z⟩ := A.resolve_left (ne_zero_of_eq_one (if_pos (lt_add_of_le_of_pos (RB_iff.1 (e ▸ m6)) tiny)))
    exact ⟨m216.le (h6.trans (M 6 (by decide))), m223.le (h7.trans (M 7 (by decide))), m233.le (h8.trans (M 8 (by decide))), z.imp (fun h => Nat.le_zero.1 (Z.trans h.le)) fun h => (Nat.cast_le.2 Z).trans (h.trans (mm 192 m33.lo))⟩
  obtain ⟨h9, h10, h11⟩ := (B k K).resolve_left (key_aux2 K0 (min_le_right _ _) e (mul_self_nonneg _) m8.hi m257.lo)
  exact ⟨m237.le h9, m242.le h10, m247.le h11⟩

end
end Numerics
end

section -- A.KeyN

namespace Numerics
noncomputable section
open Finset hiding Icc Ico Ioo Ioc Ici Ioi Iic Iio mem_Icc mem_Ico mem_Ioo mem_Ioc mem_Ioi mem_Ici
set_option autoImplicit false
set_option maxHeartbeats 400000
open Real Filter MeasureTheory Topology
structure Key.Ok (p : Key) : Prop where
  (g0 : 0 < p.g) (g1 : p.g < 1) (n0 : 0 < p.n) (n1 : p.n ≤ 1) (a0 : 0 ≤ p.al) (a1 : p.al ≤ 1) (be : |p.be| ≤ 2.5)
  (c0 : 0 ≤ p.ga) (c1 : p.ga ≤ 0.5) (f2 : |p.f2| ≤ 1.25)
  (v : p.v = fra (2 * p.g * p.n) (1 - p.n)) (u : p.u = fra (2 * p.n) (p.g * (1 + p.n)))

lemma Key.Ok.out [HF] {p : Key} (h : p.Ok) : p.Out := by
  obtain ⟨g0, g1, n0, n1, a0, a1, be, c0, c1, f2, v, u⟩ := h
  --> g0 : 0 < p.g;  g1 : p.g < 1;  n0 : 0 < p.n;  n1 : p.n ≤ 1;  a0 : 0 ≤ p.al;  a1 : p.al ≤ 1
  --> be : |p.be| ≤ 2.5;  c0 : 0 ≤ p.ga;  c1 : p.ga ≤ 0.5;  f2 : |p.f2| ≤ 1.25
  --> v : p.v = fra (2 * p.g * p.n) (1 - p.n);  u : p.u = fra (2 * p.n) (p.g * (1 + p.n))
  have C (n : ℕ) {x : ℝ} (h : 0 ≤ x) (k : x ≤ 1) (hn : 0 < n := by simp) : ∃ a < n, a / n ≤ x ∧ x ≤ (a + 1 : ℕ) / n := by
    rcases k.eq_or_lt with rfl | k
    --> h : 0 ≤ 1;  k : 1 ≤ 1  ⊢ ∃ a < n, ↑a / ↑n ≤ 1 ∧ 1 ≤ ↑(a + 1) / ↑n
    · exact ⟨n - 1, by simp [hn, field, hn.ne']⟩
    --> k : x < 1
    refine ⟨⌊n * x⌋₊, (Nat.floor_lt' hn.ne').2 (by simp [*]), ?_⟩
    --> ⊢ ↑⌊↑n * x⌋₊ / ↑n ≤ x ∧ x ≤ ↑(⌊↑n * x⌋₊ + 1) / ↑n
    simp [field]; /-> ⊢ ↑⌊↑n * x⌋₊ ≤ ↑n * x ∧ x * ↑n ≤ ↑⌊↑n * x⌋₊ + 1 -/ constructor <;> linarith [Nat.floor_le (a := n * x) (by positivity), Nat.lt_floor_add_one (n * x)]
  have M {x a b} (h : a ≤ x) (k : x ≤ b) : RB x (mid a b) (rad a b) := by
    rw [RB_iff, abs_le, mid, rad]; /-> ⊢ -((b - a) / 2) ≤ x - (a + b) / 2 ∧ x - (a + b) / 2 ≤ (b - a) / 2 -/ constructor <;> linarith
  have F {a b c d : ℝ} (h : a ≤ c) (k : d ≤ b) (_ : 0 ≤ a) (_ : 0 ≤ d) (u : 0 < a + b) (v : 0 < c + d) : fra a b ≤ fra c d :=
    (div_le_div_iff₀ u v).2 (by nlinarith)
  obtain ⟨a, ha, a2, a3⟩ := C 256 g0.le g1.le
  --> a : ℕ;  ha : a < 256;  a2 : ↑a / ↑256 ≤ p.g;  a3 : p.g ≤ ↑(a + 1) / ↑256
  obtain ⟨b, hb, b2, b3⟩ := C 160 n0.le n1
  --> b : ℕ;  hb : b < 160;  b2 : ↑b / ↑160 ≤ p.n;  b3 : p.n ≤ ↑(b + 1) / ↑160
  obtain ⟨c, hc, c2, c3⟩ := C 4 a0 a1
  --> c : ℕ;  hc : c < 4;  c2 : ↑c / ↑4 ≤ p.al;  c3 : p.al ≤ ↑(c + 1) / ↑4
  simp only [Nat.cast_ofNat] at *
  --> a2 : ↑a / 256 ≤ p.g;  a3 : p.g ≤ ↑(a + 1) / 256;  b2 : ↑b / 160 ≤ p.n;  b3 : p.n ≤ ↑(b + 1) / 160
  --> c2 : ↑c / 4 ≤ p.al;  c3 : p.al ≤ ↑(c + 1) / 4
  have := sub_nonneg.2 n1
  --> this : 0 ≤ 1 - p.n
  have : (0 : ℝ) ≤ 1 - (b + 1 : ℕ) / 160 := by grw [show b + 1 ≤ 160 from hb]; /-> ⊢ 0 ≤ 1 - ↑160 / 160 -/ simp
  have : (0 : ℝ) < 1 - b / 160 := by push_cast at this; /-> this : 0 ≤ 1 - (↑b + 1) / 160 -/ linarith
  have K := fKey a ha b hb c hc
  --> K : key2 (↑a / 256) (↑(a + 1) / 256) (↑b / 160) (↑(b + 1) / 160) (↑c / 4) (↑(c + 1) / 4) = 1
  rw [key2, key1] at K
  refine p.sound (M a2 a3) (M b2 b3) (M c2 c3) (by simpa [RB_iff]) (M c0 c1) (by simpa [RB_iff]) (M ?_ ?_) (M ?_ ?_) K <;> clear K <;> simp only [u, v] <;>
    exact F (by gcongr) (by gcongr) (by positivity) (by positivity) (by positivity) (by positivity)

end
end Numerics
end

section -- A.Curve


namespace Numerics
noncomputable section
open Finset hiding Icc Ico Ioo Ioc Ici Ioi Iic Iio mem_Icc mem_Ico mem_Ioo mem_Ioc mem_Ioi mem_Ici
set_option autoImplicit false
set_option maxHeartbeats 400000
open Real Filter MeasureTheory Topology
variable {Y Z : ℝ → ℝ} {r s g l m a b c d : ℝ}
lemma eps_pos : 0 < eps := by norm_num [eps]
/-- Closeness up to the factor `l`. -/
def Cl (l a b : ℝ) := a ≤ l * b ∧ b ≤ l * a
lemma Cl.symm (h : Cl l a b) : Cl l b a := ⟨h.2, h.1⟩
lemma Cl.refl (h : 1 ≤ l) (k : 0 ≤ a) : Cl l a a := by constructor <;> nlinarith
lemma Cl.add (h : Cl l a b) (k : Cl l c d) : Cl l (a + c) (b + d) := by grind [Cl]
lemma Cl.smul (h : Cl l a b) (k : 0 ≤ c) : Cl l (c * a) (c * b) := by constructor <;> nlinarith [h.1, h.2]
lemma Cl.trans (h : Cl l a b) (k : Cl m b c) (_ : 0 ≤ l) (_ : 0 ≤ m) : Cl (l * m) a c :=
  ⟨by nlinarith [h.1, k.1], by nlinarith [h.2, k.2]⟩
lemma Cl.nonneg (h : Cl l a b) (_ : 1 ≤ l) (k : 0 ≤ b) : 0 ≤ a := by nlinarith [h.2]
lemma Cl.mono (h : Cl l a b) (hl : 1 ≤ l) (k : 0 ≤ b) (_ : l ≤ m) : Cl m a b := by
  constructor <;> nlinarith [h.1, h.2, h.nonneg hl k]
lemma Cl.mul (h : Cl l a b) (k : Cl m c d) (hl : 1 ≤ l) (hm : 1 ≤ m) (hb : 0 ≤ b) (hd : 0 ≤ d) : Cl (l * m) (a * c) (b * d) :=
  .trans (by simpa [mul_comm] using h.smul (k.nonneg hm hd)) (k.smul hb) (by linarith) (by linarith)
lemma Cl.sum {ι} {s : Finset ι} {f g : ι → ℝ} (h : ∀ i ∈ s, Cl l (f i) (g i)) : Cl l (∑ i ∈ s, f i) (∑ i ∈ s, g i) := by
  constructor <;> rw [mul_sum] <;> gcongr with i k; /-> i : ι;  k : i ∈ s  ⊢ f i ≤ l * g i -/ exacts [(h i k).1, (h i k).2]
lemma Cl.abs (h : Cl l a b) (_ : 1 ≤ l) (_ : 0 ≤ b) (k : b ≤ c) : |a - b| ≤ (l - 1) * c := by
  rw [abs_le]; /-> ⊢ -((l - 1) * c) ≤ a - b ∧ a - b ≤ (l - 1) * c -/ constructor <;> cases le_total a b <;> nlinarith [h.1, h.2]
def Cf (l : ℝ) (Y Z : ℝ → ℝ) := ∀ r > 0, Cl l (Y r) (Z r)

def C0 (Y : ℝ → ℝ) := ∀ r s, 0 < r → r ≤ s → Y s ≤ Y r ∧ r * Y r ≤ s * Y s
lemma C0.nonneg (h : C0 Y) (k : 0 < r) : 0 ≤ Y r := by nlinarith [h r (r + 1) k (by simp)]
lemma C0.const (h : 0 ≤ c) : C0 fun _ => c := fun _ _ _ _ => ⟨le_rfl, by gcongr⟩
lemma C0.add (h : C0 Y) (k : C0 Z) : C0 fun r => Y r + Z r := fun r s a b => by grind [h r s a b, k r s a b]
lemma C0.cont (h : C0 Y) (k : 0 < r) : ContinuousAt Y r := by
  have : ContinuousAt (fun s => r * Y r / s) r := by fun_prop (disch := positivity)
  simp only [ContinuousAt, mul_div_cancel_left₀ _ k.ne', tendsto_iff_norm_sub_tendsto_zero (b := Y r)] at this ⊢
  --> this : Tendsto (fun e => ‖r * Y r / e - Y r‖) (𝓝 r) (𝓝 0)
  --> ⊢ Tendsto (fun e => ‖Y e - Y r‖) (𝓝 r) (𝓝 0)
  refine squeeze_zero' (by simp) ((lt_mem_nhds k).mono fun s p => ?_) this
  --> s : ℝ;  p : 0 < s  ⊢ ‖Y s - Y r‖ ≤ ‖r * Y r / s - Y r‖
  have : s * Y s ≤ r * Y r ↔ Y s ≤ r * Y r / s := (le_div_iff₀' p).symm
  have : r * Y r ≤ s * Y s ↔ r * Y r / s ≤ Y s := (div_le_iff₀' p).symm
  have := h r s k; have := h s r p
  --> this✝ : r ≤ s → Y s ≤ Y r ∧ r * Y r ≤ s * Y s;  this : s ≤ r → Y r ≤ Y s ∧ s * Y s ≤ r * Y r
  simp; generalize r * Y r / s = x at *; /-> x : ℝ;  this✝ : s * Y s ≤ r * Y r ↔ Y s ≤ x;  this : r * Y r ≤ s * Y s ↔ x ≤ Y s  ⊢ |Y s - Y r| ≤ |x - Y r| -/ cases le_total r s <;> grind

/-- Sums of messages. -/
structure CY (Y : ℝ → ℝ) : Prop where
  c0 : C0 Y
  lo : ∀ {r}, 0 < r → eps ≤ Y r
  hi : ∀ {r}, 0 < r → Y r ≤ 49
lemma CY.pos (h : CY Y) (k : 0 < r) : 0 < Y r := eps_pos.trans_le (h.lo k)

def eqn (Y : ℝ → ℝ) (r g : ℝ) := g ^ 2 * Y (g + r * g ^ 2) - (1 - g ^ 2) / (1 + 2 * r * g)
def gs (Y : ℝ → ℝ) (r : ℝ) := Classical.epsilon fun g => 0 < g ∧ g < 1 ∧ eqn Y r g = 0
def ss (Y : ℝ → ℝ) (r : ℝ) := gs Y r + r * gs Y r ^ 2
def Γ (Y : ℝ → ℝ) (r : ℝ) := if 0 ≤ r then (1 - gs Y r ^ 2) / (1 + 2 * r * gs Y r) else 0
def price (Y : ℝ → ℝ) := Classical.epsilon fun r => 0 < r ∧ r ^ 2 * Y r = 1

lemma eqn_mul (hr : 0 ≤ r) (hg : 0 < g) :
    eqn Y r g * (1 + r * g) = g * ((g + r * g ^ 2) * Y (g + r * g ^ 2)) - (1 - g ^ 2) * (1 + 1 / (1 + 2 * r * g)) / 2 := by
  unfold eqn; /-> ⊢ (g ^ 2 * Y (g + r * g ^ 2) - (1 - g ^ 2) / (1 + 2 * r * g)) * (1 + r * g) = … -/ field
namespace CY
variable (h : CY Y) (k : CY Z)
include h
lemma spec (hr : 0 ≤ r) : 0 < gs Y r ∧ gs Y r < 1 ∧ eqn Y r (gs Y r) = 0 := by
  have a : 0 < 1 / (8 + 8 * r) := by positivity
  obtain ⟨g, b, c⟩ := intermediate_value_Ico (a := 1 / (8 + 8 * r)) (b := 1) (f := eqn Y r) (by field_simp; linarith) (fun g k => by
    --> g : ℝ;  k : g ∈ Set.Icc (1 / (8 + 8 * r)) 1
    --> ⊢ ContinuousWithinAt (eqn Y r) (Set.Icc (1 / (8 + 8 * r)) 1) g
    have := a.trans_le k.1
    --> this : 0 < g
    have := (h.c0.cont (r := g + r * g ^ 2) (by positivity)).comp' (f := fun g => g + r * g ^ 2) (by fun_prop)
    --> this : ContinuousAt (fun x => Y (x + r * x ^ 2)) g
    exact (((continuousAt_pow g 2).mul this).sub (by fun_prop (disch := positivity))).continuousWithinAt) (show 0 ∈ _ from
    ⟨by grw [eqn, h.hi (by positivity)]; field_simp; nlinarith, by simp [eqn]; /-> ⊢ 0 < Y (1 + r) -/ exact h.pos (by positivity)⟩)
  --> g : ℝ;  b : g ∈ Set.Ico (1 / (8 + 8 * r)) 1;  c : eqn Y r g = 0
  exact Classical.epsilon_spec (p := fun g => 0 < g ∧ g < 1 ∧ eqn Y r g = 0) ⟨g, a.trans_le b.1, b.2, c⟩
lemma ss_pos (hr : 0 ≤ r) : 0 < ss Y r := by have := (h.spec hr).1; unfold ss; /-> this : 0 < gs Y r  ⊢ 0 < gs Y r + r * gs Y r ^ 2 -/ positivity
lemma sign (hr : 0 ≤ r) (hg : 0 < g) : (gs Y r < g → 0 < eqn Y r g) ∧ (g < gs Y r → eqn Y r g < 0) := by
  obtain ⟨a, b, c⟩ := h.spec hr
  --> a : 0 < gs Y r;  b : gs Y r < 1;  c : eqn Y r (gs Y r) = 0
  have H {a b} (ha : 0 < a) (hb : 0 < b) (_ : a < 1) (_ : a < b) : eqn Y r a * (1 + r * a) < eqn Y r b * (1 + r * b) := by
    have := h.pos (r := b + r * b ^ 2) (by positivity)
    --> this : 0 < Y (b + r * b ^ 2)
    grw [eqn_mul hr ha, eqn_mul hr hb, (h.c0 (a + r * a ^ 2) (b + r * b ^ 2) (by positivity) (by gcongr)).2]
    --> ⊢ a * ((b + r * b ^ 2) * Y (b + r * b ^ 2)) - (1 - a ^ 2) * (1 + 1 / (1 + 2 * r * a)) / 2 < b * ((b + r * b ^ 2) * Y (b + r * b ^ 2)) - (1 - b ^ 2) * (1 + 1 / (1 + 2 * r * b)) / 2
    refine sub_lt_sub_right (mul_lt_mul_of_pos_right ‹_› (by positivity)) _ |>.trans_le ?_
    --> ⊢ … - (1 - a ^ 2) * (1 + 1 / (1 + 2 * r * a)) / 2 ≤ b * ((b + r * b ^ 2) * Y (b + r * b ^ 2)) - …
    gcongr; /-> ⊢ 0 ≤ 1 - a ^ 2 -/ nlinarith
  exact ⟨fun k => pos_of_mul_pos_left (by simpa [c] using H a hg b k) (by positivity : 0 ≤ 1 + r * g),
    fun k => neg_of_mul_neg_left (by simpa [c] using H hg a (k.trans b) k) (by positivity : 0 ≤ 1 + r * g)⟩
lemma Γ_yy (hr : 0 ≤ r) : Γ Y r = yy r (ss Y r) := by rw [ss, yy_par hr (h.spec hr).1.le, Γ, if_pos hr]
lemma Γ_eq (hr : 0 ≤ r) : Γ Y r = gs Y r ^ 2 * Y (ss Y r) := (if_pos hr).trans (sub_eq_zero.1 (h.spec hr).2.2).symm
lemma Γ_mem (hr : 0 ≤ r) : 0 ≤ Γ Y r ∧ Γ Y r ≤ 1 := by
  obtain ⟨a, b, -⟩ := h.spec hr
  --> a : 0 < gs Y r;  b : gs Y r < 1
  rw [Γ, if_pos hr]; field_simp; /-> ⊢ 0 * (1 + gs Y r * 2 * r) ≤ 1 - gs Y r ^ 2 ∧ 1 - gs Y r ^ 2 ≤ 1 + gs Y r * 2 * r -/ constructor <;> nlinarith
lemma ss_iff (hr : 0 ≤ r) (hs : 0 < s) : Y s + yy s r = 1 / s ^ 2 ↔ s = ss Y r := by
  obtain ⟨a, -, b⟩ := h.spec hr
  --> a : 0 < gs Y r;  b : eqn Y r (gs Y r) = 0
  have {g} (hg : 0 < g) : Y (g + r * g ^ 2) + yy (g + r * g ^ 2) r = 1 / (g + r * g ^ 2) ^ 2 + eqn Y r g / g ^ 2 := by
    rw [yy_par' hr hg, eqn]; /-> ⊢ Y (g + r * g ^ 2) + (1 / (g + r * g ^ 2) ^ 2 - (1 - g ^ 2) / (1 + 2 * r * g) / g ^ 2) = 1 / (g + r * g ^ 2) ^ 2 + (g ^ 2 * Y (g + r * g ^ 2) - (1 - g ^ 2) / (1 + 2 * r * g)) / g ^ 2 -/ field
  refine ⟨fun e => ?_, fun e => by simp [e, ss, this a, b]⟩
  --> e : Y s + yy s r = 1 / s ^ 2  ⊢ s = ss Y r
  obtain ⟨g, hg, rfl⟩ := epar hr hs
  --> g : ℝ;  hg : 0 < g;  hs : 0 < g + r * g ^ 2
  --> e : Y (g + r * g ^ 2) + yy (g + r * g ^ 2) r = 1 / (g + r * g ^ 2) ^ 2  ⊢ g + r * g ^ 2 = ss Y r
  simp [this hg, hg.ne'] at e
  --> e : eqn Y r g = 0
  rw [ss, show gs Y r = g by grind only [h.sign hr hg]]
lemma rde (hr : 0 < r) (hs : 0 < s) : Γ Y r ≤ yy r s ↔ Y s ≤ 1 / s ^ 2 - yy s r := by
  rw [h.Γ_yy hr.le, (yy_anti hr).le_iff_ge (h.ss_pos hr.le).le hs.le]
  --> ⊢ s ≤ ss Y r ↔ Y s ≤ 1 / s ^ 2 - yy s r
  obtain ⟨g, hg, rfl⟩ := epar hr.le hs
  --> g : ℝ;  hg : 0 < g;  hs : 0 < g + r * g ^ 2
  --> ⊢ g + r * g ^ 2 ≤ ss Y r ↔ Y (g + r * g ^ 2) ≤ 1 / (g + r * g ^ 2) ^ 2 - yy (g + r * g ^ 2) r
  obtain ⟨a, -, b⟩ := h.spec hr.le
  --> a : 0 < gs Y r;  b : eqn Y r (gs Y r) = 0
  rw [yy_par' hr.le hg, sub_sub_cancel, le_div_iff₀' (by positivity), ← sub_nonpos (a := _ * _), ← eqn, ss]
  --> ⊢ g + r * g ^ 2 ≤ gs Y r + r * gs Y r ^ 2 ↔ eqn Y r g ≤ 0
  trans g ≤ gs Y r
  --> ⊢ g + r * g ^ 2 ≤ gs Y r + r * gs Y r ^ 2 ↔ g ≤ gs Y r
  · exact ⟨fun k => by contrapose! k; gcongr, fun _ => by gcongr⟩
  --> ⊢ g ≤ gs Y r ↔ eqn Y r g ≤ 0
  · grind only [h.sign hr.le hg, lt_trichotomy g (gs Y r)]

lemma price_spec : 0 < price Y ∧ price Y ^ 2 * Y (price Y) = 1 := by
  obtain ⟨g, b, c⟩ := intermediate_value_Icc (a := (1 / 7 : ℝ)) (b := 1e22) (f := fun r => r ^ 2 * Y r) (by norm_num)
    (fun r k => ((continuousAt_pow ..).mul (h.c0.cont (by linarith [k.1]))).continuousWithinAt) (show 1 ∈ _ from
    ⟨by linarith [h.hi (r := 1 / 7) (by simp)], by grw [← h.lo] <;> norm_num [eps]⟩)
  --> g : ℝ;  b : g ∈ Set.Icc (1 / 7) 1e22;  c : (fun r => r ^ 2 * Y r) g = 1
  exact Classical.epsilon_spec (p := fun r => 0 < r ∧ r ^ 2 * Y r = 1) ⟨g, by linarith [b.1], c⟩
lemma price_mem : 1 / 7 ≤ price Y ∧ price Y ≤ 1e22 := by
  obtain ⟨a, b⟩ := h.price_spec
  --> a : 0 < price Y;  b : price Y ^ 2 * Y (price Y) = 1
  have := h.lo a; have := h.hi a; rw [eps] at *
  --> this✝ : 1e-44 ≤ Y (price Y);  this : Y (price Y) ≤ 49
  constructor <;> apply abs_le_of_sq_le_sq' _ (by positivity) |>.2 <;> nlinarith [sq_nonneg (price Y)]
lemma root_le (hl : 1 ≤ l) (hr : 0 < r) (hs : 0 < s) (a : 1 ≤ r ^ 2 * (l * Y r)) (b : s ^ 2 * Y s = 1) : s ≤ l * r := by
  rcases le_total s r with k | k
  --> k : s ≤ r
  · nlinarith
  --> k : r ≤ s
  linear_combination s * a + l * r * s * (h.c0 r s hr k).2 + l * r * b
lemma price_eq (hr : 0 < r) (e : r ^ 2 * Y r = 1) : price Y = r := by
  obtain ⟨a, b⟩ := h.price_spec
  --> a : 0 < price Y;  b : price Y ^ 2 * Y (price Y) = 1
  linarith [h.root_le le_rfl a hr (by linarith) e, h.root_le le_rfl hr a (by linarith) b]

include k
lemma price_cl (hl : 1 ≤ l) (H : Cf l Y Z) : Cl l (price Y) (price Z) := by
  obtain ⟨a, b⟩ := h.price_spec; obtain ⟨c, d⟩ := k.price_spec
  --> a : 0 < price Y;  b : price Y ^ 2 * Y (price Y) = 1;  c : 0 < price Z
  --> d : price Z ^ 2 * Z (price Z) = 1
  exact ⟨h.root_le hl c a (by grw [← (H _ c).2, d]) b, k.root_le hl a c (by grw [← (H _ a).1, b]) d⟩
lemma Γ_le (hl : 1 ≤ l) (H : ∀ r > 0, Y r ≤ l * Z r) (hr : 0 ≤ r) : Γ Y r ≤ l * Γ Z r ∧ gs Z r ≤ l * gs Y r := by
  obtain ⟨a, a1, ae⟩ := h.spec hr; obtain ⟨b, b1, be⟩ := k.spec hr
  --> a : 0 < gs Y r;  a1 : gs Y r < 1;  ae : eqn Y r (gs Y r) = 0;  b : 0 < gs Z r;  b1 : gs Z r < 1
  --> be : eqn Z r (gs Z r) = 0
  have z := (k.Γ_mem hr).1
  --> z : 0 ≤ Γ Z r
  rcases le_total (gs Z r) (gs Y r) with c | c
  --> c : gs Z r ≤ gs Y r
  · grw [← hl]; simp [Γ, hr, c]; gcongr; /-> ⊢ 0 ≤ 1 - gs Z r ^ 2 -/ nlinarith
  --> c : gs Y r ≤ gs Z r
  have : ss Y r * Y (ss Y r) ≤ l * (ss Z r * Z (ss Z r)) := by
    have := h.ss_pos hr
    --> this : 0 < ss Y r
    grw [← (k.c0 _ (ss Z r) this (by unfold ss; gcongr)).2, H _ this, mul_left_comm]
  have e {Y} (h : CY Y) : ss Y r * Y (ss Y r) = Γ Y r * (1 / gs Y r + r) := by
    have := (h.spec hr).1; rw [h.Γ_eq hr]; nth_rw 1 [ss]; /-> this : 0 < gs Y r  ⊢ (gs Y r + r * gs Y r ^ 2) * Y (ss Y r) = gs Y r ^ 2 * Y (ss Y r) * (1 / gs Y r + r) -/ field
  have y := (h.Γ_mem hr).1
  --> y : 0 ≤ Γ Y r
  constructor
  --> ⊢ Γ Y r ≤ l * Γ Z r
  · rw [e h, e k, ← mul_assoc] at this; grw [c] at this
    --> this : Γ Y r * (1 / gs Z r + r) ≤ l * Γ Z r * (1 / gs Z r + r)
    exact le_of_mul_le_mul_right this (by positivity)
  --> ⊢ gs Z r ≤ l * gs Y r
  have u := eqn_mul (Y := Y) hr a; have v := eqn_mul (Y := Z) hr b
  --> u : eqn Y r (gs Y r) * (1 + r * gs Y r) = gs Y r * ((gs Y r + r * gs Y r ^ 2) * Y (gs Y r + r * gs Y r ^ 2)) - (1 - gs Y r ^ 2) * (1 + 1 / (1 + 2 * r * gs Y r)) / 2
  --> v : eqn Z r (gs Z r) * (1 + r * gs Z r) = gs Z r * ((gs Z r + r * gs Z r ^ 2) * Z (gs Z r + r * gs Z r ^ 2)) - (1 - gs Z r ^ 2) * (1 + 1 / (1 + 2 * r * gs Z r)) / 2
  simp only [ae, be, zero_mul, eq_comm (a := (0 : ℝ)), sub_eq_zero, ← ss.eq_1] at u v
  --> u : gs Y r * (ss Y r * Y (ss Y r)) = (1 - gs Y r ^ 2) * (1 + 1 / (1 + 2 * r * gs Y r)) / 2
  --> v : gs Z r * (ss Z r * Z (ss Z r)) = (1 - gs Z r ^ 2) * (1 + 1 / (1 + 2 * r * gs Z r)) / 2
  refine le_of_mul_le_mul_right ?_ (mul_pos (k.ss_pos hr) (k.pos (k.ss_pos hr)))
  --> ⊢ gs Z r * (ss Z r * Z (ss Z r)) ≤ l * gs Y r * (ss Z r * Z (ss Z r))
  grw [v, mul_comm l, mul_assoc _ l, ← this, u]; gcongr; /-> ⊢ 0 ≤ 1 - gs Y r ^ 2 -/ nlinarith
lemma Γ_cl (hl : 1 ≤ l) (H : Cf l Y Z) (hr : 0 ≤ r) : Cl l (Γ Y r) (Γ Z r) ∧ Cl l (gs Y r) (gs Z r) := by
  simp [Cl, h.Γ_le k hl (H · · |>.1) hr, k.Γ_le h hl (H · · |>.2) hr]
end CY

end
end Numerics
end

section -- A.Jet


namespace Numerics
noncomputable section
open Finset hiding Icc Ico Ioo Ioc Ici Ioi Iic Iio mem_Icc mem_Ico mem_Ioo mem_Ioc mem_Ioi mem_Ici
set_option autoImplicit false
set_option maxHeartbeats 400000
open Real Filter MeasureTheory Topology
variable {S : Set ℝ} {t r s : ℝ} {p : Key}
lemma implicit {g : ℝ → ℝ} {F : ℝ → ℝ → ℝ} {b m : ℝ} (g0 : 0 < g t) (hb : 0 < b) (e : F t (g t) = 0)
    (H : ∀ τ ∈ S, ∀ x > 0, (g τ < x → 0 < F τ x) ∧ (x < g τ → F τ x < 0))
    (D : ∀ x c, HasDerivWithinAt x c S t → x t = g t → HasDerivWithinAt (fun τ => F τ (x τ)) (b * (c - m)) S t) :
    HasDerivWithinAt g m S t := by
  have L (c : ℝ) := (((hasDerivAt_id' t).sub_const t).const_mul c).const_add (g t)
  --> L : ∀ (c : ℝ), HasDerivAt (fun x => g t + c * (x - t)) (c * 1) t
  have A (c : ℝ) := hasDerivWithinAt_iff_tendsto_slope.1 (D _ _ (L c).hasDerivWithinAt (by simp))
  --> A : ∀ (c : ℝ), Tendsto (slope (fun τ => F τ (g t + c * (τ - t))) t) (𝓝[S \ {t}] t) (𝓝 (b * (c * 1 - m)))
  have B (c : ℝ) : ∀ᶠ τ in 𝓝[S \ {t}] t, 0 < g t + c * (τ - t) := (L c).continuousAt.continuousWithinAt.eventually_const_lt (by simpa)
  rw [hasDerivWithinAt_iff_tendsto_slope, (nhds_basis_Icc_pos _).tendsto_right_iff]
  --> ⊢ ∀ (i : ℝ), 0 < i → ∀ᶠ (x : ℝ) in 𝓝[S \ {t}] t, slope g t x ∈ Set.Icc (m - i) (m + i)
  intro d hd
  --> d : ℝ;  hd : 0 < d  ⊢ ∀ᶠ (x : ℝ) in 𝓝[S \ {t}] t, slope g t x ∈ Set.Icc (m - d) (m + d)
  filter_upwards [(A (m + d)).eventually_const_lt (u := 0) (by simp [*]), (A (m - d)).eventually_lt_const (u := 0) (by simp [*]),
    B (m + d), B (m - d), self_mem_nhdsWithin] with τ u v x y h
  --> τ : ℝ;  u : 0 < slope (fun τ => F τ (g t + (m + d) * (τ - t))) t τ
  --> v : slope (fun τ => F τ (g t + (m - d) * (τ - t))) t τ < 0;  x : 0 < g t + (m + d) * (τ - t)
  --> y : 0 < g t + (m - d) * (τ - t);  h : τ ∈ S \ {t}  ⊢ slope g t τ ∈ Set.Icc (m - d) (m + d)
  have x := H τ h.1 _ x; have y := H τ h.1 _ y
  --> x : (g τ < g t + (m + d) * (τ - t) → 0 < F τ (g t + (m + d) * (τ - t))) ∧ (g t + (m + d) * (τ - t) < g τ → F τ (g t + (m + d) * (τ - t)) < 0)
  --> y : (g τ < g t + (m - d) * (τ - t) → 0 < F τ (g t + (m - d) * (τ - t))) ∧ (g t + (m - d) * (τ - t) < g τ → F τ (g t + (m - d) * (τ - t)) < 0)
  rcases lt_or_gt_of_ne (sub_ne_zero.2 h.2) with k | k <;>
    simp only [slope_def_field, e, Set.mem_Icc, k, le_div_iff₀, div_le_iff₀, lt_div_iff₀, div_lt_iff₀, le_div_iff_of_neg, div_le_iff_of_neg,
      lt_div_iff_of_neg, div_lt_iff_of_neg, sub_self, mul_zero, add_zero, zero_mul] at u v ⊢ <;> clear * - u v x y <;> grind

namespace Key.Ok
variable (h : p.Ok)
include h
lemma facts : 0 < p.e ∧ 0 < p.u ∧ p.gh = p.g * p.u / p.n ∧ 0 < 2 - p.e * (1 + p.n) ∧ 2 - p.gh ≤ p.B ∧ 0 < p.B ∧ p.B ≤ 2 ∧ 0 < p.Di ∧
    p.ka = (2 - p.e * (1 + p.n)) * p.Di := by
  obtain ⟨g0, g1, n0, n1, a0, a1, -, -, -, -, -, u⟩ := h
  --> g0 : 0 < p.g;  g1 : p.g < 1;  n0 : 0 < p.n;  n1 : p.n ≤ 1;  a0 : 0 ≤ p.al;  a1 : p.al ≤ 1
  --> u : p.u = fra (2 * p.n) (p.g * (1 + p.n))
  have e : 0 < p.e := by unfold Key.e g2; /-> ⊢ 0 < 1 - p.g * p.g -/ nlinarith
  have u0 : 0 < p.u := by rw [u, fra]; /-> ⊢ 0 < 2 * p.n / (2 * p.n + p.g * (1 + p.n)) -/ positivity
  have g : p.gh = p.g * p.u / p.n := by rw [gh, u, fra]; /-> ⊢ 2 * (1 - 2 * p.n / (2 * p.n + p.g * (1 + p.n))) * (1 + p.n)⁻¹ = p.g * (2 * p.n / (2 * p.n + p.g * (1 + p.n))) / p.n -/ field
  have P : 0 < 2 - p.e * (1 + p.n) := by grw [n1]; unfold Key.e g2; /-> ⊢ 0 < 2 - (1 - p.g * p.g) * (1 + 1) -/ nlinarith
  have : 0 < p.gh := by rw [g]; /-> ⊢ 0 < p.g * p.u / p.n -/ positivity
  have : p.gh < 2 := by rw [gh]; field_simp; /-> ⊢ 1 - p.u < 1 + p.n -/ linarith
  have B : 0 < p.B := by rw [B]; /-> ⊢ 0 < 2 - p.al * p.gh -/ nlinarith
  have : 0 < 2 + p.e * (p.B - (1 + p.n)) := by nlinarith
  exact ⟨e, u0, g, P, by rw [Key.B]; nlinarith, B, by rw [Key.B]; nlinarith, inv_pos.2 this, by rw [ka, eo, Key.om, Di]; /-> ⊢ 1 - p.e * (p.B * (2 + p.e * (p.B - (1 + p.n)))⁻¹) = (2 - p.e * (1 + p.n)) * (2 + p.e * (p.B - (1 + p.n)))⁻¹ -/ field⟩

lemma cls : p.y1 ≤ 0 ∧ -p.y1 ≤ p.v * p.y ∧ p.fo ≤ 0 ∧ -p.fo ≤ p.v * 0.5 ∧ 0 ≤ 1 - p.e * p.yr ∧ 0 ≤ 1 - p.e * p.fr := by
  obtain ⟨e, u0, g, P, B0, B1, B2, D, K⟩ := h.facts
  --> e : 0 < p.e;  u0 : 0 < p.u;  g : p.gh = p.g * p.u / p.n;  P : 0 < 2 - p.e * (1 + p.n)
  --> B0 : 2 - p.gh ≤ p.B;  B1 : 0 < p.B;  B2 : p.B ≤ 2;  D : 0 < p.Di
  --> K : p.ka = (2 - p.e * (1 + p.n)) * p.Di
  obtain ⟨g0, g1, n0, n1, -, -, -, c0, c1, -, v, u⟩ := h
  --> g0 : 0 < p.g;  g1 : p.g < 1;  n0 : 0 < p.n;  n1 : p.n ≤ 1;  c0 : 0 ≤ p.ga;  c1 : p.ga ≤ 0.5
  --> v : p.v = fra (2 * p.g * p.n) (1 - p.n);  u : p.u = fra (2 * p.n) (p.g * (1 + p.n))
  have k0 : 0 < p.ka := by rw [K]; /-> ⊢ 0 < (2 - p.e * (1 + p.n)) * p.Di -/ positivity
  have o : 0 < p.eo := by unfold eo Key.om; /-> ⊢ 0 < p.e * (p.B * p.Di) -/ positivity
  have k1 : p.ka ≤ 1 := by rw [ka]; /-> ⊢ 1 - p.eo ≤ 1 -/ linarith
  have := sub_nonneg.2 n1
  --> this : 0 ≤ 1 - p.n
  have : 0 ≤ 2 - p.ka * p.B := by nlinarith
  have k2 : p.g ^ 2 ≤ p.ka := by
    rw [K, Di, le_mul_inv_iff₀ (inv_pos.1 D)]; grw [B2]
    --> ⊢ p.g ^ 2 * (2 + p.e * (2 - (1 + p.n))) ≤ 2 - p.e * (1 + p.n)
    linear_combination (norm := (unfold Key.e g2; linarith)) p.e ^ 2 * n1
  have G : 2 - p.gh = 2 * p.n * (2 + p.g) / (2 * p.n + p.g * (1 + p.n)) := by rw [g, u, fra]; /-> ⊢ 2 - p.g * (2 * p.n / (2 * p.n + p.g * (1 + p.n))) / p.n = 2 * p.n * (2 + p.g) / (2 * p.n + p.g * (1 + p.n)) -/ field
  have M : p.g * p.n * (2 - p.ka * (2 - p.gh)) ≤ p.v := by
    have a : (2 * p.g - 1) * (2 + p.g) * p.n * p.e ≤ p.g ^ 2 * 3 * 1 * p.e := by gcongr <;> nlinarith only [g1]
    have b : 3 * p.g * p.e ≤ 1 + p.g ^ 2 := by unfold Key.e g2; /-> ⊢ 3 * p.g * (1 - p.g * p.g) ≤ 1 + p.g ^ 2 -/ nlinarith only [g0, sq_nonneg (p.g - 1 / 2)]
    grw [G, ← k2, v, fra]; field_simp; unfold Key.e g2 at a b; /-> a : (2 * p.g - 1) * (2 + p.g) * p.n * (1 - p.g * p.g) ≤ p.g ^ 2 * 3 * 1 * (1 - p.g * p.g);  b : 3 * p.g * (1 - p.g * p.g) ≤ 1 + p.g ^ 2  ⊢ (p.n * 2 + p.g * (1 + p.n) - p.g ^ 2 * p.n * (2 + p.g)) * (p.g * p.n * 2 + (1 - p.n)) ≤ p.n * 2 + p.g * (1 + p.n) -/ linear_combination p.n * a + p.n * p.g * b
  refine ⟨by rw [y1, neg_nonpos, k, sl]; positivity, ?_, by rw [fo, neg_nonpos, k, c, g2]; positivity, ?_,
    (by positivity : 0 ≤ p.ka ^ 3 * p.g2 ^ 2).trans_eq (by unfold yr ka eo Key.e; /-> ⊢ (1 - (1 - p.g2) * p.om) ^ 3 * p.g2 ^ 2 = 1 - (1 - p.g2) * (1 + p.g2 + p.g2 * p.g2 * p.om * (1 + (1 - (1 - p.g2) * p.om) * (1 + (1 - (1 - p.g2) * p.om)))) -/ ring),
    (sq_nonneg p.c).trans_eq (by unfold fr c ka eo Key.e; /-> ⊢ ((1 - (1 - p.g2) * p.om) * p.g2) ^ 2 = 1 - (1 - p.g2) * (1 + p.g2 + p.g2 * p.g2 * p.om * (1 + (1 - (1 - p.g2) * p.om))) -/ ring)⟩
  --> ⊢ -p.y1 ≤ p.v * p.y
  · grw [y, ← M, B0, y1, k, sl]; /-> ⊢ - -(p.g * p.n * p.n * (p.e * (2 - p.ka * p.B))) ≤ p.g * p.n * (2 - p.ka * p.B) * (p.e * p.n) -/ linarith
  --> ⊢ -p.fo ≤ p.v * 0.5
  · grw [← M, fo, k, c, g2, c1, g, show p.eo = 1 - p.ka by simp [ka]]; field_simp; /-> ⊢ p.n * (1 - p.ka) + p.g * p.ka * 0.5 * p.u ≤ 0.5 * (p.n * 2 - p.ka * (p.n * 2 - p.g * p.u)) -/ linarith
end Key.Ok

def Ch (S : Set ℝ) (t : ℝ) (Y : ℝ → ℝ → ℝ) (s δ d : ℝ) :=
  ∀ {x c}, HasDerivWithinAt x c S t → x t = s → HasDerivWithinAt (fun τ => Y τ (x τ)) (δ + d * c) S t
def nn (Y : ℝ → ℝ) (r : ℝ) := (1 + 2 * r * gs Y r)⁻¹
structure At (p : Key) (Y : ℝ → ℝ) (r Y1 f1 : ℝ) : Prop where
  (ok : p.Ok) (g : gs Y r = p.g) (n : nn Y r = p.n) (y0 : Y (ss Y r) = p.y / p.g2) (y1 : Y1 = -(p.al * p.u * (p.y / p.g2))) (f1 : f1 = -(p.ga * p.u))
def ee (Y : ℝ → ℝ) (r : ℝ) := 1 - gs Y r * gs Y r
def BF (Y Y1 : ℝ → ℝ) (r : ℝ) := 2 + Y1 (ss Y r) * gs Y r ^ 3 / (nn Y r ^ 2 * ee Y r)
def oF (Y Y1 : ℝ → ℝ) (r : ℝ) := ee Y r * (BF Y Y1 r * (2 + ee Y r * (BF Y Y1 r - (1 + nn Y r)))⁻¹)
def y1F (Y Y1 : ℝ → ℝ) (r : ℝ) := -(gs Y r * nn Y r * nn Y r * (ee Y r * (2 - (1 - oF Y Y1 r) * BF Y Y1 r)))
def f1F (Y Y1 f1 : ℝ → ℝ) (r : ℝ) := -(gs Y r * nn Y r * oF Y Y1 r + (1 - oF Y Y1 r) * (gs Y r * gs Y r) * -f1 (ss Y r))
def Φf (Y f : ℝ → ℝ) (r : ℝ) := log (gs Y r) + f (ss Y r)

lemma At.vals {Y Y1 f1 : ℝ → ℝ} (h : At p Y r (Y1 (ss Y r)) (f1 (ss Y r))) :
    ee Y r = p.e ∧ BF Y Y1 r = p.B ∧ oF Y Y1 r = p.eo ∧ y1F Y Y1 r = p.y1 ∧ f1F Y Y1 f1 r = p.fo := by
  obtain ⟨e, -, g, -⟩ := h.ok.facts
  --> e : 0 < p.e;  g : p.gh = p.g * p.u / p.n
  have := h.ok.g0; have := h.ok.n0
  --> this✝ : 0 < p.g;  this : 0 < p.n
  have a : ee Y r = p.e := by rw [ee, h.g]; /-> ⊢ 1 - p.g * p.g = p.e -/ rfl
  have b : BF Y Y1 r = p.B := by rw [BF, a, h.y1, h.g, h.n, Key.B, g, Key.y, Key.g2]; /-> ⊢ 2 + -(p.al * p.u * (p.e * p.n / (p.g * p.g))) * p.g ^ 3 / (p.n ^ 2 * p.e) = 2 - p.al * (p.g * p.u / p.n) -/ field
  simp only [y1F, f1F, oF, a, b, h.g, h.n, h.f1, neg_neg, true_and]; /-> ⊢ p.e * (p.B * (2 + p.e * (p.B - (1 + p.n)))⁻¹) = p.eo ∧ -(p.g * p.n * p.n * (p.e * (2 - (1 - p.e * (p.B * (2 + p.e * (p.B - (1 + p.n)))⁻¹)) * p.B))) = p.y1 ∧ -(p.g * p.n * (p.e * (p.B * (2 + p.e * (p.B - (1 + p.n)))⁻¹)) + (1 - p.e * (p.B * (2 + p.e * (p.B - (1 + p.n)))⁻¹)) * (p.g * p.g) * (p.ga * p.u)) = p.fo -/ exact ⟨rfl, rfl, rfl⟩
lemma At.r_eq {Y a b} (h : At p Y r a b) : r = (1 - p.n) / (2 * p.g * p.n) := by
  have := h.ok.g0; have := h.ok.n0; have := h.n; rw [nn, h.g] at this; /-> this✝¹ : 0 < p.g;  this✝ : 0 < p.n;  this : (1 + 2 * r * p.g)⁻¹ = p.n -/ grind

lemma At.path {Y Y1 f f1 : ℝ → ℝ → ℝ} {r : ℝ → ℝ} {a δ δ1 φ φ1} (h : At p (Y t) (r t) (Y1 t (ss (Y t) (r t))) (f1 t (ss (Y t) (r t))))
    (ht : t ∈ S) (H : ∀ τ ∈ S, CY (Y τ) ∧ 0 ≤ r τ) (R : HasDerivWithinAt r a S t)
    (A : Ch S t Y (ss (Y t) (r t)) δ (Y1 t (ss (Y t) (r t)))) (A1 : Ch S t Y1 (ss (Y t) (r t)) δ1 (p.be * (p.y / p.g2)))
    (F : Ch S t f (ss (Y t) (r t)) φ (f1 t (ss (Y t) (r t)))) (F1 : Ch S t f1 (ss (Y t) (r t)) φ1 p.f2) :
    HasDerivWithinAt (fun τ => ss (Y τ) (r τ)) (a * p.c - p.g * p.J / p.n ^ 2 * δ) S t ∧
    HasDerivWithinAt (fun τ => Γ (Y τ) (r τ)) (a * p.y1 + p.c * δ) S t ∧
    HasDerivWithinAt (fun τ => Φf (Y τ) (f τ) (r τ)) (a * p.fo - p.J / p.n * p.mu * δ + φ) S t ∧
    HasDerivWithinAt (fun τ => y1F (Y τ) (Y1 τ) (r τ)) (a * (p.y * (p.e * p.ys + p.be * (1 - p.e * p.yr))) - p.J / p.n * p.yL * δ + p.c ^ 2 * δ1) S t ∧
    HasDerivWithinAt (fun τ => f1F (Y τ) (Y1 τ) (f1 τ) (r τ))
      (a * (p.e * p.fs + p.f2 * (1 - p.e * p.fr)) - p.J / p.n ^ 2 * p.fL * δ - p.J / p.n * p.c * p.mu * δ1 + p.c * φ1) S t := by
  obtain ⟨e0, u0, gh, -, -, -, -, D0, -⟩ := h.ok.facts
  --> e0 : 0 < p.e;  u0 : 0 < p.u;  gh : p.gh = p.g * p.u / p.n;  D0 : 0 < p.Di
  have g0 := h.ok.g0; have n0 := h.ok.n0
  --> g0 : 0 < p.g;  n0 : 0 < p.n
  obtain ⟨C, r0⟩ := H t ht
  --> C : CY (Y t);  r0 : 0 ≤ r t
  have hS : 1 + 2 * r t * p.g = p.n⁻¹ := by rw [h.r_eq]; /-> ⊢ 1 + 2 * ((1 - p.n) / (2 * p.g * p.n)) * p.g = p.n⁻¹ -/ field
  have hD : 2 + p.e * (p.B - (1 + p.n)) = p.Di⁻¹ := (inv_inv _).symm
  have hB : p.B = (p.Di⁻¹ - 2) / p.e + 1 + p.n := by rw [← hD]; /-> ⊢ p.B = (2 + p.e * (p.B - (1 + p.n)) - 2) / p.e + 1 + p.n -/ field
  have hA : p.al = (2 - p.B) * p.n / (p.g * p.u) := by rw [Key.B, gh]; /-> ⊢ p.al = (2 - (2 - p.al * (p.g * p.u / p.n))) * p.n / (p.g * p.u) -/ field
  have he : p.e = 1 - p.g ^ 2 := by rw [sq]; /-> ⊢ p.e = 1 - p.g * p.g -/ rfl
  have G : HasDerivWithinAt (fun τ => gs (Y τ) (r τ)) (-a * p.g2 * p.n * p.eo - p.g * p.J / p.n * δ) S t := by
    refine implicit (F := fun τ => eqn (Y τ) (r τ)) (b := p.n / p.g / p.Di) (C.spec r0).1 (by positivity) (C.spec r0).2.2
      (fun τ h x => (H τ h).1.sign (H τ h).2) fun x c X e => ?_
    --> x : ℝ → ℝ;  c : ℝ;  X : HasDerivWithinAt x c S t;  e : x t = gs (Y t) (r t)
    --> ⊢ HasDerivWithinAt (fun τ => eqn (Y τ) (r τ) (x τ)) (p.n / p.g / p.Di * (c - …)) S t
    have s : x t + r t * x t ^ 2 = ss (Y t) (r t) := by rw [e, ss]
    replace e := e.trans h.g
    --> e : x t = p.g
    refine (((X.fun_pow 2).mul (A (X.fun_add (R.fun_mul (X.fun_pow 2))) s)).sub
      (((X.fun_pow 2).const_sub 1).div (((R.const_mul 2).fun_mul X).const_add 1) (by rw [e]; positivity))).congr_deriv ?_
    --> ⊢ ↑2 * x t ^ (2 - 1) * c * Y t (x t + r t * x t ^ 2) + x t ^ 2 * (δ + Y1 t (ss (Y t) (r t)) * (c + (a * x t ^ 2 + r t * (↑2 * x t ^ (2 - 1) * c)))) - (-(↑2 * x t ^ (2 - 1) * c) * (1 + 2 * r t * x t) - (1 - x t ^ 2) * (2 * a * x t + 2 * r t * c)) / (1 + 2 * r t * x t) ^ 2 = p.n / p.g / p.Di * …
    simp only [s]; simp only [e, hS, h.y0, h.y1]
    --> ⊢ ↑2 * p.g ^ (2 - 1) * c * (p.y / p.g2) + p.g ^ 2 * (δ + -(p.al * p.u * (p.y / p.g2)) * (c + (a * p.g ^ 2 + r t * (↑2 * p.g ^ (2 - 1) * c)))) - (-(↑2 * p.g ^ (2 - 1) * c) * p.n⁻¹ - (1 - p.g ^ 2) * (2 * a * p.g + 2 * r t * c)) / p.n⁻¹ ^ 2 = …
    simp only [h.r_eq, hA, Key.y, Key.g2, Key.J, Key.eo, Key.om, hB]; field_simp; rw [he]; ring
  have s : HasDerivWithinAt (fun τ => ss (Y τ) (r τ)) (a * p.c - p.g * p.J / p.n ^ 2 * δ) S t :=
    (G.add (R.mul (G.fun_pow 2))).congr_deriv (by rw [h.g, h.r_eq, Key.c, Key.ka, Key.g2]; simp; /-> ⊢ -(a * (p.g * p.g) * p.n * p.eo) - p.g * p.J / p.n * δ + (a * p.g ^ 2 + (1 - p.n) / (2 * p.g * p.n) * (2 * p.g * (-(a * (p.g * p.g) * p.n * p.eo) - p.g * p.J / p.n * δ))) = a * ((1 - p.eo) * (p.g * p.g)) - p.g * p.J / p.n ^ 2 * δ -/ field)
  have N : HasDerivWithinAt (fun τ => nn (Y τ) (r τ)) (a * p.g * p.n ^ 2 * ((1 - p.n) * p.eo - 2) + (1 - p.n) * p.J * δ) S t :=
    ((((R.const_mul 2).fun_mul G).const_add 1).inv (by rw [h.g]; positivity)).congr_deriv (by rw [h.g, hS, h.r_eq, Key.g2]; /-> ⊢ -(2 * a * p.g + 2 * ((1 - p.n) / (2 * p.g * p.n)) * (-a * (p.g * p.g) * p.n * p.eo - p.g * p.J / p.n * δ)) / p.n⁻¹ ^ 2 = a * p.g * p.n ^ 2 * ((1 - p.n) * p.eo - 2) + (1 - p.n) * p.J * δ -/ field)
  have E : HasDerivWithinAt (fun τ => ee (Y τ) (r τ)) _ S t := (G.mul G).const_sub 1
  --> E : HasDerivWithinAt (fun τ => ee (Y τ) (r τ)) (-((-a * p.g2 * p.n * p.eo - p.g * p.J / p.n * δ) * gs (Y t) (r t) + gs (Y t) (r t) * (-a * p.g2 * p.n * p.eo - p.g * p.J / p.n * δ))) S t
  have V := h.vals
  --> V : ee (Y t) (r t) = p.e ∧ BF (Y t) (Y1 t) (r t) = p.B ∧ oF (Y t) (Y1 t) (r t) = p.eo ∧ y1F (Y t) (Y1 t) (r t) = p.y1 ∧ f1F (Y t) (Y1 t) (f1 t) (r t) = p.fo
  have B : HasDerivWithinAt (fun τ => BF (Y τ) (Y1 τ) (r τ)) _ S t :=
    (((A1 s rfl).fun_mul (G.fun_pow 3)).div ((N.fun_pow 2).fun_mul E) (by rw [h.n, V.1]; positivity)).const_add 2
  have O : HasDerivWithinAt (fun τ => oF (Y τ) (Y1 τ) (r τ)) _ S t :=
    E.mul (B.fun_mul (((E.fun_mul (B.fun_sub (N.const_add 1))).const_add 2).fun_inv (by simp only [V, h.n, hD]; /-> ⊢ p.Di⁻¹ ≠ 0 -/ positivity)))
  refine ⟨s, ((E.mul N).congr_of_mem (fun τ h => by simp [Γ, ee, nn, sq, div_eq_mul_inv, H τ h]) ht).congr_deriv ?_, ((G.log (C.spec r0).1.ne').add (F s rfl)).congr_deriv ?_,
    (((G.fun_mul N).fun_mul N).mul (E.fun_mul (((O.const_sub 1).fun_mul B).const_sub 2))).neg.congr_deriv ?_,
    (((G.fun_mul N).mul O).add (((O.const_sub 1).fun_mul (G.fun_mul G)).mul (F1 s rfl).fun_neg)).neg.congr_deriv ?_⟩
  --> ⊢ -((-a * p.g2 * p.n * p.eo - p.g * p.J / p.n * δ) * gs (Y t) (r t) + gs (Y t) (r t) * (-a * p.g2 * p.n * p.eo - p.g * p.J / p.n * δ)) * nn (Y t) (r t) + ee (Y t) (r t) * (a * p.g * p.n ^ 2 * ((1 - p.n) * p.eo - 2) + (1 - p.n) * p.J * δ) = a * p.y1 + p.c * δ
  all_goals
    simp only [V, h.g, h.n, h.y1, h.f1, hD]
    clear * - e0 u0 D0 g0 n0 gh hA hB he
    simp only [Key.y1, Key.fo, Key.ys, Key.yr, Key.fs, Key.fr, Key.yL, Key.fL, Key.Q0, Key.dP, Key.m0, Key.sl, Key.y, Key.c, Key.J, Key.k, Key.ka,
      Key.eo, Key.om, Key.P, Key.mu, Key.g2, gh, hA, hB, Nat.reduceSub, Nat.cast_ofNat]
    field_simp; rw [he]; ring

def CC (f M : ℝ → ℝ) := ∀ r > 0, HasDerivAt f (deriv f r) r ∧ deriv f r ≤ 0 ∧ -deriv f r * (1 + r) ≤ M r ∧
  ∃ b, HasDerivAt (deriv f) b r ∧ |b| ≤ 2.5 * M r
variable {Y Z f g M N : ℝ → ℝ} {c : ℝ}
lemma CC.of (h : ∀ r > 0, HasDerivAt f (g r) r ∧ g r ≤ 0 ∧ -g r * (1 + r) ≤ M r ∧ ∃ b, HasDerivAt g b r ∧ |b| ≤ 2.5 * M r) :
    CC f M ∧ ∀ r > 0, deriv f r = g r := by
  have e (r k) := (h r k).1.deriv
  --> e : ∀ r > 0, deriv f r = g r
  refine ⟨fun r k => ?_, e⟩
  --> r : ℝ;  k : r > 0
  --> ⊢ HasDerivAt f (deriv f r) r ∧ deriv f r ≤ 0 ∧ -deriv f r * (1 + r) ≤ M r ∧ ∃ b, HasDerivAt (deriv f) b r ∧ |b| ≤ 2.5 * M r
  simpa only [e r k, EventuallyEq.hasDerivAt_iff ((lt_mem_nhds k).mono e)] using h r k
lemma CC.const (h : 0 ≤ t) : CC (fun _ => c) fun _ => t := fun r _ => by
  --> ⊢ HasDerivAt (fun x => c) (deriv (fun x => c) r) r ∧ deriv (fun x => c) r ≤ 0 ∧ -deriv (fun x => c) r * (1 + r) ≤ (fun x => t) r ∧ ∃ b, HasDerivAt (deriv fun x => c) b r ∧ |b| ≤ 2.5 * (fun x => t) r
  simp [h, hasDerivAt_const]; /-> ⊢ ∃ b, HasDerivAt (fun x => 0) b r ∧ |b| ≤ 2.5 * t -/ exact ⟨0, hasDerivAt_const .., by simp; /-> ⊢ 0 ≤ 2.5 * t -/ positivity⟩
lemma CC.add (h : CC f M) (k : CC g N) : CC (fun r => f r + g r) fun r => M r + N r := (of (g := fun r => deriv f r + deriv g r) fun r p =>
  let ⟨a, _, _, _, b, _⟩ := h r p; let ⟨c, _, _, _, d, _⟩ := k r p
  ⟨a.add c, by linarith, by linarith, _, b.add d, by grw [abs_add_le]; linarith⟩).1
lemma CC.mul (h : CC f M) (k : 0 ≤ c) : CC (fun r => c * f r) fun r => c * M r := (of (g := fun r => c * deriv f r) fun r p =>
  let ⟨a, _, _, _, b, _⟩ := h r p
  ⟨a.const_mul c, by nlinarith, by nlinarith, _, b.const_mul c, by rw [abs_mul, abs_of_nonneg k]; nlinarith⟩).1
lemma mono_deriv (h : ∀ r > 0, HasDerivAt f (g r) r) (k : ∀ r > 0, 0 ≤ g r) (a : 0 < r) (b : r ≤ s) : f r ≤ f s :=
  monotoneOn_of_hasDerivWithinAt_nonneg (convex_Ioi 0) (HasDerivAt.continuousOn h) (fun r k => (h r (interior_subset k)).hasDerivWithinAt)
    (by simpa) a (a.trans_le b) b
lemma CC.anti (h : CC f M) (a : 0 < r) (b : r ≤ s) : f s ≤ f r := by
  simpa using mono_deriv (fun r k => (h r k).1.neg) (fun r k => by linarith [(h r k).2.1]) a b
lemma CC.mono (h : CC Y Y) (a : 0 < r) (b : r ≤ s) : (1 + r) * Y r ≤ (1 + s) * Y s :=
  mono_deriv (fun r k => ((hasDerivAt_id' r).const_add 1).mul (h r k).1) (fun r k => by linarith [(h r k).2.2.1]) a b
lemma CC.c0 (h : CC Y Y) : C0 Y := fun r s a b => ⟨h.anti a b, by linarith [h.anti a b, h.mono a b]⟩

/-- The input of the map on atoms. -/
structure Inp (Y f : ℝ → ℝ) : Prop where (cy : CY Y) (y : CC Y Y) (f : CC f fun _ => 0.5)
lemma Inp.at (I : Inp Y f) (h : 0 < r) : ∃ p : Key, At p Y r (deriv Y (ss Y r)) (deriv f (ss Y r)) ∧ p.v = (1 + r)⁻¹ ∧ p.u = (1 + ss Y r)⁻¹ ∧
    Γ Y r = p.y ∧ HasDerivAt (deriv Y) (p.be * (p.y / p.g2)) (ss Y r) ∧ HasDerivAt (deriv f) p.f2 (ss Y r) := by
  have s := I.cy.ss_pos h.le; have y := I.cy.pos s
  --> s : 0 < ss Y r;  y : 0 < Y (ss Y r)
  obtain ⟨g0, g1, -⟩ := I.cy.spec h.le
  --> g0 : 0 < gs Y r;  g1 : gs Y r < 1
  obtain ⟨-, a1, a2, b, a3, a4⟩ := I.y _ s
  --> a1 : deriv Y (ss Y r) ≤ 0;  a2 : -deriv Y (ss Y r) * (1 + ss Y r) ≤ Y (ss Y r);  b : ℝ
  --> a3 : HasDerivAt (deriv Y) b (ss Y r);  a4 : |b| ≤ 2.5 * Y (ss Y r)
  obtain ⟨-, c1, c2, d, c3, c4⟩ := I.f _ s
  --> c1 : deriv f (ss Y r) ≤ 0;  c2 : -deriv f (ss Y r) * (1 + ss Y r) ≤ (fun x => 0.5) (ss Y r);  d : ℝ
  --> c3 : HasDerivAt (deriv f) d (ss Y r);  c4 : |d| ≤ 2.5 * (fun x => 0.5) (ss Y r)
  rw [← neg_nonneg] at a1 c1
  --> a1 : 0 ≤ -deriv Y (ss Y r);  c1 : 0 ≤ -deriv f (ss Y r)
  let p : Key := ⟨gs Y r, nn Y r, -deriv Y (ss Y r) * (1 + ss Y r) / Y (ss Y r), b / Y (ss Y r), -deriv f (ss Y r) * (1 + ss Y r), d, (1 + r)⁻¹, (1 + ss Y r)⁻¹⟩
  have e : Γ Y r = p.y := by rw [Γ, if_pos h.le, sq]; /-> ⊢ (1 - gs Y r * gs Y r) / (1 + 2 * r * gs Y r) = p.y -/ rfl
  have k : p.y / p.g2 = Y (ss Y r) := by rw [← e, I.cy.Γ_eq h.le]; dsimp [Key.g2, p]; /-> ⊢ gs Y r ^ 2 * Y (ss Y r) / (gs Y r * gs Y r) = Y (ss Y r) -/ field
  refine ⟨p, ⟨⟨g0, g1, ?_, inv_le_one_of_one_le₀ (by nlinarith), ?_, (div_le_one y).2 a2, ?_, ?_, c2, by linarith, ?_, ?_⟩, rfl, rfl, k.symm, ?_, ?_⟩,
    rfl, rfl, e, a3.congr_deriv ?_, c3⟩ <;> (try rw [k]) <;> dsimp only [p, nn, fra]
  --> ⊢ 0 < (1 + 2 * r * gs Y r)⁻¹
  any_goals first | positivity | (field_simp <;> ring1)
  --> ⊢ |b / Y (ss Y r)| ≤ 2.5
  · rwa [abs_div, abs_of_pos y, div_le_iff₀ y]
  --> ⊢ (1 + r)⁻¹ = 2 * gs Y r * (1 + 2 * r * gs Y r)⁻¹ / (2 * gs Y r * (1 + 2 * r * gs Y r)⁻¹ + (1 - (1 + 2 * r * gs Y r)⁻¹))
  · field_simp; rw [add_sub_cancel_left]; /-> ⊢ 1 = (1 + r) * 2 * gs Y r / (2 * gs Y r + r * 2 * gs Y r) -/ field
  --> ⊢ (1 + ss Y r)⁻¹ = 2 * (1 + 2 * r * gs Y r)⁻¹ / (2 * (1 + 2 * r * gs Y r)⁻¹ + gs Y r * (1 + (1 + 2 * r * gs Y r)⁻¹))
  · rw [ss]; /-> ⊢ (1 + (gs Y r + r * gs Y r ^ 2))⁻¹ = … -/ field

lemma Inp.step [HF] (I : Inp Y f) : (CC (Γ Y) (Γ Y) ∧ ∀ r > 0, deriv (Γ Y) r = y1F Y (deriv Y) r) ∧
    (CC (Φf Y f) fun _ => 0.5) ∧ ∀ r > 0, deriv (Φf Y f) r = f1F Y (deriv Y) (deriv f) r := by
  refine And.imp CC.of CC.of (forall₂_and.1 fun r h => ?_)
  --> r : ℝ;  h : r > 0
  --> ⊢ (HasDerivAt (Γ Y) (y1F Y (deriv Y) r) r ∧ y1F Y (deriv Y) r ≤ 0 ∧ -y1F Y (deriv Y) r * (1 + r) ≤ Γ Y r ∧ ∃ b, HasDerivAt (y1F Y (deriv Y)) b r ∧ |b| ≤ 2.5 * Γ Y r) ∧ HasDerivAt (Φf Y f) (f1F Y (deriv Y) (deriv f) r) r ∧ f1F Y (deriv Y) (deriv f) r ≤ 0 ∧ -f1F Y (deriv Y) (deriv f) r * (1 + r) ≤ 0.5 ∧ ∃ b, HasDerivAt (f1F Y (deriv Y) (deriv f)) b r ∧ |b| ≤ 2.5 * 0.5
  obtain ⟨p, A, v, -, e, a, b⟩ := I.at h
  --> p : Key;  A : At p Y r (deriv Y (ss Y r)) (deriv f (ss Y r));  v : p.v = (1 + r)⁻¹;  e : Γ Y r = p.y
  --> a : HasDerivAt (deriv Y) (p.be * (p.y / p.g2)) (ss Y r);  b : HasDerivAt (deriv f) p.f2 (ss Y r)
  have s := I.cy.ss_pos h.le
  --> s : 0 < ss Y r
  have K {Y d s} (h : HasDerivAt Y d s) : Ch (.Ioi 0) r (fun _ => Y) s 0 d := fun k e => by subst e; /-> I : Inp Y✝ f;  A : At p Y✝ r (deriv Y✝ (ss Y✝ r)) (deriv f (ss Y✝ r));  e : Γ Y✝ r = p.y;  a : HasDerivAt (deriv Y✝) (p.be * (p.y / p.g2)) (ss Y✝ r);  b : HasDerivAt (deriv f) p.f2 (ss Y✝ r);  s : 0 < ss Y✝ r;  d : ℝ;  k : HasDerivWithinAt x✝ c✝ (Set.Ioi 0) r;  h : HasDerivAt Y d (x✝ r)  ⊢ HasDerivWithinAt (fun τ => (fun x => Y) τ (x✝ τ)) (0 + d * c✝) (Set.Ioi 0) r -/ simpa using! h.comp_hasDerivWithinAt r k
  --> K : ∀ {Y : ℝ → ℝ} {d s : ℝ}, HasDerivAt Y d s → Ch (Set.Ioi 0) r (fun x => Y) s 0 d
  have P := At.path (Y := fun _ => Y) (Y1 := fun _ => deriv Y) (f1 := fun _ => deriv f) (r := id) (t := r) A (Set.mem_Ioi.2 h)
    (fun _ h => ⟨I.cy, le_of_lt h⟩) (hasDerivWithinAt_id ..) (K (I.y _ s).1) (K a) (K (I.f _ s).1) (K b)
  simp only [hasDerivWithinAt_iff_hasFDerivWithinAt, hasFDerivWithinAt_of_mem_nhds (Ioi_mem_nhds h), one_mul, mul_zero, add_zero, sub_zero] at P
  obtain ⟨c1, c2, c3, c4, c5, c6⟩ := A.ok.cls
  --> c1 : p.y1 ≤ 0;  c2 : -p.y1 ≤ p.v * p.y;  c3 : p.fo ≤ 0;  c4 : -p.fo ≤ p.v * 0.5
  --> c5 : 0 ≤ 1 - p.e * p.yr;  c6 : 0 ≤ 1 - p.e * p.fr
  obtain ⟨o1, o2, -⟩ := A.ok.out
  --> o1 : |p.ys| ≤ 2.5 * p.yr;  o2 : |p.fs| ≤ 1.25 * p.fr
  have e0 := A.ok.facts.1; have y := e ▸ (I.cy.Γ_mem h.le).1
  --> e0 : 0 < p.e;  y : 0 ≤ p.y
  rw [v, le_inv_mul_iff₀' (by positivity)] at c2 c4
  --> c2 : -p.y1 * (1 + r) ≤ p.y;  c4 : -p.fo * (1 + r) ≤ 0.5
  simp only [A.vals, e]
  --> ⊢ (HasDerivAt (Γ Y) p.y1 r ∧ p.y1 ≤ 0 ∧ -p.y1 * (1 + r) ≤ p.y ∧ ∃ b, HasDerivAt (y1F Y (deriv Y)) b r ∧ |b| ≤ 2.5 * p.y) ∧ HasDerivAt (Φf Y f) p.fo r ∧ p.fo ≤ 0 ∧ -p.fo * (1 + r) ≤ 0.5 ∧ …
  refine ⟨⟨P.2.1, c1, c2, _, P.2.2.2.1, ?_⟩, P.2.2.1, c3, c4, _, P.2.2.2.2, ?_⟩
  --> ⊢ |p.y * (p.e * p.ys + p.be * (1 - p.e * p.yr))| ≤ 2.5 * p.y
  · grw [abs_mul, abs_of_nonneg y, abs_add_le, abs_mul_le (abs_of_pos e0).le o1, abs_mul_le A.ok.be (abs_of_nonneg c5).le]; /-> ⊢ p.y * (p.e * (2.5 * p.yr) + 2.5 * (1 - p.e * p.yr)) ≤ 2.5 * p.y -/ linarith
  --> ⊢ |p.e * p.fs + p.f2 * (1 - p.e * p.fr)| ≤ 2.5 * 0.5
  · grw [abs_add_le, abs_mul_le (abs_of_pos e0).le o2, abs_mul_le A.ok.f2 (abs_of_nonneg c6).le]; /-> ⊢ p.e * (1.25 * p.fr) + 1.25 * (1 - p.e * p.fr) ≤ 2.5 * 0.5 -/ linarith

end
end Numerics
end

section -- A.Atom


namespace Numerics
noncomputable section
open Finset hiding Icc Ico Ioo Ioc Ici Ioi Iic Iio mem_Icc mem_Ico mem_Ioo mem_Ioc mem_Ioi mem_Ici
set_option autoImplicit false
set_option maxHeartbeats 400000
open Real Filter MeasureTheory Topology
variable {Y Z f g M : ℝ → ℝ} {r s t d0 d1 d2 : ℝ} {k : ℕ} {p : Key}
def ν0 (r : ℝ) := 0.25 + 0.75 / (1 + r)
def ν1 (r : ℝ) := 1 + r / 8
def ν2 (r : ℝ) := 1 + 0.375 * (r - 1) ^ 2
def Ds (Y Z f g : ℝ → ℝ) (d0 d1 d2 : ℝ) :=
  ∀ r > 0, |Y r - Z r| ≤ d0 * ν0 r ∧ |deriv Y r - deriv Z r| ≤ d1 * ν1 r ∧ |deriv f r - deriv g r| ≤ d2 * ν2 r
lemma Ds.symm (h : Ds Y Z f g d0 d1 d2) : Ds Z Y g f d0 d1 d2 := fun r k => by simpa only [abs_sub_comm] using h r k
lemma Ds.nonneg (h : Ds Y Z f g d0 d1 d2) : 0 ≤ d0 ∧ 0 ≤ d1 ∧ 0 ≤ d2 := by
  have := h 1 one_pos; norm_num [ν0, ν1, ν2] at this; /-> this : |Y 1 - Z 1| ≤ d0 * (5 / 8) ∧ |deriv Y 1 - deriv Z 1| ≤ d1 * (9 / 8) ∧ |deriv f 1 - deriv g 1| ≤ d2 -/ grind
lemma r0_pos : (0 : ℝ) < 0.75 := by norm_num
lemma mvt {C} (h : ∀ t ∈ Set.uIcc s r, ∃ d, HasDerivWithinAt f d (.uIcc s r) t ∧ |d| ≤ C) : |f r - f s| ≤ C * |r - s| := by
  choose! d a b using h
  --> d : ℝ → ℝ;  a : ∀ t ∈ Set.uIcc s r, HasDerivWithinAt f (d t) (Set.uIcc s r) t
  --> b : ∀ t ∈ Set.uIcc s r, |d t| ≤ C
  exact (convex_uIcc ..).norm_image_sub_le_of_norm_hasDerivWithin_le a b (by simp) (by simp)
lemma CC.lip (h : CC f M) {C} (ht : 0 < t) (hr : t ≤ r) (hs : t ≤ s) (H : ∀ r > 0, M r ≤ C) : |f r - f s| ≤ C / (1 + t) * |r - s| :=
  mvt fun x k => by
    --> ⊢ ∃ d, HasDerivWithinAt f d (Set.uIcc s r) x ∧ |d| ≤ C / (1 + t)
    have k : t ≤ x := (le_min hs hr).trans k.1
    obtain ⟨a, b, c, -⟩ := h x (ht.trans_le k)
    --> a : HasDerivAt f (deriv f x) x;  b : deriv f x ≤ 0;  c : -deriv f x * (1 + x) ≤ M x
    refine ⟨_, a.hasDerivWithinAt, ?_⟩
    --> ⊢ |deriv f x| ≤ C / (1 + t)
    rw [abs_of_nonpos b]; field_simp; /-> ⊢ -(deriv f x * (1 + t)) ≤ C -/ nlinarith [H x (ht.trans_le k)]
lemma Ds.lip (h : Ds Y Z f g d0 d1 d2) (a : CC f M) (b : CC g M) (hr : 0 < r) :
    |f r - g r - (f 0.75 - g 0.75)| ≤ d2 * (1 + 0.375 * max ((r - 1) * (r - 1)) 0.0625) * |r - 0.75| :=
  mvt (f := f - g) fun x k => by
    --> ⊢ ∃ d, HasDerivWithinAt (f - g) d (Set.uIcc 0.75 r) x ∧ |d| ≤ d2 * (1 + 0.375 * max ((r - 1) * (r - 1)) 625e-4)
    have p : 0 < x := (lt_min r0_pos hr).trans_le k.1
    refine ⟨_, ((a x p).1.sub (b x p).1).hasDerivWithinAt, (h x p).2.2.trans ?_⟩
    --> ⊢ d2 * ν2 x ≤ d2 * (1 + 0.375 * max ((r - 1) * (r - 1)) 625e-4)
    have := h.nonneg.2.2
    --> this : 0 ≤ d2
    unfold ν2; gcongr; rw [le_max_iff]; by_contra! e
    --> e : (r - 1) * (r - 1) < (x - 1) ^ 2 ∧ 625e-4 < (x - 1) ^ 2  ⊢ False
    rcases Set.mem_uIcc.1 k with k | k <;> cases le_total x 1 <;> nlinarith [e.1, e.2]

def Ex (f : ℝ → ℝ) (r : ℝ) := exp (f r - f 0.75)
def ww (Y f : ℝ → ℝ) := exp (Φf Y f 0.75 - f 0.75)
lemma CY.Ex_step (h : CY Y) (hr : 0 ≤ r) : ww Y f * Ex (Φf Y f) r = gs Y r * Ex f (ss Y r) := by
  rw [ww, Ex, ← exp_add, sub_add_sub_cancel', Φf, add_sub_assoc, exp_add, exp_log (h.spec hr).1, Ex]
lemma At.s_eq {a b} (A : At p Y r a b) : ss Y r = p.g + r * p.g2 := by rw [ss, A.g, sq]; /-> ⊢ p.g + r * (p.g * p.g) = p.g + r * p.g2 -/ rfl
lemma At.zz {a b} (A : At p Y r a b) (I : Inp Y f) (h : 0 < r) : p.zl ≤ Y 0.75 * (7 * p.g2) ∧ Y 0.75 * (7 * p.g2) ≤ p.zh := by
  have s := I.cy.ss_pos h.le
  --> s : 0 < ss Y r
  have := A.ok.g0; have := A.ok.n0
  --> this✝ : 0 < p.g;  this : 0 < p.n
  have G : 0 < p.g2 := mul_pos ‹_› ‹_›
  have a : p.e * (7 * p.n) = 7 * Y (ss Y r) * p.g2 := by rw [A.y0, Key.y]; /-> ⊢ p.e * (7 * p.n) = 7 * (p.e * p.n / p.g2) * p.g2 -/ field
  have b : p.e * (4 * p.h) = 4 * ((1 + ss Y r) * Y (ss Y r)) * p.g2 := by rw [A.y0, Key.y, Key.h, A.s_eq, A.r_eq, Key.g2]; /-> ⊢ p.e * (4 * (p.n + 0.5 * p.g * (1 + p.n))) = 4 * ((1 + (p.g + (1 - p.n) / (2 * p.g * p.n) * (p.g * p.g))) * (p.e * p.n / (p.g * p.g))) * (p.g * p.g) -/ field
  have e := A.ok.facts.1.le
  --> e : 0 ≤ p.e
  rw [Key.zl, Key.zh, max_neg_neg, neg_neg, mul_max_of_nonneg _ _ e, mul_min_of_nonneg _ _ e, a, b, ← mul_assoc _ 7]
  --> ⊢ min (7 * Y (ss Y r) * p.g2) (4 * ((1 + ss Y r) * Y (ss Y r)) * p.g2) ≤ Y 0.75 * 7 * p.g2 ∧ Y 0.75 * 7 * p.g2 ≤ max (7 * Y (ss Y r) * p.g2) (4 * ((1 + ss Y r) * Y (ss Y r)) * p.g2)
  simp only [min_le_iff, le_max_iff, mul_le_mul_iff_left₀ G]
  --> ⊢ (7 * Y (ss Y r) ≤ Y 0.75 * 7 ∨ 4 * ((1 + ss Y r) * Y (ss Y r)) ≤ Y 0.75 * 7) ∧ (Y 0.75 * 7 ≤ 7 * Y (ss Y r) ∨ Y 0.75 * 7 ≤ 4 * ((1 + ss Y r) * Y (ss Y r)))
  rcases le_total (ss Y r) 0.75 with k | k
  --> k : ss Y r ≤ 0.75
  · exact ⟨.inr (by linarith [I.y.mono s k]), .inl (by linarith [I.y.anti s k])⟩
  --> k : 0.75 ≤ ss Y r
  · exact ⟨.inl (by linarith [I.y.anti r0_pos k]), .inr (by linarith [I.y.mono r0_pos k])⟩
lemma At.ww_le {a b} (A : At p Y 0.75 a b) (I : Inp Y f) (u : p.u = (1 + ss Y 0.75)⁻¹) : ww Y f ≤ |p.o6| := by
  have s := I.cy.ss_pos r0_pos.le
  --> s : 0 < ss Y 0.75
  have := I.cy.Ex_step (f := f) r0_pos.le
  --> this : ww Y f * Ex (Φf Y f) 0.75 = gs Y 0.75 * Ex f (ss Y 0.75)
  simp [Ex] at this
  --> this : ww Y f = gs Y 0.75 * rexp (f (ss Y 0.75) - f 0.75)
  have g := A.ok.g0
  --> g : 0 < p.g
  have k : max (0.875 * p.u - 0.5) 0 < 1 := by grw [u, ← s]; /-> ⊢ max (0.875 * (1 + 0)⁻¹ - 0.5) 0 < 1 -/ norm_num
  grw [this, ← le_abs_self, A.g, Key.o6, ← one_div, ← exp_bound_div_one_sub_of_interval (by simp) k]; gcongr
  --> ⊢ f (ss Y 0.75) - f 0.75 ≤ max (0.875 * p.u - 0.5) 0
  rcases le_total (ss Y 0.75) 0.75 with k | k
  --> k : ss Y 0.75 ≤ 0.75
  · grw [le_of_abs_le (I.f.lip s le_rfl k fun _ _ => le_rfl), ← le_max_left, abs_of_nonpos (by simpa), u]; apply le_of_eq; /-> ⊢ 0.5 / (1 + ss Y 0.75) * -(ss Y 0.75 - 0.75) = 0.875 * (1 + ss Y 0.75)⁻¹ - 0.5 -/ field
  --> k : 0.75 ≤ ss Y 0.75
  · simp [I.f.anti r0_pos k]

def mix (Y Z : ℝ → ℝ) (t r : ℝ) := t * Y r + (1 - t) * Z r
lemma Inp.mix (I : Inp Y f) (J : Inp Z g) (h : t ∈ Set.uIcc 0 1) : Inp (mix Y Z t) (mix f g t) := by
  obtain ⟨a, b⟩ : 0 ≤ t ∧ 0 ≤ 1 - t := by simpa using h
  have := (I.y.mul a).add (J.y.mul b)
  --> this : CC (fun r => t * Y r + (1 - t) * Z r) fun r => t * Y r + (1 - t) * Z r
  unfold Numerics.mix
  --> ⊢ Inp (fun r => t * Y r + (1 - t) * Z r) fun r => t * f r + (1 - t) * g r
  exact ⟨⟨this.c0, fun h => by nlinarith [I.cy.lo h, J.cy.lo h], fun h => by nlinarith [I.cy.hi h, J.cy.hi h]⟩, this,
    by simpa [← add_mul] using (I.f.mul a).add (J.f.mul b)⟩
lemma CC.ch {N S} (h : CC Y M) (k : CC Z N) (hs : 0 < s) : Ch S t (mix Y Z) s (Y s - Z s) (deriv (mix Y Z t) s) ∧
    ∀ d, HasDerivAt (deriv (mix Y Z t)) d s → Ch S t (fun t => deriv (mix Y Z t)) s (deriv Y s - deriv Z s) d := by
  have D {Y Z a b s t} (h : HasDerivAt Y a s) (k : HasDerivAt Z b s) : deriv (mix Y Z t) s = _ := ((h.const_mul t).add (k.const_mul (1 - t))).deriv
  --> D : ∀ {Y Z : ℝ → ℝ} {a b s t : ℝ}, HasDerivAt Y a s → HasDerivAt Z b s → deriv (mix Y Z t) s = t * a + (1 - t) * b
  have H {Y Z a b} (h : HasDerivAt Y a s) (k : HasDerivAt Z b s) : Ch S t (mix Y Z) s (Y s - Z s) (deriv (mix Y Z t) s) := by
    rintro x c X rfl
    --> x : ℝ → ℝ;  c : ℝ;  X : HasDerivWithinAt x c S t;  hs : 0 < x t;  h : HasDerivAt Y a (x t)
    --> k : HasDerivAt Z b (x t)
    --> ⊢ HasDerivWithinAt (fun τ => mix Y Z τ (x τ)) (Y (x t) - Z (x t) + deriv (mix Y Z t) (x t) * c) S t
    have I := (hasDerivAt_id' t).hasDerivWithinAt (s := S)
    --> I : HasDerivWithinAt (fun x => x) 1 S t
    exact ((I.mul (h.comp_hasDerivWithinAt t X)).add ((I.const_sub 1).mul (k.comp_hasDerivWithinAt t X))).congr_deriv (by simp [D h k]; /-> ⊢ Y (x t) + t * (a * c) + (-Z (x t) + (1 - t) * (b * c)) = Y (x t) - Z (x t) + (t * a + (1 - t) * b) * c -/ ring)
  obtain ⟨a, -, -, _, b, -⟩ := h s hs; obtain ⟨c, -, -, _, d, -⟩ := k s hs
  --> a : HasDerivAt Y (deriv Y s) s;  b : HasDerivAt (deriv Y) w✝¹ s;  c : HasDerivAt Z (deriv Z s) s
  --> d : HasDerivAt (deriv Z) w✝ s
  have E : ∀ᶠ r in 𝓝 s, ∀ t, deriv (mix Y Z t) r = mix (deriv Y) (deriv Z) t r := (lt_mem_nhds hs).mono fun r p _ => D (h r p).1 (k r p).1
  refine ⟨H a c, fun _ u x _ X e => ?_⟩
  --> u : HasDerivAt (deriv (mix Y Z t)) x✝¹ s;  x : ℝ → ℝ;  X : HasDerivWithinAt x x✝ S t;  e : x t = s
  --> ⊢ HasDerivWithinAt (fun τ => (fun t => deriv (mix Y Z t)) τ (x τ)) (deriv Y s - deriv Z s + x✝¹ * x✝) S t
  rw [← u.deriv, EventuallyEq.deriv_eq (E.mono fun _ h => h t)]
  --> ⊢ HasDerivWithinAt … (deriv Y s - deriv Z s + deriv (mix (deriv Y) (deriv Z) t) s * x✝) S t
  subst e
  --> hs : 0 < x t
  --> H : ∀ {Y Z : ℝ → ℝ} {a b : ℝ}, HasDerivAt Y a (x t) → HasDerivAt Z b (x t) → Ch S t (mix Y Z) (x t) (Y (x t) - Z (x t)) (deriv (mix Y Z t) (x t))
  --> a : HasDerivAt Y (deriv Y (x t)) (x t);  b : HasDerivAt (deriv Y) w✝¹ (x t)
  --> c : HasDerivAt Z (deriv Z (x t)) (x t);  d : HasDerivAt (deriv Z) w✝ (x t)
  --> E : ∀ᶠ (r : ℝ) in 𝓝 (x t), ∀ (t : ℝ), deriv (mix Y Z t) r = mix (deriv Y) (deriv Z) t r
  --> u : HasDerivAt (deriv (mix Y Z t)) x✝¹ (x t)
  --> ⊢ HasDerivWithinAt … (deriv Y (x t) - deriv Z (x t) + deriv (mix (deriv Y) (deriv Z) t) (x t) * x✝) S t
  exact (H b d X rfl).congr_of_eventuallyEq ((X.continuousWithinAt.eventually E).mono fun _ h => h _) (E.self_of_nhds t)

variable [HF]
lemma At.out {a b} (A : At p Y r a b) (I : Inp Y f) (h : 0 < r) (hk : k < 1401) (K : k - 0.5 ≤ 192 * Y 0.75) : (k - 0.5) * (7 * p.g2) ≤ 192 * p.zh := by
  have : 0 ≤ p.g2 := mul_self_nonneg _
  grw [K, mul_assoc, (A.zz I h).2]
lemma Inp.wz (I : Inp Y f) (hk : k < 1401) (K : k - 0.5 ≤ 192 * Y 0.75) : ww Y f ≤ KB 6 k ∧ kz k ≤ 192 * Γ Y 0.75 := by
  obtain ⟨p, A, v, u, e, -⟩ := I.at r0_pos
  --> p : Key;  A : At p Y 0.75 (deriv Y (ss Y 0.75)) (deriv f (ss Y 0.75));  v : p.v = (1 + 0.75)⁻¹
  --> u : p.u = (1 + ss Y 0.75)⁻¹;  e : Γ Y 0.75 = p.y
  obtain ⟨a, -, -, b⟩ := (A.ok.out.2.2 k hk (A.out I r0_pos hk K)).2.1 (by norm_num [v])
  --> a : |p.o6| ≤ KB 6 k;  b : kz k = 0 ∨ ↑(kz k) ≤ 192 * p.y
  exact ⟨(A.ww_le I u).trans a, b.elim (fun h => by simp [h, I.cy.Γ_mem r0_pos.le]) (e ▸ id)⟩
lemma scale_le {x o K δ d a b : ℝ} (h : |o| ≤ K) (k : |δ| ≤ d * a) (e : 0 < a ∧ 0 < b ∧ x * a = o * b) : |x * δ| ≤ K * d * b := by
  obtain ⟨u, v, e⟩ := e
  --> u : 0 < a;  v : 0 < b;  e : x * a = o * b
  rw [show x * δ = o * δ * (b / a) by field_simp; /-> ⊢ x * δ * a = δ * o * b -/ linear_combination δ * e]
  --> ⊢ |o * δ * (b / a)| ≤ K * d * b
  exact (abs_mul_le (abs_mul_le h k) (abs_of_pos (div_pos v u)).le).trans_eq (by field)

lemma Inp.ds (I : Inp Y f) (J : Inp Z g) (D : Ds Y Z f g d0 d1 d2) (hk : k < 1401) (K : k - 0.5 ≤ 192 * Z 0.75) (L : Z 0.75 ≤ Y 0.75) :
    Ds (Γ Y) (Γ Z) (Φf Y f) (Φf Z g) (KB 0 k * d0) (KB 1 k * d0 + KB 2 k * d1) (KB 3 k * d0 + KB 4 k * d1 + KB 5 k * d2) ∧
    |ww Y f - ww Z g| ≤ KB 7 k * d0 + KB 8 k * d2 := by
  let P (t) (F : (ℝ → ℝ) → (ℝ → ℝ) → ℝ) (C) := ∃ d, HasDerivWithinAt (fun t => F (Numerics.mix Y Z t) (Numerics.mix f g t)) d (.uIcc 0 1) t ∧ |d| ≤ C
  have M {F C} (h : ∀ t ∈ Set.uIcc 0 1, P t F C) : |F Y f - F Z g| ≤ C := by simpa +unfoldPartialApp [Numerics.mix] using mvt h
  suffices H : ∀ r > 0, ∀ t ∈ Set.uIcc 0 1, P t (fun Y _ => Γ Y r) (KB 0 k * d0 * ν0 r) ∧
      P t (fun Y _ => y1F Y (deriv Y) r) (KB 1 k * d0 * ν1 r + KB 2 k * d1 * ν1 r) ∧
      P t (fun Y f => f1F Y (deriv Y) (deriv f) r) (KB 3 k * d0 * ν2 r + KB 4 k * d1 * ν2 r + KB 5 k * d2 * ν2 r) ∧
      (r = 0.75 → P t ww (KB 7 k * d0 + KB 8 k * d2)) by
    --> H : ∀ r > 0, ∀ t ∈ Set.uIcc 0 1, P t (fun Y x => Γ Y r) (KB 0 k * d0 * ν0 r) ∧ P t (fun Y x => y1F Y (deriv Y) r) (KB 1 k * d0 * ν1 r + KB 2 k * d1 * ν1 r) ∧ P t (fun Y f => f1F Y (deriv Y) (deriv f) r) (KB 3 k * d0 * ν2 r + KB 4 k * d1 * ν2 r + KB 5 k * d2 * ν2 r) ∧ (r = 0.75 → P t ww (KB 7 k * d0 + KB 8 k * d2))
    refine ⟨fun r h => ?_, M (H _ r0_pos · · |>.2.2.2 rfl)⟩
    --> r : ℝ;  h : r > 0
    --> ⊢ |Γ Y r - Γ Z r| ≤ KB 0 k * d0 * ν0 r ∧ |deriv (Γ Y) r - deriv (Γ Z) r| ≤ (KB 1 k * d0 + KB 2 k * d1) * ν1 r ∧ |deriv (Φf Y f) r - deriv (Φf Z g) r| ≤ … * ν2 r
    simp only [I.step.1.2 r h, I.step.2.2 r h, J.step.1.2 r h, J.step.2.2 r h, add_mul]
    --> ⊢ … ∧ |y1F Y (deriv Y) r - y1F Z (deriv Z) r| ≤ KB 1 k * d0 * ν1 r + KB 2 k * d1 * ν1 r ∧ |f1F Y (deriv Y) (deriv f) r - f1F Z (deriv Z) (deriv g) r| ≤ KB 3 k * d0 * ν2 r + KB 4 k * d1 * ν2 r + KB 5 k * d2 * ν2 r
    exact (And.intro (M (F := fun Y _ => Γ Y r) (H r h · · |>.1)) (And.intro (M (F := fun Y _ => y1F Y (deriv Y) r) (H r h · · |>.2.1)) (M (F := fun Y f => f1F Y (deriv Y) (deriv f) r) (H r h · · |>.2.2.1))) :)
  --> ⊢ ∀ r > 0, ∀ t ∈ Set.uIcc 0 1, P t (fun Y x => Γ Y r) (KB 0 k * d0 * ν0 r) ∧ P t (fun Y x => y1F Y (deriv Y) r) (KB 1 k * d0 * ν1 r + KB 2 k * d1 * ν1 r) ∧ P t (fun Y f => f1F Y (deriv Y) (deriv f) r) (KB 3 k * d0 * ν2 r + KB 4 k * d1 * ν2 r + KB 5 k * d2 * ν2 r) ∧ (r = 0.75 → P t ww (KB 7 k * d0 + KB 8 k * d2))
  intro r h t ht
  --> r : ℝ;  h : r > 0;  t : ℝ;  ht : t ∈ Set.uIcc 0 1
  have X := I.mix J ht
  --> X : Inp (Numerics.mix Y Z t) (Numerics.mix f g t)
  obtain ⟨p, A, v, u, -, a, b⟩ := X.at h
  --> p : Key
  --> A : At p (Numerics.mix Y Z t) r (deriv (Numerics.mix Y Z t) (ss (Numerics.mix Y Z t) r)) (deriv (Numerics.mix f g t) (ss (Numerics.mix Y Z t) r))
  --> v : p.v = (1 + r)⁻¹;  u : p.u = (1 + ss (Numerics.mix Y Z t) r)⁻¹
  --> a : HasDerivAt (deriv (Numerics.mix Y Z t)) (p.be * (p.y / p.g2)) (ss (Numerics.mix Y Z t) r)
  --> b : HasDerivAt (deriv (Numerics.mix f g t)) p.f2 (ss (Numerics.mix Y Z t) r)
  have s := X.cy.ss_pos h.le
  --> s : 0 < ss (Numerics.mix Y Z t) r
  have Q := At.path (Y1 := fun t => deriv (Numerics.mix Y Z t)) (f1 := fun t => deriv (Numerics.mix f g t)) (r := fun _ => r) A ht
    (fun _ k => ⟨(I.mix J k).cy, h.le⟩) (hasDerivWithinAt_const ..) (I.y.ch J.y s).1 ((I.y.ch J.y s).2 _ a) (I.f.ch J.f s).1 ((I.f.ch J.f s).2 _ b)
  simp only [zero_mul, zero_add, zero_sub] at Q
  obtain ⟨⟨o0, o1, o2, o3, o4, o5⟩, O, -⟩ := A.ok.out.2.2 k hk (A.out X h hk (by simp at ht; unfold Numerics.mix; /-> ht : 0 ≤ t ∧ t ≤ 1  ⊢ ↑k - 0.5 ≤ 192 * (t * Y 0.75 + (1 - t) * Z 0.75) -/ nlinarith only [K, L, ht.1]))
  --> o0 : |p.o0| ≤ KB 0 k;  o1 : |p.o1| ≤ KB 1 k;  o2 : |p.o2| ≤ KB 2 k;  o3 : |p.o3| ≤ KB 3 k
  --> o4 : |p.o4| ≤ KB 4 k;  o5 : |p.o5| ≤ KB 5 k
  --> O : p.v = 4 / 7 → |p.o6| ≤ KB 6 k ∧ |p.o7| ≤ KB 7 k ∧ |p.o8| ≤ KB 8 k ∧ (kz k = 0 ∨ ↑(kz k) ≤ 192 * p.y)
  obtain ⟨D0, D1, D2⟩ := D _ s
  --> D0 : |Y (ss (Numerics.mix Y Z t) r) - Z (ss (Numerics.mix Y Z t) r)| ≤ d0 * ν0 (ss (Numerics.mix Y Z t) r)
  --> D1 : |deriv Y (ss (Numerics.mix Y Z t) r) - deriv Z (ss (Numerics.mix Y Z t) r)| ≤ d1 * ν1 (ss (Numerics.mix Y Z t) r)
  --> D2 : |deriv f (ss (Numerics.mix Y Z t) r) - deriv g (ss (Numerics.mix Y Z t) r)| ≤ d2 * ν2 (ss (Numerics.mix Y Z t) r)
  have g0 := A.ok.g0
  --> g0 : 0 < p.g
  have n := A.n.symm; rw [nn, A.g] at n
  --> n : p.n = (1 + 2 * r * p.g)⁻¹
  refine ⟨⟨_, Q.2.1, scale_le o0 D0 ?_⟩, ⟨_, Q.2.2.2.1, ?A⟩, ⟨_, Q.2.2.2.2, ?B⟩, ?C⟩
  case C =>
    --> ⊢ r = 0.75 → P t ww (KB 7 k * d0 + KB 8 k * d2)
    rintro rfl
    --> h : 0.75 > 0
    --> A : At p (Numerics.mix Y Z t) 0.75 (deriv (Numerics.mix Y Z t) (ss (Numerics.mix Y Z t) 0.75)) (deriv (Numerics.mix f g t) (ss (Numerics.mix Y Z t) 0.75))
    --> v : p.v = (1 + 0.75)⁻¹;  u : p.u = (1 + ss (Numerics.mix Y Z t) 0.75)⁻¹
    --> a : HasDerivAt (deriv (Numerics.mix Y Z t)) (p.be * (p.y / p.g2)) (ss (Numerics.mix Y Z t) 0.75)
    --> b : HasDerivAt (deriv (Numerics.mix f g t)) p.f2 (ss (Numerics.mix Y Z t) 0.75)
    --> s : 0 < ss (Numerics.mix Y Z t) 0.75
    --> D0 : |Y (ss (Numerics.mix Y Z t) 0.75) - Z (ss (Numerics.mix Y Z t) 0.75)| ≤ d0 * ν0 (ss (Numerics.mix Y Z t) 0.75)
    --> D1 : |deriv Y (ss (Numerics.mix Y Z t) 0.75) - deriv Z (ss (Numerics.mix Y Z t) 0.75)| ≤ d1 * ν1 (ss (Numerics.mix Y Z t) 0.75)
    --> D2 : |deriv f (ss (Numerics.mix Y Z t) 0.75) - deriv g (ss (Numerics.mix Y Z t) 0.75)| ≤ d2 * ν2 (ss (Numerics.mix Y Z t) 0.75)
    --> n : p.n = (1 + 2 * 0.75 * p.g)⁻¹
    obtain ⟨-, o7, o8, -⟩ := O (by norm_num [v])
    --> o7 : |p.o7| ≤ KB 7 k;  o8 : |p.o8| ≤ KB 8 k
    refine ⟨_, (Q.2.2.1.fun_sub ((I.f.ch J.f r0_pos).1 (hasDerivWithinAt_const ..) rfl)).exp, ?_⟩
    --> ⊢ |rexp (Φf (Numerics.mix Y Z t) (Numerics.mix f g t) 0.75 - Numerics.mix f g t 0.75) * (-(p.J / p.n * p.mu * (Y (ss (Numerics.mix Y Z t) 0.75) - Z (ss (Numerics.mix Y Z t) 0.75))) + (f (ss (Numerics.mix Y Z t) 0.75) - g (ss (Numerics.mix Y Z t) 0.75)) - (f 0.75 - g 0.75 + deriv (Numerics.mix f g t) 0.75 * 0))| ≤ KB 7 k * d0 + KB 8 k * d2
    have e : ss _ _ = p.rp := A.s_eq
    --> e : ss (Numerics.mix Y Z t) 0.75 = p.rp
    have := D.nonneg.2.2
    --> this : 0 ≤ d2
    grw [abs_mul, abs_exp, ← ww, A.ww_le X u, mul_zero, add_zero, add_sub_assoc, abs_add_le, D.lip I.f J.f s, mul_add, abs_neg, ← abs_mul, ← mul_assoc,
      scale_le (b := 1) o7 D0 ⟨by unfold ν0; positivity, one_pos, by rw [Key.o7, Key.u0, u, n, ν0]; field⟩, ← o8, e, Key.o8, abs_mul, abs_mul,
      abs_of_pos (a := 1 + _) (by positivity)]
    --> ⊢ KB 7 k * d0 * 1 + |p.o6| * (d2 * (1 + 0.375 * max ((p.rp - 1) * (p.rp - 1)) 625e-4) * |p.rp - 0.75|) ≤ KB 7 k * d0 + |p.o6| * |p.rp - 0.75| * (1 + 0.375 * max ((p.rp - 1) * (p.rp - 1)) 625e-4) * d2
    linarith
  case' A => grw [abs_add_le, abs_neg, scale_le (b := ν1 r) o1 D0, scale_le (b := ν1 r) o2 D1]
  case' B => grw [abs_add_le, abs_sub, abs_neg, scale_le (b := ν2 r) o3 D0, scale_le (b := ν2 r) o4 D1, scale_le (b := ν2 r) o5 D2]
  --> ⊢ 0 < ν2 (ss (Numerics.mix Y Z t) r) ∧ 0 < ν2 r ∧ p.c * ν2 (ss (Numerics.mix Y Z t) r) = p.o5 * ν2 r
  all_goals
    rw [A.s_eq] at u ⊢; clear * - h g0 n u v
    have v2 : p.v2 = (1 + r) ^ 2 / ν2 r := by rw [Key.v2, max_eq_left (mul_self_nonneg _), inv_eq_iff_eq_inv, v, ν2]; field
    simp only [Key.o0, Key.o1, Key.o2, Key.o3, Key.o4, Key.o5, Key.u0, Key.u1, Key.u2, Key.v0, Key.v1, v2, Key.j, Key.i, Key.e, Key.g2, u, v, n, ν0, ν1, ν2]
    exact ⟨by positivity, by positivity, by field⟩

def yC (r : ℝ) := 1.125 / (2 + r)
def fC (r : ℝ) := -0.25 * log (1 + r)
omit [HF] in
lemma cen_cc : (CC yC yC ∧ ∀ r > 0, deriv yC r = -1.125 / (2 + r) ^ 2) ∧ (CC fC fun _ => 0.5) ∧ ∀ r > 0, deriv fC r = -0.25 / (1 + r) := by
  have I (c r : ℝ) := (hasDerivAt_id' r).const_add c
  --> I : ∀ (c r : ℝ), HasDerivAt (fun x => c + x) 1 r
  refine ⟨CC.of fun r h => ⟨((hasDerivAt_const ..).div (I ..) ?_).congr_deriv (by ring), ?_, ?_, _, (hasDerivAt_const ..).div ((I ..).fun_pow 2) ?_, ?_⟩,
    CC.of fun r h => ⟨(((I ..).log ?_).const_mul _).congr_deriv (by ring), ?_, ?_, _, (hasDerivAt_const ..).div (I ..) ?_, ?_⟩⟩
  --> r : ℝ;  h : r > 0  ⊢ 2 + r ≠ 0
  any_goals positivity
  --> r : ℝ;  h : r > 0  ⊢ -1.125 / (2 + r) ^ 2 ≤ 0
  all_goals norm_num [yC, abs_le]; and_intros <;> field_simp <;> nlinarith
lemma Inp.cen (I : Inp Y f) (hk : k < 1401) (K : k - 0.5 ≤ 192 * Y 0.75) (L : k < 1400 → 192 * Y 0.75 ≤ k + 1.5) :
    Ds (Γ Y) yC (Φf Y f) fC (KB 9 k) (KB 10 k) (KB 11 k) := fun r h => by
  --> ⊢ |Γ Y r - yC r| ≤ KB 9 k * ν0 r ∧ |deriv (Γ Y) r - deriv yC r| ≤ KB 10 k * ν1 r ∧ |deriv (Φf Y f) r - deriv fC r| ≤ KB 11 k * ν2 r
  obtain ⟨p, A, v, -, e, -⟩ := I.at h
  --> p : Key;  A : At p Y r (deriv Y (ss Y r)) (deriv f (ss Y r));  v : p.v = (1 + r)⁻¹;  e : Γ Y r = p.y
  have : 0 ≤ p.g2 := mul_self_nonneg _
  obtain ⟨a, b, c⟩ := (A.ok.out.2.2 k hk (A.out I h hk K)).2.2 fun k => by grw [(A.zz I h).1, ← L k, mul_assoc]
  --> a : |p.o9| ≤ KB 9 k;  b : |p.o10| ≤ KB 10 k;  c : |p.o11| ≤ KB 11 k
  have H {x o K b : ℝ} (h : |o| ≤ K) (e : 0 < b ∧ x = o * b) : |x| ≤ K * b := e.2 ▸ abs_mul_le h (abs_of_pos e.1).le
  have v2 : p.v2 = (1 + r) ^ 2 / ν2 r := by rw [Key.v2, max_eq_left (mul_self_nonneg _), inv_eq_iff_eq_inv, v, ν2]; /-> ⊢ 0.15 + 2.5 * (((1 + r)⁻¹ - 0.3) * ((1 + r)⁻¹ - 0.3)) = ((1 + r) ^ 2 / (1 + 0.375 * (r - 1) ^ 2))⁻¹ -/ field
  refine ⟨H a ?_, H b ?_, H c ?_⟩ <;>
    simp only [I.step.1.2 r h, I.step.2.2 r h, cen_cc.1.2 r h, cen_cc.2.2 r h, A.vals, e, Key.o9, Key.o10, Key.o11, Key.vc, Key.v0, Key.v1, v2, v, yC, ν0, ν1, ν2] <;>
    exact ⟨by positivity, by field⟩

end
end Numerics
end

section -- A.Alg

namespace Numerics
noncomputable section
open Finset hiding Icc Ico Ioo Ioc Ici Ioi Iic Iio mem_Icc mem_Ico mem_Ioo mem_Ioc mem_Ioi mem_Ici
set_option autoImplicit false
set_option maxHeartbeats 400000
open Real Filter MeasureTheory Topology
@[ext] structure PM where
  μ : Measure ℝ
  prob : IsProbabilityMeasure μ
  bdd : ∃ S, ∀ᵐ x ∂μ, x ∈ Set.Icc 0 S
attribute [instance] PM.prob

lemma ae_conv {p q : PM} {S T : ℝ} (h : ∀ᵐ x ∂p.μ, x ∈ Set.Icc 0 S) (k : ∀ᵐ x ∂q.μ, x ∈ Set.Icc 0 T) :
    ∀ᵐ x ∂p.μ.conv q.μ, x ∈ Set.Icc 0 (S + T) := by
  refine (ae_map_iff (by fun_prop) measurableSet_Icc).2 ?_
  --> ⊢ ∀ᵐ (x : ℝ × ℝ) ∂p.μ.prod q.μ, 0 ≤ x.1 + x.2 ∧ x.1 + x.2 ≤ S + T
  filter_upwards [Measure.quasiMeasurePreserving_fst.ae h, Measure.quasiMeasurePreserving_snd.ae k]
  --> ⊢ ∀ (a : ℝ × ℝ), a.1 ∈ Set.Icc 0 S → a.2 ∈ Set.Icc 0 T → 0 ≤ a.1 + a.2 ∧ a.1 + a.2 ≤ S + T
  grind

instance PM.monoid : CommMonoid PM where
  mul p q := ⟨p.μ.conv q.μ, inferInstance, _, ae_conv p.bdd.choose_spec q.bdd.choose_spec⟩
  one := ⟨.dirac 0, inferInstance, 0, by simp⟩
  mul_assoc _ _ _ := PM.ext (Measure.conv_assoc ..)
  one_mul _ := PM.ext (Measure.dirac_zero_conv _)
  mul_one _ := PM.ext (Measure.conv_dirac_zero _)
  mul_comm _ _ := PM.ext (Measure.conv_comm ..)
lemma PM.mul_μ (p q : PM) : (p * q).μ = p.μ.conv q.μ := rfl
@[simp] lemma PM.one_μ : (1 : PM).μ = .dirac 0 := rfl
lemma PM.int {E} [NormedAddCommGroup E] (p : PM) {f : ℝ → E} (h : Continuous f := by fun_prop) :
    Integrable f p.μ :=
  Measure.restrict_eq_self_of_ae_mem p.bdd.choose_spec ▸ h.integrableOn_Icc

/-- Formal signed measures on the half line, under convolution. -/
abbrev 𝔸 := MonoidAlgebra ℝ PM
def PM.of : PM →* 𝔸 := MonoidAlgebra.of ℝ PM
@[elab_as_elim] lemma aind {P : 𝔸 → Prop} (m) (of : ∀ p : PM, P p.of) (add : ∀ a b, P a → P b → P (a + b))
    (smul : ∀ (c : ℝ) a, P a → P (c • a)) : P m := m.induction_on of add smul
def itg (f : ℝ → ℝ) : 𝔸 →ₗ[ℝ] ℝ := (MonoidAlgebra.basis PM ℝ).constr ℝ fun p => ∫ x, f x ∂p.μ
@[simp] lemma itg_of (f) (p : PM) : itg f p.of = ∫ x, f x ∂p.μ :=
  (MonoidAlgebra.basis PM ℝ).constr_basis ℝ _ p
def act (m : 𝔸) (f : ℝ → ℝ) (t : ℝ) := itg (fun z => f (t - z)) m

variable {m n M N lo hi : 𝔸} {f g : ℝ → ℝ} {a c t S T : ℝ} {ι : Type*} {s : Finset ι} {u v : ι → 𝔸}
@[simp] lemma act_of (p : PM) : act p.of f = fun t => ∫ z, f (t - z) ∂p.μ := by ext; /-> x✝ : ℝ  ⊢ act (PM.of p) f x✝ = ∫ (z : ℝ), f (x✝ - z) ∂p.μ -/ simp [act]
@[simp] lemma act_add : act (m + n) f = fun t => act m f t + act n f t := by ext; /-> x✝ : ℝ  ⊢ act (m + n) f x✝ = act m f x✝ + act n f x✝ -/ simp [act]
@[simp] lemma act_sub : act (m - n) f = fun t => act m f t - act n f t := by ext; /-> x✝ : ℝ  ⊢ act (m - n) f x✝ = act m f x✝ - act n f x✝ -/ simp [act]
@[simp] lemma act_smul : act (c • m) f = fun t => c * act m f t := by ext; /-> ⊢ act (c • m) f x✝ = c * act m f x✝ -/ simp [act]
@[simp] lemma act_zero : act 0 f = fun _ => 0 := by ext; /-> x✝ : ℝ  ⊢ act 0 f x✝ = 0 -/ simp [act]
@[simp] lemma act_sum : act (∑ i ∈ s, u i) f = fun t => ∑ i ∈ s, act (u i) f t := by ext; /-> x✝ : ℝ  ⊢ act (∑ i ∈ s, u i) f x✝ = ∑ i ∈ s, act (u i) f x✝ -/ simp [act]
@[simp] lemma act_one : act 1 f = f := by rw [← PM.of.map_one, act_of]; /-> ⊢ (fun t => ∫ (z : ℝ), f (t - z) ∂PM.μ 1) = f -/ simp

lemma BM.act2 {α} [MeasurableSpace α] {F : α → ℝ → ℝ} (h : BM fun x : α × ℝ => F x.1 x.2) (m) :
    BM fun x : α × ℝ => act m (F x.1) x.2 := by
  induction m using aind with
  --> p : PM  ⊢ BM fun x => act (PM.of p) (F x.1) x.2
  | of p => simpa using (h.comp (k := fun x : (α × ℝ) × ℝ => (x.1.1, x.1.2 - x.2))).integral p.μ
  | _ => simp; fun_prop
lemma BM.act (h : BM f) (m) : BM (act m f) :=
  (BM.act2 (F := fun _ : ℝ => f) h.comp m).comp (k := fun x => (x, x))

lemma act_mul (h : BM f) : act (m * n) f t = act m (act n f) t := by
  induction m using aind with
  | of p =>
    --> p : PM  ⊢ act (PM.of p * n) f t = act (PM.of p) (act n f) t
    induction n using aind with
    --> q : PM  ⊢ act (PM.of p * PM.of q) f t = act (PM.of p) (act (PM.of q) f) t
    | of q => rw [← map_mul, act_of]; /-> ⊢ (fun t => ∫ (z : ℝ), f (t - z) ∂(p * q).μ) t = act (PM.of p) (act (PM.of q) f) t -/ simp [PM.mul_μ, integral_conv (h.comp (k := (t - ·))).int, sub_sub]
    --> a b : 𝔸;  a✝¹ : act (PM.of p * a) f t = act (PM.of p) (act a f) t
    --> a✝ : act (PM.of p * b) f t = act (PM.of p) (act b f) t
    --> ⊢ act (PM.of p * (a + b)) f t = act (PM.of p) (act (a + b) f) t
    | add a b => simp [mul_add, BM.iadd ((h.act a).comp (k := (t - ·))) ((h.act b).comp (k := (t - ·))), *]
    --> a✝ : act (PM.of p * a✝¹) f t = act (PM.of p) (act a✝¹ f) t
    --> ⊢ act (PM.of p * c✝ • a✝¹) f t = act (PM.of p) (act (c✝ • a✝¹) f) t
    | smul => simp [integral_const_mul, *]
  | _ => simp [add_mul, *]

/-- Causal functions. -/
def Ca (f : ℝ → ℝ) := BM f ∧ ∀ t < 0, f t = 0
lemma act_neg (h : ∀ t < 0, f t = 0) (ht : t < 0) : act m f t = 0 := by
  induction m using aind with
  | of p =>
    --> p : PM  ⊢ act (PM.of p) f t = 0
    rw [act_of]
    --> ⊢ (fun t => ∫ (z : ℝ), f (t - z) ∂p.μ) t = 0
    exact integral_eq_zero_of_ae (p.bdd.choose_spec.mono fun x k => h _ (by linarith [k.1]))
  | _ => simp [*]
lemma Ca.act (h : Ca f) (m) : Ca (act m f) := ⟨h.1.act m, fun _ => act_neg h.2⟩
def Hv (t : ℝ) : ℝ := if 0 ≤ t then 1 else 0
lemma Ca.Hv : Ca Hv :=
  ⟨⟨.ite measurableSet_Ici measurable_const measurable_const, 1, by grind [Numerics.Hv]⟩, by grind [Numerics.Hv]⟩
@[fun_prop] lemma BM.Hv {α} [MeasurableSpace α] {f : α → ℝ} (h : Measurable f) : BM fun x => Hv (f x) :=
  Ca.Hv.1.comp h
def Rp (t : ℝ) := max t 0
notation "cdf " m:max => act m Hv
notation "ramp " m:max => act m Rp
lemma cdf_neg (h : t < 0) : (cdf m) t = 0 := act_neg Ca.Hv.2 h

def cv (f g : ℝ → ℝ) (T : ℝ) := ∫ u, f u * g (T - u)
lemma cv_comm : cv f g = cv g f := by
  ext T; rw [cv, ← integral_sub_left_eq_self _ _ T]; /-> T : ℝ  ⊢ ∫ (x : ℝ), f (T - x) * g (T - (T - x)) ∂volume = cv g f T -/ simp [cv, mul_comm]
lemma cv_eq (hf : Ca f) (hg : Ca g) (h : ∀ u, S ≤ u → u ≤ T → f u = 0) :
    cv f g T = ∫ u in .Ico 0 S, f u * g (T - u) :=
  (setIntegral_eq_integral_of_forall_compl_eq_zero fun u _ => by grind [hf.2 u, hg.2 (T - u), h u]).symm
lemma cv_act (hf : Ca f) (hg : Ca g) : cv f (act m g) T = act m (cv f g) T := by
  rw [cv_eq (S := T + 1) hf (hg.act m) (by grind)]
  --> ⊢ ∫ (u : ℝ) in Set.Ico 0 (T + 1), f u * act m g (T - u) = act m (cv f g) T
  have k (a) : BM fun u => f u * act a g (T - u) := hf.1.mul (hg.1.act a).comp
  induction m using aind with
  | of p =>
    --> p : PM  ⊢ ∫ (u : ℝ) in Set.Ico 0 (T + 1), f u * act (PM.of p) g (T - u) = act (PM.of p) (cv f g) T
    simp only [act_of, ← integral_const_mul]
    --> ⊢ ∫ (u : ℝ) in Set.Ico 0 (T + 1), ∫ (a : ℝ), f u * g (T - u - a) ∂p.μ = ∫ (z : ℝ), cv f g (T - z) ∂p.μ
    rw [integral_integral_swap (by exact (hf.1.comp.mul hg.1.comp).int)]
    --> ⊢ ∫ (y : ℝ), ∫ (x : ℝ) in Set.Ico 0 (T + 1), f x * g (T - x - y) ∂p.μ = ∫ (z : ℝ), cv f g (T - z) ∂p.μ
    refine integral_congr_ae (p.bdd.choose_spec.mono fun x k => ?_)
    --> x : ℝ;  k : x ∈ Set.Icc 0 ⋯.choose
    --> ⊢ (fun y => ∫ (x : ℝ) in Set.Ico 0 (T + 1), f x * g (T - x - y)) x = (fun z => cv f g (T - z)) x
    simp only [cv_eq (S := T + 1) (T := T - x) hf hg (by grind), sub_right_comm]
  --> a b : 𝔸;  a✝¹ : ∫ (u : ℝ) in Set.Ico 0 (T + 1), f u * act a g (T - u) = act a (cv f g) T
  --> a✝ : ∫ (u : ℝ) in Set.Ico 0 (T + 1), f u * act b g (T - u) = act b (cv f g) T
  --> ⊢ ∫ (u : ℝ) in Set.Ico 0 (T + 1), f u * act (a + b) g (T - u) = act (a + b) (cv f g) T
  | add a b => simp [mul_add, BM.iadd, *]
  --> c : ℝ;  a : 𝔸;  a✝ : ∫ (u : ℝ) in Set.Ico 0 (T + 1), f u * act a g (T - u) = act a (cv f g) T
  --> ⊢ ∫ (u : ℝ) in Set.Ico 0 (T + 1), f u * act (c • a) g (T - u) = act (c • a) (cv f g) T
  | smul c a => simp [mul_left_comm _ c, integral_const_mul, *]
lemma ramp_mul : (ramp (m * n)) T = cv (cdf m) (cdf n) T := by
  have h := Ca.Hv
  --> h : Ca Hv
  have e : Rp = cv Hv Hv := by
    ext T
    --> ⊢ Rp T = cv Hv Hv T
    trans ∫ u, (Set.Icc 0 T).indicator 1 u
    --> ⊢ Rp T = ∫ (u : ℝ), (Set.Icc 0 T).indicator 1 u
    · simp [Rp]
    --> ⊢ ∫ (u : ℝ), (Set.Icc 0 T).indicator 1 u = cv Hv Hv T
    · unfold cv; congr; ext; simp [Set.indicator, Hv]; /-> ⊢ (if 0 ≤ x✝ ∧ x✝ ≤ T then 1 else 0) = if x✝ ≤ T then if 0 ≤ x✝ then 1 else 0 else 0 -/ grind
  rw [e, ← cv_act h h, show cdf (m * n) = _ from funext fun _ => act_mul h.1, cv_act h (h.act n), cv_comm, ← cv_act (h.act n) h, cv_comm]

inductive Dom : 𝔸 → 𝔸 → Prop
  | of (p : PM) : Dom p.of p.of
  | add {m M n N : 𝔸} : Dom m M → Dom n N → Dom (m + n) (M + N)
  | smul {m M : 𝔸} {c C : ℝ} : |c| ≤ C → Dom m M → Dom (c • m) (C • M)
abbrev Pos (m : 𝔸) := Dom m m
lemma Dom.one : Dom 1 1 := by simpa using Dom.of 1
lemma Dom.smul' (h : Dom m M) (k : 0 ≤ c) : Dom (c • m) (c • M) := h.smul (by grind)
lemma Dom.zero : Dom 0 0 := by simpa using Dom.one.smul' le_rfl
lemma Dom.pos (h : Dom m M) : Pos M := by
  induction h with
  --> p : PM  ⊢ Pos (PM.of p)
  | of p => exact .of p
  --> a✝¹ : Dom m✝ M✝;  a✝ : Dom n✝ N✝;  a : Pos M✝;  b : Pos N✝  ⊢ Pos (M✝ + N✝)
  | add _ _ a b => exact a.add b
  --> c✝ C✝ : ℝ;  a✝¹ : |c✝| ≤ C✝;  a✝ : Dom m✝ M✝;  a : Pos M✝  ⊢ Pos (C✝ • M✝)
  | smul _ _ a => exact a.smul (by grind)
lemma Dom.mul (h : Dom m M) (k : Dom n N) : Dom (m * n) (M * N) := by
  induction h with
  --> p : PM  ⊢ Dom (PM.of p * n) (PM.of p * N)
  | of p => induction k <;> simp [-map_mul, ← map_mul, mul_add, Dom.of, Dom.add, Dom.smul, *]
  | _ => simp [add_mul, Dom.add, Dom.smul, *]
lemma Dom.pow (h : Dom m M) (k : ℕ) : Dom (m ^ k) (M ^ k) := by
  induction k <;> simp [pow_succ, one, mul, *]
lemma Dom.sum (h : ∀ i, Dom (u i) (v i)) : Dom (∑ i ∈ s, u i) (∑ i ∈ s, v i) := by
  induction s using Finset.cons_induction <;> simp [zero, add, *]
lemma Dom.le {k} (h : Dom m M) (H : ∀ z ≤ t, |f z| ≤ a * g z + c * k z) (hg : BM g) (hk : BM k) :
    |act m f t| ≤ a * act M g t + c * act M k t := by
  induction h with
  | of p =>
    --> p : PM  ⊢ |act (PM.of p) f t| ≤ a * act (PM.of p) g t + c * act (PM.of p) k t
    have := (BM.const a).mul (hg.comp (k := (t - ·)))
    --> this : BM fun x => a * g (t - x)
    have b := (BM.const c).mul (hk.comp (k := (t - ·)))
    --> b : BM fun x => c * k (t - x)
    simp only [act_of, ← integral_const_mul, ← this.iadd b]
    --> ⊢ |∫ (z : ℝ), f (t - z) ∂p.μ| ≤ ∫ (x : ℝ), a * g (t - x) + c * k (t - x) ∂p.μ
    exact norm_integral_le_of_norm_le (G := ℝ) (this.add b).int (p.bdd.choose_spec.mono fun x k => H _ (by grind))
  --> a✝¹ : Dom m✝ M✝;  a✝ : Dom n✝ N✝;  a_ih✝¹ : |act m✝ f t| ≤ a * act M✝ g t + c * act M✝ k t
  --> a_ih✝ : |act n✝ f t| ≤ a * act N✝ g t + c * act N✝ k t
  --> ⊢ |act (m✝ + n✝) f t| ≤ a * act (M✝ + N✝) g t + c * act (M✝ + N✝) k t
  | add => simp; /-> ⊢ |act m✝ f t + act n✝ f t| ≤ a * (act M✝ g t + act N✝ g t) + c * (act M✝ k t + act N✝ k t) -/ grind
  --> H : ∀ z ≤ t, |f z| ≤ a * g z + c * k✝ z;  hk : BM k✝;  h : |c✝| ≤ C✝;  a✝ : Dom m✝ M✝
  --> k : |act m✝ f t| ≤ a * act M✝ g t + c * act M✝ k✝ t
  --> ⊢ |act (c✝ • m✝) f t| ≤ a * act (C✝ • M✝) g t + c * act (C✝ • M✝) k✝ t
  | smul h _ k => simp only [act_smul]; /-> ⊢ |c✝ * act m✝ f t| ≤ a * (C✝ * act M✝ g t) + c * (C✝ * act M✝ k✝ t) -/ linarith [abs_mul_le h k]
lemma Dom.abs (h : Dom m M) : |(cdf m) t| ≤ (cdf M) t := by
  simpa using h.le (a := 1) (c := 0) (f := Hv) (by grind [Hv]) Ca.Hv.1 Ca.Hv.1
lemma Dom.mono (h : Dom m M) (H : ∀ z, 0 ≤ z → f (t - z) ≤ g (T - z)) (hf : BM f) (hg : BM g) :
    act M f t ≤ act M g T := by
  induction h with
  | of p =>
    --> p : PM  ⊢ act (PM.of p) f t ≤ act (PM.of p) g T
    simp only [act_of]
    --> ⊢ ∫ (z : ℝ), f (t - z) ∂p.μ ≤ ∫ (z : ℝ), g (T - z) ∂p.μ
    exact integral_mono_ae hf.comp.int hg.comp.int (p.bdd.choose_spec.mono fun x k => H _ k.1)
  --> a✝¹ : Dom m✝ M✝;  a✝ : Dom n✝ N✝;  a_ih✝¹ : act M✝ f t ≤ act M✝ g T;  a_ih✝ : act N✝ f t ≤ act N✝ g T
  --> ⊢ act (M✝ + N✝) f t ≤ act (M✝ + N✝) g T
  | add => simp; /-> ⊢ act M✝ f t + act N✝ f t ≤ act M✝ g T + act N✝ g T -/ grind
  --> a✝¹ : |c✝| ≤ C✝;  a✝ : Dom m✝ M✝;  a_ih✝ : act M✝ f t ≤ act M✝ g T
  --> ⊢ act (C✝ • M✝) f t ≤ act (C✝ • M✝) g T
  | smul => simp; gcongr; /-> ⊢ 0 ≤ C✝ -/ grind
lemma Dom.cdf_mono (h : Dom m M) (k : t ≤ T) : (cdf M) t ≤ (cdf M) T :=
  h.mono (by grind [Hv]) Ca.Hv.1 Ca.Hv.1
lemma Dom.nonneg (h : Dom m M) : 0 ≤ (cdf M) t := (abs_nonneg _).trans h.abs

lemma am_gm (a b : ℝ) (h : 0 < c) : |a * b| ≤ (c * a ^ 2 + b ^ 2 / c) / 2 := by
  rw [abs_mul, ← sq_abs a, ← sq_abs b]; field_simp; /-> ⊢ |a| * |b| * c * 2 ≤ |a| ^ 2 * c ^ 2 + |b| ^ 2 -/ nlinarith [sq_nonneg (c * |a| - |b|)]

lemma schur {ψ w D : ℝ → ℝ} (h : Dom m M) (hψ : Ca ψ) (hi : BM fun u => (ψ u)⁻¹) (hp : ∀ u, 0 ≤ u → 0 < ψ u)
    (hw : BM w) (wi : BM fun u => (w u)⁻¹) (wp : ∀ u, 0 < w u) (H : ∀ u ∈ Set.Ico 0 S, act M ψ (T - u) ≤ w u * ψ u)
    (hD : Ca D) (D0 : ∀ u, S ≤ u → u ≤ T → D u = 0) :
    ∫ u in .Ico 0 S, act m D (T - u) ^ 2 / w u ≤ ∫ u in .Ico 0 S, D u ^ 2 * w u := by
  let Q u := D u ^ 2 / ψ u
  have hQ : Ca Q := ⟨(hD.1.pow 2).div hi, fun t h => by simp [Q, hD.2 t h]⟩
  have h0 (t) : 0 ≤ ψ t := by grind [hψ.2 t, hp t]
  have b : BM fun u => ψ u * act M Q (T - u) := hψ.1.mul (hQ.1.act M).comp
  calc _ ≤ ∫ u in .Ico 0 S, ψ u * act M Q (T - u) := by
        refine setIntegral_mono_on (((hD.1.act m).comp.pow 2).div wi).int b.int (by simp) fun u hu => ?_
        --> u : ℝ;  hu : u ∈ Set.Ico 0 S  ⊢ act m D (T - u) ^ 2 / w u ≤ ψ u * act M Q (T - u)
        have := wp u; have := hp u hu.1
        --> this✝ : 0 < w u;  this : 0 < ψ u
        have k (x : ℝ) (hx : 0 < x) : |act m D (T - u)| ≤ x / 2 * (w u * ψ u) + 1 / (2 * x) * act M Q (T - u) := by
          grw [← H u hu]
          --> ⊢ |act m D (T - u)| ≤ x / 2 * act M ψ (T - u) + 1 / (2 * x) * act M Q (T - u)
          refine h.le (fun z _ => ?_) hψ.1 hQ.1
          --> z : ℝ;  x✝ : z ≤ T - u  ⊢ |D z| ≤ x / 2 * ψ z + 1 / (2 * x) * Q z
          rcases lt_or_ge z 0 with k | k
          --> k : z < 0
          · simp [Q, hD.2 z k, hψ.2 z k]
          --> k : 0 ≤ z
          · convert am_gm 1 (D z) (mul_pos hx (hp z k)) using 1 <;> grind
        rw [← sq_abs]
        --> ⊢ |act m D (T - u)| ^ 2 / w u ≤ ψ u * act M Q (T - u)
        rcases (abs_nonneg (act m D (T - u))).eq_or_lt with e | e
        --> e : 0 = |act m D (T - u)|
        · have := (abs_nonneg _).trans (h.le (f := 0) (a := 1) (c := 0) (t := T - u)
            (fun z _ => by have := h0 z; simp; positivity) hQ.1 hQ.1)
          --> this : 0 ≤ 1 * act M Q (T - u) + 0 * act M Q (T - u)
          rw [← e]; simp at this ⊢; /-> this : 0 ≤ act M Q (T - u)  ⊢ 0 ≤ ψ u * act M Q (T - u) -/ positivity
        --> e : 0 < |act m D (T - u)|
        · have := k (|act m D (T - u)| / (w u * ψ u)) (by positivity)
          --> this : |act m D (T - u)| ≤ |act m D (T - u)| / (w u * ψ u) / 2 * (w u * ψ u) + 1 / (2 * (|act m D (T - u)| / (w u * ψ u))) * act M Q (T - u)
          field_simp at this ⊢; /-> this : |act m D (T - u)| ^ 2 * 2 ≤ |act m D (T - u)| ^ 2 + w u * ψ u * act M Q (T - u)  ⊢ |act m D (T - u)| ^ 2 ≤ w u * ψ u * act M Q (T - u) -/ linarith
    _ ≤ cv ψ (act M Q) T := by
        rw [cv_eq (S := max S (T + 1)) hψ (hQ.act M) (by grind)]
        --> ⊢ … ≤ ∫ (u : ℝ) in Set.Ico 0 (max S (T + 1)), ψ u * act M Q (T - u)
        refine setIntegral_mono_set b.int (ae_of_all _ fun u => mul_nonneg (h0 u) ?_) (Set.Ico_subset_Ico_right (by simp)).eventuallyLE
        --> u : ℝ  ⊢ 0 ≤ act M Q (T - u)
        simpa using (abs_nonneg _).trans (h.le (f := 0) (a := 1) (c := 0)
          (fun z _ => by have := h0 z; simp; positivity) hQ.1 hQ.1)
    _ ≤ _ := by
        rw [cv_act hψ hQ, cv_comm, ← cv_act hQ hψ, cv_eq (S := S) hQ (hψ.act M) (by grind)]
        --> ⊢ ∫ (u : ℝ) in Set.Ico 0 S, Q u * act M ψ (T - u) ≤ ∫ (u : ℝ) in Set.Ico 0 S, D u ^ 2 * w u
        refine setIntegral_mono_on (hQ.1.mul (hψ.1.act M).comp).int ((hD.1.pow 2).mul hw).int (by simp) fun u hu => ?_
        --> u : ℝ;  hu : u ∈ Set.Ico 0 S  ⊢ Q u * act M ψ (T - u) ≤ D u ^ 2 * w u
        have := hp u hu.1
        --> this : 0 < ψ u
        grw [H u hu]; apply le_of_eq; /-> ⊢ Q u * (w u * ψ u) = D u ^ 2 * w u -/ grind

def PLe (T : ℝ) (m n : 𝔸) := Pos m ∧ Pos n ∧ ∀ t ≤ T, (cdf m) t ≤ (cdf n) t
lemma PLe.refl (h : Pos m) : PLe T m m := ⟨h, h, by simp⟩
lemma PLe.add : PLe T m M → PLe T n N → PLe T (m + n) (M + N)
  | ⟨a, b, c⟩, ⟨d, e, f⟩ => ⟨a.add d, b.add e, fun t h => by simp; /-> ⊢ (cdf m) t + (cdf n) t ≤ (cdf M) t + (cdf N) t -/ grw [c t h, f t h]⟩
lemma PLe.smul (k : 0 ≤ c) : PLe T m M → PLe T (c • m) (c • M)
  | ⟨a, b, d⟩ => ⟨a.smul' k, b.smul' k, fun t h => by simp; /-> ⊢ c * (cdf m) t ≤ c * (cdf M) t -/ grw [d t h]⟩
lemma PLe.mul (h : PLe T m M) (k : PLe T n N) : PLe T (m * n) (M * N) := by
  refine ⟨h.1.mul k.1, h.2.1.mul k.2.1, fun t ht => ?_⟩
  --> t : ℝ;  ht : t ≤ T  ⊢ (cdf (m * n)) t ≤ (cdf (M * N)) t
  have H := Ca.Hv.1
  --> H : BM Hv
  have {m n N} (a : Pos m) (b : PLe T n N) : (cdf (m * n)) t ≤ (cdf (N * m)) t := by
    rw [mul_comm N, act_mul H, act_mul H]
    --> ⊢ act m (cdf n) t ≤ act m (cdf N) t
    exact a.mono (fun z _ => b.2.2 _ (by linarith)) (H.act _) (H.act _)
  exact (this h.1 k).trans (this k.2.1 h)

def Env (T : ℝ) (lo hi m : 𝔸) := ∃ M, Dom m M ∧ PLe T lo M ∧ PLe T M hi
lemma Env.refl (h : Pos m) : Env T m m m := ⟨m, h, .refl h, .refl h⟩
lemma Env.add : Env T lo hi m → Env T M N n → Env T (lo + M) (hi + N) (m + n)
  | ⟨_, a, b, c⟩, ⟨_, d, e, f⟩ => ⟨_, a.add d, b.add e, c.add f⟩
lemma Env.mul : Env T lo hi m → Env T M N n → Env T (lo * M) (hi * N) (m * n)
  | ⟨_, a, b, c⟩, ⟨_, d, e, f⟩ => ⟨_, a.mul d, b.mul e, c.mul f⟩
lemma Env.smul (k : 0 ≤ c) : Env T lo hi m → Env T (c • lo) (c • hi) (c • m)
  | ⟨_, a, b, c⟩ => ⟨_, a.smul' k, b.smul k, c.smul k⟩
lemma Env.pow (h : Env T lo hi m) (k : ℕ) : Env T (lo ^ k) (hi ^ k) (m ^ k) := by
  induction k <;> simp [pow_succ, refl .one, mul, *]

def pois (D : ℕ) (m : 𝔸) := ∑ N ∈ range D, Po N • m ^ N
lemma pois_succ (D) : pois (D + 1) m = pois D m + Po D • m ^ D := sum_range_succ ..
lemma PLe.pois (h : PLe T m M) (D) : PLe T (pois D m) (pois D M) := by
  have (k : ℕ) : PLe T (m ^ k) (M ^ k) := by induction k <;> simp [pow_succ, refl .one, mul, *]
  induction D with
  --> ⊢ PLe T (Numerics.pois 0 m) (Numerics.pois 0 M)
  | zero => exact .refl .zero
  --> k : PLe T (Numerics.pois D m) (Numerics.pois D M)
  --> ⊢ PLe T (Numerics.pois (D + 1) m) (Numerics.pois (D + 1) M)
  | succ D k => rw [pois_succ, pois_succ]; /-> ⊢ PLe T (Numerics.pois D m + Po D • m ^ D) (Numerics.pois D M + Po D • M ^ D) -/ exact k.add ((this _).smul (Po_pos _).le)

lemma Env.diff1 (hm : Env T lo hi m) (hn : Env T lo hi n) (D) :
    ∃ h, Env T (pois D lo) (pois D hi) h ∧ pois (D + 1) m - pois (D + 1) n = (4 : ℝ) • (h * (m - n)) := by
  have (k : ℕ) : ∃ h, Env T ((k + 1 : ℝ) • lo ^ k) ((k + 1 : ℝ) • hi ^ k) h ∧ m ^ (k + 1) - n ^ (k + 1) = h * (m - n) := by
    induction k with
    --> ⊢ ∃ h, Env T ((↑0 + 1) • lo ^ 0) ((↑0 + 1) • hi ^ 0) h ∧ m ^ (0 + 1) - n ^ (0 + 1) = h * (m - n)
    | zero => exact ⟨1, by simp [refl .one]⟩
    | succ k H =>
      --> H : ∃ h, Env T ((↑k + 1) • lo ^ k) ((↑k + 1) • hi ^ k) h ∧ m ^ (k + 1) - n ^ (k + 1) = h * (m - n)
      --> ⊢ ∃ h, Env T ((↑(k + 1) + 1) • lo ^ (k + 1)) ((↑(k + 1) + 1) • hi ^ (k + 1)) h ∧ m ^ (k + 1 + 1) - n ^ (k + 1 + 1) = h * (m - n)
      obtain ⟨h, a, b⟩ := H
      --> h : 𝔸;  a : Env T ((↑k + 1) • lo ^ k) ((↑k + 1) • hi ^ k) h
      --> b : m ^ (k + 1) - n ^ (k + 1) = h * (m - n)
      refine ⟨h * m + n ^ (k + 1), ?_, by linear_combination b * m⟩
      --> ⊢ Env T ((↑(k + 1) + 1) • lo ^ (k + 1)) ((↑(k + 1) + 1) • hi ^ (k + 1)) (h * m + n ^ (k + 1))
      convert (a.mul hm).add (hn.pow (k + 1)) using 1 <;> simp [pow_succ] <;> module
  induction D with
  --> ⊢ ∃ h, Env T (pois 0 lo) (pois 0 hi) h ∧ pois (0 + 1) m - pois (0 + 1) n = 4 • (h * (m - n))
  | zero => exact ⟨0, refl .zero, by simp [pois]⟩
  | succ D H =>
    --> H : ∃ h, Env T (pois D lo) (pois D hi) h ∧ pois (D + 1) m - pois (D + 1) n = 4 • (h * (m - n))
    --> ⊢ ∃ h, Env T (pois (D + 1) lo) (pois (D + 1) hi) h ∧ pois (D + 1 + 1) m - pois (D + 1 + 1) n = 4 • (h * (m - n))
    obtain ⟨h, a, b⟩ := H
    --> h : 𝔸;  a : Env T (pois D lo) (pois D hi) h;  b : pois (D + 1) m - pois (D + 1) n = 4 • (h * (m - n))
    obtain ⟨k, c, d⟩ := this D
    --> k : 𝔸;  c : Env T ((↑D + 1) • lo ^ D) ((↑D + 1) • hi ^ D) k
    --> d : m ^ (D + 1) - n ^ (D + 1) = k * (m - n)
    refine ⟨h + (Po (D + 1) / 4) • k, ?_, ?_⟩
    --> ⊢ Env T (pois (D + 1) lo) (pois (D + 1) hi) (h + (Po (D + 1) / 4) • k)
    · convert a.add (c.smul (div_pos (Po_pos (D + 1)) four_pos).le) using 1 <;>
        rw [pois_succ] <;> match_scalars <;> linarith [Po_succ D]
    --> ⊢ pois (D + 1 + 1) m - pois (D + 1 + 1) n = 4 • ((h + (Po (D + 1) / 4) • k) * (m - n))
    · simp only [pois_succ (D + 1), add_mul, smul_mul_assoc]
      --> ⊢ pois (D + 1) m + Po (D + 1) • m ^ (D + 1) - (pois (D + 1) n + Po (D + 1) • n ^ (D + 1)) = 4 • (h * (m - n) + (Po (D + 1) / 4) • (k * (m - n)))
      linear_combination (norm := module) b + Po (D + 1) • d

lemma Env.diff2 (hm : Env T lo hi m) (hn : Env T lo hi n) (D) : ∃ h, Env T (pois D lo) (pois D hi) h ∧
    (4 : ℝ) • ((m - n) * pois (D + 1) m) - (pois (D + 2) m - pois (D + 2) n) = (8 : ℝ) • ((m - n) * (h * (m - n))) := by
  have (k : ℕ) : ∃ h, Env T (((k + 1) * (k + 2) / 2 : ℝ) • lo ^ k) (((k + 1) * (k + 2) / 2 : ℝ) • hi ^ k) h ∧
      (k + 2 : ℝ) • ((m - n) * m ^ (k + 1)) - (m ^ (k + 2) - n ^ (k + 2)) = (m - n) * (h * (m - n)) := by
    induction k with
    --> ⊢ ∃ h, Env T (((↑0 + 1) * (↑0 + 2) / 2) • lo ^ 0) (((↑0 + 1) * (↑0 + 2) / 2) • hi ^ 0) h ∧ (↑0 + 2) • ((m - n) * m ^ (0 + 1)) - (m ^ (0 + 2) - n ^ (0 + 2)) = (m - n) * (h * (m - n))
    | zero => exact ⟨1, by simp [refl .one, two_smul]; /-> ⊢ (m - n) * m + (m - n) * m - (m ^ 2 - n ^ 2) = (m - n) * (m - n) -/ ring⟩
    | succ k H =>
      --> H : ∃ h, Env T (((↑k + 1) * (↑k + 2) / 2) • lo ^ k) (((↑k + 1) * (↑k + 2) / 2) • hi ^ k) h ∧ (↑k + 2) • ((m - n) * m ^ (k + 1)) - (m ^ (k + 2) - n ^ (k + 2)) = (m - n) * (h * (m - n))
      --> ⊢ ∃ h, Env T (((↑(k + 1) + 1) * (↑(k + 1) + 2) / 2) • lo ^ (k + 1)) (((↑(k + 1) + 1) * (↑(k + 1) + 2) / 2) • hi ^ (k + 1)) h ∧ (↑(k + 1) + 2) • ((m - n) * m ^ (k + 1 + 1)) - (m ^ (k + 1 + 2) - n ^ (k + 1 + 2)) = (m - n) * (h * (m - n))
      obtain ⟨h, a, b⟩ := H
      --> h : 𝔸;  a : Env T (((↑k + 1) * (↑k + 2) / 2) • lo ^ k) (((↑k + 1) * (↑k + 2) / 2) • hi ^ k) h
      --> b : (↑k + 2) • ((m - n) * m ^ (k + 1)) - (m ^ (k + 2) - n ^ (k + 2)) = (m - n) * (h * (m - n))
      refine ⟨h * n + (k + 2 : ℝ) • m ^ (k + 1), ?_, ?_⟩
      --> ⊢ Env T … … (h * n + (↑k + 2) • m ^ (k + 1))
      · convert (a.mul hn).add ((hm.pow (k + 1)).smul (c := k + 2) (by positivity)) using 1 <;> simp [pow_succ] <;> module
      --> ⊢ … = (m - n) * ((h * n + (↑k + 2) • m ^ (k + 1)) * (m - n))
      · simp only [Algebra.smul_def, Nat.cast_succ, map_add, map_one] at b ⊢
        --> b : ((algebraMap ℝ 𝔸) ↑k + (algebraMap ℝ 𝔸) 2) * ((m - n) * m ^ (k + 1)) - (m ^ (k + 2) - n ^ (k + 2)) = (m - n) * (h * (m - n))
        --> ⊢ ((algebraMap ℝ 𝔸) ↑k + 1 + (algebraMap ℝ 𝔸) 2) * ((m - n) * m ^ (k + 1 + 1)) - (m ^ (k + 1 + 2) - n ^ (k + 1 + 2)) = (m - n) * ((h * n + ((algebraMap ℝ 𝔸) ↑k + (algebraMap ℝ 𝔸) 2) * m ^ (k + 1)) * (m - n))
        linear_combination b * n
  induction D with
  --> ⊢ ∃ h, Env T (pois 0 lo) (pois 0 hi) h ∧ 4 • ((m - n) * pois (0 + 1) m) - (pois (0 + 2) m - pois (0 + 2) n) = 8 • ((m - n) * (h * (m - n)))
  | zero => exact ⟨0, refl .zero, by simp [pois, sum_range_succ, Po]; /-> ⊢ 4 • rexp (-4) • (m - n) - ((rexp (-4) * 4) • m - (rexp (-4) * 4) • n) = 0 -/ module⟩
  | succ D H =>
    --> H : ∃ h, Env T (pois D lo) (pois D hi) h ∧ 4 • ((m - n) * pois (D + 1) m) - (pois (D + 2) m - pois (D + 2) n) = 8 • ((m - n) * (h * (m - n)))
    --> ⊢ ∃ h, Env T (pois (D + 1) lo) (pois (D + 1) hi) h ∧ 4 • ((m - n) * pois (D + 1 + 1) m) - (pois (D + 1 + 2) m - pois (D + 1 + 2) n) = 8 • ((m - n) * (h * (m - n)))
    obtain ⟨h, a, b⟩ := H
    --> h : 𝔸;  a : Env T (pois D lo) (pois D hi) h
    --> b : 4 • ((m - n) * pois (D + 1) m) - (pois (D + 2) m - pois (D + 2) n) = 8 • ((m - n) * (h * (m - n)))
    obtain ⟨k, c, d⟩ := this D
    --> k : 𝔸;  c : Env T (((↑D + 1) * (↑D + 2) / 2) • lo ^ D) (((↑D + 1) * (↑D + 2) / 2) • hi ^ D) k
    --> d : (↑D + 2) • ((m - n) * m ^ (D + 1)) - (m ^ (D + 2) - n ^ (D + 2)) = (m - n) * (k * (m - n))
    have e := Po_succ (D + 1)
    --> e : Po (D + 1 + 1) * (↑(D + 1) + 1) = 4 * Po (D + 1)
    push_cast at e
    --> e : Po (D + 1 + 1) * (↑D + 1 + 1) = 4 * Po (D + 1)
    refine ⟨h + (Po (D + 2) / 8) • k, ?_, ?_⟩
    --> ⊢ Env T (pois (D + 1) lo) (pois (D + 1) hi) (h + (Po (D + 2) / 8) • k)
    · convert a.add (c.smul (c := Po (D + 2) / 8) (by grind [Po_pos])) using 1 <;>
        rw [pois_succ] <;> match_scalars <;> grind only [Po_succ D]
    --> ⊢ … = 8 • ((m - n) * ((h + (Po (D + 2) / 8) • k) * (m - n)))
    · rw [pois_succ (D + 2), pois_succ (D + 2)]; nth_rw 1 [pois_succ]
      --> ⊢ 4 • ((m - n) * (pois (D + 1) m + Po (D + 1) • m ^ (D + 1))) - (pois (D + 2) m + Po (D + 2) • m ^ (D + 2) - (pois (D + 2) n + Po (D + 2) • n ^ (D + 2))) = …
      simp only [add_mul, mul_add, smul_mul_assoc, mul_smul_comm]
      --> ⊢ 4 • ((m - n) * pois (D + 1) m + Po (D + 1) • ((m - n) * m ^ (D + 1))) - … = 8 • ((m - n) * (h * (m - n)) + (Po (D + 2) / 8) • ((m - n) * (k * (m - n))))
      linear_combination (norm := module) b + Po (D + 2) • d - e • ((m - n) * m ^ (D + 1))

inductive Sup (S : ℝ) : 𝔸 → Prop
  | of {p : PM} : (∀ᵐ x ∂p.μ, x ∈ Set.Icc 0 S) → Sup S p.of
  | zero : Sup S 0
  | add {m n : 𝔸} : Sup S m → Sup S n → Sup S (m + n)
  | smul {m : 𝔸} {c : ℝ} : Sup S m → Sup S (c • m)
lemma Sup.mono (h : Sup S m) (k : S ≤ T) : Sup T m := by
  induction h with
  --> p✝ : PM;  h : ∀ᵐ (x : ℝ) ∂p✝.μ, x ∈ Set.Icc 0 S  ⊢ Sup T (PM.of p✝)
  | of h => exact .of (h.mono (by grind))
  | _ => simp [zero, add, smul, *]
lemma Sup.mul (h : Sup S m) (k : Sup T n) : Sup (S + T) (m * n) := by
  induction h with
  --> p✝ : PM;  h : ∀ᵐ (x : ℝ) ∂p✝.μ, x ∈ Set.Icc 0 S  ⊢ Sup (S + T) (PM.of p✝ * n)
  | of h => induction k with
    --> h : ∀ᵐ (x : ℝ) ∂p✝¹.μ, x ∈ Set.Icc 0 S;  k : ∀ᵐ (x : ℝ) ∂p✝.μ, x ∈ Set.Icc 0 T
    --> ⊢ Sup (S + T) (PM.of p✝¹ * PM.of p✝)
    | of k => rw [← map_mul]; /-> ⊢ Sup (S + T) (PM.of (p✝¹ * p✝)) -/ exact .of (ae_conv h k)
    | _ => simp [mul_add, zero, add, smul, *]
  | _ => simp [add_mul, zero, add, smul, *]
lemma Sup.one : Sup 0 1 := PM.of.map_one ▸ .of (by simp)
lemma Sup.pow (h : Sup S m) (k : ℕ) : Sup (k * S) (m ^ k) := by
  induction k <;> simp [pow_succ, add_mul, one, mul, *]
lemma Sup.sum (h : ∀ i ∈ s, Sup S (u i)) : Sup S (∑ i ∈ s, u i) := sum_induction _ _ (fun _ _ => add) zero h

def ms : 𝔸 →ₐ[ℝ] ℝ := MonoidAlgebra.lift ℝ ℝ PM 1
@[simp] lemma ms_of (p : PM) : ms p.of = 1 := MonoidAlgebra.lift_of ..
abbrev m1 := itg fun x => x
lemma m1_mul : m1 (m * n) = m1 m * ms n + ms m * m1 n := by
  induction m using aind with
  --> p : PM  ⊢ m1 (PM.of p * n) = m1 (PM.of p) * ms n + ms (PM.of p) * m1 n
  | of p => induction n using aind with
    | of q =>
      --> q : PM  ⊢ m1 (PM.of p * PM.of q) = m1 (PM.of p) * ms (PM.of q) + ms (PM.of p) * m1 (PM.of q)
      rw [← map_mul, itg_of, PM.mul_μ, integral_conv (p * q).int]
      --> ⊢ ∫ (x : ℝ), ∫ (y : ℝ), x + y ∂q.μ ∂p.μ = m1 (PM.of p) * ms (PM.of q) + ms (PM.of p) * m1 (PM.of q)
      simp [integral_add (integrable_const _) (q.int (f := fun x => x)), integral_add (p.int (f := fun x => x))]
    | _ => simp [mul_add, *]; ring
  | _ => simp [add_mul, *]; ring
lemma m1_pow (k : ℕ) : m1 (m ^ k) = k * ms m ^ (k - 1) * m1 m := by
  induction k with
  --> ⊢ m1 (m ^ 0) = ↑0 * ms m ^ (0 - 1) * m1 m
  | zero => simpa using @m1_mul 1 1
  --> h : m1 (m ^ k) = ↑k * ms m ^ (k - 1) * m1 m
  --> ⊢ m1 (m ^ (k + 1)) = ↑(k + 1) * ms m ^ (k + 1 - 1) * m1 m
  | succ k h => rw [pow_succ, m1_mul, h]; cases k <;> simp; /-> h : m1 (m ^ (n✝ + 1)) = ↑(n✝ + 1) * ms m ^ (n✝ + 1 - 1) * m1 m  ⊢ (↑n✝ + 1) * ms m ^ n✝ * m1 m * ms m + ms m ^ (n✝ + 1) * m1 m = (↑n✝ + 1 + 1) * ms m ^ (n✝ + 1) * m1 m -/ ring
lemma Sup.full (h : Sup S m) (k : S ≤ t) : (cdf m) t = ms m ∧ (ramp m) t = ms m * t - m1 m := by
  induction h with
  | @of p h =>
    --> p : PM;  h : ∀ᵐ (x : ℝ) ∂p.μ, x ∈ Set.Icc 0 S
    --> ⊢ (cdf (PM.of p)) t = ms (PM.of p) ∧ (ramp (PM.of p)) t = ms (PM.of p) * t - m1 (PM.of p)
    simp only [act_of]
    --> ⊢ ∫ (z : ℝ), Hv (t - z) ∂p.μ = ms (PM.of p) ∧ ∫ (z : ℝ), Rp (t - z) ∂p.μ = ms (PM.of p) * t - m1 (PM.of p)
    rw [integral_congr_ae (g := 1) (h.mono (by simp; grind [Hv])), integral_congr_ae (f := fun z => Rp _) (g := (t - ·)) (h.mono (by grind [Rp]))]
    --> ⊢ ∫ (a : ℝ), 1 a ∂p.μ = ms (PM.of p) ∧ ∫ (a : ℝ), t - a ∂p.μ = ms (PM.of p) * t - m1 (PM.of p)
    simp [integral_sub (integrable_const _) (p.int (f := fun x => x))]
  | _ => simp [*] <;> ring

def dl (a : ℝ) : 𝔸 := PM.of ⟨.dirac |a|, inferInstance, |a|, by simp⟩
lemma act_dl (h : 0 ≤ a) : act (dl a) f t = f (t - a) := by simp [dl, abs_of_nonneg h]
lemma dl_add (h : 0 ≤ a) (k : 0 ≤ c) : dl (a + c) = dl a * dl c := by
  rw [dl, dl, dl, ← map_mul]; congr 1; ext1; rw [PM.mul_μ, Measure.dirac_conv_dirac]; dsimp; congr 1; /-> ⊢ |a + c| = |a| + |c| -/ grind
lemma dl_pow (h : 0 ≤ a) (k : ℕ) : dl a ^ k = dl (k * a) := by
  induction k with
  --> ⊢ dl a ^ 0 = dl (↑0 * a)
  | zero => simp only [dl, pow_zero, ← PM.of.map_one]; congr 1; ext1; /-> ⊢ PM.μ 1 = { μ := Measure.dirac |↑0 * a|, prob := ⋯, bdd := ⋯ }.μ -/ simp
  --> e : dl a ^ k = dl (↑k * a)  ⊢ dl a ^ (k + 1) = dl (↑(k + 1) * a)
  | succ k e => rw [pow_succ, e, ← dl_add (by positivity) h]; /-> ⊢ dl (↑k * a + a) = dl (↑(k + 1) * a) -/ simp [add_mul]
lemma Dom.dl : Pos (dl a) := .of _
lemma Sup.dl (h : 0 ≤ a) : Sup a (dl a) := .of (by simp; /-> ⊢ |a| ≤ a -/ grind)

def lat (a : ℝ) (K : ℕ) (w : ℕ → ℝ) := ∑ k ∈ range K, w k • dl a ^ k
lemma Dom.lat {K} {w W : ℕ → ℝ} (h : ∀ k, |w k| ≤ W k) : Dom (lat a K w) (lat a K W) := .sum fun k => (dl.pow k).smul (h k)
lemma act_lat {K w} (h : 0 ≤ a) : act (lat a K w) f t = ∑ k ∈ range K, w k * f (t - k * a) := by
  simp (disch := positivity) [lat, dl_pow, act_dl]

/-- Measurable families. -/
@[fun_prop] def MF (m : ℝ → 𝔸) := ∀ F : ℝ → ℝ → ℝ, (BM fun x : ℝ × ℝ => F x.1 x.2) → BM fun x : ℝ × ℝ => act (m x.1) (F x.1) x.2
variable {m n : ℝ → 𝔸}
@[fun_prop] lemma MF.const : MF fun _ => M := fun _ h => h.act2 M
@[fun_prop] lemma MF.add (a : MF m) (b : MF n) : MF fun r => m r + n r := fun F h => by simpa using (a F h).add (b F h)
@[fun_prop] lemma MF.smul (a : BM f) (b : MF n) : MF fun r => f r • n r := fun F h => by simp; /-> ⊢ BM fun x => f x.1 * act (n x.1) (F x.1) x.2 -/ exact a.comp.mul (b F h)
@[fun_prop] lemma MF.mul (a : MF m) (b : MF n) : MF fun r => m r * n r := fun F h => by
  --> ⊢ BM fun x => act ((fun r => m r * n r) x.1) (F x.1) x.2
  have (r : ℝ) : BM (F r) := h.comp (k := (r, ·))
  simpa [act_mul (this _)] using a (fun r => act (n r) (F r)) (b F h)
@[fun_prop] lemma MF.sum {m : ι → ℝ → 𝔸} (a : ∀ i, MF (m i)) : MF fun r => ∑ i ∈ s, m i r := by
  induction s using Finset.cons_induction <;> simp [const, add, *]
@[fun_prop] lemma MF.pow (a : MF m) (k : ℕ) : MF fun r => m r ^ k := by induction k <;> simp [pow_succ, const, mul, *]
@[fun_prop] lemma MF.pois (a : MF m) (D) : MF fun r => pois D (m r) := .sum fun _ => .smul (.const _) (a.pow _)
lemma MF.dl (a : Measurable f) : MF fun r => dl (f r) := fun F h => by
  --> ⊢ BM fun x => act ((fun r => Numerics.dl (f r)) x.1) (F x.1) x.2
  simpa [Numerics.dl] using h.comp (k := fun x : ℝ × ℝ => (x.1, x.2 - |f x.1|))
lemma MF.bm {α} [MeasurableSpace α] (a : MF m) {f g : α → ℝ} (h : Measurable f := by fun_prop) (k : Measurable g := by fun_prop) :
    BM fun x => (cdf (m (f x))) (g x) := by
  simpa using (a (fun _ => Hv) (by fun_prop)).comp (h.prodMk k)
attribute [irreducible] act

end
end Numerics
end

section -- A.Fourier

namespace Numerics
noncomputable section
open Finset hiding Icc Ico Ioo Ioc Ici Ioi Iic Iio mem_Icc mem_Ico mem_Ioo mem_Ioc mem_Ioi mem_Ici
set_option autoImplicit false
set_option maxHeartbeats 400000
open Real Filter MeasureTheory Topology
def ex (θ : ℝ) : ℂ := .exp (θ * .I)
@[simp] lemma ex_re (θ) : (ex θ).re = cos θ := Complex.exp_ofReal_mul_I_re θ
@[simp] lemma ex_im (θ) : (ex θ).im = sin θ := Complex.exp_ofReal_mul_I_im θ
@[simp] lemma ex_norm (θ) : ‖ex θ‖ = 1 := Complex.norm_exp_ofReal_mul_I θ
@[simp] lemma ex_zero : ex 0 = 1 := by simp [ex]
lemma ex_mul (a b) : ex a * ex b = ex (a + b) := by simp [ex, add_mul, Complex.exp_add]
lemma ex_pow (a) (n : ℕ) : ex a ^ n = ex (n * a) := by simp [ex, mul_assoc, Complex.exp_nat_mul]
lemma ex_sub (a) : ‖ex a - 1‖ ≤ 2 := by grw [norm_sub_le]; /-> ⊢ ‖ex a‖ + ‖1‖ ≤ 2 -/ norm_num

def ft (ξ : ℝ) : 𝔸 →ₐ[ℝ] ℂ := MonoidAlgebra.lift ℝ ℂ PM
  ⟨⟨fun p => charFun p.μ (-ξ), by simp⟩, fun _ _ => charFun_conv _⟩
lemma ft_of (ξ) (p : PM) : ft ξ p.of = ∫ x, ex (-(ξ * x)) ∂p.μ := by
  simp [ft, PM.of, -charFun_neg, charFun_apply_real, ex]
lemma ft_dl (ξ) {a} (h : 0 ≤ a) : ft ξ (dl a) = ex (-(ξ * a)) := by simp [dl, ft_of, abs_of_nonneg h]
lemma ft_zero (m) : ft 0 m = ms m := by induction m using aind <;> simp [ft_of, *]

def fq (L : ℝ) (k : ℕ) := 2 * π * k / L
def kp (o : ℕ) (L : ℝ) (k : ℕ) := 2 / L / fq L k ^ (o + 1)
def phs (o : ℕ) (L t : ℝ) (k : ℕ) : ℂ := (-.I) ^ (o + 1) * (ex (fq L k * t) - 1)
def trm (o : ℕ) (L : ℝ) (m : 𝔸) (t : ℝ) (k : ℕ) := kp o L k * (phs o L t k * ft (fq L k) m).re
def fl (o : ℕ) (m : 𝔸) (t : ℝ) := if o = 0 then ms m else ms m * t - m1 m
def tru (o : ℕ) (m : 𝔸) (t : ℝ) := if o = 0 then (cdf m) t else (ramp m) t
def ser (o : ℕ) (L : ℝ) (K : ℕ) (m : 𝔸) (t : ℝ) := fl o m ((L + t) / 2) * t / L + ∑ k ∈ range K, trm o L m t k

variable {L S t : ℝ} {m : 𝔸} {o k : ℕ}
lemma kp_nonneg (h : 0 < L) : 0 ≤ kp o L k := by unfold kp fq; /-> ⊢ 0 ≤ 2 / L / (2 * π * ↑k / L) ^ (o + 1) -/ positivity
lemma phs_le (z : ℂ) : |(phs o L t k * z).re| ≤ ‖z‖ * 2 := by
  grw [Complex.abs_re_le_norm, phs, norm_mul, norm_mul, ex_sub]; /-> ⊢ ‖(-Complex.I) ^ (o + 1)‖ * 2 * ‖z‖ ≤ ‖z‖ * 2 -/ simp [mul_comm]
lemma trm_le (h : 0 < L) : |trm o L m t k| ≤ kp o L k * ‖ft (fq L k) m‖ * 2 := by
  grw [trm, abs_mul, phs_le, abs_of_nonneg (kp_nonneg h), mul_assoc]

lemma bern (h : 0 < L) (ht : |t| ≤ L) :
    HasSum (fun k => kp 1 L k * cos (fq L k * t)) (t ^ 2 / (2 * L) - |t| / 2 + L / 12) := by
  convert! (hasSum_one_div_nat_pow_mul_cos one_ne_zero (x := |t| / L) ⟨by positivity, by bound⟩).mul_left (L / (2 * π ^ 2)) using 1
  --> ⊢ … = fun i => L / (2 * π ^ 2) * (1 / ↑i ^ (2 * 1) * cos (2 * π * ↑i * (|t| / L)))
  · ext k
    --> k : ℕ
    --> ⊢ kp 1 L k * cos (fq L k * t) = L / (2 * π ^ 2) * (1 / ↑k ^ (2 * 1) * cos (2 * π * ↑k * (|t| / L)))
    rw [← cos_abs, abs_mul, abs_of_nonneg (by unfold fq; /-> ⊢ 0 ≤ 2 * π * ↑k / L -/ positivity)]
    --> ⊢ kp 1 L k * cos (fq L k * |t|) = L / (2 * π ^ 2) * (1 / ↑k ^ (2 * 1) * cos (2 * π * ↑k * (|t| / L)))
    simp only [kp, fq]; field_simp; ring_nf; /-> ⊢ π ^ 2 * cos (π * ↑k * |t| * L⁻¹ * 2) * π⁻¹ ^ 2 * (↑k)⁻¹ ^ 2 * L⁻¹⁻¹ ^ 2 = L ^ 2 * cos (π * ↑k * |t| * L⁻¹ * 2) * (↑k)⁻¹ ^ 2 -/ field_simp
  --> ⊢ t ^ 2 / (2 * L) - |t| / 2 + L / 12 = L / (2 * π ^ 2) * ((-1) ^ (1 + 1) * (2 * π) ^ (2 * 1) / 2 / ↑(2 * 1).factorial * Polynomial.eval (|t| / L) (Polynomial.map (algebraMap ℚ ℝ) (Polynomial.bernoulli (2 * 1))))
  · rw [← bernoulliFun]; simp [bernoulliFun_two, div_pow]; /-> ⊢ t ^ 2 / (2 * L) - |t| / 2 + L / 12 = L / (2 * π ^ 2) * ((2 * π) ^ 2 / 2 / 2 * (t ^ 2 / L ^ 2 - |t| / L + 6⁻¹)) -/ field

lemma Sup.ser1 (s : Sup S m) (h : 0 < L) (hS : S ≤ L) (ht : t ∈ Set.Ioo (S - L) L) :
    HasSum (trm 1 L m t) ((ramp m) t - (ms m * ((L + t) / 2) - m1 m) * t / L) := by
  unfold trm
  --> ⊢ HasSum (fun k => kp 1 L k * (phs 1 L t k * (ft (fq L k)) m).re) …
  induction s with
  | @of p s =>
    --> p : PM;  s : ∀ᵐ (x : ℝ) ∂p.μ, x ∈ Set.Icc 0 S
    --> ⊢ HasSum (fun k => kp 1 L k * (phs 1 L t k * (ft (fq L k)) (PM.of p)).re) ((ramp (PM.of p)) t - (ms (PM.of p) * ((L + t) / 2) - m1 (PM.of p)) * t / L)
    let F k y := kp 1 L k * (phs 1 L t k * ex (-(fq L k * y))).re
    convert! hasSum_integral_of_dominated_convergence (μ := p.μ) (F := F)
      (f := fun y => Rp (t - y) - ((L + t) / 2 - y) * t / L) (fun k _ => kp 1 L k * 2)
      (fun _ => by unfold F ex; fun_prop) (fun k => ae_of_all _ fun y => ?_) (ae_of_all _ fun _ => ?_) (by simp)
      (s.mono fun y hy => ?_) using 1
    --> ⊢ (fun k => kp 1 L k * (phs 1 L t k * (ft (fq L k)) (PM.of p)).re) = fun n => ∫ (a : ℝ), F n a ∂p.μ
    · ext k
      --> k : ℕ  ⊢ kp 1 L k * (phs 1 L t k * (ft (fq L k)) (PM.of p)).re = ∫ (a : ℝ), F k a ∂p.μ
      rw [integral_const_mul, ft_of, ← integral_const_mul]; congr 1
      --> ⊢ (∫ (a : ℝ), phs 1 L t k * ex (-(fq L k * a)) ∂p.μ).re = ∫ (a : ℝ), (phs 1 L t k * ex (-(fq L k * a))).re ∂p.μ
      exact (integral_re (𝕜 := ℂ) (p.int (by unfold ex; fun_prop))).symm
    --> ⊢ (ramp (PM.of p)) t - … = ∫ (a : ℝ), Rp (t - a) - ((L + t) / 2 - a) * t / L ∂p.μ
    · rw [integral_sub (p.int (by unfold Rp; fun_prop)) p.int, integral_div, integral_mul_const, integral_sub p.int p.int]; /-> ⊢ … = ∫ (a : ℝ), Rp (t - a) ∂p.μ - (∫ (a : ℝ), (L + t) / 2 ∂p.μ - ∫ (a : ℝ), a ∂p.μ) * t / L -/ simp
    --> k : ℕ;  y : ℝ  ⊢ ‖F k y‖ ≤ kp 1 L k * 2
    · grw [norm_eq_abs, abs_mul, phs_le, abs_of_nonneg (kp_nonneg h)]; /-> ⊢ kp 1 L k * (‖ex (-(fq L k * y))‖ * 2) ≤ kp 1 L k * 2 -/ simp
    --> ⊢ Summable fun n => kp 1 L n * 2
    · simpa using (bern (t := 0) h (by grind)).summable.mul_right 2
    --> y : ℝ;  hy : y ∈ Set.Icc 0 S  ⊢ HasSum (fun n => F n y) (Rp (t - y) - ((L + t) / 2 - y) * t / L)
    · convert! (bern (t := y) h (by grind)).sub (bern (t := t - y) h (by grind)) using 1
      --> ⊢ (fun n => F n y) = fun b => kp 1 L b * cos (fq L b * y) - kp 1 L b * cos (fq L b * (t - y))
      · simp [F, phs, mul_sub _ t, cos_sub]; /-> ⊢ (fun n => kp 1 L n * ((1 - cos (fq L n * t)) * cos (fq L n * y) - sin (fq L n * t) * sin (fq L n * y))) = fun b => kp 1 L b * cos (fq L b * y) - kp 1 L b * (cos (fq L b * t) * cos (fq L b * y) + sin (fq L b * t) * sin (fq L b * y)) -/ rng
      --> ⊢ Rp (t - y) - ((L + t) / 2 - y) * t / L = y ^ 2 / (2 * L) - |y| / 2 + L / 12 - ((t - y) ^ 2 / (2 * L) - |t - y| / 2 + L / 12)
      · rw [show Rp (t - y) = (t - y + |t - y|) / 2 by grind [Rp], abs_of_nonneg hy.1]; /-> ⊢ (t - y + |t - y|) / 2 - ((L + t) / 2 - y) * t / L = y ^ 2 / (2 * L) - y / 2 + L / 12 - … -/ field
  --> ⊢ HasSum (fun k => kp 1 L k * (phs 1 L t k * (ft (fq L k)) 0).re) ((ramp 0) t - (ms 0 * ((L + t) / 2) - m1 0) * t / L)
  | zero => simp
  --> a✝¹ : Sup S m✝;  a✝ : Sup S n✝
  --> a : HasSum (fun k => kp 1 L k * (phs 1 L t k * (ft (fq L k)) m✝).re) ((ramp m✝) t - (ms m✝ * ((L + t) / 2) - m1 m✝) * t / L)
  --> b : HasSum (fun k => kp 1 L k * (phs 1 L t k * (ft (fq L k)) n✝).re) ((ramp n✝) t - (ms n✝ * ((L + t) / 2) - m1 n✝) * t / L)
  --> ⊢ HasSum (fun k => kp 1 L k * (phs 1 L t k * (ft (fq L k)) (m✝ + n✝)).re) ((ramp (m✝ + n✝)) t - (ms (m✝ + n✝) * ((L + t) / 2) - m1 (m✝ + n✝)) * t / L)
  | add _ _ a b => convert! a.add b using 1 <;> simp <;> ring_nf
  --> c : ℝ;  a✝ : Sup S m✝
  --> a : HasSum (fun k => kp 1 L k * (phs 1 L t k * (ft (fq L k)) m✝).re) ((ramp m✝) t - (ms m✝ * ((L + t) / 2) - m1 m✝) * t / L)
  --> ⊢ HasSum (fun k => kp 1 L k * (phs 1 L t k * (ft (fq L k)) (c • m✝)).re) ((ramp (c • m✝)) t - (ms (c • m✝) * ((L + t) / 2) - m1 (c • m✝)) * t / L)
  | @smul _ c _ a => convert! a.mul_left c using 1 <;> simp <;> rng

lemma ramp_deriv (m) : HasDerivWithinAt (ramp m) ((cdf m) t) (.Ioi t) t := by
  induction m using aind with
  | of p =>
    --> p : PM  ⊢ HasDerivWithinAt (ramp (PM.of p)) ((cdf (PM.of p)) t) (Set.Ioi t) t
    rw [hasDerivWithinAt_iff_tendsto_slope' (by simp)]
    --> ⊢ Tendsto (slope (ramp (PM.of p)) t) (𝓝[>] t) (𝓝 ((cdf (PM.of p)) t))
    have (t : ℝ) : Integrable (fun z => Rp (t - z)) p.μ := p.int (by unfold Rp; /-> ⊢ Continuous fun z => max (t - z) 0 -/ fun_prop)
    simp only [slope_fun_def_field, act_of, ← integral_sub (this _) (this _), ← integral_div]
    --> ⊢ Tendsto (fun b => ∫ (a : ℝ), (Rp (b - a) - Rp (t - a)) / (b - t) ∂p.μ) (𝓝[>] t) (𝓝 (∫ (z : ℝ), Hv (t - z) ∂p.μ))
    refine tendsto_integral_filter_of_dominated_convergence (fun _ => 1) (.of_forall fun _ => by unfold Rp; /-> ⊢ AEStronglyMeasurable (fun a => (max (x✝ - a) 0 - max (t - a) 0) / (x✝ - t)) p.μ -/ fun_prop)
      (.of_forall fun x => ae_of_all _ fun y => ?_) (by simp) (ae_of_all _ fun y => tendsto_const_nhds.congr' ?_)
    --> x y : ℝ  ⊢ ‖(Rp (x - y) - Rp (t - y)) / (x - t)‖ ≤ 1
    · simp; /-> ⊢ |Rp (x - y) - Rp (t - y)| / |x - t| ≤ 1 -/ exact div_le_one_of_le₀ (by grind [Rp]) (by simp)
    --> y : ℝ  ⊢ (fun x => Hv (t - y)) =ᶠ[𝓝[>] t] fun n => (Rp (n - y) - Rp (t - y)) / (n - t)
    · filter_upwards [Ioo_mem_nhdsGT (show t < if t < y then y else t + 1 by grind)]; /-> ⊢ ∀ a ∈ Set.Ioo t (if t < y then y else t + 1), Hv (t - y) = (Rp (a - y) - Rp (t - y)) / (a - t) -/ grind [Rp, Hv]
  --> a : HasDerivWithinAt (ramp a✝) ((cdf a✝) t) (Set.Ioi t) t
  --> b : HasDerivWithinAt (ramp b✝) ((cdf b✝) t) (Set.Ioi t) t
  --> ⊢ HasDerivWithinAt (ramp (a✝ + b✝)) ((cdf (a✝ + b✝)) t) (Set.Ioi t) t
  | add _ _ a b => simpa using a.fun_add b
  --> c : ℝ;  a : HasDerivWithinAt (ramp a✝) ((cdf a✝) t) (Set.Ioi t) t
  --> ⊢ HasDerivWithinAt (ramp (c • a✝)) ((cdf (c • a✝)) t) (Set.Ioi t) t
  | smul c _ a => simpa using a.const_mul c

lemma Sup.ser0 (s : Sup S m) (h : 0 < L) (hS : S < L) (ht : t ∈ Set.Ioo (S - L) L)
    (H : Summable fun k => kp 0 L k * ‖ft (fq L k) m‖) : HasSum (trm 0 L m t) ((cdf m) t - ms m * t / L) := by
  let g k t := kp 0 L k * (ex (fq L k * t) * ft (fq L k) m).im
  have B (k t) : ‖g k t‖ ≤ kp 0 L k * ‖ft (fq L k) m‖ := by
    grw [norm_eq_abs, abs_mul, Complex.abs_im_le_norm, abs_of_nonneg (kp_nonneg h)]; /-> ⊢ kp 0 L k * ‖ex (fq L k * t) * (ft (fq L k)) m‖ ≤ kp 0 L k * ‖(ft (fq L k)) m‖ -/ simp
  have a := hasDerivAt_tsum (g := fun k t => trm 1 L m t k) H (fun k t => by
    --> ht : t✝ ∈ Set.Ioo (S - L) L;  k : ℕ  ⊢ HasDerivAt (fun t => trm 1 L m t k) (g k t) t
    have := (hasDerivAt_id' t).const_mul (fq L k)
    --> this : HasDerivAt (fun y => fq L k * y) (fq L k * 1) t
    simp [trm, phs]
    --> ⊢ HasDerivAt (fun t => kp 1 L k * ((1 - cos (fq L k * t)) * ((ft (fq L k)) m).re + sin (fq L k * t) * ((ft (fq L k)) m).im)) (g k t) t
    refine ((((this.cos.const_sub 1).mul_const _).fun_add (this.sin.mul_const _)).const_mul _).congr_deriv ?_
    --> ⊢ kp 1 L k * (-(-sin (fq L k * t) * (fq L k * 1)) * ((ft (fq L k)) m).re + cos (fq L k * t) * (fq L k * 1) * ((ft (fq L k)) m).im) = g k t
    simp [kp, g]; field) B (s.ser1 h hS.le ht).summable
  --> a : ∀ (y : ℝ), HasDerivAt (fun z => ∑' (n : ℕ), trm 1 L m z n) (∑' (n : ℕ), g n y) y
  have b (t) (ht : t ∈ Set.Ioo (S - L) L) : HasDerivAt (ramp m) (∑' k, g k t + ms m * t / L + (ms m / 2 - m1 m / L)) t := by
    have i := hasDerivAt_id' t
    --> i : HasDerivAt (fun x => x) 1 t
    refine (((a t).add (((((i.const_add L).div_const 2).const_mul (ms m)).sub_const (m1 m)).fun_mul i |>.div_const L)).congr_deriv
      (by field)).congr_of_eventuallyEq ((isOpen_Ioo.eventually_mem ht).mono fun t ht => ?_)
    --> ht✝¹ : t✝¹ ∈ Set.Ioo (S - L) L;  i : HasDerivAt (fun x => x) 1 t✝
    --> ⊢ (ramp m) t = ((fun z => ∑' (n : ℕ), trm 1 L m z n) + fun x => (ms m * ((L + x) / 2) - m1 m) * x / L) t
    simp [(s.ser1 h hS.le ht).tsum_eq]
  have c := (uniqueDiffWithinAt_Ioi t).eq_deriv _ (ramp_deriv m) (b t ht).hasDerivWithinAt
  --> c : (cdf m) t = ∑' (k : ℕ), g k t + ms m * t / L + (ms m / 2 - m1 m / L)
  have z (t) (h : t ≤ 0) : (ramp m) t = 0 := by
    rw [← mul_one m, ramp_mul, cv]
    --> ⊢ ∫ (u : ℝ), (cdf m) u * (cdf 1) (t - u) = 0
    exact integral_eq_zero_of_ae ((volume.ae_ne 0).mono fun u _ => by simp; /-> u : ℝ;  x✝ : u ≠ 0  ⊢ (cdf m) u = 0 ∨ Hv (t - u) = 0 -/ grind [@cdf_neg m u, Hv])
  have d := (uniqueDiffWithinAt_Iio 0).eq_deriv _ ((hasDerivWithinAt_const ..).congr (fun t h => z t h.out.le) (z 0 le_rfl))
    (b 0 (by grind)).hasDerivWithinAt
  --> d : 0 = ∑' (k : ℕ), g k 0 + ms m * 0 / L + (ms m / 2 - m1 m / L)
  convert! (H.of_norm_bounded (B · t)).hasSum.sub (H.of_norm_bounded (B · 0)).hasSum using 1
  --> ⊢ trm 0 L m t = fun b => g b t - g b 0
  · ext; simp [trm, phs, g]; /-> x✝ : ℕ  ⊢ kp 0 L x✝ * ((cos (fq L x✝ * t) - 1) * ((ft (fq L x✝)) m).im + sin (fq L x✝ * t) * ((ft (fq L x✝)) m).re) = kp 0 L x✝ * (cos (fq L x✝ * t) * ((ft (fq L x✝)) m).im + sin (fq L x✝ * t) * ((ft (fq L x✝)) m).re) - kp 0 L x✝ * ((ft (fq L x✝)) m).im -/ ring
  --> ⊢ (cdf m) t - ms m * t / L = ∑' (b : ℕ), g b t - ∑' (b : ℕ), g b 0
  · linear_combination c - d

lemma Sup.ser {K n : ℕ} {B : ℕ → ℝ} {C : ℝ} (s : Sup S m) (ho : o < 2) (h : 0 < L) (hS : S < L)
    (ht : t ∈ Set.Ioo (S - L) L) (hK : 0 < K) (hC : 0 ≤ C) (hB : ∀ k, kp o L k * ‖ft (fq L k) m‖ ≤ B k)
    (H : ∀ k ≥ K + n, ‖ft (fq L k) m‖ ≤ C * (↑(K + n) / k)) :
    |tru o m t - ser o L K m t| ≤ 2 * (∑ k ∈ range n, B (K + k) + 2 * ↑(K + n) * kp o L (K + n) * C) := by
  let f k := kp o L k * ‖ft (fq L k) m‖
  have k0 (k) := @kp_nonneg L o k h
  --> k0 : ∀ (k : ℕ), 0 ≤ kp o L k
  have f0 (k) : 0 ≤ f k := mul_nonneg (k0 k) (norm_nonneg _)
  set E := K + n
  --> ⊢ |tru o m t - Numerics.ser o L K m t| ≤ 2 * (∑ k ∈ range n, B (K + k) + 2 * ↑E * kp o L E * C)
  have E1 : (1 : ℝ) ≤ E := by norm_cast; /-> ⊢ 1 ≤ E -/ omega
  have := k0 E
  --> this : 0 ≤ kp o L E
  have a (N) : ∑ k ∈ range N, f (E + k) ≤ 2 * E * kp o L E * C * (N / (E + N)) := by
    induction N with
    --> ⊢ ∑ k ∈ range 0, f (E + k) ≤ 2 * ↑E * kp o L E * C * (↑0 / (↑E + ↑0))
    | zero => simp
    | succ N ih =>
      --> ih : ∑ k ∈ range N, f (E + k) ≤ 2 * ↑E * kp o L E * C * (↑N / (↑E + ↑N))
      --> ⊢ ∑ k ∈ range (N + 1), f (E + k) ≤ 2 * ↑E * kp o L E * C * (↑(N + 1) / (↑E + ↑(N + 1)))
      have : kp o L (E + N) ≤ kp o L E * (E / (E + N)) := by
        grw [kp, pow_succ', show fq L (E + N) ^ o ≥ fq L E ^ o by unfold fq; gcongr; /-> ⊢ E ≤ E + N -/ omega]
        --> ⊢ 2 / L / (fq L (E + N) * fq L E ^ o) ≤ kp o L E * (↑E / (↑E + ↑N))
        · apply le_of_eq; simp [kp, pow_succ, fq]; /-> ⊢ 2 / L / (2 * π * (↑E + ↑N) / L * (2 * π * ↑E / L) ^ o) = 2 / L / ((2 * π * ↑E / L) ^ o * (2 * π * ↑E / L)) * (↑E / (↑E + ↑N)) -/ field
        --> ⊢ 0 ≤ fq L (E + N)
        all_goals unfold fq; positivity
      grw [sum_range_succ, ih]; unfold f; grw [H _ (by omega), this]
      --> ⊢ 2 * ↑E * kp o L E * C * (↑N / (↑E + ↑N)) + kp o L E * (↑E / (↑E + ↑N)) * (C * (↑E / ↑(E + N))) ≤ …
      push_cast; field_simp; rw [← sub_nonneg]
      --> ⊢ 0 ≤ 2 * kp o L E * C * (↑E + ↑N) ^ 2 * (↑N + 1) - kp o L E * C * (2 * ↑N * (↑E + ↑N) + ↑E) * (↑E + (↑N + 1))
      obtain ⟨e, he, e1⟩ := exists_nonneg_add_of_le E1
      --> e : ℝ;  he : 0 ≤ e;  e1 : 1 + e = ↑E
      rw [← e1]; ring_nf; /-> ⊢ 0 ≤ kp o L E * C * e + kp o L E * C * e * ↑N + kp o L E * C * e ^ 2 + kp o L E * C * ↑N -/ positivity
      --> ⊢ 0 ≤ kp o L (E + N)
      exact k0 _
  have b (N) : ∑ k ∈ range N, f (K + k) ≤ ∑ k ∈ range n, B (K + k) + 2 * E * kp o L E * C := by
    grw [sum_le_sum_of_subset_of_nonneg (range_mono (Nat.le_add_left N n)) (by simp [f0]), sum_range_add]
    --> ⊢ ∑ x ∈ range n, f (K + x) + ∑ x ∈ range N, f (K + (n + x)) ≤ ∑ k ∈ range n, B (K + k) + 2 * ↑E * kp o L E * C
    simp only [← add_assoc]
    --> ⊢ ∑ x ∈ range n, f (K + x) + ∑ i ∈ range N, f (K + n + i) ≤ ∑ k ∈ range n, B (K + k) + 2 * ↑E * kp o L E * C
    grw [a, div_le_one_of_le₀ (by simp) (by positivity), mul_one]; gcongr; /-> x : ℕ;  a✝ : x ∈ range n  ⊢ f (K + x) ≤ B (K + x) -/ apply hB
  have c := summable_of_sum_range_le (fun _ => f0 _) b
  --> c : Summable fun x => f (K + x)
  have d : HasSum (trm o L m t) (tru o m t - fl o m ((L + t) / 2) * t / L) := by
    obtain rfl | rfl : o = 0 ∨ o = 1 := by omega
    --> ⊢ HasSum (trm 0 L m t) (tru 0 m t - fl 0 m ((L + t) / 2) * t / L)
    · exact s.ser0 h hS ht ((summable_nat_add_iff K).1 (by simpa [add_comm, f] using c))
    --> ⊢ HasSum (trm 1 L m t) (tru 1 m t - fl 1 m ((L + t) / 2) * t / L)
    · exact s.ser1 h hS.le ht
  grw [← c.tsum_le_of_sum_range_le b, Numerics.ser, ← sub_sub]
  --> ⊢ |tru o m t - fl o m ((L + t) / 2) * t / L - ∑ k ∈ range K, trm o L m t k| ≤ 2 * ∑' (n : ℕ), f (K + n)
  exact ((hasSum_nat_add_iff' K).2 d).norm_le_of_bounded (c.hasSum.mul_left 2) fun k => (trm_le h).trans (by grind)

def un : 𝔸 := PM.of ⟨(2 : ENNReal) • volume.restrict (.Ioc 0 2⁻¹), ⟨by simp [ENNReal.mul_inv_cancel]⟩, 2⁻¹,
  Measure.ae_smul_measure ((ae_restrict_mem (by simp)).mono (by grind)) _⟩
lemma Sup.un : Sup 2⁻¹ un := .of (Measure.ae_smul_measure ((ae_restrict_mem (by simp)).mono (by grind)) _)
def box : 𝔸 := (2⁻¹ : ℝ) • (dl 2⁻¹ + 1) * un
lemma Sup.box : Sup 1 box :=
  ((((dl (by simp)).add (one.mono (by simp))).smul).mul un).mono (by norm_num)
@[simp] lemma ms_box : ms box = 1 := by norm_num [box, dl, un]
lemma m1_box : m1 box = 2⁻¹ := by
  have := @m1_pow 1 0
  --> this : m1 (1 ^ 0) = ↑0 * ms 1 ^ (0 - 1) * m1 1
  simp at this
  --> this : m1 1 = 0
  norm_num [box, m1_mul, dl, un, this, ← intervalIntegral.integral_of_le]
lemma ft_box (ξ) : ft ξ box = sinc (ξ / 2) * ex (-(ξ / 2)) := by
  rcases eq_or_ne ξ 0 with rfl | h
  --> ⊢ (ft 0) box = ↑(sinc (0 / 2)) * ex (-(0 / 2))
  · simp [ft_zero]
  --> h : ξ ≠ 0
  have : ft ξ un = 2 * (ex (-(ξ / 2)) - 1) / (-ξ * .I) := by
    have := integral_exp_mul_complex (a := 0) (b := 2⁻¹) (c := -ξ * .I) (by simpa)
    --> this : ∫ (x : ℝ) in 0..2⁻¹, Complex.exp (-↑ξ * Complex.I * ↑x) = (Complex.exp (-↑ξ * Complex.I * ↑2⁻¹) - Complex.exp (-↑ξ * Complex.I * ↑0)) / (-↑ξ * Complex.I)
    simp [un, ft_of, ex, intervalIntegral.integral_of_le, mul_right_comm _ Complex.I] at this ⊢
    --> this : ∫ (x : ℝ) in Set.Ioc 0 2⁻¹, Complex.exp (-(↑ξ * ↑x * Complex.I)) ∂volume = (Complex.exp (-(↑ξ * 2⁻¹ * Complex.I)) - 1) / -(↑ξ * Complex.I)
    --> ⊢ 2 * ∫ (x : ℝ) in Set.Ioc 0 2⁻¹, Complex.exp (-(↑ξ * ↑x * Complex.I)) ∂volume = 2 * (Complex.exp (-(↑ξ / 2 * Complex.I)) - 1) / -(↑ξ * Complex.I)
    rw [this]; /-> ⊢ 2 * ((Complex.exp (-(↑ξ * 2⁻¹ * Complex.I)) - 1) / -(↑ξ * Complex.I)) = … -/ ring_nf
  have k : (ξ : ℂ) ≠ 0 := by simpa
  simp [box, this, ft_dl, sinc, h, Complex.sin, ex, Complex.exp_neg, ← div_eq_mul_inv]
  --> ⊢ (2⁻¹ / Complex.exp (↑ξ / 2 * Complex.I) + 2⁻¹) * (2 * ((Complex.exp (↑ξ / 2 * Complex.I))⁻¹ - 1) / -(↑ξ * Complex.I)) = ((Complex.exp (↑ξ / 2 * Complex.I))⁻¹ - Complex.exp (↑ξ / 2 * Complex.I)) * Complex.I / 2 / (↑ξ / 2) / Complex.exp (↑ξ / 2 * Complex.I)
  field_simp; simp; /-> ⊢ -((1 + Complex.exp (↑ξ * Complex.I / 2)) * (1 - Complex.exp (↑ξ * Complex.I / 2))) = Complex.exp (↑ξ * Complex.I / 2) ^ 2 - 1 -/ ring

end
end Numerics
end

section -- A.Ana


namespace Numerics
noncomputable section
open Finset hiding Icc Ico Ioo Ioc Ici Ioi Iic Iio mem_Icc mem_Ico mem_Ioo mem_Ioc mem_Ioi mem_Ici
set_option autoImplicit false
set_option maxHeartbeats 400000
open Real Filter MeasureTheory Topology
notation "𝕀" => Set.Icc (-1 : ℝ) 1
def Tc (j : ℕ) (x : ℝ) := cos (j * arccos x)
@[simp] lemma Tc_cos (j θ) : Tc j (cos θ) = cos (j * θ) := by
  have := Polynomial.Chebyshev.T_real_cos (arccos (cos θ)) j
  --> this : Polynomial.eval (cos (arccos (cos θ))) (Polynomial.Chebyshev.T ℝ ↑j) = cos (↑↑j * arccos (cos θ))
  rw [cos_arccos (neg_one_le_cos _) (cos_le_one _)] at this
  --> this : Polynomial.eval (cos θ) (Polynomial.Chebyshev.T ℝ ↑j) = cos (↑↑j * arccos (cos θ))
  simpa [Tc] using this.symm
@[simp] lemma Tc_zero (x) : Tc 0 x = 1 := by simp [Tc]
lemma Tc_le (j x) : |Tc j x| ≤ 1 := abs_cos_le_one _
lemma Tc_mul {j x a b} (h : |a| ≤ b) : |Tc j x * a| ≤ b := by simpa using abs_mul_le (Tc_le j x) h
@[fun_prop] lemma Tc_cont (j) : Continuous (Tc j) := by unfold Tc; fun_prop

/-- `f` extends to the Bernstein ellipse with parameter `exp b`, where it is bounded by `M`. -/
def Ana (b : ℝ) (f : ℝ → ℂ) (M : ℝ) := ∃ F : ℂ → ℂ, (∀ θ : ℝ, F θ = f (cos θ)) ∧ (∀ θ, F (θ + 2 * π) = F θ) ∧
  ∀ θ : ℂ, |θ.im| ≤ b → DifferentiableAt ℂ F θ ∧ ‖F θ‖ ≤ M
def RA (b : ℝ) (f : ℝ → ℝ) (M : ℝ) := Ana b (f ·) M

variable {b M N : ℝ} {f g : ℝ → ℂ}
lemma Ana.const (c : ℂ) : Ana b (fun _ => c) ‖c‖ := ⟨fun _ => c, by simp⟩
lemma Ana.mono (h : Ana b f M) (k : M ≤ N) : Ana b f N := by unfold Ana; grw [← k]; /-> ⊢ ∃ F, (∀ (θ : ℝ), F ↑θ = f (cos θ)) ∧ (∀ (θ : ℂ), F (θ + 2 * ↑π) = F θ) ∧ ∀ (θ : ℂ), |θ.im| ≤ b → DifferentiableAt ℂ F θ ∧ ‖F θ‖ ≤ M -/ exact h
lemma Ana.add : Ana b f M → Ana b g N → Ana b (fun x => f x + g x) (M + N)
  | ⟨F, a, b, h⟩, ⟨G, c, d, k⟩ => ⟨F + G, by simp [*], by simp [*], fun θ t =>
    ⟨(h θ t).1.add (k θ t).1, norm_add_le_of_le (h θ t).2 (k θ t).2⟩⟩
lemma Ana.mul : Ana b f M → Ana b g N → Ana b (fun x => f x * g x) (M * N)
  | ⟨F, a, b, h⟩, ⟨G, c, d, k⟩ => ⟨F * G, by simp [*], by simp [*], fun θ t =>
    ⟨(h θ t).1.mul (k θ t).1, norm_mul_le_of_le (h θ t).2 (k θ t).2⟩⟩
lemma Ana.congr : Ana b f M → (∀ x ∈ 𝕀, f x = g x) → Ana b g M
  | ⟨F, a, h⟩, k => ⟨F, fun θ => (a θ).trans (k _ (cos_mem_Icc _)), h⟩
lemma Ana.sum {n} {f : ℕ → ℝ → ℂ} {M : ℕ → ℝ} (h : ∀ i < n, Ana b (f i) (M i)) :
    Ana b (fun x => ∑ i ∈ range n, f i x) (∑ i ∈ range n, M i) := by
  induction n with
  --> h : ∀ i < 0, Ana b (f i) (M i)  ⊢ Ana b (fun x => ∑ i ∈ range 0, f i x) (∑ i ∈ range 0, M i)
  | zero => simpa using const 0
  --> k : (∀ i < n, Ana b (f i) (M i)) → Ana b (fun x => ∑ i ∈ range n, f i x) (∑ i ∈ range n, M i)
  --> h : ∀ i < n + 1, Ana b (f i) (M i)
  --> ⊢ Ana b (fun x => ∑ i ∈ range (n + 1), f i x) (∑ i ∈ range (n + 1), M i)
  | succ n k => simp only [sum_range_succ]; /-> ⊢ Ana b (fun x => ∑ i ∈ range n, f i x + f n x) (∑ i ∈ range n, M i + M n) -/ exact (k (by grind)).add (h _ (by simp))
lemma Ana.pow (h : Ana b f M) (n : ℕ) : Ana b (fun x => f x ^ n) (M ^ n) := by
  induction n with
  --> ⊢ Ana b (fun x => f x ^ 0) (M ^ 0)
  | zero => simpa using const 1
  --> k : Ana b (fun x => f x ^ n) (M ^ n)  ⊢ Ana b (fun x => f x ^ (n + 1)) (M ^ (n + 1))
  | succ n k => exact k.mul h
lemma Ana.re (h : Ana b f M) : RA b (fun x => (f x).re) M := by
  have : Ana b (fun x => starRingEnd ℂ (f x)) M := by
    obtain ⟨F, a, c, h⟩ := h
    --> F : ℂ → ℂ;  a : ∀ (θ : ℝ), F ↑θ = f (cos θ);  c : ∀ (θ : ℂ), F (θ + 2 * ↑π) = F θ
    --> h : ∀ (θ : ℂ), |θ.im| ≤ b → DifferentiableAt ℂ F θ ∧ ‖F θ‖ ≤ M
    refine ⟨starRingEnd ℂ ∘ F ∘ starRingEnd ℂ, by simp [a], by simp [map_ofNat, c], fun θ t => ?_⟩
    --> θ : ℂ;  t : |θ.im| ≤ b
    --> ⊢ DifferentiableAt ℂ (⇑(starRingEnd ℂ) ∘ F ∘ ⇑(starRingEnd ℂ)) θ ∧ ‖(⇑(starRingEnd ℂ) ∘ F ∘ ⇑(starRingEnd ℂ)) θ‖ ≤ M
    have := h (starRingEnd ℂ θ) (by simpa)
    --> this : DifferentiableAt ℂ F ((starRingEnd ℂ) θ) ∧ ‖F ((starRingEnd ℂ) θ)‖ ≤ M
    simpa using And.intro this.1.conj_conj this.2
  exact (((h.add this).mul (const 2⁻¹)).mono (by simp; linarith)).congr fun x _ => (Complex.re_eq_add_conj _).symm

lemma Ana.coef (h : Ana b f M) (hb : 0 < b) (n : ℤ) :
    ‖∫ θ in 0..2 * π, ex (-(n * θ)) * f (cos θ)‖ ≤ exp (-b) ^ n.natAbs * M * (2 * π) := by
  obtain ⟨F, a, c, h⟩ := h
  --> F : ℂ → ℂ;  a : ∀ (θ : ℝ), F ↑θ = f (cos θ);  c : ∀ (θ : ℂ), F (θ + 2 * ↑π) = F θ
  --> h : ∀ (θ : ℂ), |θ.im| ≤ b → DifferentiableAt ℂ F θ ∧ ‖F θ‖ ≤ M
  obtain ⟨y, y1, y2⟩ : ∃ y, |y| ≤ b ∧ n * y = |(n : ℝ)| * -b := ⟨if 0 ≤ (n : ℝ) then -b else b, by clear * - hb; split_ifs with h; /-> h : 0 ≤ ↑n  ⊢ |(-b)| ≤ b ∧ ↑n * -b = |↑n| * -b -/ exacts [by simp [abs_of_nonneg, h, hb.le], by simp [abs_of_pos hb, abs_of_neg (not_le.1 h)]]⟩
  let G (z : ℂ) := .exp (-(n * z * .I)) * F z
  have p (z) : G (2 * π + z) = G z := by
    simp only [G, add_comm _ z, c]; congr 1
    --> ⊢ Complex.exp (-(↑n * (z + 2 * ↑π) * Complex.I)) = Complex.exp (-(↑n * z * Complex.I))
    exact Complex.exp_eq_exp_iff_exists_int.2 ⟨-n, by simp; /-> ⊢ -(↑n * (z + 2 * ↑π) * Complex.I) = -(↑n * z * Complex.I) + -(↑n * (2 * ↑π * Complex.I)) -/ ring⟩
  have := Complex.integral_boundary_rect_eq_zero_of_differentiableOn G 0 ⟨2 * π, y⟩ fun z hz => by
    --> z : ℂ
    --> hz : z ∈ Set.uIcc (Complex.re 0) { re := 2 * π, im := y }.re ×ℂ Set.uIcc (Complex.im 0) { re := 2 * π, im := y }.im
    --> ⊢ DifferentiableWithinAt ℂ G (Set.uIcc (Complex.re 0) { re := 2 * π, im := y }.re ×ℂ Set.uIcc (Complex.im 0) { re := 2 * π, im := y }.im) z
    have := (h z (by have := Set.abs_sub_left_of_mem_uIcc hz.2; simp at this; linarith)).1
    --> this : DifferentiableAt ℂ F z
    apply DifferentiableAt.differentiableWithinAt; /-> ⊢ DifferentiableAt ℂ G z -/ fun_prop
  simp [p, sub_eq_zero] at this
  --> this : ∫ (x : ℝ) in 0..2 * π, G ↑x = ∫ (x : ℝ) in 0..2 * π, G (↑x + ↑y * Complex.I)
  trans ‖∫ x in 0..2 * π, G x‖
  --> ⊢ ‖∫ (θ : ℝ) in 0..2 * π, ex (-(↑n * θ)) * f (cos θ)‖ ≤ ‖∫ (x : ℝ) in 0..2 * π, G ↑x‖
  · simp [G, a, ex]
  --> ⊢ ‖∫ (x : ℝ) in 0..2 * π, G ↑x‖ ≤ rexp (-b) ^ n.natAbs * M * (2 * π)
  grw [this, intervalIntegral.norm_integral_le_of_norm_le_const (C := exp (-b) ^ n.natAbs * M), sub_zero, abs_of_pos two_pi_pos]
  --> ⊢ ∀ x ∈ Set.uIoc 0 (2 * π), ‖G (↑x + ↑y * Complex.I)‖ ≤ rexp (-b) ^ n.natAbs * M
  intro x _
  --> x : ℝ;  a✝ : x ∈ Set.uIoc 0 (2 * π)
  grw [norm_mul, (h _ (by simpa)).2]; /-> ⊢ ‖Complex.exp (-(↑n * (↑x + ↑y * Complex.I) * Complex.I))‖ * M ≤ rexp (-b) ^ n.natAbs * M -/ simp [Complex.norm_exp, y2, ← exp_nat_mul]

variable {f g h : ℝ → ℝ}
lemma RA.const {c} (h : |c| ≤ M) : RA b (fun _ => c) M := (Ana.const c).mono (by simpa)
lemma RA.pos {c} (h : 0 ≤ c) : RA b (fun _ => c) c := const (by grind)
lemma RA.add (h : RA b f M) (k : RA b g N) : RA b (fun x => f x + g x) (M + N) := by simpa [RA] using Ana.add h k
lemma RA.mul (h : RA b f M) (k : RA b g N) : RA b (fun x => f x * g x) (M * N) := by simpa [RA] using Ana.mul h k
lemma RA.sub (h : RA b f M) (k : RA b g N) : RA b (fun x => f x - g x) (M + N) := by
  simpa [sub_eq_add_neg] using h.add (k.mul (const (c := -1) le_rfl))
lemma RA.pow (h : RA b f M) (n : ℕ) : RA b (fun x => f x ^ n) (M ^ n) := by simpa [RA] using Ana.pow h n
lemma RA.div (h : RA b f M) {c} (k : 0 ≤ c) : RA b (fun x => f x / c) (M / c) := h.mul (pos (inv_nonneg.2 k))
lemma RA.sum {n} {f : ℕ → ℝ → ℝ} {M : ℕ → ℝ} (h : ∀ i < n, RA b (f i) (M i)) :
    RA b (fun x => ∑ i ∈ range n, f i x) (∑ i ∈ range n, M i) := by simpa [RA] using Ana.sum h
lemma RA.Tc (j) (h : exp b ≤ M) : RA b (Tc j) (M ^ j) := by
  refine ⟨fun θ => .cos (j * θ), by simp, by simp [mul_add, Complex.cos_add_nat_mul_two_pi], fun θ t => ⟨by fun_prop, ?_⟩⟩
  --> θ : ℂ;  t : |θ.im| ≤ b  ⊢ ‖(fun θ => Complex.cos (↑j * θ)) θ‖ ≤ M ^ j
  simp only [Complex.cos, norm_div]
  --> ⊢ ‖Complex.exp (↑j * θ * Complex.I) + Complex.exp (-(↑j * θ) * Complex.I)‖ / ‖2‖ ≤ M ^ j
  grw [norm_add_le, ← h]
  --> ⊢ (‖Complex.exp (↑j * θ * Complex.I)‖ + ‖Complex.exp (-(↑j * θ) * Complex.I)‖) / ‖2‖ ≤ rexp b ^ j
  simp [Complex.norm_exp, ← exp_nat_mul]
  --> ⊢ (rexp (-(↑j * θ.im)) + rexp (↑j * θ.im)) / 2 ≤ rexp (↑j * b)
  grw [← mul_neg, show -θ.im ≤ b by grind, le_of_abs_le t]; /-> ⊢ (rexp (↑j * b) + rexp (↑j * b)) / 2 ≤ rexp (↑j * b) -/ simp
lemma RA.cont (h : RA b f M) (hb : 0 < b) : Continuous fun θ => f (cos θ) := by
  obtain ⟨F, a, c, h⟩ := h
  --> F : ℂ → ℂ;  a : ∀ (θ : ℝ), F ↑θ = (fun x => ↑(f x)) (cos θ);  c : ∀ (θ : ℂ), F (θ + 2 * ↑π) = F θ
  --> h : ∀ (θ : ℂ), |θ.im| ≤ b → DifferentiableAt ℂ F θ ∧ ‖F θ‖ ≤ M
  have : Continuous fun θ : ℝ => F θ := continuous_iff_continuousAt.2 fun θ =>
    (h θ (by simpa using hb.le)).1.continuousAt.comp (by fun_prop)
  simpa [a] using Complex.continuous_re.comp' this
lemma RA.nonneg (h : RA b f M) (hb : 0 < b) : 0 ≤ M :=
  (norm_nonneg _).trans (h.choose_spec.2.2 0 (by simpa using hb.le)).2
notation "μI" => Measure.restrict volume (Set.Icc (-1 : ℝ) 1)
lemma aeI : ∀ᵐ x ∂μI, x ∈ 𝕀 := ae_restrict_mem (by simp)
lemma RA.int (h : RA b f M) (hb : 0 < b) : Integrable f μI :=
  ((h.cont hb).comp continuous_arccos).integrableOn_Icc.congr_fun (fun x h => by simp [cos_arccos h.1 h.2]) (by simp)

lemma RA.cheb (h : RA b f M) (hb : 0 < b) :
    ∃ c : ℕ → ℝ, (∀ k, |c k| ≤ 2 * M * exp (-b) ^ k) ∧ ∀ x ∈ 𝕀, HasSum (fun k => c k * Numerics.Tc k x) (f x) := by
  have := Fact.mk two_pi_pos
  --> this : Fact (0 < 2 * π)
  have p : (fun θ => (f (cos θ) : ℂ)).Periodic (2 * π) := by simp
  let F : C(AddCircle (2 * π), ℂ) := ⟨p.lift, continuous_coinduced_dom.2 (Complex.continuous_ofReal.comp (h.cont hb))⟩
  have e (θ : ℝ) : F θ = f (cos θ) := rfl
  have e2 (n) (θ : ℝ) : fourier n (θ : AddCircle (2 * π)) = ex (n * θ) := by
    rw [fourier_coe_apply, ex]; push_cast; /-> ⊢ Complex.exp (2 * ↑π * Complex.I * ↑n * ↑θ / (2 * ↑π)) = Complex.exp (↑n * ↑θ * Complex.I) -/ field_simp
  have B (n : ℤ) : ‖fourierCoeff F n‖ ≤ exp (-b) ^ n.natAbs * M := by
    simp only [fourierCoeff_eq_intervalIntegral _ _ 0, e, e2]
    --> ⊢ ‖(1 / (2 * π)) • ∫ (x : ℝ) in 0..0 + 2 * π, ex (↑(-n) * x) • ↑(f (cos x))‖ ≤ rexp (-b) ^ n.natAbs * M
    simp; grw [h.coef hb n, abs_of_pos pi_pos]; apply le_of_eq; /-> ⊢ π⁻¹ * 2⁻¹ * (rexp (-b) ^ n.natAbs * M * (2 * π)) = rexp (-b) ^ n.natAbs * M -/ field
  have G := (summable_geometric_of_lt_one (exp_pos (-b)).le (by simpa)).mul_right M
  --> G : Summable fun i => rexp (-b) ^ i * M
  have S (θ : ℝ) := Complex.hasSum_re (has_pointwise_sum_fourier_series_of_summable
    (.of_norm_bounded (.of_nat_of_neg (by simpa) (by simpa)) B) (θ : AddCircle (2 * π)))
  --> S : ∀ (θ : ℝ), HasSum (fun x => (fourierCoeff (⇑F) x • (fourier x) ↑θ).re) (F ↑θ).re
  simp only [e, e2] at S
  --> S : ∀ (θ : ℝ), HasSum (fun x => (fourierCoeff (⇑F) x • ex (↑x * θ)).re) (↑(f (cos θ))).re
  generalize fourierCoeff F = c at *
  --> c : ℤ → ℂ;  B : ∀ (n : ℤ), ‖c n‖ ≤ rexp (-b) ^ n.natAbs * M
  --> S : ∀ (θ : ℝ), HasSum (fun x => (c x • ex (↑x * θ)).re) (↑(f (cos θ))).re
  refine ⟨fun k => (c k).re + (c (-k)).re - if k = 0 then (c 0).re else 0, fun k => ?_, fun x hx => ?_⟩
  --> k : ℕ
  --> ⊢ |(fun k => (c ↑k).re + (c (-↑k)).re - if k = 0 then (c 0).re else 0) k| ≤ 2 * M * rexp (-b) ^ k
  · have a := (Complex.abs_re_le_norm _).trans (B k)
    --> a : |(c ↑k).re| ≤ rexp (-b) ^ (↑k).natAbs * M
    have b := (Complex.abs_re_le_norm _).trans (B (-k))
    --> h : RA b✝ f M;  hb : 0 < b✝;  G : Summable fun i => rexp (-b✝) ^ i * M
    --> B : ∀ (n : ℤ), ‖c n‖ ≤ rexp (-b✝) ^ n.natAbs * M;  a : |(c ↑k).re| ≤ rexp (-b✝) ^ (↑k).natAbs * M
    --> b : |(c (-↑k)).re| ≤ rexp (-b✝) ^ (-↑k).natAbs * M
    --> ⊢ |(fun k => (c ↑k).re + (c (-↑k)).re - if k = 0 then (c 0).re else 0) k| ≤ 2 * M * rexp (-b✝) ^ k
    simp at a b; clear * - a b; /-> a : |(c ↑k).re| ≤ rexp (-b✝) ^ k * M;  b : |(c (-↑k)).re| ≤ rexp (-b✝) ^ k * M -/ grind
  --> x : ℝ;  hx : x ∈ Set.Icc (-1) 1
  --> ⊢ HasSum (fun k => (fun k => (c ↑k).re + (c (-↑k)).re - if k = 0 then (c 0).re else 0) k * Numerics.Tc k x) (f x)
  · convert! (((S (arccos x)).add (S (-arccos x))).div_const 2).nat_add_neg.sub (hasSum_ite_eq 0 (c 0).re) using 1
    --> ⊢ … = fun b => ((c ↑b • ex (↑↑b * arccos x)).re + (c ↑b • ex (↑↑b * -arccos x)).re) / 2 + ((c (-↑b) • ex (↑(-↑b) * arccos x)).re + (c (-↑b) • ex (↑(-↑b) * -arccos x)).re) / 2 - if b = 0 then (c 0).re else 0
    · ext k; by_cases h : k = 0 <;> simp [h, Numerics.Tc]; /-> k : ℕ;  h : ¬k = 0  ⊢ ((c ↑k).re + (c (-↑k)).re) * cos (↑k * arccos x) = (c ↑k).re * cos (↑k * arccos x) + (c (-↑k)).re * cos (↑k * arccos x) -/ ring
    --> ⊢ f x = ((↑(f (cos (arccos x)))).re + (↑(f (cos (-arccos x)))).re) / 2 + ((c 0 • ex (↑0 * arccos x)).re + (c 0 • ex (↑0 * -arccos x)).re) / 2 - (c 0).re
    · simp [cos_arccos hx.1 hx.2]

lemma err_le {c l : ℕ → ℝ} {s C N} (hb : 0 < b) (hc : ∀ k, |c k| ≤ 2 * M * exp (-b) ^ k) (h1 : ∀ k, |l k| ≤ C)
    (h2 : ∀ k < N, |l k| ≤ 1e-33) (h : HasSum (fun k => c k * l k) s) : |s| ≤ M * err C b N := by
  have G := hasSum_geometric_of_lt_one (exp_pos (-b)).le (by simpa)
  --> G : HasSum (fun n => rexp (-b) ^ n) (1 - rexp (-b))⁻¹
  have H : HasSum (fun k => if k < N then 0 else exp (-b) ^ k) ((1 - exp (-b))⁻¹ * exp (-b) ^ N) := by
    rw [← hasSum_nat_add_iff' N, sum_eq_zero (by grind)]; /-> ⊢ HasSum (fun n => if n + N < N then 0 else rexp (-b) ^ (n + N)) ((1 - rexp (-b))⁻¹ * rexp (-b) ^ N - 0) -/ simpa [pow_add] using G.mul_right _
  refine (h.norm_le_of_bounded (((G.mul_left 1e-33).add (H.mul_left C)).mul_left (2 * M)) fun k => ?_).trans_eq (by unfold err; /-> ⊢ 2 * M * (1e-33 * (1 - rexp (-b))⁻¹ + C * ((1 - rexp (-b))⁻¹ * rexp (-b) ^ N)) = M * (2 * (1e-33 + C * rexp (-b) ^ N) / (1 - rexp (-b))) -/ ring)
  --> k : ℕ  ⊢ ‖c k * l k‖ ≤ 2 * M * (1e-33 * rexp (-b) ^ k + C * if k < N then 0 else rexp (-b) ^ k)
  split_ifs with h
  --> h : k < N  ⊢ ‖c k * l k‖ ≤ 2 * M * (1e-33 * rexp (-b) ^ k + C * 0)
  · exact (abs_mul_le (hc k) (h2 k h)).trans_eq (by ring)
  --> h : ¬k < N  ⊢ ‖c k * l k‖ ≤ 2 * M * (1e-33 * rexp (-b) ^ k + C * rexp (-b) ^ k)
  · exact (abs_mul_le (d := C + 1e-33) (hc k) (by grind)).trans_eq (by ring)

lemma int_Tc (k) : ∫ x in 𝕀, Tc k x = if k % 2 = 0 then 2 / (1 - (k : ℝ) ^ 2) else 0 := by
  have := intervalIntegral.integral_comp_mul_deriv (a := π) (b := 0) (fun x _ => hasDerivAt_cos x) (by fun_prop) (Tc_cont k)
  --> this : ∫ (x : ℝ) in π..0, (Tc k ∘ cos) x * -sin x = ∫ (x : ℝ) in cos π..cos 0, Tc k x
  rw [cos_pi, cos_zero] at this
  --> this : ∫ (x : ℝ) in π..0, (Tc k ∘ cos) x * -sin x = ∫ (x : ℝ) in -1..1, Tc k x
  rw [integral_Icc_eq_integral_Ioc, ← intervalIntegral.integral_of_le (by simp), ← this]
  --> ⊢ ∫ (x : ℝ) in π..0, (Tc k ∘ cos) x * -sin x = if k % 2 = 0 then 2 / (1 - ↑k ^ 2) else 0
  by_cases h : k = 1
  --> h : k = 1
  · simp [h, mul_comm (cos _), integral_sin_mul_cos₁]
  --> h : ¬k = 1
  have : (1 - k ^ 2 : ℝ) ≠ 0 := by rw [sub_ne_zero, ne_comm]; norm_cast; /-> ⊢ ¬k ^ 2 = 1 -/ simpa
  rw [intervalIntegral.integral_deriv_eq_sub' (fun x => (cos (k * x) * cos x + k * sin (k * x) * sin x) / (1 - k ^ 2))
    (by ext; simp (disch := fun_prop); field) (by fun_prop) (by fun_prop)]
  --> ⊢ (cos (↑k * 0) * cos 0 + ↑k * sin (↑k * 0) * sin 0) / (1 - ↑k ^ 2) - (cos (↑k * π) * cos π + ↑k * sin (↑k * π) * sin π) / (1 - ↑k ^ 2) = …
  simp [cos_nat_mul_pi, neg_one_pow_eq_ite]; /-> ⊢ (1 - ↑k ^ 2)⁻¹ - (-if Even k then 1 else -1) / (1 - ↑k ^ 2) = if k % 2 = 0 then 2 / (1 - ↑k ^ 2) else 0 -/ grind

def Qr (r : ℕ) (h : ℕ → ℝ) := ∑ a ∈ range (rn r), wq (ro r + a) * h (ro r + a)
lemma wq_nonneg (a) : 0 ≤ wq a := abs_nonneg _
lemma xq_mem (a) : xq a ∈ 𝕀 := cos_mem_Icc _
lemma Tn_eq (a j) : Tn a j = Tc j (xq a) := by simp [Tn, xq]
lemma Qr_neg (r h) : Qr r (fun a => -h a) = -Qr r h := by simp [Qr]
lemma cis_add (k : ℕ) (t : ℝ) : cos (k * t) = cis (↑(k % 32) * t) 0 * cis (↑(32 * (k / 32)) * t) 0 - cis (↑(k % 32) * t) 1 * cis (↑(32 * (k / 32)) * t) 1 ∧
    sin (k * t) = cis (↑(k % 32) * t) 1 * cis (↑(32 * (k / 32)) * t) 0 + cis (↑(k % 32) * t) 0 * cis (↑(32 * (k / 32)) * t) 1 := by
  simp only [cis, if_true, one_ne_zero, if_false, ← cos_add, ← sin_add, ← add_mul, ← Nat.cast_add, Nat.mod_add_div, and_self]
variable [HF] {r s : ℕ} {c d : ℝ}
lemma fRule (r) (hr : r < NR) : ∑ a ∈ range (rn r), wq (ro r + a) ≤ 2.01 ∧
    ∀ k < 2 * rn r, |(if k % 2 = 0 then 2 / (1 - (k : ℝ) ^ 2) else 0) - Qr r (Tn · k)| ≤ 1e-33 := by
  refine (fRok r hr).imp_right fun h k hk => (@of_ite_one _ (_) h k hk).trans_eq' ?_
  --> h : rok r = 1;  k : ℕ;  hk : k < 2 * rn r
  --> ⊢ |… - ∑ a ∈ range (rn r), ((fun k a c => wq (ro r + a) * cis (↑k * th (ro r + a)) c) (k % 32) a 0 * (fun k a c => cis (↑(32 * k) * th (ro r + a)) c) (k / 32) a 0 - (fun k a c => wq (ro r + a) * cis (↑k * th (ro r + a)) c) (k % 32) a 1 * (fun k a c => cis (↑(32 * k) * th (ro r + a)) c) (k / 32) a 1)| = |(if k % 2 = 0 then 2 / (1 - ↑k ^ 2) else 0) - Qr r fun x => Tn x k|
  congr 2; scongr a ha; dsimp only; rw [Tn, (cis_add k _).1]; /-> a : ℕ;  ha : a ∈ range (rn r)  ⊢ wq (ro r + a) * cis (↑(k % 32) * th (ro r + a)) 0 * cis (↑(32 * (k / 32)) * th (ro r + a)) 0 - wq (ro r + a) * cis (↑(k % 32) * th (ro r + a)) 1 * cis (↑(32 * (k / 32)) * th (ro r + a)) 1 = wq (ro r + a) * (cis (↑(k % 32) * th (ro r + a)) 0 * cis (↑(32 * (k / 32)) * th (ro r + a)) 0 - cis (↑(k % 32) * th (ro r + a)) 1 * cis (↑(32 * (k / 32)) * th (ro r + a)) 1) -/ ring
lemma Qr_le {g h : ℕ → ℝ} (hr : r < NR) (hd : 0 ≤ d) (H : ∀ a, g a ≤ h a + d) : Qr r g ≤ Qr r h + 2.01 * d := by
  grw [← (fRule r hr).1, Qr, Qr, sum_mul, ← sum_add_distrib]
  --> ⊢ ∑ a ∈ range (rn r), wq (ro r + a) * g (ro r + a) ≤ ∑ x ∈ range (rn r), (wq (ro r + x) * h (ro r + x) + wq (ro r + x) * d)
  gcongr with a; grw [H, mul_add]; /-> a : ℕ;  a✝ : a ∈ range (rn r)  ⊢ 0 ≤ wq (ro r + a) -/ apply wq_nonneg

lemma RA.quad (h : RA b f M) (hb : 0 < b) (hr : r < NR) :
    |(∫ x in 𝕀, f x) - Qr r fun a => f (xq a)| ≤ M * err 6 b (2 * rn r) := by
  obtain ⟨c, hc, S⟩ := h.cheb hb
  --> c : ℕ → ℝ;  hc : ∀ (k : ℕ), |c k| ≤ 2 * M * rexp (-b) ^ k
  --> S : ∀ x ∈ Set.Icc (-1) 1, HasSum (fun k => c k * Numerics.Tc k x) (f x)
  obtain ⟨w, R⟩ := fRule r hr
  --> w : ∑ a ∈ range (rn r), wq (ro r + a) ≤ 2.01
  --> R : ∀ k < 2 * rn r, |(if k % 2 = 0 then 2 / (1 - ↑k ^ 2) else 0) - Qr r fun x => Tn x k| ≤ 1e-33
  refine err_le (l := fun k => (∫ x in 𝕀, Numerics.Tc k x) - Qr r (Tn · k)) hb hc (fun k => ?_) (fun k hk => ?_) ?_
  --> k : ℕ  ⊢ |(∫ (x : ℝ) in Set.Icc (-1) 1, Numerics.Tc k x) - Qr r fun x => Tn x k| ≤ 6
  · have a := norm_integral_le_of_norm_le_const (G := ℝ) (ae_of_all μI (Tc_le k))
    --> a : ‖∫ (x : ℝ) in Set.Icc (-1) 1, Numerics.Tc k x‖ ≤ 1 * (volume.restrict (Set.Icc (-1) 1)).real Set.univ
    have b : |Qr r (Tn · k)| ≤ _ := abs_sum_le fun a _ => abs_mul_le (abs_of_nonneg (wq_nonneg _)).le (abs_cos_le_one _)
    --> h : RA b✝ f M;  hb : 0 < b✝;  hc : ∀ (k : ℕ), |c k| ≤ 2 * M * rexp (-b✝) ^ k
    --> b : |Qr r fun x => Tn x k| ≤ ∑ i ∈ range (rn r), wq (ro r + i) * 1
    simp at a b; grw [abs_sub]; /-> a : |∫ (x : ℝ) in Set.Icc (-1) 1, Numerics.Tc k x| ≤ 1 + 1;  b : |Qr r fun x => Tn x k| ≤ ∑ i ∈ range (rn r), wq (ro r + i)  ⊢ |∫ (x : ℝ) in Set.Icc (-1) 1, Numerics.Tc k x| + |Qr r fun x => Tn x k| ≤ 6 -/ linarith
  --> k : ℕ;  hk : k < 2 * rn r
  --> ⊢ |(∫ (x : ℝ) in Set.Icc (-1) 1, Numerics.Tc k x) - Qr r fun x => Tn x k| ≤ 1e-33
  · rw [int_Tc]; /-> ⊢ |(if k % 2 = 0 then 2 / (1 - ↑k ^ 2) else 0) - Qr r fun x => Tn x k| ≤ 1e-33 -/ exact R k hk
  --> ⊢ HasSum (fun k => c k * ((∫ (x : ℝ) in Set.Icc (-1) 1, Numerics.Tc k x) - Qr r fun x => Tn x k)) ((∫ (x : ℝ) in Set.Icc (-1) 1, f x) - Qr r fun a => f (xq a))
  · convert! (hasSum_integral_of_dominated_convergence (fun k _ => 2 * M * exp (-b) ^ k * 1) (by fun_prop)
      (fun k => ae_of_all _ fun x => by exact abs_mul_le (hc k) (Tc_le k x))
      (ae_of_all _ fun _ => ((summable_geometric_of_lt_one (exp_pos (-b)).le (by simpa)).mul_left _).mul_right _)
      (by simp) (aeI.mono S)).sub (hasSum_sum (s := range (rn r)) fun a _ => (S _ (xq_mem (ro r + a))).mul_left (wq (ro r + a))) using 1
    --> ⊢ … = fun b => (∫ (a : ℝ) in Set.Icc (-1) 1, c b * Numerics.Tc b a) - ∑ i ∈ range (rn r), wq (ro r + i) * (c b * Numerics.Tc b (xq (ro r + i)))
    simp [integral_const_mul, mul_sub, Qr, mul_sum, Tn_eq, mul_left_comm]

lemma RA.upper {h : ℕ → ℝ} (A : RA b g M) (hb : 0 < b) (hr : r < NR) (hf : Integrable f μI) (hd : 0 ≤ d)
    (H : ∀ x ∈ 𝕀, f x ≤ g x + c) (K : ∀ a, g (xq a) ≤ h a + d) :
    ∫ x in 𝕀, f x ≤ Qr r h + (2 * c + 2.01 * d + M * err 6 b (2 * rn r)) := by
  grw [integral_mono_ae hf ((A.int hb).add (integrable_const c)) (aeI.mono H)]
  --> ⊢ ∫ (x : ℝ) in Set.Icc (-1) 1, (g + fun x => c) x ≤ Qr r h + (2 * c + 2.01 * d + M * err 6 b (2 * rn r))
  simp [integral_add (A.int hb)]
  --> ⊢ (∫ (a : ℝ) in Set.Icc (-1) 1, g a) + (1 + 1) * c ≤ Qr r h + (2 * c + 2.01 * d + M * err 6 b (2 * rn r))
  linarith [le_of_abs_le (A.quad hb hr), Qr_le hr hd K]

lemma quad2 {f g : ℝ → ℝ → ℝ} {h : ℕ → ℕ → ℝ} {e} (A : ∀ z ∈ 𝕀, RA b (g · z) M) (B : ∀ x ∈ 𝕀, RA e (g x) N)
    (hb : 0 < b) (he : 0 < e) (hr : r < NR) (hs : s < NR) (hf : Integrable (fun p : ℝ × ℝ => f p.1 p.2) (.prod μI μI))
    (hd : 0 ≤ d) (H : ∀ x ∈ 𝕀, ∀ z ∈ 𝕀, f x z ≤ g x z + c) (K : ∀ a b, g (xq a) (xq b) ≤ h a b + d) :
    ∫ p, f p.1 p.2 ∂.prod μI μI ≤ Qr s (fun b => Qr r (h · b)) +
      (4 * c + 4.05 * d + 2.01 * (M * err 6 b (2 * rn r) + N * err 6 e (2 * rn s))) := by
  have G : RA e (fun z => Qr r fun a => g (xq a) z) (2.01 * N) := by
    refine (RA.sum fun a _ => (RA.pos (wq_nonneg _)).mul (B _ (xq_mem _))).mono ?_
    --> ⊢ ∑ i ∈ range (rn r), wq (ro r + i) * N ≤ 2.01 * N
    have := (B 0 (by simp)).nonneg he
    --> this : 0 ≤ N
    grw [← sum_mul, (fRule r hr).1]
  have i := (G.int he).add (integrable_const (2 * c + 2.01 * 0 + M * err 6 b (2 * rn r)))
  --> i : Integrable ((fun z => Qr r fun a => g (xq a) z) + fun x => 2 * c + 2.01 * 0 + M * err 6 b (2 * rn r)) (volume.restrict (Set.Icc (-1) 1))
  grw [integral_prod_symm _ hf, integral_mono_ae hf.integral_prod_right i, G.upper he hs i (by positivity) (fun _ _ => le_rfl) fun b => Qr_le hr hd (K · b)]
  --> ⊢ (Qr s fun b => Qr r fun x => h x b) + (2 * (2 * c + 2.01 * 0 + M * err 6 b (2 * rn r)) + 2.01 * (2.01 * d) + 2.01 * N * err 6 e (2 * rn s)) ≤ …
  · linarith [(abs_nonneg _).trans ((A 0 (by simp)).quad hb hr)]
  --> ⊢ (fun y => ∫ (x : ℝ) in Set.Icc (-1) 1, f (x, y).1 (x, y).2) ≤ᵐ[volume.restrict (Set.Icc (-1) 1)] (fun z => Qr r fun a => g (xq a) z) + fun x => 2 * c + 2.01 * 0 + M * err 6 b (2 * rn r)
  filter_upwards [aeI, hf.prod_left_ae] with z hz i
  --> z : ℝ;  hz : z ∈ Set.Icc (-1) 1;  i : Integrable (fun x => f x z) (volume.restrict (Set.Icc (-1) 1))
  --> ⊢ ∫ (x : ℝ) in Set.Icc (-1) 1, f x z ≤ ((fun z => Qr r fun a => g (xq a) z) + …) z
  exact (A z hz).upper hb hr i le_rfl (H · · z hz) (by simp)

lemma RA.interp (h : RA b f M) (hb : 0 < b) {x} (hx : x ∈ 𝕀) :
    |f x - ∑ j ∈ range 10, Numerics.Tc j x * ∑ m ∈ range 10, ic j m * f (ci 1 m)| ≤ M * err 20 b 10 := by
  obtain ⟨c, hc, S⟩ := h.cheb hb
  --> c : ℕ → ℝ;  hc : ∀ (k : ℕ), |c k| ≤ 2 * M * rexp (-b) ^ k
  --> S : ∀ x ∈ Set.Icc (-1) 1, HasSum (fun k => c k * Numerics.Tc k x) (f x)
  refine err_le (l := fun k => Numerics.Tc k x - ∑ j ∈ range 10, Numerics.Tc j x * ∑ m ∈ range 10, ic j m * ci k m) hb hc (fun k => ?_) (fun k hk => ?_) ?_
  --> k : ℕ  ⊢ |Numerics.Tc k x - ∑ j ∈ range 10, Numerics.Tc j x * ∑ m ∈ range 10, ic j m * ci k m| ≤ 20
  · grw [abs_sub, Tc_le, abs_sum_le fun j _ => Tc_mul (abs_sum_le fun m _ => abs_mul_le (b := ci k m) le_rfl (abs_cos_le_one _))]
    --> ⊢ 1 + ∑ i ∈ range 10, ∑ i_1 ∈ range 10, |ic i i_1| * 1 ≤ 20
    simp; /-> ⊢ 1 + ∑ i ∈ range 10, ∑ i_1 ∈ range 10, |ic i i_1| ≤ 20 -/ linarith [fInt.2]
  --> k : ℕ;  hk : k < 10
  --> ⊢ |Numerics.Tc k x - ∑ j ∈ range 10, Numerics.Tc j x * ∑ m ∈ range 10, ic j m * ci k m| ≤ 1e-33
  · refine le_trans (le_trans ?_ (abs_sum_le fun j _ => Tc_mul (j := j) (x := x) le_rfl)) (fInt.1 k hk)
    --> ⊢ … ≤ |∑ i ∈ range 10, Numerics.Tc i x * (↑(if i = k then 1 else 0) - ∑ m ∈ range 10, ic i m * ci k m)|
    simp [mul_sub, hk]
  --> ⊢ HasSum (fun k => c k * (Numerics.Tc k x - ∑ j ∈ range 10, Numerics.Tc j x * ∑ m ∈ range 10, ic j m * ci k m)) (f x - …)
  · convert! (S x hx).sub (hasSum_sum (s := range 10) fun j _ => (hasSum_sum (s := range 10) fun m _ => (S (ci 1 m) (cos_mem_Icc _)).mul_left (ic j m)).mul_left (Numerics.Tc j x)) using 1
    --> ⊢ … = fun b => c b * Numerics.Tc b x - ∑ i ∈ range 10, Numerics.Tc i x * ∑ i_1 ∈ range 10, ic i i_1 * (c b * Numerics.Tc b (ci 1 i_1))
    simp [mul_sub, mul_sum, ci, mul_left_comm]

lemma Ana.interp {f} (h : Ana b f M) (hb : 0 < b) {x} (hx : x ∈ 𝕀) :
    ‖f x - ∑ j ∈ range 10, Tc j x * ∑ m ∈ range 10, ic j m * f (ci 1 m)‖ ≤ M * err 20 b 10 := by
  obtain ⟨c, a, e⟩ := Complex.exists_norm_eq_mul_self (f x - ∑ j ∈ range 10, Tc j x * ∑ m ∈ range 10, ic j m * f (ci 1 m))
  --> c : ℂ;  a : ‖c‖ = 1
  --> e : ↑‖f x - ∑ j ∈ range 10, ↑(Tc j x) * ∑ m ∈ range 10, ↑(ic j m) * f (ci 1 m)‖ = c * (f x - ∑ j ∈ range 10, ↑(Tc j x) * ∑ m ∈ range 10, ↑(ic j m) * f (ci 1 m))
  convert! le_of_abs_le (((const c).mul h).re.interp hb hx) using 1
  --> ⊢ … = (c * f x).re - ∑ j ∈ range 10, Tc j x * ∑ m ∈ range 10, ic j m * (c * f (ci 1 m)).re
  · simpa [-Complex.mul_re, Complex.re_ofReal_mul, mul_sub, mul_sum, mul_left_comm c] using congr(($e).re)
  --> ⊢ M * err 20 b 10 = ‖c‖ * M * err 20 b 10
  · simp [a]

end
end Numerics
end

section -- A.Spec

namespace Numerics
noncomputable section
open Finset hiding Icc Ico Ioo Ioc Ici Ioi Iic Iio mem_Icc mem_Ico mem_Ioo mem_Ioc mem_Ioi mem_Ici
set_option autoImplicit false
set_option maxHeartbeats 400000
open Real Filter MeasureTheory Topology
@[simps] def cx (f : ℕ → ℝ) : ℂ := ⟨f 0, f 1⟩
lemma cx_le (f) : ‖cx f‖ ≤ |f 0| + |f 1| := Complex.norm_le_abs_re_add_abs_im _
def an (k : ℕ) := 2 * π * k / 98304
def ζ (n : ℕ) := ex (an n)
@[simp] lemma ζ_zero : ζ 0 = 1 := by simp [ζ, an]
lemma an_mul (a b) : an (a * b) = an b * a := by simp [an]; /-> ⊢ 2 * π * (↑a * ↑b) / 98304 = 2 * π * ↑b / 98304 * ↑a -/ ring
lemma ζ_mul (a b) : ζ a * ζ b = ζ (a + b) := by simp [ζ, ex_mul, an]; /-> ⊢ ex (2 * π * ↑a / 98304 + 2 * π * ↑b / 98304) = ex (2 * π * (↑a + ↑b) / 98304) -/ ring_nf
lemma ζ_congr {a b} (h : a ≡ b [MOD 98304]) : ζ a = ζ b := by
  obtain ⟨c, h⟩ := h.symm.dvd
  --> c : ℤ;  h : ↑a - ↑b = ↑98304 * c
  exact Complex.exp_eq_exp_iff_exists_int.2 ⟨c, by have := congr(($h : ℂ)); simp [an] at this ⊢; /-> this : ↑a - ↑b = 98304 * ↑c  ⊢ 2 * ↑π * ↑a / 98304 * Complex.I = 2 * ↑π * ↑b / 98304 * Complex.I + ↑c * (2 * ↑π * Complex.I) -/ grind⟩
lemma ζ_neg {a} (b) (h : (a + b) % 98304 = 0) : ζ a = ex (-an b) := by
  simpa [ζ, ex_mul, show an 0 = 0 by simp [an]] using congr($((ζ_mul a b).trans (ζ_congr (b := 0) h)) * ex (-an b))
@[simp] lemma tw_eq (n) : tw (n % 98304) 0 0 = (ζ n).re ∧ tw (n % 98304) 1 1 = (ζ n).re ∧
    tw (n % 98304) 1 0 = (ζ n).im ∧ tw (n % 98304) 0 1 = -(ζ n).im := by
  rw [← ζ_congr (Nat.mod_modEq n _)]; /-> ⊢ tw (n % 98304) 0 0 = (ζ (n % 98304)).re ∧ tw (n % 98304) 1 1 = (ζ (n % 98304)).re ∧ tw (n % 98304) 1 0 = (ζ (n % 98304)).im ∧ tw (n % 98304) 0 1 = -(ζ (n % 98304)).im -/ simp [tw, ζ, an]
lemma sum_range_mul {M} [AddCommMonoid M] (f : ℕ → M) (m R) :
    ∑ i ∈ range (m * R), f i = ∑ n ∈ range m, ∑ r ∈ range R, f (n * R + r) := by
  induction m <;> simp [add_mul, sum_range_add, *]

lemma t6_eq (n c e) : t6 (n % 6144) c e = tw (16 * n % 98304) c e := by rw [t6, ← Nat.mul_mod_mul_left]
lemma tw_mul (n) (f : ℕ → ℝ) : cx (fun c => tw (n % 98304) c 0 * f 0 + tw (n % 98304) c 1 * f 1) = ζ n * cx f := by
  apply Complex.ext <;> simp <;> ring
lemma cx_sum (n) (f : ℕ → ℕ → ℝ) : cx (fun c => ∑ r ∈ range n, f r c) = ∑ r ∈ range n, cx (f r) := by apply Complex.ext <;> simp
lemma cx_smul (a) (f : ℕ → ℝ) : cx (fun c => a * f c) = a * cx f := by apply Complex.ext <;> simp
@[simp] lemma ζ_norm (n) : ‖ζ n‖ = 1 := ex_norm _

def dft (d m : ℕ) (x : ℕ → ℂ) (s k : ℕ) := ∑ n ∈ range m, ζ (16 * (d * n * k)) * x (s + d * n)
lemma dft_step {d R P m x s k} (e : d * R * P = 6144) :
    dft d (m * R) x s k = ∑ r ∈ range R, ζ (16 * (d * r * k)) * dft (d * R) m x (s + d * r) (k % P) := by
  rw [dft, sum_range_mul, sum_comm]; scongr r hr
  --> r : ℕ;  hr : r ∈ range R
  --> ⊢ ∑ x_1 ∈ range m, ζ (16 * (d * (x_1 * R + r) * k)) * x (s + d * (x_1 * R + r)) = …
  rw [dft, mul_sum]; scongr n hn
  --> n : ℕ;  hn : n ∈ range m
  --> ⊢ ζ (16 * (d * (n * R + r) * k)) * x (s + d * (n * R + r)) = ζ (16 * (d * r * k)) * (ζ (16 * (d * R * n * (k % P))) * x (s + d * r + d * R * n))
  rw [← mul_assoc (ζ _), ζ_mul]; congr 1
  --> ⊢ ζ (16 * (d * (n * R + r) * k)) = ζ (16 * (d * r * k) + 16 * (d * R * n * (k % P)))
  · refine (ζ_congr ?_).symm
    --> ⊢ 16 * (d * r * k) + 16 * (d * R * n * (k % P)) ≡ 16 * (d * (n * R + r) * k) [MOD 98304]
    convert (((Nat.mod_modEq k P).mul_left' (16 * (d * R))).mul_left n).add_left (16 * (d * r * k)) using 1 <;> linarith
  --> ⊢ x (s + d * (n * R + r)) = x (s + d * r + d * R * n)
  · congr 1; /-> ⊢ s + d * (n * R + r) = s + d * r + d * R * n -/ ring
def Stg (d m : ℕ) (x : ℕ → ℂ) (f : ℕ → ℕ → ℕ → ℝ) := ∀ s k, cx (f s k) = dft d m x s k
lemma Stg.step {D m x f} (h : Stg D m x f) (g : ℕ → ℕ → ℕ → ℝ) (d R P)
    (H : g = fun s k c => ∑ r ∈ range R, (t6 (d * r * k % 6144) c 0 * f (s + d * r) (k % P) 0 + t6 (d * r * k % 6144) c 1 * f (s + d * r) (k % P) 1))
    (e : d * R = D ∧ d * R * P = 6144 := by decide) : Stg d (m * R) x g := fun s k => by
  --> ⊢ cx (g s k) = dft d (m * R) x s k
  simp only [H, cx_sum, t6_eq, tw_mul, dft_step e.2, e.1, h _ _]

def wl (i j : ℕ) := lat 1 2048 (wt i j)
def nv (i j : ℕ) := wl i j * box ^ 24
def nx (i : ℕ) (x : ℝ) := ∑ j ∈ range 6, Tc j x • nv i j
def lv (l i : ℕ) (x : ℝ) := ∑ j ∈ range (nlo (lix l + 1)), cf l j • nx i x ^ j
variable {i j k l e a : ℕ} {x t b ρ s T : ℝ}
lemma ft_wl (ξ) : ft ξ (wl i j) = ∑ n ∈ range 2048, wt i j n * ex (-(ξ * n)) := by
  simp [wl, lat, dl_pow, ft_dl]
lemma wh_eq (hj : j < 6) : cx (wh i j k) = ft (an (16 * k)) (wl i j) := by
  have (k : ℕ) : cx (fz i j k) = ∑ n ∈ range 2048, ζ (n * (16 * k)) * cx fun c => wt i (2 * (j / 2) + c) n := by
    have : Stg 2048 1 (fun n => cx fun c => wt i (2 * (j / 2) + c) n) (fa0 (3 * i + j / 2)) := fun s k => by
      --> s : ℕ
      --> ⊢ cx (fa0 (3 * i + j / 2) s k) = dft 2048 1 (fun n => cx fun c => wt i (2 * (j / 2) + c) n) s k
      simp [dft, cx, fa0, show (3 * i + j / 2) / 3 = i ∧ j / 2 % 3 = j / 2 by omega]
    have := this.step (fa1 _) 512 4 3 rfl
    --> this : Stg 512 (1 * 4) (fun n => cx fun c => wt i (2 * (j / 2) + c) n) (fa1 (3 * i + j / 2))
    have := this.step (fa2 _) 128 4 12 rfl
    --> this : Stg 128 (1 * 4 * 4) (fun n => cx fun c => wt i (2 * (j / 2) + c) n) (fa2 (3 * i + j / 2))
    have := this.step (fa3 _) 32 4 48 rfl
    --> this : Stg 32 (1 * 4 * 4 * 4) (fun n => cx fun c => wt i (2 * (j / 2) + c) n) (fa3 (3 * i + j / 2))
    have := this.step (fa4 _) 8 4 192 rfl
    --> this : Stg 8 (1 * 4 * 4 * 4 * 4) (fun n => cx fun c => wt i (2 * (j / 2) + c) n) (fa4 (3 * i + j / 2))
    have := this.step (fa5 _) 2 4 768 rfl
    --> this : Stg 2 (1 * 4 * 4 * 4 * 4 * 4) (fun n => cx fun c => wt i (2 * (j / 2) + c) n) (fa5 (3 * i + j / 2))
    have := this.step (fa6 _) 1 2 3072 rfl
    --> this : Stg 1 (1 * 4 * 4 * 4 * 4 * 4 * 2) (fun n => cx fun c => wt i (2 * (j / 2) + c) n) (fa6 (3 * i + j / 2))
    refine (this _ _).trans (sum_congr rfl fun n _ => ?_)
    --> n : ℕ;  x✝ : n ∈ range 2048
    --> ⊢ ζ (16 * (1 * n * (k % 6144))) * (fun n => …) (0 + 1 * n) = ζ (n * (16 * k)) * cx fun c => wt i (2 * (j / 2) + c) n
    rw [one_mul, zero_add, mul_left_comm, ζ_congr (((Nat.mod_modEq k 6144).mul_left' 16).mul_left _)]
  have z (n : ℕ) := ζ_neg (a := n * (16 * (6143 * k))) (n * (16 * k)) (by simp only [mul_left_comm n]; /-> n : ℕ  ⊢ (16 * (6143 * (n * k)) + 16 * (n * k)) % 98304 = 0 -/ omega)
  --> z : ∀ (n : ℕ), ζ (n * (16 * (6143 * k))) = ex (-an (n * (16 * k)))
  simp [Complex.ext_iff, -sum_sub_distrib] at this
  --> this : ∀ (k : ℕ), fz i j k 0 = ∑ i_1 ∈ range 2048, ((ζ (i_1 * (16 * k))).re * wt i (2 * (j / 2)) i_1 - (ζ (i_1 * (16 * k))).im * wt i (2 * (j / 2) + 1) i_1) ∧ fz i j k 1 = ∑ i_1 ∈ range 2048, ((ζ (i_1 * (16 * k))).re * wt i (2 * (j / 2) + 1) i_1 + (ζ (i_1 * (16 * k))).im * wt i (2 * (j / 2)) i_1)
  rcases j.mod_two_eq_zero_or_one with h | h <;> apply Complex.ext <;>
    simp only [wh, h, this, z, cx, ft_wl, ↓reduceIte, one_ne_zero, ← sum_add_distrib, ← sum_sub_distrib, mul_sum, Complex.re_sum, Complex.im_sum] <;>
    scongr n hn <;> simp [ζ, an_mul, half] <;> (conv_rhs => rw [← j.div_add_mod 2, h]) <;> ring_nf

/-- The transform of the weights, centred at 1024. -/
def Wc (i j k : ℕ) := ∑ n ∈ range 2048, wt i j n * ζ (k * (99328 - n))
lemma Wc_eq : Wc i j k = ζ (1024 * k) * ft (an k) (wl i j) := by
  rw [ft_wl, mul_sum]; scongr n hn; rw [mem_range] at hn
  --> n : ℕ;  hn : n < 2048
  --> ⊢ ↑(wt i j n) * ζ (k * (99328 - n)) = ζ (1024 * k) * (↑(wt i j n) * ex (-(an k * ↑n)))
  rw [mul_left_comm, ← an_mul, ← ζ_neg (a := (98304 - n) * k), ζ_mul, ← add_mul, mul_comm k]
  --> ⊢ ↑(wt i j n) * ζ ((99328 - n) * k) = ↑(wt i j n) * ζ ((1024 + (98304 - n)) * k)
  · congr 3; /-> ⊢ 99328 - n = 1024 + (98304 - n) -/ omega
  --> ⊢ ((98304 - n) * k + n * k) % 98304 = 0
  · rw [← add_mul, Nat.sub_add_cancel (by omega), Nat.mul_mod_right]
lemma wc_eq (hj : j < 6) : cx (wc i j (k % 6144)) = Wc i j (16 * k) := by
  trans Wc i j (16 * (k % 6144))
  --> ⊢ cx (wc i j (k % 6144)) = Wc i j (16 * (k % 6144))
  · unfold wc; /-> ⊢ (cx fun c => t6 (1024 * (k % 6144) % 6144) c 0 * wh i j (k % 6144) 0 + t6 (1024 * (k % 6144) % 6144) c 1 * wh i j (k % 6144) 1) = Wc i j (16 * (k % 6144)) -/ simp only [t6_eq, tw_mul, wh_eq hj, Wc_eq, mul_left_comm 16]
  --> ⊢ Wc i j (16 * (k % 6144)) = Wc i j (16 * k)
  · scongr n hn; /-> n : ℕ;  hn : n ∈ range 2048  ⊢ ↑(wt i j n) * ζ (16 * (k % 6144) * (99328 - n)) = ↑(wt i j n) * ζ (16 * k * (99328 - n)) -/ rw [ζ_congr (((Nat.mod_modEq k 6144).mul_left' 16).mul_right _)]

lemma st_pos (l) : 0 < st l := by unfold st sn; /-> ⊢ 0 < if lix l = 4 then 1 else 2 ^ (5 - lix l) -/ positivity
lemma LL_pos (l) : 0 < LL l := by have := st_pos l; unfold LL; /-> this : 0 < st l  ⊢ 0 < 98304 / ↑(st l) -/ positivity
lemma xi_eq : xi l k = an (st l * k) := by simp [xi, LL, an]; /-> ⊢ 2 * π * ↑k / (98304 / ↑(st l)) = 2 * π * (↑(st l) * ↑k) / 98304 -/ field
lemma xi_nonneg : 0 ≤ xi l k := by rw [xi_eq, an]; /-> ⊢ 0 ≤ 2 * π * ↑(st l * k) / 98304 -/ positivity
lemma fq_eq : fq (LL l) k = xi l k := rfl
lemma kap_eq : kap l k = kp (l / 6) (LL l) k := by unfold kap; /-> ⊢ (if k = 0 then 0 else 2 / LL l / xi l k ^ (l / 6 + 1)) = kp (l / 6) (LL l) k -/ split_ifs <;> simp [kp, fq, xi, *]
lemma kap_nonneg : 0 ≤ kap l k := kap_eq ▸ kp_nonneg (LL_pos l)
lemma kab_eq : kab k = sinc (an k / 2) ^ 24 := by by_cases h : k = 0 <;> simp [kab, sinc, an, h]; /-> h : ¬k = 0  ⊢ (sin (π * ↑k / 98304) / (π * ↑k / 98304)) ^ 24 = (sin (2 * π * ↑k / 98304 / 2) / (2 * π * ↑k / 98304 / 2)) ^ 24 -/ ring_nf
lemma kab_mem : 0 ≤ kab k ∧ kab k ≤ 1 := by
  rw [kab_eq, ← Even.pow_abs (by decide)]; /-> ⊢ 0 ≤ |sinc (an k / 2)| ^ 24 ∧ |sinc (an k / 2)| ^ 24 ≤ 1 -/ exact ⟨by positivity, pow_le_one₀ (abs_nonneg _) (abs_sinc_le_one _)⟩
lemma ft_nv : ft (an k) (nv i j) = ζ (97268 * k) * (kab k * Wc i j k) := by
  trans kab k * (ζ (97268 * k) * ζ (1024 * k) * ft (an k) (wl i j))
  --> ⊢ (ft (an k)) (nv i j) = ↑(kab k) * (ζ (97268 * k) * ζ (1024 * k) * (ft (an k)) (wl i j))
  · rw [ζ_mul, ζ_neg (12 * k) (by omega), an_mul]
    --> ⊢ (ft (an k)) (nv i j) = ↑(kab k) * (ex (-(an k * ↑12)) * (ft (an k)) (wl i j))
    simp [nv, ft_box, kab_eq, mul_pow, ex_pow]; /-> ⊢ (ft (an k)) (wl i j) * (↑(sinc (an k / 2)) ^ 24 * ex (-(24 * (an k / 2)))) = ↑(sinc (an k / 2)) ^ 24 * (ex (-(an k * 12)) * (ft (an k)) (wl i j)) -/ ring_nf
  --> ⊢ ↑(kab k) * (ζ (97268 * k) * ζ (1024 * k) * (ft (an k)) (wl i j)) = ζ (97268 * k) * (↑(kab k) * Wc i j k)
  · rw [Wc_eq]; /-> ⊢ … = ζ (97268 * k) * (↑(kab k) * (ζ (1024 * k) * (ft (an k)) (wl i j))) -/ ring
def nh (l i k : ℕ) (x : ℝ) := ∑ j ∈ range 6, Tc j x * cx (nu (lix l) i k j)
def cpol (l : ℕ) (z : ℂ) := ∑ j ∈ range (nlo (lix l + 1)), cf l j * z ^ j
lemma nh_eq : nh l i k x = cx fun c => ∑ j ∈ range 6, Tc j x * nu (lix l) i k j c := by simp only [nh, cx_sum, cx_smul]
lemma ft_lv (ξ) : ft ξ (lv l i x) = cpol l (ft ξ (nx i x)) := by simp [lv, cpol]
def serh (e l i : ℕ) (x t : ℝ) := fl (l / 6) (lv l i x) ((LL l + t) / 2) * t / LL l +
  ∑ k ∈ range (KK e l i), kap l k * (phs (l / 6) (LL l) t k * cpol l (nh l i k x)).re
lemma rp_eq (z : ℂ) (p q) : rp l z.re z.im p q = (⟨p, q⟩ * cpol l z).re := by
  have this (m a b) : cle l m a b (z.re + z.re) (z.re * z.re + z.im * z.im) p (p * z.re - q * z.im) =
      (⟨p, q⟩ * (∑ j ∈ range m, cf l j * z ^ j + (a + b * z) * z ^ m)).re := by
    induction m generalizing a b <;> rw [cle] <;> simp [sum_range_succ, pow_succ, *] <;> ring
  simp [rp, this, cpol]

lemma Ana.nx {X : ℝ → ℝ} (l k) (h : ∀ j, RA b (fun x => Tc j (X x)) (ρ ^ j)) : Ana b (fun x => nh l i k (X x)) (nuB (lix l) i k ρ) :=
  sum fun j _ => mul (h j) ((const _).mono (cx_le _))
lemma q0_pos : 0 < q0 := by norm_num [q0]
lemma cf_nonneg : 0 ≤ cf l j := by have := q0_pos; unfold cf coef poi; /-> this : 0 < q0  ⊢ 0 ≤ if j < nlo (lix l) then 0 else if l = 0 then 1 else ∑ N ∈ range (36 + l / 6), rexp (-4) * 4 ^ N / ↑N.factorial * (q0 ^ (N - j) * ↑(N.choose j)) -/ positivity
lemma Ana.lv {X : ℝ → ℝ} (l k) (h : ∀ j, RA b (fun x => Tc j (X x)) (ρ ^ j)) :
    Ana b (fun x => cpol l (nh l i k (X x))) (pol l (nuB (lix l) i k ρ)) :=
  sum fun j _ => mul (RA.pos cf_nonneg) ((nx l k h).pow j)
lemma cpol_err {z w : ℂ} (h : ‖z‖ ≤ 1) (k : ‖z - w‖ ≤ 1e-22) : ‖cpol l z - cpol l w‖ ≤ dpol l 1.01 * 1e-22 := by
  have a : ‖z‖ ≤ 1.01 := by linarith
  have b : ‖w‖ ≤ 1.01 := by linarith [norm_le_insert z w]
  rw [cpol, cpol, ← sum_sub_distrib, dpol, sum_mul]; refine norm_sum_le_of_le _ fun j _ => ?_
  --> j : ℕ;  x✝ : j ∈ range (nlo (lix l + 1))
  --> ⊢ ‖↑(cf l j) * z ^ j - ↑(cf l j) * w ^ j‖ ≤ cf l j * (↑j * 1.01 ^ (j - 1)) * 1e-22
  rw [← mul_sub, ← geom_sum₂_mul, ← geom_sum₂_self, mul_assoc]
  --> ⊢ ‖↑(cf l j) * ((∑ i ∈ range j, z ^ i * w ^ (j - 1 - i)) * (z - w))‖ ≤ cf l j * ((∑ i ∈ range j, 1.01 ^ i * 1.01 ^ (j - 1 - i)) * 1e-22)
  refine norm_mul_le_of_le (Complex.norm_of_nonneg cf_nonneg).le (norm_mul_le_of_le (norm_sum_le_of_le _ fun n _ => ?_) k)
  --> n : ℕ;  x✝ : n ∈ range j  ⊢ ‖z ^ n * w ^ (j - 1 - n)‖ ≤ 1.01 ^ n * 1.01 ^ (j - 1 - n)
  grw [norm_mul, norm_pow, norm_pow, a, b]

lemma Sup.nv : Sup (nw i + 24) (nv i j) := by
  refine (sum fun k _ => ?_).mul (by simpa using box.pow 24)
  --> k : ℕ;  x✝ : k ∈ range 2048  ⊢ Sup (↑(nw i)) (wt i j k • Numerics.dl 1 ^ k)
  by_cases h : k ≤ nw i
  --> h : k ≤ nw i
  · exact ((dl zero_le_one).pow k).smul.mono (by simpa)
  --> h : ¬k ≤ nw i
  · simp [show wt i j k = 0 by grind [wt], zero]
lemma Sup.nx : Sup (nw i + 24) (nx i x) := sum fun _ _ => nv.smul
lemma Sup.lv : Sup (SS l i) (lv l i x) := sum fun j h => (nx.pow j).smul.mono (by unfold SS; push_cast; gcongr; /-> ⊢ j ≤ nlo (lix l + 1) - 1 -/ grind)
lemma tru_full (h : SS l i ≤ t) (o) : tru o (lv l i x) t = fl o (lv l i x) t := by simp [tru, fl, Sup.lv.full h]

variable [HF]
lemma Wc_err (hj : j < 6) : ‖Wc i j k - ∑ a ∈ range 40, IF (k % 16) a * cx (wc i j ((k / 16 + a + 6125) % 6144))‖ ≤
    (∑ n ∈ range 2048, |wt i j n|) * 1e-22 := by
  simp only [wc_eq hj, Wc, mul_sum]
  --> ⊢ ‖∑ n ∈ range 2048, ↑(wt i j n) * ζ (k * (99328 - n)) - ∑ i_1 ∈ range 40, ∑ i_2 ∈ range 2048, ↑(IF (k % 16) i_1) * (↑(wt i j i_2) * ζ (16 * (k / 16 + i_1 + 6125) * (99328 - i_2)))‖ ≤ …
  rw [sum_comm, ← sum_sub_distrib, sum_mul]; refine norm_sum_le_of_le _ fun n hn => ?_
  --> n : ℕ;  hn : n ∈ range 2048
  --> ⊢ ‖↑(wt i j n) * ζ (k * (99328 - n)) - ∑ x ∈ range 40, ↑(IF (k % 16) x) * (↑(wt i j n) * ζ (16 * (k / 16 + x + 6125) * (99328 - n)))‖ ≤ |wt i j n| * 1e-22
  have F := (fIF (k % 16) (by omega)).1 n (mem_range.1 hn)
  --> F : ∑ c ∈ range 2, |tw (k % 16 * (99328 - n) % 98304) c 0 - ∑ a ∈ range 40, IF (k % 16) a * t6 ((a + 6125) * (99328 - n) % 6144) c 0| ≤ 1e-22
  generalize 99328 - n = m at *
  --> m : ℕ
  --> F : ∑ c ∈ range 2, |tw (k % 16 * m % 98304) c 0 - ∑ a ∈ range 40, IF (k % 16) a * t6 ((a + 6125) * m % 6144) c 0| ≤ 1e-22
  --> ⊢ ‖↑(wt i j n) * ζ (k * m) - ∑ x ∈ range 40, ↑(IF (k % 16) x) * (↑(wt i j n) * ζ (16 * (k / 16 + x + 6125) * m))‖ ≤ |wt i j n| * 1e-22
  have : ‖ζ (k % 16 * m) - ∑ a ∈ range 40, IF (k % 16) a * ζ (16 * ((a + 6125) * m))‖ ≤ 1e-22 := by
    grw [Complex.norm_le_abs_re_add_abs_im]; /-> ⊢ |(ζ (k % 16 * m) - …).re| + |(ζ (k % 16 * m) - ∑ a ∈ range 40, ↑(IF (k % 16) a) * ζ (16 * ((a + 6125) * m))).im| ≤ 1e-22 -/ simpa [sum_range_succ _ 1, t6_eq] using F
  refine (norm_mul_le_of_le (a₁ := wt i j n * ζ (16 * (k / 16) * m)) (by simp) this).trans_eq' (congrArg _ ?_)
  --> ⊢ ↑(wt i j n) * ζ (16 * (k / 16) * m) * (ζ (k % 16 * m) - ∑ a ∈ range 40, ↑(IF (k % 16) a) * ζ (16 * ((a + 6125) * m))) = …
  rw [mul_sub, mul_assoc, ζ_mul, ← add_mul, Nat.div_add_mod, mul_sum]; congr 1; scongr a ha
  --> a : ℕ;  ha : a ∈ range 40
  --> ⊢ ↑(wt i j n) * ζ (16 * (k / 16) * m) * (↑(IF (k % 16) a) * ζ (16 * ((a + 6125) * m))) = ↑(IF (k % 16) a) * (↑(wt i j n) * ζ (16 * (k / 16 + a + 6125) * m))
  rw [mul_left_comm, mul_assoc _ (ζ _), ζ_mul]; congr 3; /-> ⊢ 16 * (k / 16) * m + 16 * ((a + 6125) * m) = 16 * (k / 16 + a + 6125) * m -/ ring
lemma nh_err (hi : i < 59) (hk : k < KX (lix l) i) (h : 1e-22 ≤ s ∨ k = 0 ∧ 0 ≤ s) : ‖ft (xi l k) (nx i x) - nh l i k x‖ ≤ s := by
  have s0 : 0 ≤ s := h.elim (le_trans (by norm_num)) And.right
  grw [← mul_le_of_le_one_left s0 (fV i hi), sum_mul, nx, nh, map_sum, ← sum_sub_distrib]
  --> ⊢ ‖∑ x_1 ∈ range 6, ((ft (xi l k)) (Tc x_1 x • nv i x_1) - ↑(Tc x_1 x) * cx (nu (lix l) i k x_1))‖ ≤ ∑ i_1 ∈ range 6, (∑ k ∈ range 2048, |wt i i_1 k|) * s
  refine norm_sum_le_of_le _ fun j hj => ?_
  --> j : ℕ;  hj : j ∈ range 6
  --> ⊢ ‖(ft (xi l k)) (Tc j x • nv i j) - ↑(Tc j x) * cx (nu (lix l) i k j)‖ ≤ (∑ k ∈ range 2048, |wt i j k|) * s
  rw [mem_range] at hj
  --> hj : j < 6
  grw [map_smul, Complex.real_smul, ← mul_sub, norm_mul, Complex.norm_real, norm_eq_abs, Tc_le, one_mul, xi_eq, ft_nv]
  --> ⊢ ‖ζ (97268 * (st l * k)) * (↑(kab (st l * k)) * Wc i j (st l * k)) - cx (nu (lix l) i k j)‖ ≤ (∑ k ∈ range 2048, |wt i j k|) * s
  unfold nu; simp only [hk, if_true, tw_mul, ← st.eq_1]; rw [← mul_sub, norm_mul, ζ_norm, one_mul]
  --> ⊢ ‖↑(kab (st l * k)) * Wc i j (st l * k) - cx (wT (lix l) i j k)‖ ≤ (∑ k ∈ range 2048, |wt i j k|) * s
  unfold wT; split_ifs with c
  swap; /-> c : ¬(k < KX (lix l) i ∧ j < nj 0 i)  ⊢ ‖↑(kab (st l * k)) * Wc i j (st l * k) - cx fun c => 0‖ ≤ (∑ k ∈ range 2048, |wt i j k|) * s -/ simp +contextual [Wc, (fZ i hi j hj).resolve_left fun h => c ⟨hk, h⟩, Complex.ext_iff]
  --> c : k < KX (lix l) i ∧ j < nj 0 i
  --> ⊢ ‖… - cx fun c => kab (sn (lix l) * k) * wi i j (sn (lix l) * k) c‖ ≤ (∑ k ∈ range 2048, |wt i j k|) * s
  grw [cx_smul, ← st, ← mul_sub, norm_mul, Complex.norm_of_nonneg kab_mem.1, kab_mem.2, one_mul]
  --> ⊢ ‖Wc i j (st l * k) - cx (wi i j (st l * k))‖ ≤ (∑ k ∈ range 2048, |wt i j k|) * s
  unfold wi; split_ifs with c
  --> c : st l * k % 16 = 0
  --> ⊢ ‖Wc i j (st l * k) - cx fun c => wc i j (st l * k / 16 % 6144) c‖ ≤ (∑ k ∈ range 2048, |wt i j k|) * s
  · rw [wc_eq hj, Nat.mul_div_cancel' (Nat.dvd_of_mod_eq_zero c), sub_self, norm_zero]; /-> ⊢ 0 ≤ (∑ k ∈ range 2048, |wt i j k|) * s -/ positivity
  --> c : ¬st l * k % 16 = 0
  --> ⊢ ‖Wc i j (st l * k) - cx fun c => ∑ a ∈ range 40, IF (st l * k % 16) a * wc i j ((st l * k / 16 + a + 6125) % 6144) c‖ ≤ (∑ k ∈ range 2048, |wt i j k|) * s
  · simp only [cx_sum, cx_smul]; /-> ⊢ ‖Wc i j (st l * k) - ∑ i_1 ∈ range 40, ↑(IF (st l * k % 16) i_1) * cx (wc i j ((st l * k / 16 + i_1 + 6125) % 6144))‖ ≤ (∑ k ∈ range 2048, |wt i j k|) * s -/ grw [Wc_err hj, h.resolve_right fun h => c (by simp [h.1])]
lemma nh_zero (hl : l < 10) (hi : i < 59) : nh l i 0 x = ms (nx i x) ∧ cpol l (nh l i 0 x) = ms (lv l i x) := by
  obtain ⟨a, b, -⟩ := fKK 0 two_pos l hl i hi
  --> a : 0 < KK 0 l i;  b : KK 0 l i ≤ KX (lix l) i
  rw [← sub_eq_zero.1 (norm_le_zero_iff.1 (nh_err hi (a.trans_le b) (by simp))), ← ft_lv]; /-> ⊢ (ft (xi l 0)) (nx i x) = ↑(ms (nx i x)) ∧ (ft (xi l 0)) (lv l i x) = ↑(ms (lv l i x)) -/ simp [xi, ft_zero]
lemma mj_le (hi : i < 59) : ‖ft (xi l k) (nx i x)‖ ≤ mj (lix l) i k := by
  unfold mj; split_ifs with h
  --> h : k < KX (lix l) i  ⊢ ‖(ft (xi l k)) (nx i x)‖ ≤ nuB (lix l) i k 1 + 1e-22
  · grw [norm_le_insert' _ (nh l i k x), nh_err hi h (.inl le_rfl), nh, nuB, norm_sum_le]
    --> ⊢ ∑ i_1 ∈ range 6, ‖↑(Tc i_1 x) * cx (nu (lix l) i k i_1)‖ + 1e-22 ≤ ∑ j ∈ range 6, 1 ^ j * (|nu (lix l) i k j 0| + |nu (lix l) i k j 1|) + 1e-22
    gcongr; simp; /-> hi : i✝ < 59;  h : k < KX (lix l) i✝;  a✝ : i ∈ range 6  ⊢ |Tc i x| * ‖cx (nu (lix l) i✝ k i)‖ ≤ |nu (lix l) i✝ k i 0| + |nu (lix l) i✝ k i 1| -/ grw [Tc_le, cx_le, one_mul]
  --> h : ¬k < KX (lix l) i
  --> ⊢ ‖(ft (xi l k)) (nx i x)‖ ≤ kab (sn (lix l) * k) * maj i (sn (lix l) * k / 16 % 6144)
  have := (@kab_mem (st l * k)).1
  --> this : 0 ≤ kab (st l * k)
  grw [← st, maj, ← mul_le_of_le_one_left (b := (1e-22 : ℝ)) (by norm_num) (fV i hi), sum_mul]
  --> ⊢ ‖(ft (xi l k)) (nx i x)‖ ≤ kab (st l * k) * (∑ a ∈ range 40, IM a * mag i ((st l * k / 16 % 6144 + a + 6125) % 6144) + ∑ i_1 ∈ range 6, (∑ k ∈ range 2048, |wt i i_1 k|) * 1e-22)
  simp only [mag, mul_sum]; rw [sum_comm, ← sum_add_distrib, mul_sum, nx, map_sum]
  --> ⊢ ‖∑ x_1 ∈ range 6, (ft (xi l k)) (Tc x_1 x • nv i x_1)‖ ≤ ∑ i_1 ∈ range 6, kab (st l * k) * (∑ x ∈ range 40, IM x * (|wc i i_1 ((st l * k / 16 % 6144 + x + 6125) % 6144) 0| + |wc i i_1 ((st l * k / 16 % 6144 + x + 6125) % 6144) 1|) + …)
  refine norm_sum_le_of_le _ fun j hj => ?_
  --> j : ℕ;  hj : j ∈ range 6
  --> ⊢ ‖(ft (xi l k)) (Tc j x • nv i j)‖ ≤ kab (st l * k) * (∑ x ∈ range 40, IM x * (|wc i j … 0| + |wc i j … 1|) + (∑ k ∈ range 2048, |wt i j k|) * 1e-22)
  have W := sub_le_iff_le_add'.1 ((norm_sub_norm_le ..).trans (@Wc_err i j (st l * k) _ (mem_range.1 hj)))
  --> W : ‖Wc i j (st l * k)‖ ≤ ‖∑ a ∈ range 40, ↑(IF (st l * k % 16) a) * cx (wc i j ((st l * k / 16 + a + 6125) % 6144))‖ + (∑ n ∈ range 2048, |wt i j n|) * 1e-22
  grw [map_smul, norm_smul, norm_eq_abs, Tc_le, xi_eq, ft_nv, norm_mul, norm_mul, ζ_norm, one_mul, one_mul, Complex.norm_of_nonneg this,
    W, norm_sum_le]
  --> ⊢ kab (st l * k) * (∑ i_1 ∈ range 40, ‖↑(IF (st l * k % 16) i_1) * cx (wc i j ((st l * k / 16 + i_1 + 6125) % 6144))‖ + (∑ n ∈ range 2048, |wt i j n|) * 1e-22) ≤ …
  gcongr with a ha
  --> a : ℕ;  ha : a ∈ range 40
  --> ⊢ ‖↑(IF (st l * k % 16) a) * cx (wc i j ((st l * k / 16 + a + 6125) % 6144))‖ ≤ IM a * (|wc i j ((st l * k / 16 % 6144 + a + 6125) % 6144) 0| + |wc i j ((st l * k / 16 % 6144 + a + 6125) % 6144) 1|)
  rw [add_assoc (_ % _), Nat.mod_add_mod, ← add_assoc]
  --> ⊢ … ≤ IM a * (|wc i j ((st l * k / 16 + a + 6125) % 6144) 0| + |wc i j ((st l * k / 16 + a + 6125) % 6144) 1|)
  exact norm_mul_le_of_le (by simpa using (fIF _ (by omega)).2 a (mem_range.1 ha)) (cx_le _)

lemma m1_nx : m1 (nx i x) = ∑ j ∈ range 6, Tc j x * mom i j := by
  simp [nx, nv, wl, lat, m1_mul, m1_pow, m1_box, dl, mom, mul_add, sum_add_distrib, sum_mul]; /-> ⊢ ∑ x_1 ∈ range 6, Tc x_1 x * ∑ x ∈ range 2048, wt i x_1 x * (24 * 2⁻¹) = ∑ x_1 ∈ range 6, Tc x_1 x * ∑ x ∈ range 2048, wt i x_1 x * 12 -/ norm_num
lemma RA.fl {X τ : ℝ → ℝ} (hl : l < 10) (hi : i < 59) (h : ∀ j, RA b (fun x => Numerics.Tc j (X x)) (2 ^ j)) (k : RA b τ T) :
    RA b (fun x => fl (l / 6) (lv l i (X x)) (τ x)) (fullB l i T) := by
  have a := (Ana.nx (i := i) l 0 h).re
  --> a : RA b (fun x => (nh l i 0 (X x)).re) (nuB (lix l) i 0 2)
  have c := (Ana.lv (i := i) l 0 h).re
  --> c : RA b (fun x => (cpol l (nh l i 0 (X x))).re) (pol l (nuB (lix l) i 0 2))
  simp only [(nh_zero hl hi).1, Complex.ofReal_re] at a; simp only [(nh_zero hl hi).2, Complex.ofReal_re] at c
  --> a : RA b (fun x => ms (nx i (X x))) (nuB (lix l) i 0 2)
  --> c : RA b (fun x => ms (lv l i (X x))) (pol l (nuB (lix l) i 0 2))
  by_cases e : l < 6 <;> simp [Numerics.fl, fullB, e, c]
  --> e : ¬l < 6
  --> ⊢ RA b (fun x => ms (lv l i (X x)) * τ x - m1 (lv l i (X x))) (pol l (nuB (lix l) i 0 2) * T + dpol l (nuB (lix l) i 0 2) * ∑ j ∈ range 6, 2 ^ j * |mom i j|)
  refine (c.mul k).sub ?_
  --> ⊢ RA b (fun x => m1 (lv l i (X x))) (dpol l (nuB (lix l) i 0 2) * ∑ j ∈ range 6, 2 ^ j * |mom i j|)
  convert! (sum fun j _ => (pos cf_nonneg).mul ((pos j.cast_nonneg).mul (a.pow (j - 1)))).mul
    (sum fun j _ => (h j).mul (const le_rfl)) using 2
  --> ⊢ m1 (lv l i (X x✝)) = (∑ i_1 ∈ range (nlo (lix l + 1)), cf l i_1 * (↑i_1 * ms (nx i (X x✝)) ^ (i_1 - 1))) * ∑ i_1 ∈ range 6, Numerics.Tc i_1 (X x✝) * mom i i_1
  simp [lv, m1_pow, sum_mul, mul_assoc, m1_nx]
lemma RA.ser {X τ : ℝ → ℝ} (he : e < 2) (hl : l < 10) (hi : i < 59) (h : ∀ j, RA b (fun x => Numerics.Tc j (X x)) (2 ^ j)) (k : RA b τ T)
    (H : ∀ ξ ≥ 0, Ana b (fun x => ex (ξ * τ x)) (exp (ξ * s))) : RA b (fun x => serh e l i (X x) (τ x)) (serB e l i T s) := by
  have L := (LL_pos l).le
  --> L : 0 ≤ LL l
  refine (((fl hl hi h (((pos L).add k).div two_pos.le)).mul k).div L).add (sum fun k hk => ?_)
  --> k : ℕ;  hk : k < KK e l i
  --> ⊢ RA b (fun x => kap l k * (phs (l / 6) (LL l) (τ x) k * cpol l (nh l i k (X x))).re) (amp l i k * (rexp (xi l k * s) + 1))
  refine ((pos kap_nonneg).mul (((Ana.const _).mul ((H _ xi_nonneg).add (.const (-1)))).mul (.lv l k h)).re).mono (le_of_eq ?_)
  --> ⊢ kap l k * (‖(-Complex.I) ^ (l / 6 + 1)‖ * (rexp (xi l k * s) + ‖-1‖) * pol l (nuB (lix l) i k 2)) = amp l i k * (rexp (xi l k * s) + 1)
  simp [amp, hk.trans_le (fKK e he l hl i hi).2.1]; /-> ⊢ kap l k * ((rexp (xi l k * s) + 1) * pol l (nuB (lix l) i k 2)) = kap l k * pol l (nuB (lix l) i k 2) * (rexp (xi l k * s) + 1) -/ ring
lemma full_eq (hl : l < 10) (hi : i < 59) : full l i a t = fl (l / 6) (lv l i (xq a)) t := by
  have : nux l i a 0 0 = ms (nx i (xq a)) := by simpa [nux, Tn_eq, nh] using congr($((nh_zero (x := xq a) hl hi).1).re)
  simp [full, fl, this, m1_nx, Tn_eq, pol, dpol, lv, m1_pow, sum_mul, mul_assoc]
lemma SS_lt (hl : l < 10) (hi : i < 59) : SS l i + 1 < LL l := by
  rw [LL, lt_div_iff₀ (by simp [st_pos])]; norm_cast
  --> ⊢ (SS l i + 1) * st l < 98304
  grw [SS, (fPan i hi).2.2.2.2.2.2]; revert l; /-> ⊢ ∀ {l : ℕ}, l < 10 → ((nlo (lix l + 1) - 1) * (2048 + 24) + 1) * st l < 98304 -/ decide
lemma ser_err (he : e < 2) (hl : l < 10) (hi : i < 59) (ht : t ∈ Set.Ioo (SS l i - LL l) (LL l)) :
    |tru (l / 6) (lv l i x) t - serh e l i x t| ≤ tail e l i := by
  have L := LL_pos l
  --> L : 0 < LL l
  have K := (fKK e he l hl i hi).1
  --> K : 0 < KK e l i
  have p0 : 0 ≤ pol l 1 := sum_nonneg (by simp [cf_nonneg])
  have n0 : nlo (lix l) ≠ 0 := by unfold nlo; /-> ⊢ (if lix l = 0 then 1 else if lix l = 5 then 37 else 2 ^ (lix l - 1) + 1) ≠ 0 -/ positivity
  have V (ξ : ℝ) : ‖ft ξ (nx i x)‖ ≤ |sinc (ξ / 2)| ^ 24 := by
    grw [← mul_le_of_le_one_left (b := |_| ^ 24) (by positivity) (fV i hi), nx, map_sum, sum_mul, norm_sum_le]; gcongr
    --> hi : i✝ < 59;  ht : t ∈ Set.Ioo (↑(SS l i✝) - LL l) (LL l);  K : 0 < KK e l i✝;  a✝ : i ∈ range 6
    --> ⊢ ‖(ft ξ) (Tc i x • nv i✝ i)‖ ≤ (∑ k ∈ range 2048, |wt i✝ i k|) * |sinc (ξ / 2)| ^ 24
    simp [nv, ft_box]; grw [Tc_le, ft_wl, norm_sum_le]; /-> ⊢ 1 * ((∑ i_1 ∈ range 2048, ‖↑(wt i✝ i i_1) * ex (-(ξ * ↑i_1))‖) * |sinc (ξ / 2)| ^ 24) ≤ … -/ simp
  have V1 (ξ : ℝ) : ‖ft ξ (nx i x)‖ ≤ 1 := by grw [V, abs_sinc_le_one, one_pow]
  have B (ξ : ℝ) : ‖ft ξ (lv l i x)‖ ≤ pol l 1 * ‖ft ξ (nx i x)‖ ^ nlo (lix l) := by
    grw [lv, map_sum, pol, sum_mul, norm_sum_le]; gcongr with j
    --> j : ℕ;  a✝ : j ∈ range (nlo (lix l + 1))
    --> ⊢ ‖(ft ξ) (cf l j • nx i x ^ j)‖ ≤ cf l j * 1 ^ j * ‖(ft ξ) (nx i x)‖ ^ nlo (lix l)
    by_cases h : j < nlo (lix l)
    --> h : j < nlo (lix l)
    · simp [cf, h]
    --> h : ¬j < nlo (lix l)
    simp [abs_of_nonneg cf_nonneg]
    --> ⊢ cf l j * ‖(ft ξ) (nx i x)‖ ^ j ≤ cf l j * ‖(ft ξ) (nx i x)‖ ^ nlo (lix l)
    exact mul_le_mul_of_nonneg_left (pow_le_pow_of_le_one (by simp) (V1 ξ) (by omega)) cf_nonneg
  refine abs_tri (b := ser (l / 6) (LL l) (KK e l i) (lv l i x) t) ?_ ?_
  swap
  --> ⊢ |ser (l / 6) (LL l) (KK e l i) (lv l i x) t - serh e l i x t| ≤ (∑ k ∈ range (KK e l i), kap l k) * (dpol l 1.01 * 1e-22 * 2)
  · rw [ser, serh, add_sub_add_left_eq_sub, sum_mul]; refine abs_sum_sub fun k hk => ?_
    --> k : ℕ;  hk : k < KK e l i
    --> ⊢ |trm (l / 6) (LL l) (lv l i x) t k - kap l k * (phs (l / 6) (LL l) t k * cpol l (nh l i k x)).re| ≤ kap l k * (dpol l 1.01 * 1e-22 * 2)
    rw [trm, ← kap_eq]; refine smul_err (abs_of_nonneg kap_nonneg).le ?_
    --> ⊢ |(phs (l / 6) (LL l) t k * (ft (fq (LL l) k)) (lv l i x)).re - …| ≤ dpol l 1.01 * 1e-22 * 2
    grw [← Complex.sub_re, ← mul_sub, phs_le, ft_lv, fq_eq, cpol_err (V1 _) (nh_err hi (hk.trans_le (fKK e he l hl i hi).2.1) (.inl le_rfl))]
  --> ⊢ |tru (l / 6) (lv l i x) t - ser (l / 6) (LL l) (KK e l i) (lv l i x) t| ≤ 2 * pol l 1 * (∑ k ∈ range (lvD e l i), tterm l i (KK e l i + k) + crude l (KK e l i + lvD e l i))
  refine (Sup.lv.ser (n := lvD e l i) (B := fun k => pol l 1 * tterm l i k) (C := pol l 1 * ((2 / xi l (KK e l i + lvD e l i)) ^ 24) ^ nlo (lix l))
    (by omega) L (by linarith [SS_lt hl hi]) ht K (by positivity) (fun k => ?_) fun k hk => ?_).trans_eq ?_
  --> k : ℕ  ⊢ kp (l / 6) (LL l) k * ‖(ft (fq (LL l) k)) (lv l i x)‖ ≤ pol l 1 * tterm l i k
  · have := @kap_nonneg k l; /-> this : 0 ≤ kap l k -/ grw [← kap_eq, B, tterm, mul_left_comm, fq_eq, mj_le hi]
  --> k : ℕ;  hk : k ≥ KK e l i + lvD e l i
  --> ⊢ ‖(ft (fq (LL l) k)) (lv l i x)‖ ≤ pol l 1 * ((2 / xi l (KK e l i + lvD e l i)) ^ 24) ^ nlo (lix l) * (↑(KK e l i + lvD e l i) / ↑k)
  · have : 0 < k := by omega
    have s : |sinc (fq (LL l) k / 2)| ≤ 2 / xi l (KK e l i + lvD e l i) * (↑(KK e l i + lvD e l i) / k) := by
      unfold fq xi
      --> ⊢ |sinc (2 * π * ↑k / LL l / 2)| ≤ 2 / (2 * π * ↑(KK e l i + lvD e l i) / LL l) * (↑(KK e l i + lvD e l i) / ↑k)
      grw [sinc_of_ne_zero (by positivity), abs_div, abs_sin_le_one, abs_of_pos (by positivity)]; apply le_of_eq; /-> ⊢ 1 / (2 * π * ↑k / LL l / 2) = 2 / (2 * π * ↑(KK e l i + lvD e l i) / LL l) * (↑(KK e l i + lvD e l i) / ↑k) -/ field
    grw [B, V, s, mul_pow, mul_pow, mul_assoc]; gcongr
    --> ⊢ ((↑(KK e l i + lvD e l i) / ↑k) ^ 24) ^ nlo (lix l) ≤ ↑(KK e l i + lvD e l i) / ↑k
    rw [← pow_mul]; /-> ⊢ (↑(KK e l i + lvD e l i) / ↑k) ^ (24 * nlo (lix l)) ≤ ↑(KK e l i + lvD e l i) / ↑k -/ exact pow_le_of_le_one (by positivity) (div_le_one_of_le₀ (by gcongr) (by positivity)) (by omega)
  --> ⊢ 2 * (∑ k ∈ range (lvD e l i), pol l 1 * tterm l i (KK e l i + k) + 2 * ↑(KK e l i + lvD e l i) * kp (l / 6) (LL l) (KK e l i + lvD e l i) * (pol l 1 * ((2 / xi l (KK e l i + lvD e l i)) ^ 24) ^ nlo (lix l))) = …
  · rw [crude, kap_eq, ← mul_sum]; push_cast; /-> ⊢ 2 * (pol l 1 * ∑ i_1 ∈ range (lvD e l i), tterm l i (KK e l i + i_1) + 2 * (↑(KK e l i) + ↑(lvD e l i)) * … * …) = 2 * pol l 1 * (∑ i_1 ∈ range (lvD e l i), tterm l i (KK e l i + i_1) + 2 * (↑(KK e l i) + ↑(lvD e l i)) * (kp (l / 6) (LL l) (KK e l i + lvD e l i) * ((2 / xi l (KK e l i + lvD e l i)) ^ 24) ^ nlo (lix l))) -/ ring
lemma tail_nonneg (he : e < 2) (hl : l < 10) (hi : i < 59) : 0 ≤ tail e l i :=
  (abs_nonneg _).trans (ser_err (x := 0) he hl hi ⟨by linarith [SS_lt hl hi], LL_pos l⟩)

lemma slow_full (hl : l < 10) (hi : i < 59) (h : SS l i ≤ t) : slow l i a t = tru (l / 6) (lv l i (xq a)) t := by
  rw [slow, if_pos h, tru_full h, full_eq hl hi]
lemma slow_err (hl : l < 10) (hi : i < 59) (ht : 0 ≤ t) : |tru (l / 6) (lv l i (xq a)) t - slow l i a t| ≤ tail 0 l i := by
  by_cases h : SS l i ≤ t
  --> h : ↑(SS l i) ≤ t
  · simp [slow_full hl hi h, tail_nonneg two_pos hl hi]
  --> h : ¬↑(SS l i) ≤ t
  have := SS_lt hl hi
  --> this : ↑(SS l i) + 1 < LL l
  convert ser_err two_pos hl hi (t := t) ⟨by linarith, by linarith⟩ using 3
  --> ⊢ slow l i a t = serh 0 l i (xq a) t
  rw [slow, if_neg h, full_eq hl hi, serh]; congr 1; scongr k hk
  --> k : ℕ;  hk : k ∈ range (KK 0 l i)  ⊢ (long)
  have e (k : ℕ) : k * (2 * π / LL l * t) = xi l k * t := by unfold xi; /-> ⊢ ↑k * (2 * π / LL l * t) = 2 * π * ↑k / LL l * t -/ ring
  have c := cis_add k (2 * π / LL l * t)
  --> c : cos (↑k * (2 * π / LL l * t)) = cis (↑(k % 32) * (2 * π / LL l * t)) 0 * cis (↑(32 * (k / 32)) * (2 * π / LL l * t)) 0 - cis (↑(k % 32) * (2 * π / LL l * t)) 1 * cis (↑(32 * (k / 32)) * (2 * π / LL l * t)) 1 ∧ sin (↑k * (2 * π / LL l * t)) = cis (↑(k % 32) * (2 * π / LL l * t)) 1 * cis (↑(32 * (k / 32)) * (2 * π / LL l * t)) 0 + cis (↑(k % 32) * (2 * π / LL l * t)) 0 * cis (↑(32 * (k / 32)) * (2 * π / LL l * t)) 1
  --> ⊢ (long)
  simp only [e] at c ⊢
  --> c : cos (xi l k * t) = cis (xi l (k % 32) * t) 0 * cis (xi l (32 * (k / 32)) * t) 0 - cis (xi l (k % 32) * t) 1 * cis (xi l (32 * (k / 32)) * t) 1 ∧ sin (xi l k * t) = cis (xi l (k % 32) * t) 1 * cis (xi l (32 * (k / 32)) * t) 0 + cis (xi l (k % 32) * t) 0 * cis (xi l (32 * (k / 32)) * t) 1
  --> ⊢ sterm l i a k (cis (xi l (k % 32) * t) 0 * cis (xi l (32 * (k / 32)) * t) 0 - cis (xi l (k % 32) * t) 1 * cis (xi l (32 * (k / 32)) * t) 1) (cis (xi l (k % 32) * t) 1 * cis (xi l (32 * (k / 32)) * t) 0 + cis (xi l (k % 32) * t) 0 * cis (xi l (32 * (k / 32)) * t) 1) = kap l k * (phs (l / 6) (LL l) t k * cpol l (nh l i k (xq a))).re
  rw [← c.1, ← c.2, sterm]; congr 1
  --> ⊢ rp l (nux l i a k 0) (nux l i a k 1) (if l < 6 then sin (xi l k * t) else 1 - cos (xi l k * t)) (if l < 6 then 1 - cos (xi l k * t) else -sin (xi l k * t)) = …
  refine (rp_eq (cx (nux l i a k)) _ _).trans ?_
  --> ⊢ ({ re := if l < 6 then sin (xi l k * t) else 1 - cos (xi l k * t), im := if l < 6 then 1 - cos (xi l k * t) else -sin (xi l k * t) } * cpol l (cx (nux l i a k))).re = …
  simp only [nh_eq, ← Tn_eq]; congr 2
  --> ⊢ … = phs (l / 6) (LL l) t k
  split_ifs with h
  --> h : l < 6  ⊢ { re := sin (xi l k * t), im := 1 - cos (xi l k * t) } = phs (l / 6) (LL l) t k
  · simp [phs, Complex.ext_iff, fq_eq, show l / 6 = 0 by omega]
  --> h : ¬l < 6  ⊢ { re := 1 - cos (xi l k * t), im := -sin (xi l k * t) } = phs (l / 6) (LL l) t k
  · simp [phs, Complex.ext_iff, fq_eq, show l / 6 = 1 by omega]

end
end Numerics
end

section -- A.Fast

namespace Numerics
noncomputable section
open Finset hiding Icc Ico Ioo Ioc Ici Ioi Iic Iio mem_Icc mem_Ico mem_Ioo mem_Ioc mem_Ioi mem_Ici
set_option autoImplicit false
set_option maxHeartbeats 400000
open Real Filter MeasureTheory Topology
variable {i j k l a c p f : ℕ} {x t u : ℝ}
def Hh (h p k : ℕ) : ℂ := dec k * ∑ a ∈ range 12, Dm h p a * ζ (k * (16 * a + 98224 - h))
lemma SE_le {h} (hh : h < 16) (hu : |u| ≤ 0.51) :
    ‖ex (xi l k * u) - ∑ p ∈ range 10, (u ^ p * scp l p) • Hh h p k‖ ≤ SE l k := by
  have := @xi_nonneg k l
  --> this : 0 ≤ xi l k
  rw [SE, add_comm]
  --> ⊢ … ≤ rexp (xi l k * 0.51) - ∑ p ∈ range 10, (xi l k * 0.51) ^ p / ↑p.factorial + ∑ p ∈ range 10, 0.51 ^ p * scp l p * DE p k
  refine (norm_sub_le_norm_sub_add_norm_sub _ (∑ p ∈ range 10, (↑(xi l k * u) * Complex.I) ^ p / p.factorial) _).trans (add_le_add ?_ ?_)
  --> ⊢ ‖ex (xi l k * u) - ∑ p ∈ range 10, (↑(xi l k * u) * Complex.I) ^ p / ↑p.factorial‖ ≤ …
  · have a := (hasSum_nat_add_iff' 10).2 (NormedSpace.expSeries_div_hasSum_exp (↑(xi l k * u) * Complex.I))
    --> a : HasSum (fun n => (↑(xi l k * u) * Complex.I) ^ (n + 10) / ↑(n + 10).factorial) (NormedSpace.exp (↑(xi l k * u) * Complex.I) - ∑ i ∈ range 10, (↑(xi l k * u) * Complex.I) ^ i / ↑i.factorial)
    have b := (hasSum_nat_add_iff' 10).2 (NormedSpace.expSeries_div_hasSum_exp (xi l k * 0.51))
    --> b : HasSum (fun n => (xi l k * 0.51) ^ (n + 10) / ↑(n + 10).factorial) (NormedSpace.exp (xi l k * 0.51) - ∑ i ∈ range 10, (xi l k * 0.51) ^ i / ↑i.factorial)
    rw [← Complex.exp_eq_exp_ℂ] at a; rw [← exp_eq_exp_ℝ] at b
    --> a : HasSum … (Complex.exp (↑(xi l k * u) * Complex.I) - …);  b : HasSum … (rexp (xi l k * 0.51) - …)
    refine a.norm_le_of_bounded b fun n => ?_
    --> n : ℕ
    --> ⊢ ‖(↑(xi l k * u) * Complex.I) ^ (n + 10) / ↑(n + 10).factorial‖ ≤ (xi l k * 0.51) ^ (n + 10) / ↑(n + 10).factorial
    simp [abs_of_nonneg this]; /-> ⊢ (xi l k * |u|) ^ (n + 10) / ↑(n + 10).factorial ≤ (xi l k * 0.51) ^ (n + 10) / ↑(n + 10).factorial -/ gcongr
  --> ⊢ ‖∑ p ∈ range 10, (↑(xi l k * u) * Complex.I) ^ p / ↑p.factorial - …‖ ≤ …
  rw [norm_sub_rev, ← sum_sub_distrib]; refine norm_sum_le_of_le _ fun p _ => ?_
  --> p : ℕ;  x✝ : p ∈ range 10
  --> ⊢ ‖(u ^ p * scp l p) • Hh h p k - (↑(xi l k * u) * Complex.I) ^ p / ↑p.factorial‖ ≤ 0.51 ^ p * scp l p * DE p k
  have z : ζ (24576 * p) = .I ^ p := by
    rw [show Complex.I = ex (π / 2) by simp [ex], ex_pow, ζ, an]; push_cast; /-> ⊢ ex (2 * π * (24576 * ↑p) / 98304) = ex (↑p * (π / 2)) -/ rng
  have : ‖Hh h p k - ((2 * π * k / 3072) ^ p / p.factorial) • ζ (24576 * p)‖ ≤ DE p k := by
    grw [DE, ← single_le_sum (fun _ _ => by positivity) (mem_range.2 hh), Complex.norm_le_abs_re_add_abs_im]
    --> ⊢ |(Hh h p k - …).re| + |(Hh h p k - ((2 * π * ↑k / 3072) ^ p / ↑p.factorial) • ζ (24576 * p)).im| ≤ ∑ c ∈ range 2, |dec k * ∑ a ∈ range 12, Dm h p a * tw (k * (16 * a + 98224 - h) % 98304) c 0 - (2 * π * ↑k / 3072) ^ p / ↑p.factorial * tw (24576 * p % 98304) c 0|
    simp [sum_range_succ _ 1, Hh, -Complex.real_smul, Complex.smul_re, Complex.smul_im]
  convert! norm_mul_le_of_le (a₁ := (↑(u ^ p * scp l p) : ℂ)) (r₁ := 0.51 ^ p * scp l p) (by simp [scp]; gcongr) this using 2
  --> ⊢ … = ↑(u ^ p * scp l p) * (Hh h p k - ((2 * π * ↑k / 3072) ^ p / ↑p.factorial) • ζ (24576 * p))
  simp [z, scp, xi_eq, an, div_eq_mul_inv, mul_pow, show (98304 : ℂ) = 32 * 3072 by norm_num, -inv_pow]; /-> ⊢ ↑u ^ p * (↑(st l) ^ p * 32⁻¹ ^ p) * Hh h p k - 2 ^ p * ↑π ^ p * (↑(st l) ^ p * ↑k ^ p) * (3072⁻¹ ^ p * 32⁻¹ ^ p) * ↑u ^ p * Complex.I ^ p * (↑p.factorial)⁻¹ = ↑u ^ p * (↑(st l) ^ p * 32⁻¹ ^ p) * (Hh h p k - 2 ^ p * ↑π ^ p * ↑k ^ p * 3072⁻¹ ^ p * (↑p.factorial)⁻¹ * Complex.I ^ p) -/ ring

def grid (l i j n : ℕ) := ∑ k ∈ range (KK 0 l i), kap l k * dec k * (cx (gc l i j k) * ζ (k * (16 * n))).im
def taps (l i j c p : ℕ) := ∑ a ∈ range 12, Dm (st l * c % 16) p a * grid l i j ((st l * c / 16 + a + 6139) % 6144)
def lev (l i j c p : ℕ) := if SS l i < c then (if p = 0 then gc l i j 0 0 else 0) else
  scp l p * taps l i j c p + (if p = 0 then gc l i j 0 0 * c / LL l - cst l i j else 0) + if p = 1 then gc l i j 0 0 / LL l else 0
lemma taps_eq : taps l i j c p =
    ∑ k ∈ range (KK 0 l i), kap l k * (ex (xi l k * c) * cx (gc l i j k) * Hh (st l * c % 16) p k).im := by
  simp only [taps, grid, Hh, mul_sum, Complex.im_sum]
  --> ⊢ ∑ a ∈ range 12, ∑ i_1 ∈ range (KK 0 l i), Dm (st l * c % 16) p a * (kap l i_1 * dec i_1 * (cx (gc l i j i_1) * ζ (i_1 * (16 * ((st l * c / 16 + a + 6139) % 6144)))).im) = ∑ i_1 ∈ range (KK 0 l i), ∑ i_2 ∈ range 12, kap l i_1 * (ex (xi l i_1 * ↑c) * cx (gc l i j i_1) * (↑(dec i_1) * (↑(Dm (st l * c % 16) p i_2) * ζ (i_1 * (16 * i_2 + 98224 - st l * c % 16))))).im
  rw [sum_comm]; scongr k hk; scongr a ha
  --> k : ℕ;  hk : k ∈ range (KK 0 l i);  a : ℕ;  ha : a ∈ range 12
  --> ⊢ Dm (st l * c % 16) p a * (kap l k * dec k * (cx (gc l i j k) * ζ (k * …)).im) = kap l k * (ex (xi l k * ↑c) * cx (gc l i j k) * (↑(dec k) * (↑(Dm (st l * c % 16) p a) * ζ (k * (16 * a + 98224 - st l * c % 16))))).im
  rw [ζ_congr (b := st l * k * c + k * (16 * a + 98224 - st l * c % 16)), ← ζ_mul, ζ, mul_comm (st l * k), an_mul, xi_eq]
  --> ⊢ Dm (st l * c % 16) p a * (kap l k * dec k * (cx (gc l i j k) * (ex (an (st l * k) * ↑c) * …)).im) = kap l k * (ex (an (st l * k) * ↑c) * cx (gc l i j k) * (↑(dec k) * (↑(Dm (st l * c % 16) p a) * ζ (k * (16 * a + 98224 - st l * c % 16))))).im
  · simp; ring
  --> ⊢ k * … ≡ st l * k * c + k * (16 * a + 98224 - st l * c % 16) [MOD 98304]
  · rw [mul_comm _ k, mul_assoc, ← mul_add]; /-> ⊢ k * (16 * ((st l * c / 16 + a + 6139) % 6144)) ≡ k * (st l * c + (16 * a + 98224 - st l * c % 16)) [MOD 98304] -/ exact .mul_left _ (by unfold Nat.ModEq; /-> ⊢ 16 * ((st l * c / 16 + a + 6139) % 6144) % 98304 = (st l * c + (16 * a + 98224 - st l * c % 16)) % 98304 -/ omega)

variable [HF]
lemma ce_le (hl : l < 6) (hi : i < 59) (hk : k < KK 0 l i) (hx : x ∈ 𝕀) :
    ‖cpol l (nh l i k x) - ∑ j ∈ range (nj (lmd l) i), Tc j x • cx (gc l i j k)‖ ≤ ce l i k := by
  rw [ce, ie]
  --> ⊢ … ≤ (if 2 ≤ l then pol l (nuB (lix l) i k (rexp (bI l i))) * err 20 (bI l i) 10 else 0) + ∑ j ∈ range (10 - nj (lmd l) i), gn l i (nj (lmd l) i + j) k
  refine (norm_sub_le_norm_sub_add_norm_sub _ (∑ j ∈ range 10, Tc j x • cx (gc l i j k)) _).trans (add_le_add ?_ ?_)
  --> ⊢ ‖cpol l (nh l i k x) - ∑ j ∈ range 10, Tc j x • cx (gc l i j k)‖ ≤ if 2 ≤ l then … else 0
  · split_ifs with h
    swap
    --> h : ¬2 ≤ l  ⊢ ‖cpol l (nh l i k x) - ∑ j ∈ range 10, Tc j x • cx (gc l i j k)‖ ≤ 0
    · have : lix l = 0 := by simp [lix, hl]; /-> ⊢ l - 1 = 0 -/ omega
      simp [cpol, nh, this, nlo, sum_range_succ, Complex.ext_iff, gc, h, show cf l 0 = 0 by simp [cf, this, nlo]]; constructor <;> ring
    --> h : 2 ≤ l
    --> ⊢ ‖cpol l (nh l i k x) - ∑ j ∈ range 10, Tc j x • cx (gc l i j k)‖ ≤ pol l (nuB (lix l) i k (rexp (bI l i))) * err 20 (bI l i) 10
    convert! (Ana.lv (X := id) (i := i) l k (RA.Tc · le_rfl)).interp (fKK 0 two_pos l (by omega) i hi).2.2.2 hx using 4
    --> a✝ : i✝ < 10
    --> ⊢ Tc i✝ x • cx (gc l i i✝ k) = ↑(Tc i✝ x) * ∑ m ∈ range 10, ↑(ic i✝ m) * cpol l (nh l i k (id (ci 1 m)))
    have this (m) := @rp_eq l (nh l i k (ci 1 m))
    --> this : ∀ (m : ℕ) (p q : ℝ), rp l (nh l i k (ci 1 m)).re (nh l i k (ci 1 m)).im p q = ({ re := p, im := q } * cpol l (nh l i k (ci 1 m))).re
    have e (j m) : Tc j (ci 1 m) = ci j m := by simp [ci]
    simp only [nh_eq, cx, e] at this
    --> this : ∀ (m : ℕ) (p q : ℝ), rp l (∑ i_1 ∈ range 6, ci i_1 m * nu (lix l) i k i_1 0) (∑ i_1 ∈ range 6, ci i_1 m * nu (lix l) i k i_1 1) p q = ({ re := p, im := q } * cpol l { re := ∑ i_1 ∈ range 6, ci i_1 m * nu (lix l) i k i_1 0, im := ∑ i_1 ∈ range 6, ci i_1 m * nu (lix l) i k i_1 1 }).re
    simp [Complex.ext_iff, gc, gcT, gam, h, hk, this, nh_eq, cx, e]
  --> ⊢ ‖∑ j ∈ range 10, Tc j x • cx (gc l i j k) - …‖ ≤ …
  · nth_rw 1 [← Nat.add_sub_of_le (show nj (lmd l) i ≤ 10 by unfold nj; split_ifs <;> omega), sum_range_add, add_sub_cancel_left]
    --> ⊢ ‖∑ x_1 ∈ range (10 - nj (lmd l) i), Tc (nj (lmd l) i + x_1) x • cx (gc l i (nj (lmd l) i + x_1) k)‖ ≤ …
    exact norm_sum_le_of_le _ fun j _ => by simp; /-> j : ℕ;  x✝ : j ∈ range (10 - nj (lmd l) i)  ⊢ |Tc (nj (lmd l) i + j) x| * ‖cx (gc l i (nj (lmd l) i + j) k)‖ ≤ gn l i (nj (lmd l) i + j) k -/ grw [Tc_le, cx_le, gn, one_mul]

lemma lev_err (hl : l < 6) (hi : i < 59) (hx : x ∈ 𝕀) (hu : |u| ≤ 0.51) : |tru 0 (lv l i x) (c + u) -
    ∑ j ∈ range (nj (lmd l) i), Tc j x * ∑ p ∈ range 10, u ^ p * lev l i j c p| ≤ lerr (if SS l i < c then 0 else 1) l i := by
  have k0 (k) := (abs_of_nonneg (@kap_nonneg k l)).le
  --> k0 : ∀ (k : ℕ), |kap l k| ≤ kap l k
  have A := (Complex.abs_re_le_norm _).trans (ce_le hl hi (fKK 0 two_pos l (by omega) i hi).1 hx)
  --> A : |(cpol l (nh l i 0 x) - ∑ j ∈ range (nj (lmd l) i), Tc j x • cx (gc l i j 0)).re| ≤ ce l i 0
  simp [(nh_zero (l := l) (by omega) hi).2] at A
  --> A : |ms (lv l i x) - ∑ i_1 ∈ range (nj (lmd l) i), Tc i_1 x * gc l i i_1 0 0| ≤ ce l i 0
  have B := abs_sum_le fun k hk => abs_mul_le (k0 k) ((@phs_le (LL l) (c + u) 0 k _).trans
    (mul_le_mul_of_nonneg_right (ce_le hl hi (mem_range.1 hk) hx) two_pos.le))
  --> B : |∑ i_1 ∈ range (KK 0 l i), kap l i_1 * (phs 0 (LL l) (↑c + u) i_1 * (cpol l (nh l i i_1 x) - ∑ j ∈ range (nj (lmd l) i), Tc j x • cx (gc l i j i_1))).re| ≤ ∑ i_1 ∈ range (KK 0 l i), kap l i_1 * (ce l i i_1 * 2)
  have G (j k) : |kap l k * (ex (xi l k * c) * cx (gc l i j k) * (ex (xi l k * u) -
      ∑ p ∈ range 10, (u ^ p * scp l p) • Hh (st l * c % 16) p k)).im| ≤ kap l k * gn l i j k * SE l k := by
    rw [mul_assoc (kap l k)]
    --> ⊢ … ≤ kap l k * (gn l i j k * SE l k)
    exact abs_mul_le (k0 k) ((Complex.abs_im_le_norm _).trans (norm_mul_le_of_le (by simp [gn, cx_le]) (SE_le (by omega) hu)))
  have C := abs_sum_le (s := range (nj (lmd l) i)) fun j _ => Tc_mul (j := j) (x := x) (abs_sum_le (s := range (KK 0 l i)) fun k _ => G j k)
  --> C : |∑ i_1 ∈ range (nj (lmd l) i), Tc i_1 x * ∑ i_2 ∈ range (KK 0 l i), kap l i_2 * (ex (xi l i_2 * ↑c) * cx (gc l i i_1 i_2) * (ex (xi l i_2 * u) - ∑ p ∈ range 10, (u ^ p * scp l p) • Hh (st l * c % 16) p i_2)).im| ≤ ∑ i_1 ∈ range (nj (lmd l) i), ∑ i_2 ∈ range (KK 0 l i), kap l i_2 * gn l i i_1 i_2 * SE l i_2
  rw [abs_le] at hu
  --> hu : -0.51 ≤ u ∧ u ≤ 0.51
  by_cases h : SS l i < c
  --> h : SS l i < c
  · have : (SS l i + 1 : ℝ) ≤ c := by norm_cast
    rw [tru_full (by linarith)]; /-> ⊢ |fl 0 (lv l i x) (↑c + u) - …| ≤ … -/ simpa [lerr, lev, h, fl] using A
  --> h : ¬SS l i < c
  grw [if_neg h, lerr, if_neg one_ne_zero, ← A, ← B, ← C]
  have : (c : ℝ) ≤ SS l i := by simpa using h
  have L := SS_lt (l := l) (by omega) hi
  --> L : ↑(SS l i) + 1 < LL l  ⊢ (long)
  have c0 := c.cast_nonneg (α := ℝ)
  --> c0 : 0 ≤ ↑c  ⊢ (long)
  have e (j) : ∑ p ∈ range 10, u ^ p * (scp l p * taps l i j c p) = cst l i j +
      ∑ k ∈ range (KK 0 l i), kap l k * (phs 0 (LL l) (c + u) k * cx (gc l i j k)).re - ∑ k ∈ range (KK 0 l i), kap l k *
      (ex (xi l k * c) * cx (gc l i j k) * (ex (xi l k * u) - ∑ p ∈ range 10, (u ^ p * scp l p) • Hh (st l * c % 16) p k)).im := by
    simp only [taps_eq, mul_sum]
    --> ⊢ ∑ i_1 ∈ range 10, ∑ i_2 ∈ range (KK 0 l i), u ^ i_1 * (scp l i_1 * (kap l i_2 * (ex (xi l i_2 * ↑c) * cx (gc l i j i_2) * Hh (st l * c % 16) i_1 i_2).im)) = …
    rw [sum_comm, cst, ← sum_add_distrib, ← sum_sub_distrib]; scongr k hk
    --> k : ℕ;  hk : k ∈ range (KK 0 l i)
    --> ⊢ ∑ x ∈ range 10, u ^ x * (scp l x * (kap l k * (ex (xi l k * ↑c) * cx (gc l i j k) * Hh (st l * c % 16) x k).im)) = kap l k * gc l i j k 1 + … - …
    trans kap l k * (ex (xi l k * c) * cx (gc l i j k) * ∑ p ∈ range 10, (u ^ p * scp l p) • Hh (st l * c % 16) p k).im
    --> ⊢ … = kap l k * (ex (xi l k * ↑c) * cx (gc l i j k) * …).im
    · simp only [mul_sum, Complex.im_sum, mul_smul_comm, Complex.smul_im]; /-> ⊢ … = ∑ i_1 ∈ range 10, (u ^ i_1 * scp l i_1) • (kap l k * (ex (xi l k * ↑c) * cx (gc l i j k) * Hh (st l * c % 16) i_1 k).im) -/ rng
    --> ⊢ kap l k * (ex (xi l k * ↑c) * cx (gc l i j k) * …).im = kap l k * gc l i j k 1 + kap l k * (phs 0 (LL l) (↑c + u) k * cx (gc l i j k)).re - kap l k * (ex (xi l k * ↑c) * cx (gc l i j k) * (ex (xi l k * u) - ∑ p ∈ range 10, (u ^ p * scp l p) • Hh (st l * c % 16) p k)).im
    · generalize ∑ p ∈ _, (u ^ p * scp l p) • Hh _ p k = Z; simp [phs, mul_add, ← ex_mul, fq_eq]; /-> Z : ℂ  ⊢ (long) -/ ring
  grw [← ser_err (x := x) (t := c + u) two_pos (by omega) hi ⟨by linarith, by linarith⟩]
  suffices k : ∀ {T a b d e : ℝ}, e = T + a * ((c + u) / LL l) + (b + d) → |e| ≤ |T| + (|a| + |b|) + |d| by
    --> k : ∀ {T a b d e : ℝ}, e = T + a * ((↑c + u) / LL l) + (b + d) → |e| ≤ |T| + (|a| + |b|) + |d|
    --> ⊢ (long)
    apply k
    have : ∑ k ∈ range (KK 0 l i), kap l k * (phs 0 (LL l) (c + u) k * ∑ j ∈ range (nj (lmd l) i), Tc j x • cx (gc l i j k)).re =
        ∑ j ∈ range (nj (lmd l) i), Tc j x * ∑ k ∈ range (KK 0 l i), kap l k * (phs 0 (LL l) (c + u) k * cx (gc l i j k)).re := by
      simp only [mul_sum, Complex.re_sum, mul_smul_comm, Complex.smul_re]; rw [sum_comm]; /-> ⊢ ∑ y ∈ range (nj (lmd l) i), ∑ x_1 ∈ range (KK 0 l i), Tc y x • (kap l x_1 * (phs 0 (LL l) (↑c + u) x_1 * cx (gc l i y x_1)).re) = ∑ i_1 ∈ range (nj (lmd l) i), ∑ i_2 ∈ range (KK 0 l i), Tc i_1 x * (kap l i_2 * (phs 0 (LL l) (↑c + u) i_2 * cx (gc l i i_1 i_2)).re) -/ rng
    have z := Nat.div_eq_of_lt hl
    --> z : l / 6 = 0  ⊢ (long)
    simp only [lev, h, if_false, mul_add (u ^ _), sum_add_distrib, mul_ite, mul_zero, sum_ite_eq', mem_range, Nat.reduceLT, if_true]
    simp only [e, z, serh, fl, if_true, mul_sub (phs ..), Complex.sub_re]
    simp only [mul_sub, sum_sub_distrib, this, mul_add, sum_add_distrib, sub_mul, sum_mul, add_div]; acr
  rintro T a b d _ rfl
  --> T a b d : ℝ  ⊢ |T + a * ((↑c + u) / LL l) + (b + d)| ≤ |T| + (|a| + |b|) + |d|
  grw [abs_add_three, abs_add_le b, abs_mul, abs_div, div_le_one_of_le₀ (abs_le_abs (by linarith) (by linarith)) (by simp)]; /-> ⊢ |T| + |a| * 1 + (|b| + |d|) ≤ |T| + (|a| + |b|) + |d| -/ linarith

def TF (d i : ℕ) (x t : ℝ) := ∑ l ∈ range 6, if lmd l = d then tru 0 (lv l i x) t else 0
omit [HF] in
lemma TF_zero : TF 0 i x t = (cdf (nx i x)) t := by simp [TF, sum_range_succ, lmd, tru, lv, nlo, lix, cf]
omit [HF] in
lemma TF_le {d} {g e : ℕ → ℝ} (h : ∀ l < 6, lmd l = d → |tru (l / 6) (lv l i x) t - g l| ≤ e l) :
    |TF d i x t - ∑ l ∈ range 6, if lmd l = d then g l else 0| ≤ ∑ l ∈ range 6, if lmd l = d then e l else 0 := by
  rw [TF, ← sum_sub_distrib]; refine abs_sum_le fun l hl => ?_
  --> l : ℕ;  hl : l ∈ range 6
  --> ⊢ |(if lmd l = d then tru 0 (lv l i x) t else 0) - if lmd l = d then g l else 0| ≤ if lmd l = d then e l else 0
  rw [mem_range] at hl; split_ifs with k
  --> hl : l < 6;  k : lmd l = d  ⊢ |tru 0 (lv l i x) t - g l| ≤ e l
  · simpa [Nat.div_eq_of_lt hl] using h l hl k
  --> hl : l < 6;  k : ¬lmd l = d  ⊢ |0 - 0| ≤ 0
  · simp
def ent (d i j c p : ℕ) := ∑ l ∈ range 6, if lmd l = d then lev l i j c p else 0
lemma row_err (d) (hi : i < 59) (hu : |u| ≤ 0.51) :
    |TF d i (xq a) (c + u) - ∑ j ∈ range (nj d i), Tn a j * ∑ p ∈ range 10, u ^ p * ent d i j c p| ≤ rowE d i c := by
  refine (@TF_le i (xq a) (c + u) d _ _ fun l hl e => (lev_err hl hi (xq_mem a) hu).trans' (by rw [Nat.div_eq_of_lt hl])).trans_eq' ?_
  --> ⊢ |TF d i (xq a) (↑c + u) - ∑ l ∈ range 6, if lmd l = d then ∑ j ∈ range (nj (lmd l) i), Tc j (xq a) * ∑ p ∈ range 10, u ^ p * lev l i j c p else 0| = …
  congr 2
  --> ⊢ (∑ l ∈ range 6, …) = …
  simp only [ent, mul_sum, sum_comm (t := range 6), Tn_eq]
  --> ⊢ (∑ i_1 ∈ range 6, if lmd i_1 = d then ∑ i_2 ∈ range (nj (lmd i_1) i), ∑ i_3 ∈ range 10, Tc i_2 (xq a) * (u ^ i_3 * lev i_1 i i_2 c i_3) else 0) = ∑ y ∈ range 6, ∑ x ∈ range (nj d i), ∑ i_1 ∈ range 10, Tc x (xq a) * (u ^ i_1 * if lmd y = d then lev y i x c i_1 else 0)
  scongr l hl; /-> l : ℕ;  hl : l ∈ range 6  ⊢ (if lmd l = d then ∑ i_1 ∈ range (nj (lmd l) i), ∑ i_2 ∈ range 10, Tc i_1 (xq a) * (u ^ i_2 * lev l i i_1 c i_2) else 0) = ∑ x ∈ range (nj d i), ∑ i_1 ∈ range 10, Tc x (xq a) * (u ^ i_1 * if lmd l = d then lev l i x c i_1 else 0) -/ split_ifs with e <;> simp [e]

end
end Numerics
end

section -- A.Row

namespace Numerics
noncomputable section
open Finset hiding Icc Ico Ioo Ioc Ici Ioi Iic Iio mem_Icc mem_Ico mem_Ioo mem_Ioc mem_Ioi mem_Ici
set_option autoImplicit false
set_option maxHeartbeats 400000
open Real Filter MeasureTheory Topology
/-! The inverse FFT and the Taylor tables in fixed point. -/
variable {i j l a c d n p : ℕ} {e t u : ℝ} {f : ℕ → ℕ}
def cs (f : ℕ → ℕ) := cx fun c => sv (f c)
lemma cx_ge (f) (h : c < 2) : |f c| ≤ ‖cx f‖ := by
  interval_cases c; /-> h : 0 < 2  ⊢ |f 0| ≤ ‖cx f‖ -/ exacts [Complex.abs_re_le_norm (cx f), Complex.abs_im_le_norm (cx f)]
lemma cs_err {g} (h : ∀ c < 2, |sv (f c) - g c| ≤ e) : ‖cs f - cx g‖ ≤ e + e :=
  (Complex.norm_le_abs_re_add_abs_im _).trans (add_le_add (h 0 two_pos) (h 1 one_lt_two))
lemma t6_le : |t6 n c d| ≤ 1 ∨ 2 ≤ c ∨ 2 ≤ d := by
  rcases c with _ | _ | c <;> rcases d with _ | _ | d <;> simp [t6, tw, abs_cos_le_one, abs_sin_le_one]
lemma pair_err (h : ‖cs f‖ ≤ 1) (hc : c < 2) : |sv (fma (fma 𝟏 (tN (n % 6144) c 0) (f 0)) (tN (n % 6144) c 1) (f 1)) -
    (t6 (n % 6144) c 0 * sv (f 0) + t6 (n % 6144) c 1 * sv (f 1))| ≤ 6e-18 := by
  have T (d) (hd : d < 2) := (@t6_le c d (n % 6144)).resolve_right (by omega)
  --> T : ∀ d < 2, |t6 (n % 6144) c d| ≤ 1
  have F (d) (hd : d < 2) := (cx_ge _ hd).trans h
  --> F : ∀ d < 2, |sv (f d)| ≤ 1
  have := abs_mul_le (sfx_err (T 1 one_lt_two)).2 (F 1 one_lt_two)
  --> this : |(sv (sfx (t6 (n % 6144) c 1)) - t6 (n % 6144) c 1) * sv (f 1)| ≤ 1e-18 * 1
  rw [sub_mul] at this; rw [tN, tN]
  --> this : |sv (sfx (t6 (n % 6144) c 1)) * sv (f 1) - t6 (n % 6144) c 1 * sv (f 1)| ≤ 1e-18 * 1
  --> ⊢ |sv (fma (fma 1152921504606846976 (sfx (t6 (n % 6144) c 0)) (f 0)) (sfx (t6 (n % 6144) c 1)) (f 1)) - …| ≤ 6e-18
  refine (fma_err ?_ (add_err (sm_err (e := 0) (T 0 two_pos) (F 0 two_pos) (by simp)) this)).trans (by norm_num)
  --> ⊢ |t6 (n % 6144) c 0 * sv (f 0) + t6 (n % 6144) c 1 * sv (f 1)| ≤ 1
  refine (cx_ge (fun c => t6 (n % 6144) c 0 * sv (f 0) + t6 (n % 6144) c 1 * sv (f 1)) hc).trans ?_
  --> ⊢ ‖cx fun c => t6 (n % 6144) c 0 * sv (f 0) + t6 (n % 6144) c 1 * sv (f 1)‖ ≤ 1
  simpa [t6_eq, tw_mul _ fun c => sv (f c), cs] using h

def StN (d m : ℕ) (x : ℕ → ℂ) (f : ℕ → ℕ → ℕ → ℕ) (e : ℝ) := (∀ s, ∑ n ∈ s, ‖x n‖ ≤ 0.9) ∧ ∀ s k, ‖cs (f s k) - dft d m x s k‖ ≤ e
lemma StN.step {D m x f} (h : StN D m x f e) (g : ℕ → ℕ → ℕ → ℕ) (d R P)
    (H : ∀ s k c, g s k c = ∑ r ∈ range R, fma (fma 𝟏 (tN (d * r * k % 6144) c 0) (f (s + d * r) (k % P) 0)) (tN (d * r * k % 6144) c 1) (f (s + d * r) (k % P) 1) + 𝟏 - R * 𝟏)
    (E : d * R = D ∧ d * R * P = 6144 ∧ d ≠ 0 ∧ D ≠ 0 := by decide) (he : e ≤ 0.1 ∧ R * e ≤ 0.1 := by norm_num) : StN d (m * R) x g (R * (e + 12e-18)) := by
  have S {d m s k z} (hd : d ≠ 0) (p : ‖z - dft d m x s k‖ ≤ 0.1) : ‖z‖ ≤ 1 := by
    have := h.1 ((range m).image (s + d * ·))
    --> this : ∑ n ∈ image (fun x => s + d * x) (range m), ‖x n‖ ≤ 0.9
    rw [sum_image fun _ _ _ _ => by simp [hd]] at this
    --> this : ∑ x_1 ∈ range m, ‖x (s + d * x_1)‖ ≤ 0.9
    grw [norm_le_insert' z (dft d m x s k), p, dft, norm_sum_le]; simp; /-> ⊢ ∑ i ∈ range m, ‖x (s + d * i)‖ + 0.1 ≤ 1 -/ linarith
  refine ⟨h.1, fun s k => ?_⟩
  --> s k : ℕ  ⊢ ‖cs (g s k) - dft d (m * R) x s k‖ ≤ ↑R * (e + 12e-18)
  let z c := ∑ r ∈ range R, (t6 (d * r * k % 6144) c 0 * sv (f (s + d * r) (k % P) 0) + t6 (d * r * k % 6144) c 1 * sv (f (s + d * r) (k % P) 1))
  have A : ‖cx z - dft d (m * R) x s k‖ ≤ R * e := by
    rw [cx_sum, dft_step E.2.1, ← sum_sub_distrib]
    --> ⊢ ‖∑ x_1 ∈ range R, ((cx fun c => t6 (d * x_1 * k % 6144) c 0 * sv (f (s + d * x_1) (k % P) 0) + t6 (d * x_1 * k % 6144) c 1 * sv (f (s + d * x_1) (k % P) 1)) - ζ (16 * (d * x_1 * k)) * dft (d * R) m x (s + d * x_1) (k % P))‖ ≤ ↑R * e
    refine (norm_sum_le_of_le _ fun r _ => (h.2 (s + d * r) (k % P)).trans_eq' ?_).trans (by simp)
    --> r : ℕ;  x✝ : r ∈ range R
    --> ⊢ ‖cs (f (s + d * r) (k % P)) - dft D m x (s + d * r) (k % P)‖ = ‖(cx fun c => t6 (d * r * k % 6144) c 0 * sv (f (s + d * r) (k % P) 0) + t6 (d * r * k % 6144) c 1 * sv (f (s + d * r) (k % P) 1)) - ζ (16 * (d * r * k)) * dft (d * R) m x (s + d * r) (k % P)‖
    simp [t6_eq, tw_mul _ fun c => sv (f (s + d * r) (k % P) c), cs, E.1, ← mul_sub]
  grw [norm_sub_le_norm_sub_add_norm_sub _ (cx z), A, cs_err (e := R * 6e-18) fun c hc => ?_]
  --> ⊢ ↑R * 6e-18 + ↑R * 6e-18 + ↑R * e ≤ ↑R * (e + 12e-18)
  · linarith
  --> c : ℕ;  hc : c < 2  ⊢ |sv (g s k c) - z c| ≤ ↑R * 6e-18
  rw [H]; apply sv_sub ((cx_ge _ hc).trans (S E.2.2.1 (A.trans he.2)))
  --> ⊢ |uv (∑ r ∈ range R, fma (fma 1152921504606846976 (tN (d * r * k % 6144) c 0) (f (s + d * r) (k % P) 0)) (tN (d * r * k % 6144) c 1) (f (s + d * r) (k % P) 1) + 1152921504606846976) - uv (R * 1152921504606846976) - 1 - z c| ≤ ↑R * 6e-18
  rw [uv_add, sv_sum, uv_mul, uv_O, mul_one, sub_sub _ _ 1, add_assoc, add_sub_cancel_right]
  --> ⊢ |∑ i ∈ range R, sv (fma (fma 1152921504606846976 (tN (d * i * k % 6144) c 0) (f (s + d * i) (k % P) 0)) (tN (d * i * k % 6144) c 1) (f (s + d * i) (k % P) 1)) - z c| ≤ ↑R * 6e-18
  exact (abs_sum_sub fun r _ => pair_err (S E.2.2.2 ((h.2 _ _).trans he.1)) hc).trans (by simp)

lemma nj_le (d i) : nj d i ≤ 7 := by unfold nj; /-> ⊢ min (njD d i) (if d = 0 then 6 else 7) ≤ 7 -/ split_ifs <;> omega
lemma horR_eq (m u) : horR m u = hornerN u 9 fun p => tabR (m + p) := by
  unfold horR; extract_lets; symm
  --> ⊢ (hornerN u 9 fun p => tabR (m + p)) = a0✝
  iterate 9 refine hornerN_succ ?_
  --> ⊢ (hornerN u 0 fun p => tabR (m + (p + 1 + 1 + 1 + 1 + 1 + 1 + 1 + 1 + 1))) = a9✝
  exact hornerN_zero _

variable [HF]
lemma gN_err (hl : l < 6) (hi : i < 59) (hj : j < nj (lmd l) i) : |sv (gN l i j n)| ≤ 1 ∧ |sv (gN l i j n) - grid l i j n| ≤ 3e-18 + sc l i j * 51e-15 := by
  have j7 := hj.trans_le (nj_le ..)
  --> j7 : j < 7
  obtain ⟨s0, s1, S, -⟩ := fSpec i hi l hl j j7
  --> s0 : 0 < sc l i j;  s1 : sc l i j ≤ 1
  --> S : ∑ k ∈ range 3072, (|spec l i j k 0| + |spec l i j k 1|) ≤ 0.9
  have K := range_mono (fKK 0 two_pos l (by omega) i hi).2.2.1
  --> K : range (KK 0 l i) ⊆ range 3072
  unfold gN; generalize e : 413 * l + 7 * i + j = g
  --> g : ℕ;  e : 413 * l + 7 * i + j = g
  --> ⊢ |sv (if live g = 1 then fma 1152921504606846976 (cN l i j 0) (fb4 g 0 n 1) else 1152921504606846976)| ≤ 1 ∧ |sv (if live g = 1 then fma 1152921504606846976 (cN l i j 0) (fb4 g 0 n 1) else 1152921504606846976) - grid l i j n| ≤ 3e-18 + sc l i j * 51e-15
  have e : g % 7 = j ∧ g / 413 = l ∧ g / 7 % 59 = i := by omega
  split_ifs with h
  swap
  --> h : ¬live g = 1
  --> ⊢ |sv 1152921504606846976| ≤ 1 ∧ |sv 1152921504606846976 - grid l i j n| ≤ 3e-18 + sc l i j * 51e-15
  · simp [live, e, hj] at h
    --> h : KK 0 l i ≤ 1
    rw [grid, sum_eq_zero fun k hk => by simp [kap, show k = 0 by rw [mem_range] at hk; omega]]; simp [sv_O]; /-> ⊢ 0 ≤ 3e-18 + sc l i j * 51e-15 -/ positivity
  --> h : live g = 1
  --> ⊢ |sv (fma 1152921504606846976 (cN l i j 0) (fb4 g 0 n 1))| ≤ 1 ∧ |sv (fma 1152921504606846976 (cN l i j 0) (fb4 g 0 n 1)) - grid l i j n| ≤ 3e-18 + sc l i j * 51e-15
  have S (s : Finset ℕ) : ∑ n ∈ s, ‖cx (spec l i j n)‖ ≤ 0.9 := by
    grw [← S, cx_le]
    --> ⊢ ∑ n ∈ s, (|spec l i j n 0| + |spec l i j n 1|) ≤ ∑ k ∈ range 3072, (|spec l i j k 0| + |spec l i j k 1|)
    exact (sum_le_sum_of_subset_of_nonneg (subset_union_left (s₂ := range 3072)) fun _ _ _ => by positivity).trans
      (sum_subset subset_union_right fun k _ h => by simp [spec, mem_range.not.1 (mt (@K k) h)]).ge
  have : StN 3072 1 (fun n => cx (spec l i j n)) (fb0 g) (1e-18 + 1e-18) := by
    refine ⟨S, fun s k => ?_⟩
    --> s k : ℕ  ⊢ ‖cs (fb0 g s k) - dft 3072 1 (fun n => cx (spec l i j n)) s k‖ ≤ 1e-18 + 1e-18
    simp [dft]; refine cs_err fun c hc => ?_
    --> c : ℕ;  hc : c < 2  ⊢ |sv (fb0 g s k c) - spec l i j s c| ≤ 1e-18
    simp only [fb0, sN, e, h, true_and]; split_ifs with k
    --> k : s < KK 0 l i  ⊢ |sv (sfx (spec l i j s c)) - spec l i j s c| ≤ 1e-18
    · exact (sfx_err ((cx_ge _ hc).trans (by have := S {s}; rw [sum_singleton] at this; linarith))).2
    --> k : ¬s < KK 0 l i  ⊢ |sv 1152921504606846976 - spec l i j s c| ≤ 1e-18
    · norm_num [sv_O, spec, k]
  have := this.step (fb1 g) 512 6 2 fun _ _ _ => by rw [fb1, if_pos h]
  --> this : StN 512 (1 * 6) (fun n => cx (spec l i j n)) (fb1 g) (↑6 * (1e-18 + 1e-18 + 12e-18))
  have := this.step (fb2 g) 64 8 12 fun _ _ _ => by rw [fb2, if_pos h]
  --> this : StN 64 (1 * 6 * 8) (fun n => cx (spec l i j n)) (fb2 g) (↑8 * (↑6 * (1e-18 + 1e-18 + 12e-18) + 12e-18))
  have := this.step (fb3 g) 8 8 96 fun _ _ _ => by rw [fb3, if_pos h]
  --> this : StN 8 (1 * 6 * 8 * 8) (fun n => cx (spec l i j n)) (fb3 g) (↑8 * (↑8 * … + 12e-18))
  have := (this.step (fb4 g) 1 8 768 fun _ _ _ => by rw [fb4, if_pos h]).2 0 n
  --> this : ‖cs (fb4 g 0 n) - dft 1 (1 * 6 * 8 * 8 * 8) (fun n => cx (spec l i j n)) 0 n‖ ≤ ↑8 * (↑8 * … + 12e-18)
  have A : |sv (fb4 g 0 n 1) - (dft 1 3072 (fun n => cx (spec l i j n)) 0 n).im| ≤ 51e-15 := ((Complex.abs_im_le_norm _).trans this).trans (by norm_num)
  have B : |(dft 1 3072 (fun n => cx (spec l i j n)) 0 n).im| ≤ 0.9 := by grw [Complex.abs_im_le_norm, dft, norm_sum_le]; /-> ⊢ ∑ i_1 ∈ range 3072, ‖ζ (16 * (1 * i_1 * n)) * cx (spec l i j (0 + 1 * i_1))‖ ≤ 0.9 -/ simpa using S _
  have s2 := (abs_of_pos s0).trans_le s1
  --> s2 : |sc l i j| ≤ 1
  have C := sm_err s2 ((abs_near A B).trans (by norm_num)) A
  --> C : |sv (fma 1152921504606846976 (sfx (sc l i j)) (fb4 g 0 n 1)) - sc l i j * (dft 1 3072 (fun n => cx (spec l i j n)) 0 n).im| ≤ 3e-18 + |sc l i j| * 51e-15
  rw [abs_of_pos s0] at C; rw [cN, if_pos rfl]
  --> C : … ≤ 3e-18 + sc l i j * 51e-15
  --> ⊢ |sv (fma 1152921504606846976 (sfx (sc l i j)) (fb4 g 0 n 1))| ≤ 1 ∧ |sv (fma 1152921504606846976 (sfx (sc l i j)) (fb4 g 0 n 1)) - grid l i j n| ≤ 3e-18 + sc l i j * 51e-15
  refine ⟨(abs_near C (abs_mul_le s2 B)).trans (by linarith), C.trans_eq' ?_⟩
  --> ⊢ |… - sc l i j * (dft 1 3072 (fun n => cx (spec l i j n)) 0 n).im| = …
  rw [dft, ← sum_subset K fun k _ h => by simp [spec, mem_range.not.1 h, Complex.ext_iff], Complex.im_sum, mul_sum]
  --> ⊢ |… - ∑ i_1 ∈ range (KK 0 l i), sc l i j * (ζ (16 * (1 * i_1 * n)) * cx (spec l i j (0 + 1 * i_1))).im| = …
  congr 2; scongr k hk; simp [spec, mem_range.1 hk, mul_left_comm 16]; /-> k : ℕ;  hk : k ∈ range (KK 0 l i)  ⊢ sc l i j * ((ζ (k * (16 * n))).re * (kap l k * dec k * gc l i j k 1 / sc l i j) + (ζ (k * (16 * n))).im * (kap l k * dec k * gc l i j k 0 / sc l i j)) = kap l k * dec k * (gc l i j k 0 * (ζ (k * (16 * n))).im + gc l i j k 1 * (ζ (k * (16 * n))).re) -/ field

lemma levN_err (hl : l < 6) (hi : i < 59) (hj : j < nj (lmd l) i) (hp : p < 10) :
    |uv (levN l i j c p (st l)) - (lev l i j c p + 14)| ≤ 5e-17 + sc l i j * 108e-15 := by
  obtain ⟨s0, -, -, g, k⟩ := fSpec i hi l hl j (hj.trans_le (nj_le ..))
  --> s0 : 0 < sc l i j;  g : |gc l i j 0 0| ≤ 1;  k : |cst l i j| ≤ 1
  have G : |sv (cN l i j 1)| ≤ 1 ∧ |sv (cN l i j 1) - gc l i j 0 0| ≤ 1e-18 := by simpa [cN] using sfx_err g
  unfold levN lev; by_cases h : SS l i < c <;> simp only [h, if_true, if_false, uv_add, uv_mul, sv_sum]
  --> h : SS l i < c
  --> ⊢ |↑13 * uv 1152921504606846976 + uv (if p = 0 then cN l i j 1 else 1152921504606846976) - ((if p = 0 then gc l i j 0 0 else 0) + 14)| ≤ 5e-17 + sc l i j * 108e-15
  · have := abs_le.1 G.2; rw [sv] at this
    --> this : -1e-18 ≤ uv (cN l i j 1) - 1 - gc l i j 0 0 ∧ uv (cN l i j 1) - 1 - gc l i j 0 0 ≤ 1e-18
    rw [abs_le]; push_cast; /-> ⊢ -(5e-17 + sc l i j * 108e-15) ≤ 13 * uv 1152921504606846976 + … - … ∧ 13 * uv 1152921504606846976 + uv (if p = 0 then cN l i j 1 else 1152921504606846976) - ((if p = 0 then gc l i j 0 0 else 0) + 14) ≤ 5e-17 + sc l i j * 108e-15 -/ split_ifs <;> constructor <;> linarith [uv_O]
  --> h : ¬SS l i < c  ⊢ (long)
  obtain ⟨D, D1⟩ := fDm (st l * c % 16) (by omega) p hp
  --> D : ∑ a ∈ range 12, |Dm (st l * c % 16) p a| ≤ 2.1;  D1 : ∀ a < 12, |Dm (st l * c % 16) p a| ≤ 1
  --> ⊢ (long)
  have s : st l ≤ 32 := by clear * - hl; revert l; /-> ⊢ ∀ {l : ℕ}, l < 6 → st l ≤ 32 -/ decide
  have S : |scp l p| ≤ 1 := by grw [scp, abs_of_nonneg (by positivity), s]; /-> ⊢ (↑32 / 32) ^ p ≤ 1 -/ simp
  have A := abs_sum_sub fun a ha => have := gN_err (n := (st l * c / 16 + a + 6139) % 6144) hl hi hj
    sm_err ((abs_mul_le S (D1 a ha)).trans_eq (one_mul _)) this.1 this.2
  --> A : |∑ i_1 ∈ range 12, sv (fma 1152921504606846976 (sfx (scp l p * Dm (st l * c % 16) p i_1)) (gN l i j ((st l * c / 16 + i_1 + 6139) % 6144))) - ∑ i_1 ∈ range 12, scp l p * Dm (st l * c % 16) p i_1 * grid l i j ((st l * c / 16 + i_1 + 6139) % 6144)| ≤ ∑ i_1 ∈ range 12, (3e-18 + |scp l p * Dm (st l * c % 16) p i_1| * (3e-18 + sc l i j * 51e-15))
  --> ⊢ (long)
  simp only [sum_add_distrib, ← sum_mul, abs_mul, ← mul_sum, ← DN.eq_1, mul_assoc _ (Dm ..)] at A
  --> A : |∑ i_1 ∈ range 12, sv (fma 1152921504606846976 (DN l (st l * c % 16) p i_1) …) - scp l p * ∑ i_1 ∈ range 12, Dm (st l * c % 16) p i_1 * …| ≤ ∑ x ∈ range 12, 3e-18 + (|scp l p| * ∑ i ∈ range 12, |Dm (st l * c % 16) p i|) * (3e-18 + sc l i j * 51e-15)
  --> ⊢ (long)
  grw [S, D, ← taps, sum_const, card_range, nsmul_eq_mul] at A
  --> A : |… - scp l p * taps l i j c p| ≤ ↑12 * 3e-18 + 1 * 2.1 * (3e-18 + sc l i j * 51e-15)  ⊢ (long)
  have L := SS_lt (l := l) (by omega) hi
  --> L : ↑(SS l i) + 1 < LL l  ⊢ (long)
  rw [LL, lt_div_iff₀' (by simp [st_pos])] at L; norm_cast at L
  --> L : st l * (SS l i + 1) < 98304  ⊢ (long)
  generalize e : (if p = 0 then st l * c else if p = 1 then st l else 0) = q
  --> q : ℕ;  e : (if p = 0 then st l * c else if p = 1 then st l else 0) = q
  --> ⊢ |∑ i_1 ∈ range 12, sv (fma 1152921504606846976 (DN l (st l * c % 16) p i_1) (gN l i j ((st l * c / 16 + i_1 + 6139) % 6144))) + ↑12 + uv (fma 1152921504606846976 (cN l i j 1) (qN q)) + uv (if p = 0 then cN l i j 2 else 1152921504606846976) - (((scp l p * taps l i j c p + if p = 0 then gc l i j 0 0 * ↑c / LL l - cst l i j else 0) + if p = 1 then gc l i j 0 0 / LL l else 0) + 14)| ≤ 5e-17 + sc l i j * 108e-15
  have : q ≤ 98304 := by have := Nat.mul_le_mul_left (st l) (show c ≤ SS l i + 1 by omega); /-> this : st l * c ≤ st l * (SS l i + 1) -/ split_ifs at e <;> omega
  have Q := @sfx_err (q / 98304) (by grw [abs_of_nonneg (by positivity), this]; /-> ⊢ ↑98304 / 98304 ≤ 1 -/ simp)
  --> Q : |sv (sfx (↑q / 98304))| ≤ 1 ∧ |sv (sfx (↑q / 98304)) - ↑q / 98304| ≤ 1e-18
  have B : |sv (fma 𝟏 (cN l i j 1) (qN q)) - gc l i j 0 0 * (q / 98304)| ≤ 4e-18 := by
    grw [cN, if_neg one_ne_zero, if_pos rfl, qN, sm_err g Q.1 Q.2]; /-> ⊢ 3e-18 + |gc l i j 0 0| * 1e-18 ≤ 4e-18 -/ linarith
  have C : |sv (if p = 0 then cN l i j 2 else 𝟏) - if p = 0 then -cst l i j else 0| ≤ 1e-18 := by
    split_ifs
    --> h✝ : p = 0  ⊢ |sv (cN l i j 2) - -cst l i j| ≤ 1e-18
    · simpa [cN] using (sfx_err ((abs_neg _).trans_le k)).2
    --> h✝ : ¬p = 0  ⊢ |sv 1152921504606846976 - 0| ≤ 1e-18
    · norm_num [sv_O]
  refine ((add_err (add_err A B) C).trans (by push_cast; linarith)).trans_eq' (congrArg _ ?_)
  --> ⊢ … + sv … + sv … - (scp l p * taps l i j c p + gc l i j 0 0 * (↑q / 98304) + if p = 0 then -cst l i j else 0) = ∑ i_1 ∈ range 12, sv (fma 1152921504606846976 (DN l (st l * c % 16) p i_1) (gN l i j ((st l * c / 16 + i_1 + 6139) % 6144))) + ↑12 + uv (fma 1152921504606846976 (cN l i j 1) (qN q)) + uv (if p = 0 then cN l i j 2 else 1152921504606846976) - …
  subst e; rcases p with _ | _ | p <;> simp [sv, LL, div_div_eq_mul_div] <;> ring

lemma entN_err (hi : i < 59) (hj : j < nj d i) (hp : p < 10) (h : entN d i j c p ≠ 0) :
    |sv (entN d i j c p) - ent d i j c p| ≤ 4e-16 + (∑ l ∈ range 6, if lmd l = d then sc l i j else 0) * 108e-15 := by
  rw [entN, if_pos hj] at h ⊢
  --> h : 8 * (∑ l ∈ range 6, (if lmd l = d then levN l i j c p (st l) else 14 * 1152921504606846976) / 8 - 83 * 144115188075855872) ≠ 0
  --> ⊢ |sv (8 * (∑ l ∈ range 6, (if lmd l = d then levN l i j c p (st l) else 14 * 1152921504606846976) / 8 - 83 * 144115188075855872)) - ent d i j c p| ≤ …
  grw [ent, sum_div_err (z := 14) (E := fun l => 5e-17 + (if lmd l = d then sc l i j else 0) * 108e-15) h (fun l hl => ?_) (by norm_num [uv])]
  --> ⊢ ↑8 * (↑6 * 1e-18) + ∑ i_1 ∈ range 6, (5e-17 + (if lmd i_1 = d then sc i_1 i j else 0) * 108e-15) ≤ …
  · rw [sum_add_distrib, sum_mul, ← add_assoc]; /-> ⊢ ↑8 * (↑6 * 1e-18) + ∑ x ∈ range 6, 5e-17 + ∑ x ∈ range 6, (if lmd x = d then sc x i j else 0) * 108e-15 ≤ 4e-16 + ∑ i_1 ∈ range 6, … -/ norm_num
  --> l : ℕ;  hl : l < 6
  --> ⊢ |uv … - ((if lmd l = d then lev l i j c p else 0) + 14)| ≤ 5e-17 + (if lmd l = d then sc l i j else 0) * 108e-15
  split_ifs with e
  --> e : lmd l = d  ⊢ |uv (levN l i j c p (st l)) - (lev l i j c p + 14)| ≤ 5e-17 + sc l i j * 108e-15
  · exact levN_err hl hi (e ▸ hj) hp
  --> e : ¬lmd l = d  ⊢ |uv (14 * 1152921504606846976) - (0 + 14)| ≤ 5e-17 + 0 * 108e-15
  · norm_num [uv]

lemma evN_err {P Q} (hd : d < 2) (hi : i < 59) (h : |uv P - uv Q - (t + 0.5) / 16384| ≤ 6e-15) (k : 0 < evN d i a (P - Q)) :
    |TF d i (xq a) t - (uv (evN d i a (P - Q)) - 7)| ≤ fe d i := by
  have T0 := @uv_sub P Q; have T1 := @uv_sub' P Q
  --> T0 : uv (P - Q) = max (uv P - uv Q) 0;  T1 : P - Q ≠ 0 → uv (P - Q) = uv P - uv Q
  rw [abs_le] at h; generalize P - Q = T at *
  --> h : -6e-15 ≤ uv P - uv Q - (t + 0.5) / 16384 ∧ uv P - uv Q - (t + 0.5) / 16384 ≤ 6e-15;  T : ℕ
  --> k : 0 < evN d i a T;  T0 : uv T = max (uv P - uv Q) 0;  T1 : T ≠ 0 → uv T = uv P - uv Q
  --> ⊢ |TF d i (xq a) t - (uv (evN d i a T) - 7)| ≤ fe d i
  unfold evN evR at k ⊢; split_ifs at k ⊢ with z r
  rotate_right; /-> z : ¬T = 0;  r : ¬rkey (hD i d + T / 70368744177664 - hD i (2 + d)) = T / 70368744177664 * 128 + 2 * i + d + 1;  k : 0 < 0  ⊢ |TF d i (xq a) t - (uv 0 - 7)| ≤ fe d i -/ omega
  --> z : T = 0;  k : 0 < 7 * 1152921504606846976
  --> ⊢ |TF d i (xq a) t - (uv (7 * 1152921504606846976) - 7)| ≤ fe d i
  · have : t < 0 := by rw [z, uv_zero] at T0; /-> T0 : 0 = max (uv P - uv Q) 0 -/ linarith [le_max_left (uv P - uv Q) 0]
    grw [fe, ← row_err (a := 0) (u := 0) d hi (by norm_num), ← abs_nonneg (_ - ∑ _ ∈ _, _)]
    --> ⊢ |TF d i (xq a) t - (uv (7 * 1152921504606846976) - 7)| ≤ 0 + 7e-13
    norm_num [TF, tru, cdf_neg this, uv]
  --> z : ¬T = 0
  --> r : rkey (hD i d + T / 70368744177664 - hD i (2 + d)) = T / 70368744177664 * 128 + 2 * i + d + 1
  --> k : 0 < ∑ j ∈ range (nj d i), fma 1152921504606846976 (TN a j) (horR (70 * (hD i d + T / 70368744177664 - hD i (2 + d)) + 10 * j) (T % 70368744177664 * 16384 + 576460752303423488)) + (7 - nj d i) * 1152921504606846976
  --> ⊢ |TF d i (xq a) t - (uv (∑ j ∈ range (nj d i), fma 1152921504606846976 (TN a j) (horR (70 * (hD i d + T / 70368744177664 - hD i (2 + d)) + 10 * j) (T % 70368744177664 * 16384 + 576460752303423488)) + (7 - nj d i) * 1152921504606846976) - 7)| ≤ fe d i
  generalize hD i d + _ - _ = n at *
  --> n : ℕ;  r : rkey n = T / 70368744177664 * 128 + 2 * i + d + 1
  --> k : 0 < ∑ j ∈ range (nj d i), fma 1152921504606846976 (TN a j) (horR (70 * n + 10 * j) …) + (7 - nj d i) * 1152921504606846976
  --> ⊢ |TF d i (xq a) t - (uv (∑ j ∈ range (nj d i), fma 1152921504606846976 (TN a j) (horR (70 * n + 10 * j) …) + (7 - nj d i) * 1152921504606846976) - 7)| ≤ fe d i
  rw [rkey] at r; split_ifs at r with g
  --> g : rgood (own n % 2) (own n / 2) n = 1
  --> r : pos n * 128 + own n + 1 = T / 70368744177664 * 128 + 2 * i + d + 1
  obtain ⟨o, E, h0, h1⟩ := @of_ite_one _ (_) g
  --> o : own n / 2 < 59;  E : rowE (own n % 2) (own n / 2) (pos n) + 69e-14 < fe (own n % 2) (own n / 2)
  --> h0 : ∀ j < nj (own n % 2) (own n / 2), adif (tabR (70 * n + 10 * j)) 1152921504606846976 ≤ 253 * 4503599627370496
  --> h1 : ∑ j ∈ range (nj (own n % 2) (own n / 2)), ∑ p ∈ range 9, adif (tabR (70 * n + 10 * j + 1 + p)) 1152921504606846976 ≤ 2251799813685248
  have e : own n % 2 = d ∧ own n / 2 = i ∧ T / 70368744177664 = pos n := by omega
  simp only [e] at E h0 h1
  --> E : rowE d i (pos n) + 69e-14 < fe d i
  --> h0 : ∀ j < nj d i, adif (tabR (70 * n + 10 * j)) 1152921504606846976 ≤ 253 * 4503599627370496
  --> h1 : ∑ i ∈ range (nj d i), ∑ p ∈ range 9, adif (tabR (70 * n + 10 * i + 1 + p)) 1152921504606846976 ≤ 2251799813685248
  generalize hv : T % 70368744177664 * 16384 + 576460752303423488 = v
  --> v : ℕ;  hv : T % 70368744177664 * 16384 + 576460752303423488 = v
  --> ⊢ |TF d i (xq a) t - (uv (∑ j ∈ range (nj d i), fma 1152921504606846976 (TN a j) (horR (70 * n + 10 * j) v) + (7 - nj d i) * 1152921504606846976) - 7)| ≤ fe d i
  have ⟨v0, v1, v2⟩ : 576460752303423488 ≤ v ∧ v ≤ 1729382256910270464 ∧ v + pos n * 𝟏 = 16384 * T + 576460752303423488 := by omega
  apply uv_mono at v0; apply uv_mono at v1; apply congrArg uv at v2
  --> v0 : uv 576460752303423488 ≤ uv v;  v1 : uv v ≤ uv 1729382256910270464
  --> v2 : uv (v + pos n * 1152921504606846976) = uv (16384 * T + 576460752303423488)
  simp only [uv_add, uv_mul, uv_lit, T1 z, Nat.cast_ofNat] at v0 v1 v2
  --> v0 : 576460752303423488 / 1152921504606846976 ≤ uv v
  --> v1 : uv v ≤ 1729382256910270464 / 1152921504606846976
  --> v2 : uv v + ↑(pos n) * (1152921504606846976 / 1152921504606846976) = 16384 * (uv P - uv Q) + 576460752303423488 / 1152921504606846976
  have hu : |t - pos n| ≤ 0.51 := abs_le.2 ⟨by linarith, by linarith⟩
  have A := row_err (a := a) (c := pos n) d hi hu
  --> A : |TF d i (xq a) (↑(pos n) + (t - ↑(pos n))) - ∑ j ∈ range (nj d i), Tn a j * ∑ p ∈ range 10, (t - ↑(pos n)) ^ p * ent d i j (pos n) p| ≤ rowE d i (pos n)
  have B := poly_err (a := a) (b := v) (e := 1e-10) (f := fun j p => tabR (70 * n + 10 * j + p)) (C := fun j => ent d i j (pos n)) hu
    (by rw [sv, abs_le]; constructor <;> linarith) (by rw [sv, abs_le]; constructor <;> linarith) h0
    (h1.trans_eq' (sum_congr rfl fun j _ => sum_congr rfl fun p _ => by rw [add_assoc _ 1, add_comm 1])) (by norm_num [uv]) fun j hj p hp => by
      --> j : ℕ;  hj : j < nj d i;  p : ℕ;  hp : p < 9 + 1
      --> ⊢ tabR (70 * n + 10 * j + p) ≠ 0 → |sv (tabR (70 * n + 10 * j + p)) - ent d i j (pos n) p| ≤ ?m.704 j
      have := nj_le d i
      --> this : nj d i ≤ 7
      have : (70 * n + 10 * j + p) / 70 = n ∧ (70 * n + 10 * j + p) / 10 % 7 = j ∧ (70 * n + 10 * j + p) % 10 = p := by clear * - this hj hp; omega
      simp only [tabR, this, e]; /-> ⊢ entN d i j (pos n) p ≠ 0 → |sv (entN d i j (pos n) p) - ent d i j (pos n) p| ≤ ?m.704 j -/ exact entN_err hi hj hp
  --> B : |uv (∑ j ∈ range (nj d i), fma 1152921504606846976 (TN a j) (hornerN v 9 fun p => tabR (70 * n + 10 * j + p))) - ↑(nj d i) - ∑ j ∈ range (nj d i), Tn a j * ∑ p ∈ range (9 + 1), (t - ↑(pos n)) ^ p * ent d i j (pos n) p| ≤ ↑(nj d i) * 8e-18 + 1.05 * 1e-10 * uv 2251799813685248 + 2.05 * ∑ j ∈ range (nj d i), (4e-16 + (∑ l ∈ range 6, if lmd l = d then sc l i j else 0) * 108e-15)
  grw [sum_add_distrib, ← sum_mul, fSc i hi d hd, sum_const, card_range, nsmul_eq_mul, uv_lit] at B
  --> B : … ≤ ↑(nj d i) * 8e-18 + 1.05 * 1e-10 * (2251799813685248 / 1152921504606846976) + 2.05 * (↑(nj d i) * 4e-16 + 1.5 * 108e-15)
  rw [add_sub_cancel] at A
  --> A : |TF d i (xq a) t - …| ≤ rowE d i (pos n)
  have J : (nj d i : ℝ) ≤ 7 := mod_cast nj_le d i
  refine ((abs_tri A (abs_flip B)).trans (by linarith)).trans_eq' (congrArg _ ?_)
  --> ⊢ TF d i (xq a) t - (uv (∑ j ∈ range (nj d i), fma 1152921504606846976 (TN a j) (hornerN v 9 fun p => tabR (70 * n + 10 * j + p))) - ↑(nj d i)) = …
  simp only [uv_add, uv_mul, uv_O, horR_eq, Nat.cast_sub (nj_le ..)]; /-> ⊢ … = TF d i (xq a) t - (uv (∑ j ∈ range (nj d i), fma 1152921504606846976 (TN a j) (hornerN v 9 fun p => tabR (70 * n + 10 * j + p))) + (↑7 - ↑(nj d i)) * 1 - 7) -/ ring

end
end Numerics
end

section -- A.GeoP

namespace Numerics
noncomputable section
open Finset hiding Icc Ico Ioo Ioc Ici Ioi Iic Iio mem_Icc mem_Ico mem_Ioo mem_Ioc mem_Ioi mem_Ici
set_option autoImplicit false
set_option maxHeartbeats 400000
open Real Filter MeasureTheory Topology
-- Generated by make.py
structure Geo where (ra rb sa sb ya yb la lb ma mb ep : ℝ) (x z : ℂ)
def Geo.r (p : Geo) : ℂ := ((p.ra : ℂ) + ((p.rb : ℂ) * p.x))
def Geo.s (p : Geo) : ℂ := ((p.sa : ℂ) + ((p.sb : ℂ) * p.z))
def Geo.S (p : Geo) : ℂ := (Complex.sqrt (((1 : ℝ) : ℂ) + ((((4 : ℝ) : ℂ) * p.r) * p.s)))
def Geo.n (p : Geo) : ℂ := p.S⁻¹
def Geo.g (p : Geo) : ℂ := (p.s * (((2 : ℝ) : ℂ) * (((1 : ℝ) : ℂ) + p.S)⁻¹))
def Geo.y (p : Geo) : ℂ := ((((1 : ℝ) : ℂ) - (p.g * p.g)) * p.n)
def Geo.om (p : Geo) : ℂ := ((((2 : ℝ) : ℂ) * (p.r + p.s)) * ((p.n * p.n) * p.n))
def Geo.w (p : Geo) : ℂ := ((p.ya : ℂ) + ((p.yb : ℂ) * p.x))⁻¹
def Geo.h (p : Geo) : ℂ := (((p.ma : ℂ) * ((p.w * p.w) - (p.ep : ℂ))) + ((p.mb : ℂ) * p.y))
def Geo.l (p : Geo) : ℂ := ((p.la : ℂ) + ((p.lb : ℂ) * p.x))
def Geo.t (p : Geo) : ℂ := (p.l * p.h)
def Geo.il (p : Geo) : ℂ := p.l⁻¹
def Geo.dx (p : Geo) : ℂ := (((p.lb : ℂ) * p.h) + (p.l * (((2 : ℝ) : ℂ) * ((((p.mb : ℂ) * (p.rb : ℂ)) * ((p.n * p.n) * (((p.g * p.g) * p.g) - (p.s * p.y)))) - (((p.ma : ℂ) * (p.yb : ℂ)) * ((p.w * p.w) * p.w))))))
def Geo.dz (p : Geo) : ℂ := (-((((p.mb : ℂ) * (p.sb : ℂ)) * p.l) * p.om))
lemma Geo.sound (p : Geo) {d i k xC xR zC zR} (m0 : CB p.x xC xR) (m1 : CB p.z zC zR) :
    geo d i k p.ra p.rb p.sa p.sb p.ya p.yb p.la p.lb p.ma p.mb p.ep xC xR zC zR = 1 →
    (0 < (((1 : ℝ) : ℂ) + (4 : ℝ) * p.r * p.s).re ∧ 0 < p.S.re ∧ 0 < (p.ya + p.yb * p.x).re ∧ 0 < p.l.re) ∧
    (0.5 < xR + zR ∨ CB p.t (ge d i k 0) (ge d i k 1)) ∧ ‖p.dx‖ ≤ ge d i k 2 ∧ ‖p.dz‖ ≤ ge d i k 3 ∧ ‖p.om‖ ≤ ge d i k 4 ∧ ‖p.il‖ ≤ ge d i k 5 := by
  unfold geo
  extract_lets -merge c2 r2 c3 r3 c4 r4 c5 r5 c6 r6 c7 r7 c8 r8 c9 r9 c10 r10 c11 r11 c12 r12 c13 r13 c14 r14 c15 r15 c16 r16 c17 r17 c18 r18 c19 r19 c20 r20 c21 r21 c22 r22 c23 r23 c24 r24 c25 r25 c26 r26 c27 r27 c28 r28 c29 r29 c30 r30 c31 r31 c32 r32 c33 r33 c34 r34 c35 r35 c36 r36 c37 r37 c38 r38 c39 r39 c40 r40 c41 r41 c42 r42 c43 r43 c44 r44 c45 r45 c46 r46 c47 r47 c48 r48 c49 r49 c50 r50 c51 r51 c52 r52 c53 r53 c54 r54 c55 r55 c56 r56 c57 r57 c58 r58 c59 r59 c60 r60 c61 r61 c62 r62 c63 r63 c64 r64 c65 r65 c66 r66
  --> c2 r2 c3 r3 c4 r4 c5 r5 c6 r6 c7 r7 c8 r8 c9 r9 c10 r10 c11 r11 c12 r12 c13 r13 c14 r14 c15 r15 c16 r16 c17 r17 c18 r18 c19 r19 c20 r20 c21 r21 c22 r22 c23 r23 c24 r24 c25 r25 c26 r26 c27 r27 c28 r28 c29 r29 c30 r30 c31 r31 c32 r32 c33 r33 c34 r34 c35 r35 c36 r36 c37 r37 c38 r38 c39 r39 c40 r40 c41 r41 c42 r42 c43 r43 c44 r44 c45 r45 c46 r46 c47 r47 c48 r48 c49 r49 c50 r50 c51 r51 c52 r52 c53 r53 c54 r54 c55 r55 c56 r56 c57 r57 c58 r58 c59 r59 c60 r60 c61 r61 c62 r62 c63 r63 c64 r64 c65 r65 c66 r66 : ℝ
  --> ⊢ (if r14 < c14 ∧ r15 < c15 ∧ r18 < c18 ∧ r33 < c33 ∧ r46 < c46 ∧ (0.5 < xR + zR ∨ |c47 - ge d i k 0| + r47 ≤ ge d i k 1) ∧ |c62| + r62 ≤ ge d i k 2 ∧ |c66| + r66 ≤ ge d i k 3 ∧ |c29| + r29 ≤ ge d i k 4 ∧ |c48| + r48 ≤ ge d i k 5 then 1 else 0) = 1 → …
  intro h
  --> h : (if r14 < c14 ∧ r15 < c15 ∧ r18 < c18 ∧ r33 < c33 ∧ r46 < c46 ∧ (0.5 < xR + zR ∨ |c47 - ge d i k 0| + r47 ≤ ge d i k 1) ∧ |c62| + r62 ≤ ge d i k 2 ∧ |c66| + r66 ≤ ge d i k 3 ∧ |c29| + r29 ≤ ge d i k 4 ∧ |c48| + r48 ≤ ge d i k 5 then 1 else 0) = 1
  obtain ⟨g14, g15, g18, g33, g46, h1, h2, h3, h4, h5⟩ := of_ite_one h
  --> g14 : r14 < c14;  g15 : r15 < c15;  g18 : r18 < c18;  g33 : r33 < c33;  g46 : r46 < c46
  --> h1 : 0.5 < xR + zR ∨ |c47 - ge d i k 0| + r47 ≤ ge d i k 1;  h2 : |c62| + r62 ≤ ge d i k 2
  --> h3 : |c66| + r66 ≤ ge d i k 3;  h4 : |c29| + r29 ≤ ge d i k 4;  h5 : |c48| + r48 ≤ ge d i k 5
  have m2 : CB _ c2 r2 := CB.const p.ra
  --> m2 : CB (↑p.ra) c2 r2
  have m3 : CB _ c3 r3 := CB.const p.rb
  --> m3 : CB (↑p.rb) c3 r3
  have m4 : CB _ c4 r4 := CB.mul m3 m0
  --> m4 : CB (↑p.rb * p.x) c4 r4
  have m5 : CB p.r c5 r5 := CB.add m2 m4
  have m6 : CB _ c6 r6 := CB.const p.sa
  --> m6 : CB (↑p.sa) c6 r6
  have m7 : CB _ c7 r7 := CB.const p.sb
  --> m7 : CB (↑p.sb) c7 r7
  have m8 : CB _ c8 r8 := CB.mul m7 m1
  --> m8 : CB (↑p.sb * p.z) c8 r8
  have m9 : CB p.s c9 r9 := CB.add m6 m8
  have m10 : CB _ c10 r10 := CB.const 1
  --> m10 : CB (↑1) c10 r10
  have m11 : CB _ c11 r11 := CB.const 4
  --> m11 : CB (↑4) c11 r11
  have m12 : CB _ c12 r12 := CB.mul m11 m5
  --> m12 : CB (↑4 * p.r) c12 r12
  have m13 : CB _ c13 r13 := CB.mul m12 m9
  --> m13 : CB (↑4 * p.r * p.s) c13 r13
  have m14 : CB _ c14 r14 := CB.add m10 m13
  --> m14 : CB (↑1 + ↑4 * p.r * p.s) c14 r14
  have m15 : CB p.S c15 r15 := CB.sqrt m14 g14
  have m16 : CB p.n c16 r16 := CB.inv m15 g15
  have m17 : CB _ c17 r17 := CB.const 2
  --> m17 : CB (↑2) c17 r17
  have m18 : CB _ c18 r18 := CB.add m10 m15
  --> m18 : CB (↑1 + p.S) c18 r18
  have m19 : CB _ c19 r19 := CB.inv m18 g18
  --> m19 : CB (↑1 + p.S)⁻¹ c19 r19
  have m20 : CB _ c20 r20 := CB.mul m17 m19
  --> m20 : CB (↑2 * (↑1 + p.S)⁻¹) c20 r20
  have m21 : CB p.g c21 r21 := CB.mul m9 m20
  have m22 : CB _ c22 r22 := CB.mul m21 m21
  --> m22 : CB (p.g * p.g) c22 r22
  have m23 : CB _ c23 r23 := CB.sub m10 m22
  --> m23 : CB (↑1 - p.g * p.g) c23 r23
  have m24 : CB p.y c24 r24 := CB.mul m23 m16
  have m25 : CB _ c25 r25 := CB.add m5 m9
  --> m25 : CB (p.r + p.s) c25 r25
  have m26 : CB _ c26 r26 := CB.mul m17 m25
  --> m26 : CB (↑2 * (p.r + p.s)) c26 r26
  have m27 : CB _ c27 r27 := CB.mul m16 m16
  --> m27 : CB (p.n * p.n) c27 r27
  have m28 : CB _ c28 r28 := CB.mul m27 m16
  --> m28 : CB (p.n * p.n * p.n) c28 r28
  have m29 : CB p.om c29 r29 := CB.mul m26 m28
  have m30 : CB _ c30 r30 := CB.const p.ya
  --> m30 : CB (↑p.ya) c30 r30
  have m31 : CB _ c31 r31 := CB.const p.yb
  --> m31 : CB (↑p.yb) c31 r31
  have m32 : CB _ c32 r32 := CB.mul m31 m0
  --> m32 : CB (↑p.yb * p.x) c32 r32
  have m33 : CB _ c33 r33 := CB.add m30 m32
  --> m33 : CB (↑p.ya + ↑p.yb * p.x) c33 r33
  have m34 : CB p.w c34 r34 := CB.inv m33 g33
  have m35 : CB _ c35 r35 := CB.const p.ma
  --> m35 : CB (↑p.ma) c35 r35
  have m36 : CB _ c36 r36 := CB.mul m34 m34
  --> m36 : CB (p.w * p.w) c36 r36
  have m37 : CB _ c37 r37 := CB.const p.ep
  --> m37 : CB (↑p.ep) c37 r37
  have m38 : CB _ c38 r38 := CB.sub m36 m37
  --> m38 : CB (p.w * p.w - ↑p.ep) c38 r38
  have m39 : CB _ c39 r39 := CB.mul m35 m38
  --> m39 : CB (↑p.ma * (p.w * p.w - ↑p.ep)) c39 r39
  have m40 : CB _ c40 r40 := CB.const p.mb
  --> m40 : CB (↑p.mb) c40 r40
  have m41 : CB _ c41 r41 := CB.mul m40 m24
  --> m41 : CB (↑p.mb * p.y) c41 r41
  have m42 : CB p.h c42 r42 := CB.add m39 m41
  have m43 : CB _ c43 r43 := CB.const p.la
  --> m43 : CB (↑p.la) c43 r43
  have m44 : CB _ c44 r44 := CB.const p.lb
  --> m44 : CB (↑p.lb) c44 r44
  have m45 : CB _ c45 r45 := CB.mul m44 m0
  --> m45 : CB (↑p.lb * p.x) c45 r45
  have m46 : CB p.l c46 r46 := CB.add m43 m45
  have m47 : CB p.t c47 r47 := CB.mul m46 m42
  have m48 : CB p.il c48 r48 := CB.inv m46 g46
  have m49 : CB _ c49 r49 := CB.mul m44 m42
  --> m49 : CB (↑p.lb * p.h) c49 r49
  have m50 : CB _ c50 r50 := CB.mul m40 m3
  --> m50 : CB (↑p.mb * ↑p.rb) c50 r50
  have m51 : CB _ c51 r51 := CB.mul m22 m21
  --> m51 : CB (p.g * p.g * p.g) c51 r51
  have m52 : CB _ c52 r52 := CB.mul m9 m24
  --> m52 : CB (p.s * p.y) c52 r52
  have m53 : CB _ c53 r53 := CB.sub m51 m52
  --> m53 : CB (p.g * p.g * p.g - p.s * p.y) c53 r53
  have m54 : CB _ c54 r54 := CB.mul m27 m53
  --> m54 : CB (p.n * p.n * (p.g * p.g * p.g - p.s * p.y)) c54 r54
  have m55 : CB _ c55 r55 := CB.mul m50 m54
  --> m55 : CB (↑p.mb * ↑p.rb * (p.n * p.n * (p.g * p.g * p.g - p.s * p.y))) c55 r55
  have m56 : CB _ c56 r56 := CB.mul m35 m31
  --> m56 : CB (↑p.ma * ↑p.yb) c56 r56
  have m57 : CB _ c57 r57 := CB.mul m36 m34
  --> m57 : CB (p.w * p.w * p.w) c57 r57
  have m58 : CB _ c58 r58 := CB.mul m56 m57
  --> m58 : CB (↑p.ma * ↑p.yb * (p.w * p.w * p.w)) c58 r58
  have m59 : CB _ c59 r59 := CB.sub m55 m58
  --> m59 : CB (↑p.mb * ↑p.rb * (p.n * p.n * (p.g * p.g * p.g - p.s * p.y)) - ↑p.ma * ↑p.yb * (p.w * p.w * p.w)) c59 r59
  have m60 : CB _ c60 r60 := CB.mul m17 m59
  --> m60 : CB (↑2 * (↑p.mb * ↑p.rb * (p.n * p.n * (p.g * p.g * p.g - p.s * p.y)) - ↑p.ma * ↑p.yb * (p.w * p.w * p.w))) c60 r60
  have m61 : CB _ c61 r61 := CB.mul m46 m60
  --> m61 : CB (p.l * (↑2 * (↑p.mb * ↑p.rb * (p.n * p.n * (p.g * p.g * p.g - p.s * p.y)) - ↑p.ma * ↑p.yb * (p.w * p.w * p.w)))) c61 r61
  have m62 : CB p.dx c62 r62 := CB.add m49 m61
  have m63 : CB _ c63 r63 := CB.mul m40 m7
  --> m63 : CB (↑p.mb * ↑p.sb) c63 r63
  have m64 : CB _ c64 r64 := CB.mul m63 m46
  --> m64 : CB (↑p.mb * ↑p.sb * p.l) c64 r64
  have m65 : CB _ c65 r65 := CB.mul m64 m29
  --> m65 : CB (↑p.mb * ↑p.sb * p.l * p.om) c65 r65
  have m66 : CB p.dz c66 r66 := CB.neg m65
  exact ⟨⟨m14.re g14, m15.re g15, m33.re g33, m46.re g46⟩, h1.imp_right m47.move, m62.le.trans h2, m66.le.trans h3, m29.le.trans h4, m48.le.trans h5⟩

end
end Numerics
end

section -- A.Geo



namespace Numerics
noncomputable section
open Finset hiding Icc Ico Ioo Ioc Ici Ioi Iic Iio mem_Icc mem_Ico mem_Ioo mem_Ioc mem_Ioi mem_Ici
set_option autoImplicit false
set_option maxHeartbeats 400000
open Real Filter MeasureTheory Topology
def sel {α} (e : ℕ) (x c : α) := if e = 0 then x else c
variable {b x z c M : ℝ} {i k d e : ℕ}
lemma cos_near {θ : ℂ} (h : |θ.im| ≤ b) : CB θ.cos (cos θ.re) (sinh b) := by
  grw [CB, ← sinh_le_sinh.2 h, ← abs_sinh, ← sq_le_sq₀ (by simp) (by simp), Complex.sq_norm, Complex.cos_eq]
  --> ⊢ Complex.normSq (Complex.cos ↑θ.re * Complex.cosh ↑θ.im - Complex.sin ↑θ.re * Complex.sinh ↑θ.im * Complex.I - ↑(cos θ.re)) ≤ |sinh θ.im| ^ 2
  simp [Complex.normSq_apply, Complex.cos_ofReal_re, Complex.sin_ofReal_re, Complex.sinh_ofReal_re]
  --> ⊢ (cos θ.re * cosh θ.im - cos θ.re) * (cos θ.re * cosh θ.im - cos θ.re) + sin θ.re * sinh θ.im * (sin θ.re * sinh θ.im) ≤ sinh θ.im ^ 2
  linear_combination sinh θ.im ^ 2 * sin_sq θ.re + cos θ.re ^ 2 * (cosh_sq θ.im + 2 * one_le_cosh θ.im)
lemma Ana.of {f} (F : ℂ → ℂ) (e : ∀ x ∈ 𝕀, F x = f x)
    (h : ∀ x ∈ 𝕀, ∀ u, CB u x (sinh b) → DifferentiableAt ℂ F u ∧ ‖F u‖ ≤ M) : Ana b f M :=
  ⟨(F ·.cos), fun θ => by simpa using e _ (cos_mem_Icc θ), by simp [Complex.cos_add_two_pi], fun θ t =>
    (h _ (cos_mem_Icc _) _ (cos_near t)).imp_left fun _ => by fun_prop⟩
lemma RA.le {f} : RA b f M → 0 < b → x ∈ 𝕀 → |f x| ≤ M
  | ⟨F, a, _, h⟩, hb, hx => by simpa [a, cos_arccos hx.1 hx.2] using (h (arccos x) (by simpa using hb.le)).2
lemma sinh_small (h : b ≤ 0.6) : sinh b ≤ 0.645 := by
  have : exp 0.6 ≤ 1.83 := (exp_bound' (n := 4) (by norm_num) (by norm_num) (by simp)).trans (by norm_num [sum_range_succ])
  grw [sinh_eq, exp_neg, h, h, this, this]; /-> ⊢ (1.83 - 1.83⁻¹) / 2 ≤ 0.645 -/ norm_num
lemma grid_cover {n : ℕ} (hn : 0 < n) (h : x ∈ 𝕀) : ∃ a < n, |x - ((2 * a + 1 : ℕ) / n - 1)| ≤ 1 / n := by
  have : (0 : ℝ) < n := by positivity
  obtain ⟨t, rfl⟩ : ∃ t, x = 2 * t / n - 1 := ⟨(x + 1) * n / 2, by field⟩
  --> ⊢ ∃ a < n, |2 * t / ↑n - 1 - (↑(2 * a + 1) / ↑n - 1)| ≤ 1 / ↑n
  simp at h; field_simp at h
  --> h : 0 * ↑n ≤ 2 * t ∧ 2 * t ≤ ↑n * (1 + 1)
  suffices ∃ a < n, a ≤ t ∧ t ≤ a + 1 from this.imp fun a h => ⟨h.1, by rw [abs_le]; field_simp; /-> this : ∃ a < n, ↑a ≤ t ∧ t ≤ ↑a + 1;  a : ℕ;  h : a < n ∧ ↑a ≤ t ∧ t ≤ ↑a + 1  ⊢ -1 ≤ 2 * t - ↑n - (↑(2 * a + 1) - ↑n) ∧ 2 * t - ↑n - (↑(2 * a + 1) - ↑n) ≤ 1 -/ grind⟩
  by_cases k : t < n
  --> k : t < ↑n
  · exact ⟨⌊t⌋₊, (Nat.floor_lt' hn.ne').2 k, Nat.floor_le (by linarith), (Nat.lt_floor_add_one _).le⟩
  --> k : ¬t < ↑n
  · exact ⟨n - 1, by simp [hn]; /-> ⊢ ↑n ≤ t + 1 ∧ t ≤ ↑n -/ constructor <;> linarith⟩

def rr (i : ℕ) (x : ℝ) := rc i + rh i * x
def gP (d i k : ℕ) (x z : ℂ) : Geo := ⟨rc i, rh i, rc k, rh k, xa i, xb i, lD i 0, lD i 1, mA d, mB d, eps, x, z⟩
def gL (d i k e : ℕ) (c : ℝ) (u : ℂ) := gP d i k (sel e u c) (sel e ↑c u)
def Geo.Ok (p : Geo) := 0 < (((1 : ℝ) : ℂ) + (4 : ℝ) * p.r * p.s).re ∧ 0 < p.S.re ∧ 0 < (p.ya + p.yb * p.x).re ∧ 0 < p.l.re

lemma gL_deriv {u} (h : (gL d i k e c u).Ok) :
    HasDerivAt (fun u => (gL d i k e c u).t) (sel e (gL d i k e c u).dx (gL d i k e c u).dz) u ∧
    DifferentiableAt ℂ (fun u => (gL d i k e c u).om) u ∧ DifferentiableAt ℂ (fun u => (gL d i k e c u).il) u := by
  set p := gL d i k e c
  --> ⊢ HasDerivAt (fun u => (p u).t) (sel e (p u).dx (p u).dz) u ∧ DifferentiableAt ℂ (fun u => (p u).om) u ∧ DifferentiableAt ℂ (fun u => (p u).il) u
  obtain ⟨h1, h2, h3, h4⟩ := h
  --> h1 : 0 < (↑1 + ↑4 * (p u).r * (p u).s).re;  h2 : 0 < (p u).S.re
  --> h3 : 0 < (↑(p u).ya + ↑(p u).yb * (p u).x).re;  h4 : 0 < (p u).l.re
  have h5 : 0 < (1 + (p u).S).re := by simp; /-> ⊢ 0 < 1 + (p u).S.re -/ linarith
  apply Complex.ne_zero_of_re_pos at h2; apply Complex.ne_zero_of_re_pos at h5
  --> h2 : (p u).S ≠ 0;  h5 : 1 + (p u).S ≠ 0
  have x : HasDerivAt (fun u => (p u).x) (sel e 1 0) u := by cases e; /-> ⊢ HasDerivAt (fun u => (p u).x) (sel 0 1 0) u -/ exacts [hasDerivAt_id _, hasDerivAt_const _ (c : ℂ)]
  have z : HasDerivAt (fun u => (p u).z) (sel e 0 1) u := by cases e; /-> x : HasDerivAt (fun u => (p u).x) (sel 0 1 0) u  ⊢ HasDerivAt (fun u => (p u).z) (sel 0 0 1) u -/ exacts [hasDerivAt_const _ (c : ℂ), hasDerivAt_id _]
  have r : HasDerivAt (fun u => (p u).r) _ u := (x.const_mul ((p u).rb : ℂ)).const_add (rc i : ℂ)
  --> r : HasDerivAt (fun u => (p u).r) (↑(p u).rb * sel e 1 0) u
  have s : HasDerivAt (fun u => (p u).s) _ u := (z.const_mul ((p u).sb : ℂ)).const_add (rc k : ℂ)
  --> s : HasDerivAt (fun u => (p u).s) (↑(p u).sb * sel e 0 1) u
  have l : HasDerivAt (fun u => (p u).l) _ u := (x.const_mul ((p u).lb : ℂ)).const_add (lD i 0 : ℂ)
  --> l : HasDerivAt (fun u => (p u).l) (↑(p u).lb * sel e 1 0) u
  have w : HasDerivAt (fun u => (p u).w) (-((p u).yb * sel e 1 0) * (p u).w ^ 2) u := by
    rw [Geo.w, inv_pow]; /-> ⊢ HasDerivAt (fun u => (p u).w) (-(↑(p u).yb * sel e 1 0) * ((↑(p u).ya + ↑(p u).yb * (p u).x) ^ 2)⁻¹) u -/ exact ((x.const_mul (xb i : ℂ)).const_add (xa i : ℂ)).inv (Complex.ne_zero_of_re_pos h3)
  have S : HasDerivAt (fun u => (p u).S) (2 * ((p u).rb * sel e 1 0 * (p u).s + (p u).r * (p u).sb * sel e 0 1) / (p u).S) u := by
    refine ((Complex.hasDerivAt_sqrt (.inl h1)).comp u (((r.const_mul ((4 : ℝ) : ℂ)).fun_mul s).const_add ((1 : ℝ) : ℂ))).congr_deriv ?_
    --> ⊢ (↑1 + ↑4 * (p u).r * (p u).s) ^ (-1 / 2) / 2 * (↑4 * (↑(p u).rb * sel e 1 0) * (p u).s + ↑4 * (p u).r * (↑(p u).sb * sel e 0 1)) = … / (p u).S
    simp [neg_div, Complex.cpow_neg, Geo.S, Complex.sqrt]; /-> ⊢ ((1 + 4 * (p u).r * (p u).s) ^ 2⁻¹)⁻¹ / 2 * (4 * (↑(p u).rb * sel e 1 0) * (p u).s + 4 * (p u).r * (↑(p u).sb * sel e 0 1)) = … / (1 + 4 * (p u).r * (p u).s) ^ 2⁻¹ -/ ring
  have n : HasDerivAt (fun u => (p u).n) _ u := S.inv h2
  --> n : HasDerivAt (fun u => (p u).n) (-(2 * (↑(p u).rb * sel e 1 0 * (p u).s + (p u).r * ↑(p u).sb * sel e 0 1) / (p u).S) / (p u).S ^ 2) u
  have g : HasDerivAt (fun u => (p u).g) _ u := s.mul (((S.const_add 1).fun_inv h5).const_mul 2)
  --> g : HasDerivAt (fun u => (p u).g) (↑(p u).sb * sel e 0 1 * (↑2 * (↑1 + (p u).S)⁻¹) + (p u).s * (2 * (-(2 * (↑(p u).rb * sel e 1 0 * (p u).s + (p u).r * ↑(p u).sb * sel e 0 1) / (p u).S) / (1 + (p u).S) ^ 2))) u
  have y : HasDerivAt (fun u => (p u).y) _ u := ((g.fun_mul g).const_sub 1).mul n
  have h : HasDerivAt (fun u => (p u).h) _ u := (((w.mul w).sub_const (eps : ℂ)).const_mul ((p u).ma : ℂ)).add (y.const_mul ((p u).mb : ℂ))
  refine ⟨(l.mul h).congr_deriv ?_, (((r.add s).const_mul _).mul ((n.mul n).mul n)).differentiableAt, (l.inv (Complex.ne_zero_of_re_pos h4)).differentiableAt⟩
  clear * - h2 h5
  generalize p u = q at *
  --> q : Geo;  h2 : q.S ≠ 0;  h5 : 1 + q.S ≠ 0  ⊢ (long)
  have : q.S ^ 2 = 1 + 4 * q.r * q.s := csqrt_sq _
  cases e <;> simp [sel, Geo.dx, Geo.dz, Geo.om, Geo.y, Geo.g, Geo.n, -mul_eq_mul_left_iff] <;> field_simp <;> grobner

def Near (i k : ℕ) := i < 59 ∧ k < 59 ∧ near i k = 1
lemma near_comm (i k) : near i k = near k i := by simp [near, and_comm]
lemma Near.symm (h : Near i k) : Near k i := ⟨h.2.1, h.1, near_comm i k ▸ h.2.2⟩
lemma sel_mem (h : x ∈ 𝕀) (k : c ∈ 𝕀) : sel e x c ∈ 𝕀 := by cases e <;> assumption
lemma yN_eq : yN = yy := by ext; simp [yN, yy, yS, gg, eS]; /-> x✝¹ x✝ : ℝ  ⊢ (1 - x✝ * (2 / (1 + √(1 + 4 * x✝¹ * x✝))) * (x✝ * (2 / (1 + √(1 + 4 * x✝¹ * x✝))))) * (√(1 + 4 * x✝¹ * x✝))⁻¹ = (1 - (x✝ * (2 / (1 + √(1 + 4 * x✝¹ * x✝)))) ^ 2) / √(1 + 4 * x✝¹ * x✝) -/ ring

variable [HF]
lemma rh_pos (hi : i < 59) : 0 < rh i := by simp [rh, (fPan i hi).2.1]
lemma rr_mem (hi : i < 59) (h : x ∈ 𝕀) : edge i ≤ rr i x ∧ rr i x ≤ edge (i + 1) := by
  have := (fPan i hi).2.1; unfold rr rc rh; /-> this : edge i < edge (i + 1)  ⊢ edge i ≤ (edge i + edge (i + 1)) / 2 + (edge (i + 1) - edge i) / 2 * x ∧ (edge i + edge (i + 1)) / 2 + (edge (i + 1) - edge i) / 2 * x ≤ edge (i + 1) -/ constructor <;> nlinarith [h.1, h.2]
lemma rr_nonneg (hi : i < 59) (h : x ∈ 𝕀) : 0 ≤ rr i x := (fPan i hi).1.trans (rr_mem hi h).1
lemma lam_ge (hi : i < 59) (h : x ∈ 𝕀) : lD i 0 - lD i 1 ≤ lam i x ∧ 1 ≤ lam i x := by
  obtain ⟨-, -, -, -, a, b, -⟩ := fPan i hi; unfold lam; /-> a : 0 ≤ lD i 1;  b : 1 ≤ lD i 0 - lD i 1  ⊢ lD i 0 - lD i 1 ≤ lD i 0 + lD i 1 * x ∧ 1 ≤ lD i 0 + lD i 1 * x -/ constructor <;> nlinarith [h.1]

lemma Near.real (N : Near i k) (hc : c ∈ 𝕀) (hx : x ∈ 𝕀) : (gL d i k e c x).t = tv d i k (sel e x c) (sel e c x) ∧
    (gL d i k e c x).om = om (rr i (sel e x c)) (rr k (sel e c x)) ∧ (gL d i k e c x).il = ↑(lam i (sel e x c))⁻¹ := by
  rw [show gL d i k e c x = gP d i k ↑(sel e x c) ↑(sel e c x) by cases e <;> rfl]
  --> ⊢ (gP d i k ↑(sel e x c) ↑(sel e c x)).t = ↑(tv d i k (sel e x c) (sel e c x)) ∧ (gP d i k ↑(sel e x c) ↑(sel e c x)).om = … ∧ (gP d i k ↑(sel e x c) ↑(sel e c x)).il = ↑(lam i (sel e x c))⁻¹
  have := rr_nonneg N.1 (sel_mem (e := e) hx hc); have := rr_nonneg N.2.1 (sel_mem (e := e) hc hx)
  --> this✝ : 0 ≤ rr i (sel e x c);  this : 0 ≤ rr k (sel e c x)
  generalize sel e x c = u, sel e c x = v at *
  --> u v : ℝ;  this✝ : 0 ≤ rr i u;  this : 0 ≤ rr k v
  --> ⊢ (gP d i k ↑u ↑v).t = ↑(tv d i k u v) ∧ (gP d i k ↑u ↑v).om = ↑(om (rr i u) (rr k v)) ∧ (gP d i k ↑u ↑v).il = ↑(lam i u)⁻¹
  have : (gP d i k u v).S = eS (rr i u) (rr k v) := by
    rw [eS, sqrt_eq_rpow, Complex.ofReal_cpow (by positivity)]; /-> ⊢ (gP d i k ↑u ↑v).S = ↑(1 + 4 * rr i u * rr k v) ^ ↑(1 / 2) -/ simp [Geo.S, Geo.r, Geo.s, gP, rr, Complex.sqrt]
  simp only [Geo.t, Geo.om, Geo.h, Geo.y, Geo.g, Geo.n, this]
  simp [Geo.il, Geo.l, Geo.w, Geo.r, Geo.s, gP, tv, yN_eq, yy, gg, om, lam, Xe, rr, ← inv_pow, div_eq_mul_inv, pow_succ, mul_assoc]

lemma Near.ok (N : Near i k) (hd : d < 3) (hc : c ∈ 𝕀) (hx : x ∈ 𝕀) {u} (h : CB u x 0.645) (he : e < 2) :
    (gL d i k e c u).Ok ∧ ‖sel e (gL d i k e c u).dx (gL d i k e c u).dz‖ ≤ ge d i k (2 + e) ∧
    ‖(gL d i k e c u).om‖ ≤ ge d i k 4 ∧ ‖(gL d i k e c u).il‖ ≤ ge d i k 5 := by
  obtain ⟨a, ha, A⟩ := grid_cover (n := 8) (by simp) hx
  --> a : ℕ;  ha : a < 8;  A : |x - (↑(2 * a + 1) / ↑8 - 1)| ≤ 1 / ↑8
  obtain ⟨b, hb, B⟩ := grid_cover (n := 8) (by simp) hc
  --> b : ℕ;  hb : b < 8;  B : |c - (↑(2 * b + 1) / ↑8 - 1)| ≤ 1 / ↑8
  have A := h.move (t := 0.77) ((add_le_add A le_rfl).trans (by norm_num))
  --> A : CB u (↑(2 * a + 1) / ↑8 - 1) 0.77
  have B := (CB.const c).move (t := 0.125) ((add_le_add B le_rfl).trans (by norm_num))
  --> B : CB (↑c) (↑(2 * b + 1) / ↑8 - 1) 0.125
  have G := (fGeo i N.1 k N.2.1).neg_resolve_left N.2.2 d hd e (by omega)
  --> G : ∀ a < 8, ∀ b < 8, geo d i k (rc i) (rh i) (rc k) (rh k) (xa i) (xb i) (lD i 0) (lD i 1) (mA d) (mB d) eps (↑(2 * a + 1) / 8 - 1) (if e = 0 then 0.77 else 0.125) (↑(2 * b + 1) / 8 - 1) (if e = 1 then 0.77 else 0.125) = 1
  obtain rfl | rfl : e = 0 ∨ e = 1 := by omega
  --> ⊢ (gL d i k 0 c u).Ok ∧ ‖sel 0 (gL d i k 0 c u).dx (gL d i k 0 c u).dz‖ ≤ ge d i k (2 + 0) ∧ ‖(gL d i k 0 c u).om‖ ≤ ge d i k 4 ∧ ‖(gL d i k 0 c u).il‖ ≤ ge d i k 5
  · obtain ⟨a, -, b, -, c⟩ := (gL d i k 0 c u).sound A B (G a ha b hb); exact ⟨a, b, c⟩
  --> ⊢ (gL d i k 1 c u).Ok ∧ ‖sel 1 (gL d i k 1 c u).dx (gL d i k 1 c u).dz‖ ≤ ge d i k (2 + 1) ∧ ‖(gL d i k 1 c u).om‖ ≤ ge d i k 4 ∧ ‖(gL d i k 1 c u).il‖ ≤ ge d i k 5
  · obtain ⟨a, -, -, c⟩ := (gL d i k 1 c u).sound B A (G b hb a ha); exact ⟨a, c⟩
lemma Near.range (N : Near i k) (hd : d < 3) (hx : x ∈ 𝕀) (hc : c ∈ 𝕀) : |tv d i k x c - ge d i k 0| ≤ ge d i k 1 := by
  obtain ⟨a, ha, A⟩ := grid_cover (n := 8) (by simp) hx
  --> a : ℕ;  ha : a < 8;  A : |x - (↑(2 * a + 1) / ↑8 - 1)| ≤ 1 / ↑8
  obtain ⟨b, hb, B⟩ := grid_cover (n := 8) (by simp) hc
  --> b : ℕ;  hb : b < 8;  B : |c - (↑(2 * b + 1) / ↑8 - 1)| ≤ 1 / ↑8
  rw [← RB_iff, show (1 / (8 : ℕ) : ℝ) = 0.125 by norm_num] at A B
  --> A : RB x (↑(2 * a + 1) / ↑8 - 1) 0.125;  B : RB c (↑(2 * b + 1) / ↑8 - 1) 0.125
  have := ((gL d i k 0 c x).sound A B ((fGeo i N.1 k N.2.1).neg_resolve_left N.2.2 d hd 2 (by omega) a ha b hb)).2.1
  --> this : 0.5 < 0.125 + 0.125 ∨ CB (gL d i k 0 c ↑x).t (ge d i k 0) (ge d i k 1)
  rw [(N.real hc hx).1] at this
  --> this : 0.5 < 0.125 + 0.125 ∨ CB (↑(tv d i k (sel 0 x c) (sel 0 c x))) (ge d i k 0) (ge d i k 1)
  exact RB_iff.1 (this.resolve_left (by norm_num))
lemma Near.lip (N : Near i k) (hd : d < 3) (he : e < 2) (hc : c ∈ 𝕀) (hx : x ∈ 𝕀) (hz : z ∈ 𝕀) :
    |tv d i k (sel e x c) (sel e c x) - tv d i k (sel e z c) (sel e c z)| ≤ ge d i k (2 + e) * |x - z| := by
  have O (x) (hx : x ∈ 𝕀) := N.ok hd hc hx (u := x) (by norm_num [CB]) he
  --> O : ∀ x ∈ Set.Icc (-1) 1, (gL d i k e c ↑x).Ok ∧ ‖sel e (gL d i k e c ↑x).dx (gL d i k e c ↑x).dz‖ ≤ ge d i k (2 + e) ∧ ‖(gL d i k e c ↑x).om‖ ≤ ge d i k 4 ∧ ‖(gL d i k e c ↑x).il‖ ≤ ge d i k 5
  simpa [N.real hc hx, N.real hc hz, ← Complex.ofReal_sub] using (convex_Icc _ _).norm_image_sub_le_of_norm_hasDerivWithin_le
    (fun x hx => (gL_deriv (O x hx).1).1.comp_ofReal.hasDerivWithinAt) (fun x hx => (O x hx).2.1) hz hx
lemma Near.ge_nonneg (N : Near i k) (hd : d < 3) (he : e < 2) : 0 ≤ ge d i k (2 + e) :=
  (norm_nonneg _).trans (N.ok (c := 0) (x := 0) (u := 0) hd (by simp) (by simp) (by norm_num [CB]) he).2.1

lemma Near.ana (N : Near i k) (hd : d < 3) (he : e < 2) (hc : c ∈ 𝕀) (hb : b ≤ 0.6) :
    RA b (fun x => tv d i k (sel e x c) (sel e c x)) (tmax d i k + ge d i k (2 + e) * sinh b) ∧
    (∀ ξ ≥ 0, Ana b (fun x => ex (ξ * tv d i k (sel e x c) (sel e c x))) (exp (ξ * (ge d i k (2 + e) * sinh b)))) ∧
    RA b (fun x => om (rr i (sel e x c)) (rr k (sel e c x))) (ge d i k 4) ∧ RA b (fun x => (lam i (sel e x c))⁻¹) (ge d i k 5) := by
  have O {x u} (hx : x ∈ 𝕀) (h : CB u x (sinh b)) := (N.ok hd hc hx (le_trans h (sinh_small hb)) he).imp_left gL_deriv
  --> O : ∀ {x : ℝ} {u : ℂ}, x ∈ Set.Icc (-1) 1 → CB u x (sinh b) → (HasDerivAt (fun u => (gL d i k e c u).t) (sel e (gL d i k e c u).dx (gL d i k e c u).dz) u ∧ DifferentiableAt ℂ (fun u => (gL d i k e c u).om) u ∧ DifferentiableAt ℂ (fun u => (gL d i k e c u).il) u) ∧ ‖sel e (gL d i k e c u).dx (gL d i k e c u).dz‖ ≤ ge d i k (2 + e) ∧ ‖(gL d i k e c u).om‖ ≤ ge d i k 4 ∧ ‖(gL d i k e c u).il‖ ≤ ge d i k 5
  have L {x u} (hx : x ∈ 𝕀) (h : CB u x (sinh b)) : CB (gL d i k e c u).t (tv d i k (sel e x c) (sel e c x)) (ge d i k (2 + e) * sinh b) := by
    have := N.ge_nonneg hd he
    --> this : 0 ≤ ge d i k (2 + e)
    grw [CB, ← (N.real hc hx).1, ← show ‖u - x‖ ≤ _ from h]
    --> ⊢ ‖(gL d i k e c u).t - (gL d i k e c ↑x).t‖ ≤ ge d i k (2 + e) * ‖u - ↑x‖
    exact (convex_closedBall _ _).norm_image_sub_le_of_norm_hasDerivWithin_le (fun u h => (O hx (mem_closedBall_iff_norm.1 h)).1.1.hasDerivWithinAt)
      (fun u h => (O hx (mem_closedBall_iff_norm.1 h)).2.1) (Metric.mem_closedBall_self ((norm_nonneg _).trans h)) (mem_closedBall_iff_norm.2 h)
  refine ⟨Ana.of (gL d i k e c · |>.t) (fun x h => (N.real hc h).1) fun x hx u h => ⟨(O hx h).1.1.differentiableAt, ?_⟩,
    fun ξ _ => .of (fun u => .exp (ξ * (gL d i k e c u).t * .I)) (fun x h => by simp [N.real hc h, ex]) fun x hx u h => ⟨?_, ?_⟩,
    Ana.of _ (fun x h => by exact (N.real hc h).2.1) fun x hx u h => ⟨(O hx h).1.2.1, (O hx h).2.2.1⟩,
    Ana.of _ (fun x h => by exact (N.real hc h).2.2) fun x hx u h => ⟨(O hx h).1.2.2, (O hx h).2.2.2⟩⟩
  --> x : ℝ;  hx : x ∈ Set.Icc (-1) 1;  u : ℂ;  h : CB u x (sinh b)
  --> ⊢ ‖(gL d i k e c u).t‖ ≤ tmax d i k + ge d i k (2 + e) * sinh b
  · grw [(L hx h).le, tmax, ← N.range hd (sel_mem hx hc) (sel_mem hc hx), ← abs_add_le, add_sub_cancel]
  --> ξ : ℝ;  x✝ : ξ ≥ 0;  x : ℝ;  hx : x ∈ Set.Icc (-1) 1;  u : ℂ;  h : CB u x (sinh b)
  --> ⊢ DifferentiableAt ℂ (fun u => Complex.exp (↑ξ * (gL d i k e c u).t * Complex.I)) u
  · exact (((O hx h).1.1.const_mul _).mul_const _).cexp.differentiableAt
  --> ξ : ℝ;  x✝ : ξ ≥ 0;  x : ℝ;  hx : x ∈ Set.Icc (-1) 1;  u : ℂ;  h : CB u x (sinh b)
  --> ⊢ ‖Complex.exp (↑ξ * (gL d i k e c u).t * Complex.I)‖ ≤ rexp (ξ * (ge d i k (2 + e) * sinh b))
  · grw [← (Complex.abs_im_le_norm _).trans (L hx h), ← neg_le_abs]; /-> ⊢ … ≤ rexp (ξ * -((gL d i k e c u).t - ↑(tv d i k (sel e x c) (sel e c x))).im) -/ simp [Complex.norm_exp]

/-- The analytic approximation of a level on a pair of panels. -/
def lvA (p l i k : ℕ) (x z : ℝ) := if SS l i ≤ ge (lmd l) i k 0 - ge (lmd l) i k 1 then fl (l / 6) (lv l i x) (tv (lmd l) i k x z)
  else serh p l i x (tv (lmd l) i k x z)
lemma lmd_lt (l) : lmd l < 3 := by grind [lmd]
lemma Near.lvA_ana {p l} (N : Near i k) (hp : p < 2) (hl : l < 10) (he : e < 2) (hc : c ∈ 𝕀) (hb : b ≤ 0.6) :
    RA b (fun x => lvA p l i k (sel e x c) (sel e c x)) (levB p l i k e b) := by
  have T (j) : RA b (fun x => Tc j (sel e x c)) (2 ^ j) := by
    cases e
    --> he : 0 < 2  ⊢ RA b (fun x => Tc j (sel 0 x c)) (2 ^ j)
    · exact .Tc j ((le_log_iff_exp_le two_pos).1 (by linarith [log_two_gt_d9]))
    --> he : n✝ + 1 < 2  ⊢ RA b (fun x => Tc j (sel (n✝ + 1) x c)) (2 ^ j)
    · exact .const ((Tc_le j c).trans (one_le_pow₀ (by simp)))
  obtain ⟨A, B, -⟩ := N.ana (lmd_lt l) he hc hb
  --> A : RA b (fun x => tv (lmd l) i k (sel e x c) (sel e c x)) (tmax (lmd l) i k + ge (lmd l) i k (2 + e) * sinh b)
  --> B : ∀ ξ ≥ 0, Ana b (fun x => ex (ξ * tv (lmd l) i k (sel e x c) (sel e c x))) (rexp (ξ * (ge (lmd l) i k (2 + e) * sinh b)))
  simp only [lvA, levB, tau, ← sinh_eq]; split_ifs
  --> h✝ : ↑(SS l i) ≤ ge (lmd l) i k 0 - ge (lmd l) i k 1
  --> ⊢ RA b (fun x => fl (l / 6) (lv l i (sel e x c)) (tv (lmd l) i k (sel e x c) (sel e c x))) (fullB l i (tmax (lmd l) i k + ge (lmd l) i k (2 + e) * sinh b))
  exacts [.fl hl N.1 T A, .ser hp hl N.1 T A B]
lemma Near.lvA_err {p l} (N : Near i k) (hp : p < 2) (hl : l < if i = k then 10 else 6) (hx : x ∈ 𝕀) (hz : z ∈ 𝕀) :
    |tru (l / 6) (lv l i x) (tv (lmd l) i k x z) - lvA p l i k x z| ≤ ctail p l i k := by
  have R := abs_le.1 (N.range (lmd_lt l) hx hz)
  --> R : -ge (lmd l) i k 1 ≤ tv (lmd l) i k x z - ge (lmd l) i k 0 ∧ tv (lmd l) i k x z - ge (lmd l) i k 0 ≤ ge (lmd l) i k 1
  unfold lvA ctail; split_ifs with h
  --> h : ↑(SS l i) ≤ ge (lmd l) i k 0 - ge (lmd l) i k 1
  --> ⊢ |tru (l / 6) (lv l i x) (tv (lmd l) i k x z) - fl (l / 6) (lv l i x) (tv (lmd l) i k x z)| ≤ 0
  · rw [tru_full (by linarith)]; /-> ⊢ |fl (l / 6) (lv l i x) (tv (lmd l) i k x z) - fl (l / 6) (lv l i x) (tv (lmd l) i k x z)| ≤ 0 -/ simp
  --> h : ¬↑(SS l i) ≤ ge (lmd l) i k 0 - ge (lmd l) i k 1
  --> ⊢ |tru (l / 6) (lv l i x) (tv (lmd l) i k x z) - serh p l i x (tv (lmd l) i k x z)| ≤ tail p l i
  have := ((fValid i N.1 k N.2.1).neg_resolve_left N.2.2 l hl).resolve_left h
  --> this : ↑(SS l i) - LL l < ge (lmd l) i k 0 - ge (lmd l) i k 1 ∧ ge (lmd l) i k 0 + ge (lmd l) i k 1 < LL l
  exact ser_err hp (by grind only) N.1 ⟨by linarith, by linarith⟩

end
end Numerics
end

section -- A.Node


namespace Numerics
noncomputable section
open Finset hiding Icc Ico Ioo Ioc Ici Ioi Iic Iio mem_Icc mem_Ico mem_Ioo mem_Ioc mem_Ioi mem_Ici
set_option autoImplicit false
set_option maxHeartbeats 400000
open Real Filter MeasureTheory Topology
/-! The residual at a quadrature node, in fixed point. -/
variable {i k a b c n R S : ℕ} {e f g x y r s M N : ℝ}
lemma mh_mul (g) (h : |uv a - x| ≤ e) (k : |uv b - y| ≤ f) (p : |x| ≤ M) (q : |y| ≤ N)
    (H : 2e-18 + (e * (f + N) + M * f) ≤ g := by norm_num) : |uv (mh a b) - x * y| ≤ g :=
  (abs_tri (mh_err a b) (mul_err h k p (abs_near k q))).trans H
lemma mh_up (h : 0 ≤ x ∧ x ≤ uv a) (k : 0 ≤ y ∧ y ≤ uv b) : 0 ≤ x * y ∧ x * y ≤ uv (mh a b + 2) :=
  ⟨mul_nonneg h.1 k.1, (mul_le_mul h.2 k.2 k.1 (uv_nonneg a)).trans (mh_le a b).2⟩
lemma uv_abs (h : a ≤ b) (k : uv b ≤ x) : |uv a| ≤ x := ((abs_of_nonneg (uv_nonneg a)).trans_le (uv_mono h)).trans k
lemma uv_self (a) : |uv a - uv a| ≤ 0 := by simp
lemma abs_cancel (h : |y| ≤ e) (k : 1 ≤ r) (H : y = x * r) : |x| ≤ e := by grw [← h, H, abs_mul, ← le_abs_self r, ← k, mul_one]

lemma cn_err (hr : |uv R - r| ≤ 6e-18) (hs : |uv S - s| ≤ 6e-18) (r0 : 0 ≤ r) (s0 : 0 ≤ s) (r1 : |r| ≤ 12) (s1 : |s| ≤ 12)
    (c1 : |uv c| ≤ 1) (n1 : |uv n| ≤ 1) (g : |uv (mh S c)| ≤ 2) (h : |uv (mh R c)| ≤ 2)
    (p : adif (c + mh (mh S c) (mh R c)) 𝟏 ≤ 40) (q : adif (2 * n) (c + mh n c) ≤ 8) (x1 : 1 ≤ x) (x2 : x ^ 2 = 1 + 4 * r * s) :
    |uv c - 2 / (1 + x)| ≤ 8e-17 ∧ |uv n - 1 / x| ≤ 17e-17 := by
  apply uv_mono at p; apply uv_mono at q
  --> p : uv (adif (c + mh (mh S c) (mh R c)) 1152921504606846976) ≤ uv 40
  --> q : uv (adif (2 * n) (c + mh n c)) ≤ uv 8
  rw [uv_adif, uv_add, uv_O, uv_lit] at p; rw [uv_adif, uv_add, uv_mul, uv_lit, Nat.cast_ofNat] at q
  --> p : |uv c + uv (mh (mh S c) (mh R c)) - 1| ≤ 40 / 1152921504606846976
  --> q : |2 * uv n - (uv c + uv (mh n c))| ≤ 8 / 1152921504606846976
  have G := mh_mul 8e-18 hs (uv_self c) s1 c1
  --> G : |uv (mh S c) - s * uv c| ≤ 8e-18
  have H := mh_mul 8e-18 hr (uv_self c) r1 c1
  --> H : |uv (mh R c) - r * uv c| ≤ 8e-18
  have P := mh_mul 4e-17 G H (abs_near (abs_flip G) g) (abs_near (abs_flip H) h)
  --> P : |uv (mh (mh S c) (mh R c)) - s * uv c * (r * uv c)| ≤ 4e-17
  have := uv_nonneg c
  --> this : 0 ≤ uv c
  have C : |uv c - 2 / (1 + x)| ≤ 8e-17 := by
    refine abs_cancel (r := 1 + r * s * (uv c + 2 / (1 + x))) ((sub_err p P).trans (by norm_num)) (le_add_of_nonneg_right (by positivity)) ?_
    --> ⊢ uv c + uv (mh (mh S c) (mh R c)) - uv (mh (mh S c) (mh R c)) - (1 - s * uv c * (r * uv c)) = (uv c - 2 / (1 + x)) * (1 + r * s * (uv c + 2 / (1 + x)))
    have : 2 / (1 + x) + r * s * (2 / (1 + x)) ^ 2 = 1 := by field_simp; /-> ⊢ 2 * (1 + x + 2 * r * s) = (1 + x) ^ 2 -/ linear_combination -x2
    linear_combination this
  refine ⟨C, abs_cancel (r := 2 - 2 / (1 + x)) ((add_err (add_err q (mh_err n c)) (add_err C (smul_err n1 C))).trans (by norm_num)) ?_ (by field)⟩
  --> ⊢ 1 ≤ 2 - 2 / (1 + x)
  grw [← x1]; /-> ⊢ 1 ≤ 2 - 2 / (1 + 1) -/ norm_num

lemma ly_err {l} (hs : |uv S - s| ≤ 6e-18) (s1 : |s| ≤ 12) (hl : |uv l - r| ≤ 2e-18) (l1 : |r| ≤ 1) (g : |uv (mh S c)| ≤ 2) (x1 : 1 ≤ x)
    (h : |uv c - 2 / (1 + x)| ≤ 8e-17 ∧ |uv n - 1 / x| ≤ 17e-17) :
    |uv (mh l n) - uv (mh l (mh n (mh (mh S c) (mh S c)))) - r * yS (s * (2 / (1 + x))) (1 / x)| ≤ 54e-16 := by
  have c1 : |2 / (1 + x)| ≤ 1 := by grw [abs_of_pos (by positivity), ← x1]; /-> ⊢ 2 / (1 + 1) ≤ 1 -/ norm_num
  have n1 : |1 / x| ≤ 1 := by grw [abs_of_pos (by positivity), ← x1]; /-> ⊢ 1 / 1 ≤ 1 -/ norm_num
  have G := mh_mul 1e-15 hs h.1 s1 c1
  --> G : |uv (mh S c) - s * (2 / (1 + x))| ≤ 1e-15
  have g := abs_near (abs_flip G) g
  --> g : |s * (2 / (1 + x))| ≤ 1e-15 + 2
  have g2 := abs_mul_le g g
  --> g2 : |s * (2 / (1 + x)) * (s * (2 / (1 + x)))| ≤ (1e-15 + 2) * (1e-15 + 2)
  refine ((sub_err (mh_mul 2e-16 hl h.2 l1 n1) (mh_mul 52e-16 hl (mh_mul 5e-15 h.2 (mh_mul 41e-16 G G g g) n1 g2) l1 (abs_mul_le n1 g2))).trans
    (by norm_num)).trans_eq' (congrArg _ ?_)
  --> ⊢ … - (r * (1 / x) - r * (1 / x * (s * (2 / (1 + x)) * (s * (2 / (1 + x)))))) = uv (mh l n) - uv (mh l (mh n (mh (mh S c) (mh S c)))) - r * yS (s * (2 / (1 + x))) (1 / x)
  rw [yS]; /-> ⊢ … = … - r * ((1 - s * (2 / (1 + x)) * (s * (2 / (1 + x)))) * (1 / x)) -/ ring

variable [HF]
lemma edge_mono (h : i ≤ k) (hk : k ≤ 59) : edge i ≤ edge k := by
  induction h with
  --> hk : i ≤ 59  ⊢ edge i ≤ edge i
  | refl => rfl
  --> a✝ : i.le m✝;  h : m✝ ≤ 59 → edge i ≤ edge m✝;  hk : m✝.succ ≤ 59  ⊢ edge i ≤ edge m✝.succ
  | step _ h => exact (h (by omega)).trans (fPan _ hk).2.1.le
lemma Xe_eq (hi : i < 59) (hx : x ∈ 𝕀) : Xe i x = Xr (rr i x) - eps := by
  have a := (fPan i hi).2.2.1; have b := rr_mem hi hx
  --> a : if i < 3 then edge (i + 1) ≤ 1 / 8 else 1 / 8 ≤ edge i
  --> b : edge i ≤ rr i x ∧ rr i x ≤ edge (i + 1)
  unfold Xe Xc xa xb; congr 3; /-> ⊢ (if i < 3 then 1 / 8 else rc i) + (if i < 3 then 0 else rh i) * x = max (rr i x) 8⁻¹ -/ grind only [rr, max_def]
lemma rr_le (hi : i < 59) (hx : x ∈ 𝕀) : rr i x ≤ 12 := by grw [(rr_mem hi hx).2, edge_mono hi le_rfl, fEdge.2.2.1]
lemma Xe_nonneg (hi : i < 59) (hx : x ∈ 𝕀) : 0 ≤ Xe i x := by grw [Xe_eq hi hx, Xc, rr_le hi hx]; /-> ⊢ 0 ≤ 1 / max 12 8⁻¹ ^ 2 - eps -/ norm_num [eps]

lemma rN_err (hi : i < 59) (a) : |uv (rN i a 0) - rr i (xq a)| ≤ 6e-18 ∧ 0 ≤ rr i (xq a) ∧ |rr i (xq a)| ≤ 12 ∧
    |uv (rN i a 1 / 16) - lam i (xq a) / 16384| ≤ 2e-18 ∧ |lam i (xq a) / 16384| ≤ 1 := by
  have X := xq_mem a
  --> X : xq a ∈ Set.Icc (-1) 1
  have A (c) (h : 0 ≤ pR i (2 * c) ∧ pR i (2 * c) ≤ 15 ∧ 0 ≤ pR i (2 * c + 1) ∧ pR i (2 * c + 1) ≤ 1) :
      |uv (rN i a c) - (pR i (2 * c) + pR i (2 * c + 1) * ((1 + xq a) / 2))| ≤ 6e-18 := by
    have ⟨p, q⟩ : 0 ≤ (1 + xq a) / 2 ∧ (1 + xq a) / 2 ≤ 1 := ⟨by linarith [X.1], by linarith [X.2]⟩
    rw [rN, uv_add, pN, pN, xN]
    --> ⊢ |uv (ufx (pR i (2 * c))) + uv (mh (ufx (pR i (2 * c + 1))) (ufx ((1 + xq a) / 2))) - …| ≤ 6e-18
    exact (add_err (ufx_err h.1 (.inl h.2.1)) (mh_mul 5e-18 (ufx_err h.2.2.1 (.inl (by linarith))) (ufx_err p (.inl (by linarith)))
      ((abs_of_nonneg h.2.2.1).trans_le h.2.2.2) ((abs_of_nonneg p).trans_le q))).trans (by norm_num)
  obtain ⟨e0, e1, -, -, l0, l1, -⟩ := fPan i hi
  --> e0 : 0 ≤ edge i;  e1 : edge i < edge (i + 1);  l0 : 0 ≤ lD i 1;  l1 : 1 ≤ lD i 0 - lD i 1
  obtain ⟨l2, r1, l3⟩ := fPR i hi
  --> l2 : lD i 0 + lD i 1 ≤ 9000;  r1 : rh i ≤ 0.5;  l3 : lD i 1 ≤ 512
  have e2 := (edge_mono hi le_rfl).trans fEdge.2.2.1.le
  --> e2 : edge i.succ ≤ 12
  have r0 := rr_nonneg hi X
  --> r0 : 0 ≤ rr i (xq a)
  refine ⟨(A 0 ?_).trans_eq' ?_, r0, (abs_of_nonneg r0).trans_le (rr_le hi X), ((div_err 16 (A 1 ?_)).trans (by norm_num)).trans_eq' ?_, ?_⟩
  --> ⊢ 0 ≤ pR i (2 * 0) ∧ pR i (2 * 0) ≤ 15 ∧ 0 ≤ pR i (2 * 0 + 1) ∧ pR i (2 * 0 + 1) ≤ 1
  · simp [pR, e0, (rh_pos hi).le]; /-> ⊢ edge i ≤ 15 ∧ 2 * rh i ≤ 1 -/ constructor <;> linarith
  --> ⊢ |uv (rN i a 0) - (pR i (2 * 0) + pR i (2 * 0 + 1) * ((1 + xq a) / 2))| = |uv (rN i a 0) - rr i (xq a)|
  · congr 2; simp [pR, rr, rc, rh]; /-> ⊢ edge i + 2 * ((edge (i + 1) - edge i) / 2) * ((1 + xq a) / 2) = (edge i + edge (i + 1)) / 2 + (edge (i + 1) - edge i) / 2 * xq a -/ ring
  --> ⊢ 0 ≤ pR i (2 * 1) ∧ pR i (2 * 1) ≤ 15 ∧ 0 ≤ pR i (2 * 1 + 1) ∧ pR i (2 * 1 + 1) ≤ 1
  · simp [pR]; /-> ⊢ 0 ≤ (lD i 0 - lD i 1) / 1024 ∧ (lD i 0 - lD i 1) / 1024 ≤ 15 ∧ 0 ≤ lD i 1 / 512 ∧ lD i 1 / 512 ≤ 1 -/ refine ⟨?_, ?_, ?_, ?_⟩ <;> linarith
  --> ⊢ |uv (rN i a 1 / 16) - (pR i (2 * 1) + pR i (2 * 1 + 1) * ((1 + xq a) / 2)) / ↑16| = …
  · congr 2; simp [pR, lam]; /-> ⊢ ((lD i 0 - lD i 1) / 1024 + lD i 1 / 512 * ((1 + xq a) / 2)) / 16 = (lD i 0 + lD i 1 * xq a) / 16384 -/ ring
  --> ⊢ |lam i (xq a) / 16384| ≤ 1
  · grw [abs_of_nonneg (by linarith [lam_ge hi X]), lam, X.2]; /-> ⊢ (lD i 0 + lD i 1 * 1) / 16384 ≤ 1 -/ linarith

lemma nodeR_err (hi : i < 59) (hk : k < 59) (p : |x - TF 0 i (xq a) (tv 0 i k (xq a) (xq b))| ≤ e) (q : |y - TF 1 k (xq b) (tv 1 k i (xq b) (xq a))| ≤ f)
    (W : 2 ^ 178 * (om (rr i (xq a)) (rr k (xq b)) * (x - y) ^ 2) ≤ worst i k) : 2 ^ 178 * (om (rr i (xq a)) (rr k (xq b)) * (x - y) ^ 2) ≤
    nodeR i k a b (rN k b 0) (rN k b 1 / 16) (ufx (lam k (xq b) * Xe k (xq b) / 16384)) (ufx (e + fe 0 i + (f + fe 1 k)) + 1) := by
  obtain ⟨hr, r0, r1, hl, l1⟩ := rN_err hi a
  --> hr : |uv (rN i a 0) - rr i (xq a)| ≤ 6e-18;  r0 : 0 ≤ rr i (xq a);  r1 : |rr i (xq a)| ≤ 12
  --> hl : |uv (rN i a 1 / 16) - lam i (xq a) / 16384| ≤ 2e-18;  l1 : |lam i (xq a) / 16384| ≤ 1
  obtain ⟨hs, s0, s1, hm, m1⟩ := rN_err hk b
  --> hs : |uv (rN k b 0) - rr k (xq b)| ≤ 6e-18;  s0 : 0 ≤ rr k (xq b);  s1 : |rr k (xq b)| ≤ 12
  --> hm : |uv (rN k b 1 / 16) - lam k (xq b) / 16384| ≤ 2e-18;  m1 : |lam k (xq b) / 16384| ≤ 1
  have X := @ufx_err (lam k (xq b) * Xe k (xq b) / 16384) (by have := (lam_ge hk (xq_mem b)).2; have := Xe_nonneg hk (xq_mem b); /-> this✝ : 1 ≤ lam k (xq b);  this : 0 ≤ Xe k (xq b)  ⊢ 0 ≤ lam k (xq b) * Xe k (xq b) / 16384 -/ positivity)
  --> X : lam k (xq b) * Xe k (xq b) / 16384 ≤ 15 ∨ ufx (lam k (xq b) * Xe k (xq b) / 16384) ≤ 15 * 1152921504606846976 → |uv (ufx (lam k (xq b) * Xe k (xq b) / 16384)) - lam k (xq b) * Xe k (xq b) / 16384| ≤ 1e-18
  simp only [tv, mA, mB, if_true, one_ne_zero, if_false, ← rr.eq_1, yN, mul_right_comm 4 (rr k _), ← eS.eq_1, Nat.cast_one] at p q
  --> p : |x - TF 0 i (xq a) (lam i (xq a) * (0 * Xe i (xq a) + 1 * yS (rr k (xq b) * (2 / (1 + eS (rr i (xq a)) (rr k (xq b))))) (1 / eS (rr i (xq a)) (rr k (xq b)))))| ≤ e
  --> q : |y - TF 1 k (xq b) (lam k (xq b) * (1 * Xe k (xq b) + -1 * yS (rr i (xq a) * (2 / (1 + eS (rr i (xq a)) (rr k (xq b))))) (1 / eS (rr i (xq a)) (rr k (xq b)))))| ≤ f
  simp only [nodeR]
  generalize cH _ _ = c; generalize nH _ = n
  --> c n : ℕ  ⊢ (long)
  generalize rN i a 0 = R, rN k b 0 = S, rN i a 1 / 16 = l, rN k b 1 / 16 = m, rr i _ = r, rr k _ = s, ufx (_ / _) = T at *
  --> R S l m : ℕ;  r s : ℝ;  T : ℕ;  W : 2 ^ 178 * (om r s * (x - y) ^ 2) ≤ worst i k
  --> hr : |uv R - r| ≤ 6e-18;  r0 : 0 ≤ r;  r1 : |r| ≤ 12;  hl : |uv l - lam i (xq a) / 16384| ≤ 2e-18
  --> hs : |uv S - s| ≤ 6e-18;  s0 : 0 ≤ s;  s1 : |s| ≤ 12;  hm : |uv m - lam k (xq b) / 16384| ≤ 2e-18
  --> X : … ∨ T ≤ 15 * 1152921504606846976 → |uv T - lam k (xq b) * Xe k (xq b) / 16384| ≤ 1e-18
  --> p : |x - TF 0 i (xq a) (lam i (xq a) * (0 * Xe i (xq a) + 1 * yS (s * (2 / (1 + eS r s))) (1 / eS r s)))| ≤ e
  --> q : |y - TF 1 k (xq b) (lam k (xq b) * (1 * Xe k (xq b) + -1 * yS (r * (2 / (1 + eS r s))) (1 / eS r s)))| ≤ f
  --> ⊢ (long)
  split_ifs with h
  swap; /-> ⊢ 2 ^ 178 * (om r s * (x - y) ^ 2) ≤ worst i k -/ exact W
  obtain ⟨⟨c1, n1, g, h, u, v⟩, A, B, T1, E⟩ := h
  --> c1 : c ≤ 1152921504606846976;  n1 : n ≤ 1152921504606846976;  g : mh S c ≤ 2305843009213693952
  --> h : mh R c ≤ 2305843009213693952;  u : adif (c + mh (mh S c) (mh R c)) 1152921504606846976 ≤ 40
  --> v : adif (2 * n) (c + mh n c) ≤ 8
  --> A : 0 < evN 0 i a (mh l n + 35184372088832 - mh l (mh n (mh (mh S c) (mh S c))))
  --> B : 0 < evN 1 k b (T + mh m (mh n (mh (mh R c) (mh R c))) + 35184372088832 - mh m n)
  --> T1 : T ≤ 15 * 1152921504606846976;  E : ufx (e + fe 0 i + (f + fe 1 k)) + 1 ≤ 1152921504606846976
  --> ⊢ (long)
  have x1 : 1 ≤ eS r s := by simp [eS]; /-> ⊢ 0 ≤ 4 * r * s -/ positivity
  have g := uv_abs (x := 2) g (by norm_num [uv]); have h := uv_abs (x := 2) h (by norm_num [uv])
  --> g : |uv (mh S c)| ≤ 2;  h : |uv (mh R c)| ≤ 2  ⊢ (long)
  have C := cn_err hr hs r0 s0 r1 s1 (uv_abs c1 uv_O.le) (uv_abs n1 uv_O.le) g h u v x1 (sq_sqrt (by positivity))
  --> C : |uv c - 2 / (1 + eS r s)| ≤ 8e-17 ∧ |uv n - 1 / eS r s| ≤ 17e-17  ⊢ (long)
  have A := abs_tri p (evN_err two_pos hi (((ly_err hs s1 hl l1 g x1 C).trans (by norm_num)).trans_eq' (congrArg _ (by rw [uv_add, uv_lit]; ring))) A)
  --> A : |x - (uv (evN 0 i a (mh l n + 35184372088832 - mh l (mh n (mh (mh S c) (mh S c))))) - 7)| ≤ e + fe 0 i
  --> ⊢ (long)
  have B := abs_tri q (evN_err one_lt_two hk (((sub_err (X (.inr T1)) (ly_err hr r1 hm m1 h x1 C)).trans (by norm_num)).trans_eq'
    (congrArg _ (by rw [uv_add, uv_add, uv_lit]; ring))) B)
  --> B : |y - (uv (evN 1 k b (T + mh m (mh n (mh (mh R c) (mh R c))) + 35184372088832 - mh m n)) - 7)| ≤ f + fe 1 k
  --> ⊢ (long)
  have D := sub_err A B
  --> D : |x - y - (uv (evN 0 i a (mh l n + 35184372088832 - mh l (mh n (mh (mh S c) (mh S c))))) - 7 - (uv (evN 1 k b (T + mh m (mh n (mh (mh R c) (mh R c))) + 35184372088832 - mh m n)) - 7))| ≤ e + fe 0 i + (f + fe 1 k)
  --> ⊢ (long)
  have D := D.trans (ufx_le ((abs_nonneg _).trans D) (.inr ((Nat.le_of_succ_le E).trans (by norm_num)))).2
  --> D : … ≤ uv (ufx (e + fe 0 i + (f + fe 1 k)) + 1)  ⊢ (long)
  clear * - D C hr hs r0 s0 x1
  generalize evN 0 i a _ = A, evN 1 k b _ = B, ufx _ + 1 = E at *
  --> A B E : ℕ;  D : |x - y - (uv A - 7 - (uv B - 7))| ≤ uv E
  --> ⊢ 2 ^ 178 * (om r s * (x - y) ^ 2) ≤ ↑(omN (R / 2 + S / 2 + 1000) (n + 1000)) * (↑(adif A B + E) * ↑(adif A B + E))
  have N : 0 ≤ 1 / eS r s ∧ 1 / eS r s ≤ uv (n + 1000) := ⟨by positivity, by rw [uv_add, uv_lit]; /-> ⊢ 1 / eS r s ≤ uv n + 1000 / 1152921504606846976 -/ linarith [abs_le.1 C.2]⟩
  have W := (mh_up (x := (r + s) / 2) (a := R / 2 + S / 2 + 1000) ⟨by positivity, by
    --> ⊢ (r + s) / 2 ≤ uv (R / 2 + S / 2 + 1000)
    have p := abs_le.1 (add_err (div_err 2 hr) (div_err 2 hs))
    --> p : -(1e-18 + 6e-18 / ↑2 + (1e-18 + 6e-18 / ↑2)) ≤ uv (R / 2) + uv (S / 2) - (r / ↑2 + s / ↑2) ∧ uv (R / 2) + uv (S / 2) - (r / ↑2 + s / ↑2) ≤ 1e-18 + 6e-18 / ↑2 + (1e-18 + 6e-18 / ↑2)
    rw [uv_add, uv_add, uv_lit]; push_cast at p; linarith⟩ (mh_up N (mh_up N N))).2
  --> W : (r + s) / 2 * (1 / eS r s * (1 / eS r s * (1 / eS r s))) ≤ uv (mh (R / 2 + S / 2 + 1000) (mh (n + 1000) (mh (n + 1000) (n + 1000) + 2) + 2) + 2)
  rw [← omN] at W
  --> W : (r + s) / 2 * (1 / eS r s * (1 / eS r s * (1 / eS r s))) ≤ uv (omN (R / 2 + S / 2 + 1000) (n + 1000))
  have D := abs_near D le_rfl
  --> D : |x - y| ≤ uv E + |uv A - 7 - (uv B - 7)|
  rw [sub_sub_sub_cancel_right, ← uv_adif, add_comm, ← uv_add] at D
  --> D : |x - y| ≤ uv (adif A B + E)
  have := mul_le_mul W (pow_le_pow_left₀ (abs_nonneg _) D 2) (sq_nonneg _) (uv_nonneg _)
  --> this : (r + s) / 2 * (1 / eS r s * (1 / eS r s * (1 / eS r s))) * |x - y| ^ 2 ≤ uv (omN (R / 2 + S / 2 + 1000) (n + 1000)) * uv (adif A B + E) ^ 2
  rw [sq_abs, uv, uv] at this; rw [om]; /-> this : … * (x - y) ^ 2 ≤ ↑… / 1152921504606846976 * (↑(adif A B + E) / 1152921504606846976) ^ 2  ⊢ 2 ^ 178 * (2 * (r + s) / eS r s ^ 3 * (x - y) ^ 2) ≤ … -/ linear_combination 2 ^ 180 * this

end
end Numerics
end

section -- A.Piece

namespace Numerics
noncomputable section
open Finset hiding Icc Ico Ioo Ioc Ici Ioi Iic Iio mem_Icc mem_Ico mem_Ioo mem_Ioc mem_Ioi mem_Ici
set_option autoImplicit false
set_option maxHeartbeats 400000
open Real Filter MeasureTheory Topology
/-! The polynomial pieces of the spline. -/
variable {i j a c m n p q : ℕ} {t u x y : ℝ} {f : ℕ → ℝ}
def Bf : ℕ → ℕ → ℝ → ℝ
  | 0, q, t => if t < 0 then 0 else t ^ q / q.factorial
  | m + 1, q, t => Bf m q t - Bf m q (t - 1)
lemma Bf_neg (h : t < 0) : Bf m q t = 0 := by
  induction m generalizing t with
  --> ⊢ Bf 0 q t = 0
  | zero => exact if_pos h
  --> k : ∀ {t : ℝ}, t < 0 → Bf m q t = 0  ⊢ Bf (m + 1) q t = 0
  | succ m k => rw [Bf, k h, k (by linarith), sub_zero]
lemma Bf_int (m q x y) : IntervalIntegrable (Bf m q) volume x y ∧ ∫ z in x..y, Bf m q z = Bf m (q + 1) y - Bf m (q + 1) x := by
  induction m generalizing x y with
  | zero =>
    --> ⊢ IntervalIntegrable (Bf 0 q) volume x y ∧ ∫ (z : ℝ) in x..y, Bf 0 q z = Bf 0 (q + 1) y - Bf 0 (q + 1) x
    have M : Monotone (Bf 0 q) := fun x y h => by
      --> h : x ≤ y  ⊢ Bf 0 q x ≤ Bf 0 q y
      unfold Bf; rcases lt_or_ge x 0 with k | k
      --> k : x < 0  ⊢ (if x < 0 then 0 else x ^ q / ↑q.factorial) ≤ if y < 0 then 0 else y ^ q / ↑q.factorial
      · rw [if_pos k]; split_ifs with k; rfl; rw [not_lt] at k; /-> k : 0 ≤ y  ⊢ 0 ≤ y ^ q / ↑q.factorial -/ positivity
      --> k : 0 ≤ x  ⊢ (if x < 0 then 0 else x ^ q / ↑q.factorial) ≤ if y < 0 then 0 else y ^ q / ↑q.factorial
      · rw [if_neg k.not_gt, if_neg (k.trans h).not_gt]; /-> ⊢ x ^ q / ↑q.factorial ≤ y ^ q / ↑q.factorial -/ gcongr
    have I (y) : ∫ z in 0..y, Bf 0 q z = Bf 0 (q + 1) y := by
      rw [Bf]; split_ifs with h
      --> h : y < 0  ⊢ ∫ (z : ℝ) in 0..y, Bf 0 q z = 0
      · rw [intervalIntegral.integral_of_ge h.le, integral_Ioc_eq_integral_Ioo, setIntegral_eq_zero_of_forall_eq_zero fun _ h => Bf_neg h.2, neg_zero]
      --> h : ¬y < 0  ⊢ ∫ (z : ℝ) in 0..y, Bf 0 q z = y ^ (q + 1) / ↑(q + 1).factorial
      · rw [intervalIntegral.integral_congr (f := Bf 0 q) (g := fun t => t ^ q / q.factorial) fun z k => if_neg (Set.uIcc_of_le (not_lt.1 h) ▸ k).1.not_gt]
        --> ⊢ ∫ (x : ℝ) in 0..y, x ^ q / ↑q.factorial = y ^ (q + 1) / ↑(q + 1).factorial
        simp [Nat.factorial_succ, div_div]
    exact ⟨M.intervalIntegrable, by rw [← I, ← I, intervalIntegral.integral_interval_sub_left M.intervalIntegrable M.intervalIntegrable]⟩
  | succ m h =>
    --> h : ∀ (x y : ℝ), IntervalIntegrable (Bf m q) volume x y ∧ ∫ (z : ℝ) in x..y, Bf m q z = Bf m (q + 1) y - Bf m (q + 1) x
    --> ⊢ IntervalIntegrable (Bf (m + 1) q) volume x y ∧ ∫ (z : ℝ) in x..y, Bf (m + 1) q z = Bf (m + 1) (q + 1) y - Bf (m + 1) (q + 1) x
    have := (h (x - 1) (y - 1)).1.comp_sub_right 1
    --> this : IntervalIntegrable (fun x => Bf m q (x - 1)) volume (x - 1 + 1) (y - 1 + 1)
    simp only [sub_add_cancel] at this
    --> this : IntervalIntegrable (fun x => Bf m q (x - 1)) volume x y
    refine ⟨(h x y).1.sub this, (intervalIntegral.integral_sub (h x y).1 this).trans ?_⟩
    --> ⊢ (∫ (x : ℝ) in x..y, Bf m q x) - ∫ (x : ℝ) in x..y, Bf m q (x - 1) = …
    simp only [intervalIntegral.integral_comp_sub_right, h, Bf]; /-> ⊢ Bf m (q + 1) y - Bf m (q + 1) x - (Bf m (q + 1) (y - 1) - Bf m (q + 1) (x - 1)) = Bf m (q + 1) y - Bf m (q + 1) (y - 1) - (Bf m (q + 1) x - Bf m (q + 1) (x - 1)) -/ ring
lemma Bf_box : cdf (box ^ m) = Bf m m := by
  induction m with
  --> ⊢ cdf (box ^ 0) = Bf 0 0
  | zero => ext; /-> x✝ : ℝ  ⊢ (cdf (box ^ 0)) x✝ = Bf 0 0 x✝ -/ simp [Bf, Hv, ← not_le]
  | succ m h =>
    --> h : cdf (box ^ m) = Bf m m  ⊢ cdf (box ^ (m + 1)) = Bf (m + 1) (m + 1)
    have (t : ℝ) : act un (Bf m m) t = 2 * (Bf m (m + 1) t - Bf m (m + 1) (t - 2⁻¹)) := by simp [un, ← intervalIntegral.integral_of_le, Bf_int]
    ext t
    --> t : ℝ  ⊢ (cdf (box ^ (m + 1))) t = Bf (m + 1) (m + 1) t
    rw [pow_succ', act_mul Ca.Hv.1, box, act_mul (Ca.Hv.1.act _), ← box, h]
    --> ⊢ act (2⁻¹ • (dl 2⁻¹ + 1)) (act un (Bf m m)) t = Bf (m + 1) (m + 1) t
    norm_num [this, act_dl, Bf, sub_sub]; /-> ⊢ 1 / 2 * (2 * (Bf m (m + 1) (t - 1 / 2) - Bf m (m + 1) (t - 1))) + 1 / 2 * (2 * (Bf m (m + 1) t - Bf m (m + 1) (t - 1 / 2))) = Bf m (m + 1) t - Bf m (m + 1) (t - 1) -/ ring
lemma Bf_sup (h : q < m) (k : m ≤ t) : Bf m q t = 0 := by
  induction h generalizing t <;> push_cast at k <;> rw [Bf]
  --> k : ↑q + 1 ≤ t  ⊢ Bf q q t - Bf q q (t - 1) = 0
  · rw [← Bf_box, ((Sup.box.pow q).full (by linarith)).1, ((Sup.box.pow q).full (by linarith)).1, sub_self]
  --> a✝ : q.succ.le m✝;  a_ih✝ : ∀ {t : ℝ}, ↑m✝ ≤ t → Bf m✝ q t = 0;  k : ↑m✝ + 1 ≤ t
  --> ⊢ Bf m✝ q t - Bf m✝ q (t - 1) = 0
  · rename_i h; /-> h : ∀ {t : ℝ}, ↑m✝ ≤ t → Bf m✝ q t = 0 -/ rw [h (by linarith), h (by linarith), sub_self]
lemma bdf_eq : bdf m p a = Bf m (24 - p) (a + 1 / 2) / p.factorial := by
  induction m generalizing a <;> rw [bdf, Bf]
  --> ⊢ (if 0 = 0 then (↑a + half) ^ (24 - p) / ↑(24 - p).factorial / ↑p.factorial else bdf (0 - 1) p a - if a = 0 then 0 else bdf (0 - 1) p (a - 1)) = (if ↑a + 1 / 2 < 0 then 0 else (↑a + 1 / 2) ^ (24 - p) / ↑(24 - p).factorial) / ↑p.factorial
  · rw [if_pos rfl, if_neg (not_lt.2 (by positivity)), half]
  --> a✝ : ∀ {a : ℕ}, bdf n✝ p a = Bf n✝ (24 - p) (↑a + 1 / 2) / ↑p.factorial
  --> ⊢ (if n✝ + 1 = 0 then (↑a + half) ^ (24 - p) / ↑(24 - p).factorial / ↑p.factorial else bdf (n✝ + 1 - 1) p a - if a = 0 then 0 else bdf (n✝ + 1 - 1) p (a - 1)) = (Bf n✝ (24 - p) (↑a + 1 / 2) - Bf n✝ (24 - p) (↑a + 1 / 2 - 1)) / ↑p.factorial
  rcases a with _ | a
  --> ⊢ (if n✝ + 1 = 0 then (↑0 + half) ^ (24 - p) / ↑(24 - p).factorial / ↑p.factorial else bdf (n✝ + 1 - 1) p 0 - if 0 = 0 then 0 else bdf (n✝ + 1 - 1) p (0 - 1)) = (Bf n✝ (24 - p) (↑0 + 1 / 2) - Bf n✝ (24 - p) (↑0 + 1 / 2 - 1)) / ↑p.factorial
  · simp [*, @Bf_neg _ _ (2⁻¹ - 1) (by norm_num)]
  --> ⊢ (if n✝ + 1 = 0 then (↑(a + 1) + half) ^ (24 - p) / ↑(24 - p).factorial / ↑p.factorial else bdf (n✝ + 1 - 1) p (a + 1) - if a + 1 = 0 then 0 else bdf (n✝ + 1 - 1) p (a + 1 - 1)) = (Bf n✝ (24 - p) (↑(a + 1) + 1 / 2) - Bf n✝ (24 - p) (↑(a + 1) + 1 / 2 - 1)) / ↑p.factorial
  · simp [*, sub_div, add_right_comm _ (1 : ℝ)]
lemma Bf_taylor (z : ℤ) (h : |u| < 1 / 2) : Bf m q (z + 1 / 2 + u) = ∑ p ∈ range (q + 1), u ^ p * (Bf m (q - p) (z + 1 / 2) / p.factorial) := by
  rw [abs_lt] at h
  --> h : -(1 / 2) < u ∧ u < 1 / 2
  induction m generalizing z with
  | zero =>
    --> ⊢ Bf 0 q (↑z + 1 / 2 + u) = ∑ p ∈ range (q + 1), u ^ p * (Bf 0 (q - p) (↑z + 1 / 2) / ↑p.factorial)
    obtain k | k : (z : ℝ) + 1 ≤ 0 ∨ (0 : ℝ) ≤ z := by norm_cast; /-> ⊢ z + 1 ≤ 0 ∨ 0 ≤ z -/ omega
    · rw [Bf_neg (by linarith), sum_eq_zero fun _ _ => by rw [Bf_neg (by linarith)]; /-> x✝ : x✝¹ ∈ range (q + 1)  ⊢ u ^ x✝¹ * (0 / ↑x✝¹.factorial) = 0 -/ simp]
    rw [Bf, if_neg (by linarith), add_comm, add_pow, sum_div]; scongr p hp
    --> p : ℕ;  hp : p ∈ range (q + 1)  ⊢ u ^ p * (↑z + 1 / 2) ^ (q - p) * ↑(q.choose p) / ↑q.factorial = …
    rw [Bf, if_neg (by linarith), Nat.cast_choose _ (mem_range_succ_iff.1 hp)]; /-> ⊢ u ^ p * (↑z + 1 / 2) ^ (q - p) * (↑q.factorial / (↑p.factorial * ↑(q - p).factorial)) / ↑q.factorial = u ^ p * ((↑z + 1 / 2) ^ (q - p) / ↑(q - p).factorial / ↑p.factorial) -/ field
  | succ m k =>
    --> k : ∀ (z : ℤ), Bf m q (↑z + 1 / 2 + u) = ∑ p ∈ range (q + 1), u ^ p * (Bf m (q - p) (↑z + 1 / 2) / ↑p.factorial)
    --> ⊢ Bf (m + 1) q (↑z + 1 / 2 + u) = ∑ p ∈ range (q + 1), u ^ p * (Bf (m + 1) (q - p) (↑z + 1 / 2) / ↑p.factorial)
    have := k (z - 1); simp only [Int.cast_sub, Int.cast_one, sub_add_eq_add_sub] at this
    --> this : Bf m q (↑z + 1 / 2 + u - 1) = ∑ i ∈ range (q + 1), u ^ i * (Bf m (q - i) (↑z + 1 / 2 - 1) / ↑i.factorial)
    simp only [Bf, sub_div, mul_sub, sum_sub_distrib, k, this]

lemma sum_two (h : ∀ k, n ≤ k ∨ m ≤ k → f k = 0) : ∑ k ∈ range n, f k = ∑ k ∈ range m, f k := by
  wlog k : n ≤ m; /-> this : ∀ {m n : ℕ} {f : ℕ → ℝ}, (∀ (k : ℕ), n ≤ k ∨ m ≤ k → f k = 0) → n ≤ m → ∑ k ∈ range n, f k = ∑ k ∈ range m, f k;  k : ¬n ≤ m -/ exact (this (fun k e => h k e.symm) (by omega)).symm
  --> k : n ≤ m
  exact sum_subset (range_mono k) fun k _ e => h k (.inl (by simpa using e))
def SB (m p : ℕ) (f : ℕ → ℝ) (c : ℕ) := ∑ a ∈ range (c + 1), bdf m p a * f (c + 1 - a)
lemma SB_succ (h : f 0 = 0) : SB (m + 1) p f c = SB m p (fun n => f n - f (n - 1)) c := by
  simp only [SB, bdf.eq_1 (m + 1), Nat.add_one_ne_zero, if_false, sub_mul, mul_sub, sum_sub_distrib]; congr 1
  --> ⊢ ∑ x ∈ range (c + 1), (if x = 0 then 0 else bdf (m + 1 - 1) p (x - 1)) * f (c + 1 - x) = ∑ x ∈ range (c + 1), bdf m p x * f (c + 1 - x - 1)
  rw [sum_range_succ', sum_range_succ]; /-> ⊢ ∑ k ∈ range c, (if k + 1 = 0 then 0 else bdf (m + 1 - 1) p (k + 1 - 1)) * f (c + 1 - (k + 1)) + (if 0 = 0 then 0 else bdf (m + 1 - 1) p (0 - 1)) * f (c + 1 - 0) = ∑ x ∈ range c, bdf m p x * f (c + 1 - x - 1) + bdf m p c * f (c + 1 - c - 1) -/ simp [h, Nat.sub_sub]
lemma SB_cut (h : f 0 = 0) (k : 24 - p < m) : ∑ a ∈ range m, bdf m p a * f (c + 1 - a) = SB m p f c :=
  sum_two fun a e => e.elim (fun e => by rw [bdf_eq, Bf_sup k (by grw [e]; simp)]; simp) fun e => by rw [Nat.sub_eq_zero_of_le e, h, mul_zero]
def pcoef (i j c p : ℕ) := SB 24 p (W1 i j) c
lemma nv_taylor (h : |u| < 1 / 2) : (cdf (nv i j)) (c + 1 / 2 + u) = ∑ p ∈ range (3 + 22), u ^ p * pcoef i j c p := by
  rw [nv, act_mul Ca.Hv.1, Bf_box, wl, act_lat zero_le_one]
  --> ⊢ ∑ k ∈ range 2048, wt i j k * Bf 24 24 (↑c + 1 / 2 + u - ↑k * 1) = ∑ p ∈ range (3 + 22), u ^ p * pcoef i j c p
  trans ∑ k ∈ range 2048, W1 i j (k + 1) * Bf 24 24 (c + 1 / 2 + u - k)
  --> ⊢ … = ∑ k ∈ range 2048, W1 i j (k + 1) * Bf 24 24 (↑c + 1 / 2 + u - ↑k)
  · scongr k hk; /-> k : ℕ;  hk : k ∈ range 2048  ⊢ wt i j k * Bf 24 24 (↑c + 1 / 2 + u - ↑k * 1) = W1 i j (k + 1) * Bf 24 24 (↑c + 1 / 2 + u - ↑k) -/ rw [W1, if_pos ⟨k.succ_pos, mem_range.1 hk⟩, mul_one, Nat.add_sub_cancel]
  --> ⊢ ∑ k ∈ range 2048, W1 i j (k + 1) * Bf 24 24 (↑c + 1 / 2 + u - ↑k) = …
  simp only [pcoef, SB, mul_sum]
  --> ⊢ … = ∑ p ∈ range (3 + 22), ∑ i_1 ∈ range (c + 1), u ^ p * (bdf 24 p i_1 * W1 i j (c + 1 - i_1))
  rw [sum_comm, sum_two (m := c + 1), ← sum_range_reflect]
  --> ⊢ ∑ j_1 ∈ range (c + 1), W1 i j (c + 1 - 1 - j_1 + 1) * Bf 24 24 (↑c + 1 / 2 + u - ↑(c + 1 - 1 - j_1)) = ∑ y ∈ range (c + 1), ∑ x ∈ range (3 + 22), u ^ x * (bdf 24 x y * W1 i j (c + 1 - y))
  · scongr a ha; rw [mem_range_succ_iff] at ha
    --> a : ℕ;  ha : a ≤ c
    --> ⊢ W1 i j (c + 1 - 1 - a + 1) * Bf 24 24 (↑c + 1 / 2 + u - ↑(c + 1 - 1 - a)) = ∑ x ∈ range (3 + 22), u ^ x * (bdf 24 x a * W1 i j (c + 1 - a))
    have := @Bf_taylor 24 24 u a h
    --> this : Bf 24 24 (↑↑a + 1 / 2 + u) = ∑ p ∈ range (24 + 1), u ^ p * (Bf 24 (24 - p) (↑↑a + 1 / 2) / ↑p.factorial)
    rw [Int.cast_natCast] at this
    --> this : Bf 24 24 (↑a + 1 / 2 + u) = ∑ p ∈ range (24 + 1), u ^ p * (Bf 24 (24 - p) (↑a + 1 / 2) / ↑p.factorial)
    simp only [← mul_assoc, ← sum_mul, bdf_eq]
    --> ⊢ … = (∑ i ∈ range (3 + 22), u ^ i * (Bf 24 (24 - i) (↑a + 1 / 2) / ↑i.factorial)) * W1 i j (c + 1 - a)
    rw [← this, Nat.add_sub_cancel, Nat.cast_sub ha, Nat.sub_add_comm ha, mul_comm]; congr 2; /-> ⊢ ↑c + 1 / 2 + u - (↑c - ↑a) = ↑a + 1 / 2 + u -/ ring
  --> ⊢ ∀ (k : ℕ), 2048 ≤ k ∨ c + 1 ≤ k → W1 i j (k + 1) * Bf 24 24 (↑c + 1 / 2 + u - ↑k) = 0
  rintro k (e | e)
  --> k : ℕ;  e : 2048 ≤ k
  · rw [W1, if_neg (by omega), zero_mul]
  --> k : ℕ;  e : c + 1 ≤ k
  · rify at e; /-> e : ↑c + 1 ≤ ↑k -/ rw [Bf_neg (by linarith [abs_lt.1 h]), mul_zero]
lemma CA_eq : CA n p j = pcoef (own n / 2) j (pos n) p := by
  have : W0 (own n / 2) j (min 0 2048) = 0 := by rw [W0]; /-> ⊢ (if min 0 2048 = 0 then 0 else W0 (own n / 2) j (min 0 2048 - 1) + wt (own n / 2) j (min 0 2048 - 1)) = 0 -/ simp
  rw [CA, SB_cut (f := fun k => W0 (own n / 2) j (min k 2048)) this (by omega), SB_succ (by exact this), pcoef]
  --> ⊢ SB 24 p (fun n_1 => W0 (own n / 2) j (min n_1 2048) - W0 (own n / 2) j (min (n_1 - 1) 2048)) (pos n) = SB 24 p (W1 (own n / 2) j) (pos n)
  congr 1; ext k; unfold W1; split_ifs with h
  --> k : ℕ;  h : 0 < k ∧ k ≤ 2048
  --> ⊢ W0 (own n / 2) j (min k 2048) - W0 (own n / 2) j (min (k - 1) 2048) = wt (own n / 2) j (k - 1)
  · rw [min_eq_left h.2, min_eq_left (by omega), W0, if_neg h.1.ne', add_sub_cancel_left]
  --> k : ℕ;  h : ¬(0 < k ∧ k ≤ 2048)
  --> ⊢ W0 (own n / 2) j (min k 2048) - W0 (own n / 2) j (min (k - 1) 2048) = 0
  · rw [sub_eq_zero]; congr 1; /-> ⊢ min k 2048 = min (k - 1) 2048 -/ omega
lemma W3_eq : ∑ a ∈ range 22, 16 * bdf 22 (p + 3) a * W3 i j (c + 1 - a) = 65536 * pcoef i j c (p + 3) := by
  rw [pcoef, SB_succ (by simp [W1]), SB_succ (by simp), ← SB_cut (by simp) (by omega), mul_sum]
  --> ⊢ … = ∑ i_1 ∈ range 22, 65536 * (bdf 22 (p + 3) i_1 * (W1 i j (c + 1 - i_1) - W1 i j (c + 1 - i_1 - 1) - (W1 i j (c + 1 - i_1 - 1) - W1 i j (c + 1 - i_1 - 1 - 1))))
  scongr a ha; rw [W3]; /-> a : ℕ;  ha : a ∈ range 22  ⊢ 16 * bdf 22 (p + 3) a * (4096 * (W1 i j (c + 1 - a) - W1 i j (c + 1 - a - 1) - (W1 i j (c + 1 - a - 1) - W1 i j (c + 1 - a - 1 - 1)))) = 65536 * (bdf 22 (p + 3) a * (W1 i j (c + 1 - a) - W1 i j (c + 1 - a - 1) - (W1 i j (c + 1 - a - 1) - W1 i j (c + 1 - a - 1 - 1)))) -/ ring
lemma horE_eq (m u) : horE m u = hornerN u 21 fun p => tabE (m + p) := by
  unfold horE; extract_lets; symm
  --> ⊢ (hornerN u 21 fun p => tabE (m + p)) = a0✝
  iterate 21 refine hornerN_succ ?_
  --> ⊢ (hornerN u 0 fun p => tabE (m + (p + 1 + 1 + 1 + 1 + 1 + 1 + 1 + 1 + 1 + 1 + 1 + 1 + 1 + 1 + 1 + 1 + 1 + 1 + 1 + 1 + 1))) = a21✝
  exact hornerN_zero _

variable [HF]
lemma entE_err (hi : i < 59) (hj : j < 6) (hc : c < 3071) (hp : p < 22) (h : entE i j c p ≠ 0) :
    |sv (entE i j c p) - 65536 * pcoef i j c (p + 3)| ≤ 14e-17 := by
  unfold entE at h ⊢
  --> h : 2 * (∑ a ∈ range 22, fma 1152921504606846976 (bN p a) (WN i j (c + 1 - a)) / 2 - 21 * 576460752303423488) ≠ 0
  --> ⊢ |sv (2 * (∑ a ∈ range 22, fma 1152921504606846976 (bN p a) (WN i j (c + 1 - a)) / 2 - 21 * 576460752303423488)) - 65536 * pcoef i j c (p + 3)| ≤ 14e-17
  rw [← W3_eq]; refine (sum_div_err (z := 1) (E := fun _ => 4e-18) h (fun a ha => ?_) (by norm_num [uv])).trans (by norm_num)
  --> a : ℕ;  ha : a < 22
  --> ⊢ |uv (fma 1152921504606846976 (bN p a) (WN i j (c + 1 - a))) - (16 * bdf 22 (p + 3) a * W3 i j (c + 1 - a) + 1)| ≤ 4e-18
  have A := sfx_err (fW3.1 i hi j hj (c + 1 - a) (by clear h; /-> ⊢ c + 1 - a < 3072 -/ omega))
  --> A : |sv (sfx (W3 i j (c + 1 - a)))| ≤ 1 ∧ |sv (sfx (W3 i j (c + 1 - a))) - W3 i j (c + 1 - a)| ≤ 1e-18
  have B := fW3.2 p hp a ha
  --> B : |16 * bdf 22 (p + 3) a| ≤ 1
  grw [sub_add_eq_sub_sub_swap, ← sv, bN, WN, sm_err B A.1 A.2, B]; /-> ⊢ 3e-18 + 1 * 1e-18 ≤ 4e-18 -/ norm_num

lemma ev_err (v) (hi : i < 59) : |TF 0 i (xq a) t - ev i a t v| ≤ fE i := by
  have Z (h : t < 0) : |TF 0 i (xq a) t - 0| ≤ fE i := by norm_num [TF_zero, cdf_neg h, fE]
  unfold ev; generalize hD i 0 + _ = n, v % _ * _ + _ = b
  --> n b : ℕ
  --> ⊢ |TF 0 i (xq a) t - if v = 0 ∧ t < 0 then 0 else ev2 i a n t (t - (↑(pos n) + half)) b| ≤ fE i
  unfold ev2; split_ifs with h k h
  --> h : v = 0 ∧ t < 0  ⊢ |TF 0 i (xq a) t - 0| ≤ fE i
  · exact Z h.2
  rotate_left
  --> h✝ : ¬(v = 0 ∧ t < 0)
  --> k : ¬(ekey n = i ∧ adif b 1152921504606846976 + 131072 ≤ 576460752303423488 ∧ |(t - (↑(pos n) + half)) * 1152921504606846976 - (↑b - 1152921504606846976)| < 131072)
  --> h : t < 0  ⊢ |TF 0 i (xq a) t - 0| ≤ fE i
  · exact Z h
  --> h✝ : ¬(v = 0 ∧ t < 0)
  --> k : ¬(ekey n = i ∧ adif b 1152921504606846976 + 131072 ≤ 576460752303423488 ∧ |(t - (↑(pos n) + half)) * 1152921504606846976 - (↑b - 1152921504606846976)| < 131072)
  --> h : ¬t < 0  ⊢ |TF 0 i (xq a) t - slow 0 i a t| ≤ fE i
  · exact le_max_of_le_left (by simpa [TF, sum_range_succ, lmd] using slow_err (l := 0) (a := a) (by simp) hi (not_lt.1 h))
  --> h : ¬(v = 0 ∧ t < 0)
  --> k : ekey n = i ∧ adif b 1152921504606846976 + 131072 ≤ 576460752303423488 ∧ |(t - (↑(pos n) + half)) * 1152921504606846976 - (↑b - 1152921504606846976)| < 131072
  --> ⊢ |TF 0 i (xq a) t - (cA i a n 0 + (t - (↑(pos n) + half)) * (cA i a n 1 + (t - (↑(pos n) + half)) * (cA i a n 2 + (t - (↑(pos n) + half)) * (tiny76 * (↑(∑ j ∈ range (nj 0 i), fma 1152921504606846976 (TN a j) (horE (132 * n + 22 * j) b)) - ↑(nj 0 i * 1152921504606846976))))))| ≤ fE i
  obtain ⟨r, v0, v1⟩ := k
  --> r : ekey n = i;  v0 : adif b 1152921504606846976 + 131072 ≤ 576460752303423488
  --> v1 : |(t - (↑(pos n) + half)) * 1152921504606846976 - (↑b - 1152921504606846976)| < 131072
  rw [ekey] at r; split_ifs at r with g
  swap; /-> g : ¬(pos n < 3071 ∧ (∀ j < 6, adif (tabE (132 * n + 22 * j)) 1152921504606846976 ≤ 576460752303423488) ∧ ∑ j ∈ range (nj 0 (own n / 2)), ∑ p ∈ range 21, adif (tabE (132 * n + 22 * j + 1 + p)) 1152921504606846976 ≤ 3 * 9007199254740992);  r : 59 = i -/ omega
  --> g : pos n < 3071 ∧ (∀ j < 6, adif (tabE (132 * n + 22 * j)) 1152921504606846976 ≤ 576460752303423488) ∧ ∑ j ∈ range (nj 0 (own n / 2)), ∑ p ∈ range 21, adif (tabE (132 * n + 22 * j + 1 + p)) 1152921504606846976 ≤ 3 * 9007199254740992
  --> r : own n / 2 = i
  obtain ⟨hc, h0, h1⟩ := r ▸ g
  --> hc : pos n < 3071
  --> h0 : ∀ j < 6, adif (tabE (132 * n + 22 * j)) 1152921504606846976 ≤ 576460752303423488
  --> h1 : ∑ j ∈ range (nj 0 i), ∑ p ∈ range 21, adif (tabE (132 * n + 22 * j + 1 + p)) 1152921504606846976 ≤ 3 * 9007199254740992
  obtain ⟨u, rfl⟩ : ∃ u, t = pos n + 1 / 2 + u := ⟨_, (add_sub_cancel ..).symm⟩
  --> ⊢ |TF 0 i (xq a) (↑(pos n) + 1 / 2 + u) - (cA i a n 0 + (↑(pos n) + 1 / 2 + u - (↑(pos n) + half)) * (cA i a n 1 + (↑(pos n) + 1 / 2 + u - (↑(pos n) + half)) * (cA i a n 2 + (↑(pos n) + 1 / 2 + u - (↑(pos n) + half)) * …)))| ≤ fE i
  rw [half, add_sub_cancel_left] at v1 ⊢
  --> v1 : |u * 1152921504606846976 - (↑b - 1152921504606846976)| < 131072
  --> ⊢ |… - (cA i a n 0 + u * (cA i a n 1 + u * (cA i a n 2 + u * …)))| ≤ fE i
  apply uv_mono at v0; rw [uv_add, sv_adif, uv_lit, uv_lit, ← le_sub_iff_add_le] at v0
  --> v0 : |sv b| ≤ 576460752303423488 / 1152921504606846976 - 131072 / 1152921504606846976
  have v1 : |u - sv b| < 131072 / 1152921504606846976 := by rw [abs_lt] at v1 ⊢; rw [sv, uv]; /-> v1 : -131072 < … ∧ u * 1152921504606846976 - (↑b - 1152921504606846976) < 131072  ⊢ -(131072 / 1152921504606846976) < u - (↑b / 1152921504606846976 - 1) ∧ u - (↑b / 1152921504606846976 - 1) < 131072 / 1152921504606846976 -/ constructor <;> linarith
  have hu : |u| < 1 / 2 := by linarith [abs_sub_abs_le_abs_sub u (sv b)]
  have J : nj 0 i ≤ 6 := min_le_right ..
  have B := poly_err (a := a) (b := b) (f := fun j p => tabE (132 * n + 22 * j + p)) (C := fun j p => 65536 * pcoef i j (pos n) (p + 3)) (E := fun _ => 14e-17)
    (by linarith) (by linarith) (abs_flip v1.le) (fun j h => h0 j (h.trans_le J))
    (h1.trans_eq' (sum_congr rfl fun j _ => sum_congr rfl fun p _ => by rw [add_assoc _ 1, add_comm 1])) (by norm_num [uv]) fun j hj p hp => by
      --> j : ℕ;  hj : j < nj 0 i;  p : ℕ;  hp : p < 21 + 1
      --> ⊢ tabE (132 * n + 22 * j + p) ≠ 0 → |sv (tabE (132 * n + 22 * j + p)) - 65536 * pcoef i j (pos n) (p + 3)| ≤ 14e-17
      have hj := hj.trans_le J
      --> hj : j < 6
      have : (132 * n + 22 * j + p) / 132 = n ∧ (132 * n + 22 * j + p) / 22 % 6 = j ∧ (132 * n + 22 * j + p) % 22 = p := by clear * - hj hp; omega
      simp only [tabE, this, r]; /-> ⊢ entE i j (pos n) p ≠ 0 → |sv (entE i j (pos n) p) - 65536 * pcoef i j (pos n) (p + 3)| ≤ 14e-17 -/ exact entE_err hi hj hc hp
  --> B : |uv (∑ j ∈ range (nj 0 i), fma 1152921504606846976 (TN a j) (hornerN b 21 fun p => tabE (132 * n + 22 * j + p))) - ↑(nj 0 i) - ∑ j ∈ range (nj 0 i), Tn a j * ∑ p ∈ range (21 + 1), u ^ p * (65536 * pcoef i j (pos n) (p + 3))| ≤ ↑(nj 0 i) * 8e-18 + 1.05 * (131072 / 1152921504606846976) * uv (3 * 9007199254740992) + 2.05 * ∑ j ∈ range (nj 0 i), 14e-17
  refine ((abs_mul_le (a := u ^ 3 / 65536) (c := (1 / 2) ^ 3 / 65536) (by grw [abs_div, abs_pow, hu]; simp) (abs_flip B)).trans ?_).trans_eq' (congrArg _ ?_)
  --> ⊢ (1 / 2) ^ 3 / 65536 * (↑(nj 0 i) * 8e-18 + 1.05 * (131072 / 1152921504606846976) * uv (3 * 9007199254740992) + 2.05 * ∑ j ∈ range (nj 0 i), 14e-17) ≤ fE i
  · grw [sum_const, card_range, nsmul_eq_mul, J, fE, ← le_max_right]; /-> ⊢ (1 / 2) ^ 3 / 65536 * (↑6 * 8e-18 + … + 2.05 * (↑6 * 14e-17)) ≤ 9e-21 -/ norm_num [uv]
  --> ⊢ u ^ 3 / 65536 * (∑ j ∈ range (nj 0 i), Tn a j * ∑ p ∈ range (21 + 1), u ^ p * (65536 * pcoef i j (pos n) (p + 3)) - (uv (∑ j ∈ range (nj 0 i), fma 1152921504606846976 (TN a j) (hornerN b 21 fun p => tabE (132 * n + 22 * j + p))) - ↑(nj 0 i))) = …
  have : TF 0 i (xq a) (pos n + 1 / 2 + u) = cA i a n 0 + u * cA i a n 1 + u ^ 2 * cA i a n 2 +
      u ^ 3 / 65536 * ∑ j ∈ range (nj 0 i), Tn a j * ∑ p ∈ range (21 + 1), u ^ p * (65536 * pcoef i j (pos n) (p + 3)) := by
    simp only [TF_zero, nx, act_sum, act_smul, cA, mul_sum (range (nj 0 i)), ← sum_add_distrib, CA_eq, r]
    --> ⊢ ∑ i_1 ∈ range 6, Tc i_1 (xq a) * (cdf (nv i i_1)) (↑(pos n) + 1 / 2 + u) = ∑ x ∈ range (nj 0 i), (Tn a x * pcoef i x (pos n) 0 + u * (Tn a x * pcoef i x (pos n) 1) + u ^ 2 * (Tn a x * pcoef i x (pos n) 2) + u ^ 3 / 65536 * (Tn a x * ∑ p ∈ range (21 + 1), u ^ p * (65536 * pcoef i x (pos n) (p + 3))))
    rw [← sum_subset (range_mono J) fun j h k => by
      --> j : ℕ;  h : j ∈ range 6;  k : j ∉ range (nj 0 i)
      --> ⊢ Tc j (xq a) * (cdf (nv i j)) (↑(pos n) + 1 / 2 + u) = 0
      simp +contextual [nv, wl, lat, (fZ i hi j (mem_range.1 h)).resolve_left (mem_range.not.1 k)]]
    --> ⊢ ∑ x ∈ range (nj 0 i), Tc x (xq a) * (cdf (nv i x)) (↑(pos n) + 1 / 2 + u) = …
    scongr j hj; rw [nv_taylor hu, sum_range_add, mul_add, Tn_eq]; congr 1
    --> j : ℕ;  hj : j ∈ range (nj 0 i)
    --> ⊢ Tc j (xq a) * ∑ x ∈ range 3, u ^ x * pcoef i j (pos n) x = Tc j (xq a) * pcoef i j (pos n) 0 + u * (Tc j (xq a) * pcoef i j (pos n) 1) + u ^ 2 * (Tc j (xq a) * pcoef i j (pos n) 2)
    · simp only [sum_range_succ, sum_range_zero]; /-> ⊢ Tc j (xq a) * (0 + u ^ 0 * pcoef i j (pos n) 0 + u ^ 1 * pcoef i j (pos n) 1 + u ^ 2 * pcoef i j (pos n) 2) = … -/ ring
    --> j : ℕ;  hj : j ∈ range (nj 0 i)
    --> ⊢ Tc j (xq a) * ∑ x ∈ range 22, u ^ (3 + x) * pcoef i j (pos n) (3 + x) = u ^ 3 / 65536 * (Tc j (xq a) * ∑ p ∈ range (21 + 1), u ^ p * (65536 * pcoef i j (pos n) (p + 3)))
    · simp only [mul_sum]; scongr p hp; rw [add_comm]; /-> p : ℕ;  hp : p ∈ range (21 + 1)  ⊢ Tc j (xq a) * (u ^ (p + 3) * pcoef i j (pos n) (p + 3)) = u ^ 3 / 65536 * (Tc j (xq a) * (u ^ p * (65536 * pcoef i j (pos n) (p + 3)))) -/ ring
  simp only [this, horE_eq, tiny76, half, uv, Nat.cast_mul, Nat.cast_ofNat]; ring

end
end Numerics
end

section -- A.Cell


namespace Numerics
noncomputable section
open Finset hiding Icc Ico Ioo Ioc Ici Ioi Iic Iio mem_Icc mem_Ico mem_Ioo mem_Ioc mem_Ioi mem_Ici
set_option autoImplicit false
set_option maxHeartbeats 400000
open Real Filter MeasureTheory Topology
variable {b x z c t : ℝ} {i k d e p : ℕ}
lemma Dom.le_ms {m M} (h : Dom m M) : (cdf M) t ≤ ms M := by
  induction h with
  --> p : PM  ⊢ (cdf (PM.of p)) t ≤ ms (PM.of p)
  | of p => simpa using BM.mono (μ := p.μ) (f := fun z => Hv (t - z)) (g := fun _ => 1) (by grind [Hv])
  --> a✝¹ : Dom m✝ M✝;  a✝ : Dom n✝ N✝;  a_ih✝¹ : (cdf M✝) t ≤ ms M✝;  a_ih✝ : (cdf N✝) t ≤ ms N✝
  --> ⊢ (cdf (M✝ + N✝)) t ≤ ms (M✝ + N✝)
  | add => simp; /-> ⊢ (cdf M✝) t + (cdf N✝) t ≤ ms M✝ + ms N✝ -/ grind
  --> a✝¹ : |c✝| ≤ C✝;  a✝ : Dom m✝ M✝;  a_ih✝ : (cdf M✝) t ≤ ms M✝  ⊢ (cdf (C✝ • M✝)) t ≤ ms (C✝ • M✝)
  | smul => simp; gcongr; grind
lemma Dom.un : Pos un := .of _
lemma Dom.box : Pos box := ((dl.add one).smul' (by simp)).mul un
def TA (p d i k : ℕ) (x z : ℝ) := ∑ l ∈ range 6, if lmd l = d then lvA p l i k x z else 0
def TV (d i k : ℕ) (x z : ℝ) := TF d i x (tv d i k x z)
def comb (e : ℕ) (A B : ℝ) := if e = 0 then A * B else (A - B) ^ 2
def cellF (e i k : ℕ) (x z : ℝ) := om (rr i x) (rr k z) * comb e (TV 0 i k x z) (TV e k i z x)
def cellI (e i k : ℕ) := rh i * rh k * ∫ p, cellF e i k p.1 p.2 ∂.prod μI μI
lemma cellI_comm (i k) : cellI 0 i k = cellI 0 k i := by
  rw [cellI, ← integral_prod_swap]; /-> ⊢ rh i * rh k * ∫ (z : ℝ × ℝ), cellF 0 i k z.swap.1 z.swap.2 ∂(volume.restrict (Set.Icc (-1) 1)).prod (volume.restrict (Set.Icc (-1) 1)) = cellI 0 k i -/ simp [cellI, cellF, comb, mul_comm, om_comm]
lemma comb0 {A B a b e f w W : ℝ} (h : |A - a| ≤ e) (k : |B - b| ≤ f) (p : |A| ≤ 1) (q : |B| ≤ 1) (r : |w| ≤ W) :
    |w * (A * B) - w * (a * b)| ≤ W * combE 0 e f := by
  rw [← mul_sub, show A * B - a * b = (A - a) * B + A * (B - b) - (A - a) * (B - b) by ring]
  --> ⊢ |w * ((A - a) * B + A * (B - b) - (A - a) * (B - b))| ≤ W * combE 0 e f
  refine abs_mul_le r ?_
  --> ⊢ |(A - a) * B + A * (B - b) - (A - a) * (B - b)| ≤ combE 0 e f
  grw [abs_sub, abs_add_le, abs_mul_le h q, abs_mul_le p k, abs_mul_le h k]; /-> ⊢ e * 1 + 1 * f + e * f ≤ combE 0 e f -/ simp [combE]
lemma comb1 {A B a b e f w W : ℝ} (h : |A - a| ≤ e) (k : |B - b| ≤ f) (p : 0 ≤ w) (r : |w| ≤ W) :
    w * (A - B) ^ 2 ≤ w * (1.15 * (a - b) ^ 2) + W * combE 1 e f := by
  have : (A - a - (B - b)) ^ 2 ≤ (e + f) ^ 2 := by apply sq_le_sq' <;> grind
  simp only [combE, one_ne_zero, if_false]
  --> ⊢ w * (A - B) ^ 2 ≤ w * (1.15 * (a - b) ^ 2) + W * (23 / 3 * (e + f) ^ 2)
  grw [← le_of_abs_le r, ← mul_add]; gcongr; /-> ⊢ (A - B) ^ 2 ≤ 1.15 * (a - b) ^ 2 + 23 / 3 * (e + f) ^ 2 -/ linarith [sq_nonneg (A - B - 1.15 * (a - b))]

variable [HF]
lemma nx_le (hi : i < 59) : |(cdf (nx i x)) t| ≤ 1 := by
  have : Dom (nx i x) _ := .sum fun j => ((Dom.lat fun _ => le_rfl).mul (Dom.box.pow 24)).smul (Tc_le j x)
  --> this : Dom (nx i x) (∑ i_1 ∈ range 6, 1 • ((lat 1 2048 fun x => |wt i i_1 x|) * box ^ 24))
  grw [this.abs, this.le_ms]; /-> ⊢ ms (∑ i_1 ∈ range 6, 1 • ((lat 1 2048 fun x => |wt i i_1 x|) * box ^ 24)) ≤ 1 -/ simpa [lat, dl] using fV i hi
lemma Near.TA_ana (N : Near i k) (p d) (he : e < 2) (hc : c ∈ 𝕀) (hb : b ≤ 0.6) (hp : p < 2 := by decide) :
    RA b (fun x => TA p d i k (sel e x c) (sel e c x)) (funB p d i k e b) :=
  .sum fun l _ => by split_ifs; /-> h✝ : lmd l = d  ⊢ RA b (fun x => lvA p l i k (sel e x c) (sel e c x)) (levB p l i k e b) -/ exacts [N.lvA_ana hp (by omega) he hc hb, .pos le_rfl]
lemma Near.TA_err (N : Near i k) (d) (hp : p < 2) (hx : x ∈ 𝕀) (hz : z ∈ 𝕀) : |TV d i k x z - TA p d i k x z| ≤ ae p d i k :=
  TF_le fun l _ e => e ▸ N.lvA_err hp (by grind only) hx hz
lemma Near.om (N : Near i k) (hx : x ∈ 𝕀) (hz : z ∈ 𝕀) : 0 ≤ om (rr i x) (rr k z) ∧ |om (rr i x) (rr k z)| ≤ ge 0 i k 4 := by
  have := rr_nonneg N.1 hx; have := rr_nonneg N.2.1 hz
  --> this✝ : 0 ≤ rr i x;  this : 0 ≤ rr k z
  exact ⟨by unfold Numerics.om eS; positivity, (N.ana three_pos two_pos hz le_rfl).2.2.1.le (by norm_num) hx⟩
lemma Near.node (N : Near i k) (a b) : ∃ A B, |TV 0 i k (xq a) (xq b) - A| ≤ fE i ∧ |TV 0 k i (xq b) (xq a) - B| ≤ fE k ∧
    node i k a b = Numerics.om (rr i (xq a)) (rr k (xq b)) * (A * B) := by
  simp only [Numerics.node]; generalize tH _ _ _ = u; generalize tH _ _ _ = v
  --> u v : ℕ  ⊢ (long)
  refine ⟨_, _, ev_err u N.1, ev_err v N.2.1, ?_⟩
  simp [tv, mA, mB, rq, yN, Numerics.om, eS, rr, mul_right_comm 4 (rc k + _), div_eq_mul_inv, pow_three', mul_comm (_⁻¹)]

lemma Near.res (N : Near i k) (I : Integrable (fun p : ℝ × ℝ => cellF 1 i k p.1 p.2) (.prod μI μI)) :
    cellI 1 i k ≤ cellQ 1 i k + cellE 1 i k := by
  obtain ⟨r0, p0, b0⟩ := fCell 1 (by simp) i N.1 k N.2.1 0 two_pos
  --> r0 : rule 1 i k 0 < NR;  p0 : 0 < bq 1 i k 0;  b0 : bq 1 i k 0 ≤ 0.6
  obtain ⟨r1, p1, b1⟩ := fCell 1 (by simp) i N.1 k N.2.1 1 one_lt_two
  --> r1 : rule 1 i k 1 < NR;  p1 : 0 < bq 1 i k 1;  b1 : bq 1 i k 1 ≤ 0.6
  have W := (abs_nonneg _).trans (N.om (xq_mem 0) (xq_mem 0)).2
  --> W : 0 ≤ ge 0 i k 4
  have P (a b : ℝ) : 0 ≤ ge 0 i k 4 * combE 1 a b := by simp [combE]; /-> ⊢ 0 ≤ ge 0 i k 4 * (23 / 3 * (a + b) ^ 2) -/ positivity
  simp only [cellI, cellQ, cellE, N.2.2, true_or, true_and, if_true, ← mul_add]
  --> ⊢ rh i * rh k * ∫ (p : ℝ × ℝ), cellF 1 i k p.1 p.2 ∂(volume.restrict (Set.Icc (-1) 1)).prod (volume.restrict (Set.Icc (-1) 1)) ≤ rh i * rh k * ((if 1 = 0 then quad i k else 1.15 / 2 ^ 178 * quadR i k (ufx (ae 1 0 i k + fe 0 i + (ae 1 1 k i + fe 1 k)) + 1) (ro (rule 1 i k 1))) + cerr 1 i k)
  refine mul_le_mul_of_nonneg_left ?_ (mul_pos (rh_pos N.1) (rh_pos N.2.1)).le
  --> ⊢ … ≤ … + cerr 1 i k
  have A {e c b} (he : e < 2) (hc : c ∈ 𝕀) (hb : b ≤ 0.6) := (N.ana three_pos he hc hb).2.2.1.mul
    ((RA.pos (c := 1.15) (by norm_num)).mul (((N.TA_ana 1 0 he hc hb).sub (N.symm.TA_ana (e := 1 - e) 1 1 (by omega) hc hb)).pow 2))
  --> A : ∀ {e : ℕ} {c b : ℝ}, e < 2 → c ∈ Set.Icc (-1) 1 → b ≤ 0.6 → RA b (fun x => Numerics.om (rr i (sel e x c)) (rr k (sel e c x)) * (1.15 * (TA 1 0 i k (sel e x c) (sel e c x) - TA 1 1 k i (sel (1 - e) x c) (sel (1 - e) c x)) ^ 2)) (ge 0 i k 4 * (1.15 * (funB 1 0 i k e b + funB 1 1 k i (1 - e) b) ^ 2))
  refine (quad2 (g := fun x z => Numerics.om (rr i x) (rr k z) * (1.15 * (TA 1 0 i k x z - TA 1 1 k i z x) ^ 2))
    (h := fun a b => 1.15 / 2 ^ 178 * nodeR i k a b (rN k b 0) (rN k b 1 / 16) (ufx (lam k (xq b) * Xe k (xq b) / 16384)) (ufx (ae 1 0 i k + fe 0 i + (ae 1 1 k i + fe 1 k)) + 1))
    (fun z h => A two_pos h b0) (fun x h => A one_lt_two h b1) p0 p1 r0 r1 I le_rfl
    (fun x hx z hz => comb1 (N.TA_err 0 one_lt_two hx hz) (N.symm.TA_err 1 one_lt_two hz hx) (N.om hx hz).1 (N.om hx hz).2) fun a b => ?_).trans (add_le_add ?_ ?_)
  --> a b : ℕ
  --> ⊢ Numerics.om (rr i (xq a)) (rr k (xq b)) * (1.15 * (TA 1 0 i k (xq a) (xq b) - TA 1 1 k i (xq b) (xq a)) ^ 2) ≤ 1.15 / 2 ^ 178 * nodeR i k a b (rN k b 0) (rN k b 1 / 16) (ufx (lam k (xq b) * Xe k (xq b) / 16384)) … + 0
  · have hx := xq_mem a; have hz := xq_mem b
    --> hx : xq a ∈ Set.Icc (-1) 1;  hz : xq b ∈ Set.Icc (-1) 1
    grw [← nodeR_err N.1 N.2.1 (abs_flip (N.TA_err 0 one_lt_two hx hz)) (abs_flip (N.symm.TA_err 1 one_lt_two hz hx))]
    --> ⊢ … ≤ 1.15 / 2 ^ 178 * (2 ^ 178 * (Numerics.om (rr i (xq a)) (rr k (xq b)) * (TA 1 0 i k (xq a) (xq b) - TA 1 1 k i (xq b) (xq a)) ^ 2)) + 0
    · apply le_of_eq; /-> ⊢ Numerics.om (rr i (xq a)) (rr k (xq b)) * (1.15 * (TA 1 0 i k (xq a) (xq b) - TA 1 1 k i (xq b) (xq a)) ^ 2) = 1.15 / 2 ^ 178 * (2 ^ 178 * (Numerics.om (rr i (xq a)) (rr k (xq b)) * (TA 1 0 i k (xq a) (xq b) - TA 1 1 k i (xq b) (xq a)) ^ 2)) + 0 -/ ring
    --> ⊢ 2 ^ 178 * (… * …) ≤ worst i k
    have hb : (0.5 : ℝ) ≤ 0.6 := by norm_num
    grw [worst, ← ((N.TA_ana 1 0 two_pos hz hb).sub (N.symm.TA_ana 1 1 one_lt_two hz hb)).le (by norm_num) hx, le_of_abs_le (N.om hx hz).2]; /-> ⊢ 2 ^ 178 * (ge 0 i k 4 * …) ≤ 2 ^ 178 * (ge 0 i k 4 * |TA 1 0 i k (sel 0 (xq a) (xq b)) (sel 0 (xq b) (xq a)) - TA 1 1 k i (sel 1 (xq a) (xq b)) (sel 1 (xq b) (xq a))| ^ 2) -/ simp [sel]
  --> ⊢ (Qr (rule 1 i k 1) fun b => Qr (rule 1 i k 0) fun x => 1.15 / 2 ^ 178 * nodeR i k x b (rN k b 0) (rN k b 1 / 16) (ufx (lam k (xq b) * Xe k (xq b) / 16384)) …) ≤ if 1 = 0 then quad i k else 1.15 / 2 ^ 178 * quadR i k (ufx (ae 1 0 i k + fe 0 i + (ae 1 1 k i + fe 1 k)) + 1) (ro (rule 1 i k 1))
  · simp only [Qr, quadR, rowR, one_ne_zero, if_false, mul_left_comm (wq _) (_ / _), ← mul_sum, le_refl]
  --> ⊢ 4 * (ge 0 i k 4 * combE 1 (ae 1 0 i k) (ae 1 1 k i)) + 4.05 * 0 + 2.01 * (ge 0 i k 4 * (1.15 * (funB 1 0 i k 0 (bq 1 i k 0) + funB 1 1 k i (1 - 0) (bq 1 i k 0)) ^ 2) * err 6 (bq 1 i k 0) (2 * rn (rule 1 i k 0)) + ge 0 i k 4 * (1.15 * (funB 1 0 i k 1 (bq 1 i k 1) + funB 1 1 k i (1 - 1) (bq 1 i k 1)) ^ 2) * err 6 (bq 1 i k 1) (2 * rn (rule 1 i k 1))) ≤ cerr 1 i k
  · simp [cerr, sum_range_succ, combB]; /-> ⊢ 4 * (ge 0 i k 4 * combE 1 (ae 1 0 i k) (ae 1 1 k i)) ≤ 4.05 * (ge 0 i k 4 * combE 1 (ae 1 0 i k) (ae 1 1 k i)) -/ linear_combination P (ae 1 0 i k) (ae 1 1 k i) / 20

lemma Near.edge (N : Near i k) (I : Integrable (fun p : ℝ × ℝ => cellF 0 i k p.1 p.2) (.prod μI μI)) (h : i ≤ k) :
    |cellI 0 i k - cellQ 0 i k| ≤ cellE 0 i k := by
  obtain ⟨r0, p0, b0⟩ := fCell 0 (by simp) i N.1 k N.2.1 0 two_pos
  --> r0 : rule 0 i k 0 < NR;  p0 : 0 < bq 0 i k 0;  b0 : bq 0 i k 0 ≤ 0.6
  obtain ⟨r1, p1, b1⟩ := fCell 0 (by simp) i N.1 k N.2.1 1 one_lt_two
  --> r1 : rule 0 i k 1 < NR;  p1 : 0 < bq 0 i k 1;  b1 : bq 0 i k 1 ≤ 0.6
  simp only [cellI, cellQ, cellE, N.2.2, h, or_true, true_and, if_true, ← mul_sub]
  --> ⊢ |rh i * rh k * (∫ (p : ℝ × ℝ), cellF 0 i k p.1 p.2 ∂(volume.restrict (Set.Icc (-1) 1)).prod (volume.restrict (Set.Icc (-1) 1)) - quad i k)| ≤ rh i * rh k * cerr 0 i k
  refine abs_mul_le (abs_of_pos (mul_pos (rh_pos N.1) (rh_pos N.2.1))).le ?_
  --> ⊢ |… - quad i k| ≤ cerr 0 i k
  suffices ∀ s : ℝ, |s| ≤ 1 → s * ∫ p, cellF 0 i k p.1 p.2 ∂.prod μI μI ≤ s * quad i k + cerr 0 i k from
    abs_le.2 ⟨by linarith [this (-1) (by simp)], by linarith [this 1 (by simp)]⟩
  intro s hs
  --> s : ℝ;  hs : |s| ≤ 1
  have C {x z a b e f} (hx : x ∈ 𝕀) (hz : z ∈ 𝕀) (u : |TV 0 i k x z - a| ≤ e) (v : |TV 0 k i z x - b| ≤ f) :=
    abs_le.1 (abs_mul_le hs (comb0 u v (by rw [TV, TF_zero]; exact nx_le N.1) (by rw [TV, TF_zero]; exact nx_le N.2.1) (N.om hx hz).2))
  --> C : ∀ {x z a b e f : ℝ}, x ∈ Set.Icc (-1) 1 → z ∈ Set.Icc (-1) 1 → |TV 0 i k x z - a| ≤ e → |TV 0 k i z x - b| ≤ f → -(1 * (ge 0 i k 4 * combE 0 e f)) ≤ s * (Numerics.om (rr i x) (rr k z) * (TV 0 i k x z * TV 0 k i z x) - Numerics.om (rr i x) (rr k z) * (a * b)) ∧ s * (Numerics.om (rr i x) (rr k z) * (TV 0 i k x z * TV 0 k i z x) - Numerics.om (rr i x) (rr k z) * (a * b)) ≤ 1 * (ge 0 i k 4 * combE 0 e f)
  have D {x z} (hx : x ∈ 𝕀) (hz : z ∈ 𝕀) := C hx hz (N.TA_err 0 two_pos hx hz) (N.symm.TA_err 0 two_pos hz hx)
  have E (a b : ℕ) : |s * (cellF 0 i k (xq a) (xq b) - Numerics.node i k a b)| ≤ 1 * (ge 0 i k 4 * combE 0 (fE i) (fE k)) := by
    obtain ⟨A, B, u, v, e⟩ := N.node a b
    --> A B : ℝ;  u : |TV 0 i k (xq a) (xq b) - A| ≤ fE i;  v : |TV 0 k i (xq b) (xq a) - B| ≤ fE k
    --> e : Numerics.node i k a b = Numerics.om (rr i (xq a)) (rr k (xq b)) * (A * B)
    rw [e, abs_le]; /-> ⊢ -(1 * …) ≤ s * (cellF 0 i k (xq a) (xq b) - Numerics.om (rr i (xq a)) (rr k (xq b)) * (A * B)) ∧ s * (cellF 0 i k (xq a) (xq b) - Numerics.om (rr i (xq a)) (rr k (xq b)) * (A * B)) ≤ 1 * (ge 0 i k 4 * combE 0 (fE i) (fE k)) -/ exact C (xq_mem a) (xq_mem b) u v
  simp only [abs_le, cellF, comb, if_true] at E
  --> E : ∀ (a b : ℕ), -(1 * …) ≤ s * (Numerics.om (rr i (xq a)) (rr k (xq b)) * (TV 0 i k (xq a) (xq b) * TV 0 k i (xq b) (xq a)) - Numerics.node i k a b) ∧ s * (Numerics.om (rr i (xq a)) (rr k (xq b)) * (TV 0 i k (xq a) (xq b) * TV 0 k i (xq b) (xq a)) - Numerics.node i k a b) ≤ 1 * (ge 0 i k 4 * combE 0 (fE i) (fE k))
  have A {e c b} (he : e < 2) (hc : c ∈ 𝕀) (hb : b ≤ 0.6) := (RA.const hs).mul ((N.ana three_pos he hc hb).2.2.1.mul
    ((N.TA_ana 0 0 he hc hb).mul (N.symm.TA_ana (e := 1 - e) 0 0 (by omega) hc hb)))
  --> A : ∀ {e : ℕ} {c b : ℝ}, e < 2 → c ∈ Set.Icc (-1) 1 → b ≤ 0.6 → RA b (fun x => s * (Numerics.om (rr i (sel e x c)) (rr k (sel e c x)) * (TA 0 0 i k (sel e x c) (sel e c x) * TA 0 0 k i (sel (1 - e) x c) (sel (1 - e) c x)))) (1 * (ge 0 i k 4 * (funB 0 0 i k e b * funB 0 0 k i (1 - e) b)))
  have := quad2 (f := fun x z => s * cellF 0 i k x z) (g := fun x z => s * (Numerics.om (rr i x) (rr k z) * (TA 0 0 i k x z * TA 0 0 k i z x)))
    (h := fun a b => s * Numerics.node i k a b) (c := ge 0 i k 4 * combE 0 (ae 0 0 i k) (ae 0 0 k i))
    (d := ge 0 i k 4 * (combE 0 (ae 0 0 i k) (ae 0 0 k i) + combE 0 (fE i) (fE k)))
    (fun z h => A two_pos h b0) (fun x h => A one_lt_two h b1) p0 p1 r0 r1 (I.const_mul s) (by linarith [D (xq_mem 0) (xq_mem 0), E 0 0])
    (fun x hx z hz => by simp [cellF, comb]; linarith [D hx hz]) fun a b => by linarith [D (xq_mem a) (xq_mem b), E a b]
  simp only [integral_const_mul, Qr, mul_left_comm _ s, ← mul_sum] at this
  simp [cerr, sum_range_succ, combB, quad] at this ⊢; linarith [D (xq_mem 0) (xq_mem 0)]

lemma vert_cell {l} (hi : i < 59) (hl : l < 4) (I : Integrable (fun x => (ramp (lv (l + 6) i x)) (lam i x * Xe i x) / lam i x) μI) :
    |rh i * (∫ x in 𝕀, (ramp (lv (l + 6) i x)) (lam i x * Xe i x) / lam i x) - vertQ i l| ≤ vertE i l := by
  obtain ⟨r0, p0, b0⟩ := fCell 2 (by simp) i hi l (by omega) 0 two_pos
  --> r0 : rule 2 i l 0 < NR;  p0 : 0 < bq 2 i l 0;  b0 : bq 2 i l 0 ≤ 0.6
  have N : Near i i := ⟨hi, hi, by simp [near, (fPan i hi).2.1.trans]⟩
  rw [vertQ, ← mul_sub]; refine abs_mul_le (abs_of_pos (rh_pos hi)).le ?_
  --> ⊢ |(∫ (x : ℝ) in Set.Icc (-1) 1, …) - ∑ a ∈ range (rn (rule 2 i l 0)), wq (ro (rule 2 i l 0) + a) * vnode (l + 6) i (ro (rule 2 i l 0) + a)| ≤ ge 2 i i 5 * (6.02 * ctail 0 (l + 6) i i + levB 0 (l + 6) i i 0 (bq 2 i l 0) * err 6 (bq 2 i l 0) (2 * rn (rule 2 i l 0)))
  have A := (N.ana (d := 2) (by simp) two_pos (xq_mem 0) b0).2.2.2
  --> A : RA (bq 2 i l 0) (fun x => (lam i (sel 0 x (xq 0)))⁻¹) (ge 2 i i 5)
  have B {x} (hx : x ∈ 𝕀) := N.lvA_err (l := l + 6) two_pos (by grind only) hx (xq_mem 0)
  --> B : ∀ {x : ℝ}, x ∈ Set.Icc (-1) 1 → |tru ((l + 6) / 6) (lv (l + 6) i x) (tv (lmd (l + 6)) i i x (xq 0)) - lvA 0 (l + 6) i i x (xq 0)| ≤ ctail 0 (l + 6) i i
  have e : (l + 6) / 6 = 1 ∧ lmd (l + 6) = 2 := by clear * - hl; revert l; /-> ⊢ ∀ {l : ℕ}, l < 4 → (l + 6) / 6 = 1 ∧ lmd (l + 6) = 2 -/ decide
  have C (a : ℕ) : |tru ((l + 6) / 6) (lv (l + 6) i (xq a)) (lam i (xq a) * Xe i (xq a)) - slow (l + 6) i a (lam i (xq a) * Xe i (xq a))| ≤ ctail 0 (l + 6) i i := by
    rw [ctail, e.2]; split_ifs
    --> h✝ : ↑(SS (l + 6) i) ≤ ge 2 i i 0 - ge 2 i i 1
    --> ⊢ |tru ((l + 6) / 6) (lv (l + 6) i (xq a)) (lam i (xq a) * Xe i (xq a)) - slow (l + 6) i a (lam i (xq a) * Xe i (xq a))| ≤ 0
    · have := neg_le_of_abs_le (N.range (d := 2) (by simp) (xq_mem a) (xq_mem 0))
      --> this : -ge 2 i i 1 ≤ tv 2 i i (xq a) (xq 0) - ge 2 i i 0
      simp [tv, mA, mB] at this; /-> this : ge 2 i i 0 ≤ lam i (xq a) * Xe i (xq a) + ge 2 i i 1 -/ rw [slow_full (by omega) hi (by linarith), sub_self, abs_zero]
    --> h✝ : ¬↑(SS (l + 6) i) ≤ ge 2 i i 0 - ge 2 i i 1  ⊢ … ≤ tail 0 (l + 6) i
    · exact slow_err (by omega) hi (mul_nonneg (by linarith [lam_ge hi (xq_mem a)]) (Xe_nonneg hi (xq_mem a)))
  simp [-Nat.add_div_right, -Set.mem_Icc, e, tru, tv, mA, mB] at B C
  --> B : ∀ {x : ℝ}, x ∈ Set.Icc (-1) 1 → |(ramp (lv (l + 6) i x)) (lam i x * Xe i x) - lvA 0 (l + 6) i i x (xq 0)| ≤ ctail 0 (l + 6) i i
  --> C : ∀ (a : ℕ), |(ramp (lv (l + 6) i (xq a))) (lam i (xq a) * Xe i (xq a)) - …| ≤ ctail 0 (l + 6) i i
  have U (s : ℝ) (hs : |s| ≤ 1) := ((RA.const hs).mul (A.mul (N.lvA_ana (l := l + 6) two_pos (by omega) two_pos (xq_mem 0) b0))).upper
    (h := fun a => s * vnode (l + 6) i a) (c := ge 2 i i 5 * ctail 0 (l + 6) i i) (d := 2 * (ge 2 i i 5 * ctail 0 (l + 6) i i)) p0 r0 (I.const_mul s)
    (by have := A.nonneg p0; have := (abs_nonneg _).trans (C 0); /-> s : ℝ;  hs : |s| ≤ 1;  this✝ : 0 ≤ ge 2 i i 5;  this : 0 ≤ ctail 0 (l + 6) i i  ⊢ 0 ≤ 2 * (ge 2 i i 5 * ctail 0 (l + 6) i i) -/ positivity)
    (fun x hx => by have := le_of_abs_le (abs_mul_le hs (abs_mul_le (A.le p0 hx) (B hx))); simp only [sel, if_true] at this ⊢; /-> s : ℝ;  hs : |s| ≤ 1;  x : ℝ;  hx : x ∈ Set.Icc (-1) 1;  this : s * ((lam i x)⁻¹ * ((ramp (lv (l + 6) i x)) (lam i x * Xe i x) - lvA 0 (l + 6) i i x (xq 0))) ≤ 1 * (ge 2 i i 5 * ctail 0 (l + 6) i i)  ⊢ s * (… / lam i x) ≤ s * ((lam i x)⁻¹ * lvA 0 (l + 6) i i x (xq 0)) + ge 2 i i 5 * ctail 0 (l + 6) i i -/ linear_combination this)
    (fun a => by
      --> s : ℝ;  hs : |s| ≤ 1;  a : ℕ
      --> ⊢ s * ((lam i (sel 0 (xq a) (xq 0)))⁻¹ * lvA 0 (l + 6) i i (sel 0 (xq a) (xq 0)) (sel 0 (xq 0) (xq a))) ≤ s * vnode (l + 6) i a + 2 * (ge 2 i i 5 * ctail 0 (l + 6) i i)
      have := neg_le_of_abs_le (abs_mul_le hs (abs_mul_le (A.le p0 (xq_mem a)) (abs_tri ((abs_sub_comm ..).trans_le (C a)) (B (xq_mem a)))))
      --> this : -(1 * (ge 2 i i 5 * (ctail 0 (l + 6) i i + ctail 0 (l + 6) i i))) ≤ s * ((lam i (sel 0 (xq a) (xq 0)))⁻¹ * (slow (l + 6) i a (lam i (xq a) * Xe i (xq a)) - lvA 0 (l + 6) i i (xq a) (xq 0)))
      simp only [sel, if_true, vnode] at this ⊢; /-> this : … ≤ s * ((lam i (xq a))⁻¹ * …)  ⊢ s * ((lam i (xq a))⁻¹ * lvA 0 (l + 6) i i (xq a) (xq 0)) ≤ s * (slow (l + 6) i a (lam i (xq a) * Xe i (xq a)) / lam i (xq a)) + … -/ linear_combination this)
  --> U : ∀ (s : ℝ), |s| ≤ 1 → ∫ (x : ℝ) in Set.Icc (-1) 1, s * ((ramp (lv (l + 6) i x)) (lam i x * Xe i x) / lam i x) ≤ (Qr (rule 2 i l 0) fun a => s * vnode (l + 6) i a) + (2 * (ge 2 i i 5 * ctail 0 (l + 6) i i) + 2.01 * (2 * (ge 2 i i 5 * ctail 0 (l + 6) i i)) + 1 * (ge 2 i i 5 * levB 0 (l + 6) i i 0 (bq 2 i l 0)) * err 6 (bq 2 i l 0) (2 * rn (rule 2 i l 0)))
  have Q (s : ℝ) (h r) : Qr r (fun a => s * h a) = s * Qr r h := by simp [Qr, mul_sum, mul_left_comm]
  simp only [integral_const_mul, Q] at U; unfold Qr at U
  --> U : ∀ (s : ℝ), |s| ≤ 1 → s * ∫ (a : ℝ) in Set.Icc (-1) 1, (ramp (lv (l + 6) i a)) (lam i a * Xe i a) / lam i a ≤ s * ∑ a ∈ range (rn (rule 2 i l 0)), wq (ro (rule 2 i l 0) + a) * vnode (l + 6) i (ro (rule 2 i l 0) + a) + …
  exact abs_le.2 ⟨by linear_combination U (-1) (by simp), by linear_combination U 1 (by simp)⟩

end
end Numerics
end

section -- A.Glob

namespace Numerics
noncomputable section
open Finset hiding Icc Ico Ioo Ioc Ici Ioi Iic Iio mem_Icc mem_Ico mem_Ioo mem_Ioc mem_Ioi mem_Ici
set_option autoImplicit false
set_option maxHeartbeats 400000
open Real Filter MeasureTheory Topology
variable {r s x z t T : ℝ} {i k : ℕ} {m : 𝔸}
lemma pan_ex (r : ℝ) : ∃ i, i = 58 ∨ r < edge (i + 1) := ⟨58, .inl rfl⟩
def pan (r : ℝ) := Nat.find (pan_ex r)
def xo (r : ℝ) := max (-1) (min 1 ((r - rc (pan r)) / rh (pan r)))
def La (r : ℝ) := lam (pan r) (xo r)
def NX (r : ℝ) := nx (pan r) (xo r)
def MU (r : ℝ) := q0 • 1 + NX r
def TX (r : ℝ) := La r * (Xr r - eps)
lemma pan_lt (r) : pan r < 59 := Nat.lt_succ_of_le (Nat.find_le (.inl rfl))
lemma xo_mem (r) : xo r ∈ 𝕀 := by simp [xo]
@[fun_prop] lemma pan_meas : Measurable pan := measurable_find _ fun _ => measurableSet_setOf.2 (by fun_prop)
@[fun_prop] lemma xo_meas : Measurable xo := by unfold xo; /-> ⊢ Measurable fun r => max (-1) (min 1 ((r - rc (pan r)) / rh (pan r))) -/ fun_prop
@[fun_prop] lemma La_meas : Measurable La := by unfold La lam; /-> ⊢ Measurable fun r => lD (pan r) 0 + lD (pan r) 1 * xo r -/ fun_prop
@[fun_prop] lemma TX_meas : Measurable TX := by unfold TX Xc; /-> ⊢ Measurable fun r => La r * (1 / max r 8⁻¹ ^ 2 - eps) -/ fun_prop
@[fun_prop] lemma MF.NX : MF NX := by
  convert MF.sum (s := range 59) fun i => MF.smul (f := fun r => if pan r = i then 1 else 0) (n := fun r => nx i (xo r))
    ⟨.ite (measurableSet_setOf.2 (by fun_prop)) (by simp) (by simp), 1, by grind⟩ (.sum fun j => .smul ⟨by fun_prop, 1, fun _ => Tc_le ..⟩ .const)
  --> x✝ : ℝ  ⊢ Numerics.NX x✝ = ∑ i ∈ range 59, (if pan x✝ = i then 1 else 0) • nx i (xo x✝)
  simp [pan_lt, Numerics.NX]
@[fun_prop] lemma MF.MU : MF MU := .add .const .NX

def pw (o n : ℕ) (m : 𝔸) := ∑ j ∈ range (37 - n), coef o (n + j) • m ^ (n + j)
@[fun_prop] lemma MF.pw (o n) : MF fun r => pw o n (Numerics.NX r) := by unfold Numerics.pw; /-> ⊢ MF fun r => ∑ j ∈ range (37 - n), coef o (n + j) • Numerics.NX r ^ (n + j) -/ fun_prop
lemma pois_pw {o} (h : o < 2) : pois (36 + o) (q0 • 1 + m) = coef o 0 • 1 + pw o 1 m := by
  trans ∑ j ∈ range (1 + 36), coef o j • m ^ j
  swap; rw [sum_range_add]; /-> ⊢ ∑ x ∈ range 1, coef o x • m ^ x + ∑ x ∈ range 36, coef o (1 + x) • m ^ (1 + x) = coef o 0 • 1 + pw o 1 m -/ simp [pw]
  --> ⊢ pois (36 + o) (q0 • 1 + m) = ∑ j ∈ range (1 + 36), coef o j • m ^ j
  simp only [coef, sum_smul]; rw [sum_comm]; scongr N hN
  --> N : ℕ;  hN : N ∈ range (36 + o)
  --> ⊢ Po N • (q0 • 1 + m) ^ N = ∑ x ∈ range (1 + 36), (poi N * (q0 ^ (N - x) * ↑(N.choose x))) • m ^ x
  rw [add_comm, add_pow, smul_sum, sum_subset (range_mono (b := 37) (by grind)) fun j _ h => by simp [Nat.choose_eq_zero_of_lt (show N < j by grind)]]
  --> ⊢ ∑ x ∈ range 37, Po N • (m ^ x * (q0 • 1) ^ (N - x) * ↑(N.choose x)) = …
  scongr j hj; rw [← nsmul_eq_mul']; simp [smul_pow, poi, Po, -nsmul_eq_mul]; /-> j : ℕ;  hj : j ∈ range (1 + 36)  ⊢ (rexp (-4) * 4 ^ N / ↑N.factorial) • N.choose j • q0 ^ (N - j) • m ^ j = (rexp (-4) * 4 ^ N / ↑N.factorial * (q0 ^ (N - j) * ↑(N.choose j))) • m ^ j -/ module
lemma pw_one : pw 1 1 m = coef 1 1 • m + pw 1 2 m := by
  rw [pw, sum_range_succ' _ 35]; simp [pw]; /-> ⊢ ∑ k ∈ range 35, coef 1 (1 + (k + 1)) • m ^ (1 + (k + 1)) + coef 1 1 • m = coef 1 1 • m + ∑ j ∈ range 35, coef 1 (2 + j) • m ^ (2 + j) -/ ring_nf
lemma TF_one : TF 1 i x t = (cdf (pw 0 1 (nx i x))) t := by
  simp [TF, pw, sum_range_succ, lmd, tru, lv, nlo, lix, cf]; ring
lemma pw_two : pw 1 2 (nx i x) = ∑ l ∈ range 4, lv (l + 6) i x := by
  simp [pw, sum_range_succ, lv, nlo, lix, cf, add_assoc]

lemma ramp_eq : (ramp m) T = ∫ u in 0..Rp T, (cdf m) u := by
  nth_rw 1 [← mul_one m, ramp_mul, intervalIntegral.integral_of_le (by simp [Rp]), ← integral_indicator (by simp)]
  --> ⊢ cv (cdf m) (cdf 1) T = ∫ (x : ℝ), (Set.Ioc 0 (Rp T)).indicator (cdf m) x ∂volume
  exact integral_congr_ae ((volume.ae_ne 0).mono fun u _ => by simp [Set.indicator]; /-> u : ℝ;  x✝ : u ≠ 0  ⊢ (cdf m) u * Hv (T - u) = if 0 < u ∧ u ≤ Rp T then (cdf m) u else 0 -/ grind [@cdf_neg m u, Hv, Rp])
lemma ramp_lip {C} (h : ∀ t, |(cdf m) t| ≤ C) : |(ramp m) T - (ramp m) t| ≤ C * |Rp T - Rp t| := by
  have (b : ℝ) : IntervalIntegrable (cdf m) volume 0 b := ⟨(Ca.Hv.1.act m).int, (Ca.Hv.1.act m).int⟩
  rw [ramp_eq, ramp_eq, intervalIntegral.integral_interval_sub_left (this _) (this _)]
  --> ⊢ |∫ (x : ℝ) in Rp t..Rp T, (cdf m) x| ≤ C * |Rp T - Rp t|
  exact intervalIntegral.norm_integral_le_of_norm_le_const (E := ℝ) fun _ _ => h _
lemma Rp_mul (h : 0 < s) : Rp (s * t) = s * Rp t := by simp [Rp, mul_max_of_nonneg, h.le]
lemma Xr_pos (r) : 0 < Xr r := Xc_pos (by simp)
lemma thin (r) : |Rp (Xr r - eps) - Rp (Xr r)| ≤ Xc 1e22 r := by
  have := Xr_pos r
  --> this : 0 < Xr r
  have : eps ≤ Xc 1e22 r ∨ Xr r ≤ Xc 1e22 r :=
    (le_total r 1e22).imp (fun h => by rw [Xc, max_eq_right h]; norm_num [eps]) fun h => by unfold Xc; gcongr 2; /-> h : 1e22 ≤ r  ⊢ max r 1e22 ≤ max r 8⁻¹ -/ simp [h]
  have : 0 < eps := by norm_num [eps]
  grind [Rp]
notation "μP" => Measure.restrict volume (Set.Ioi (0 : ℝ))
def Vx (m : 𝔸) (r : ℝ) := (ramp m) (TX r) / La r
def Fu (m : ℝ → 𝔸) (p : ℝ × ℝ) := (cdf (m p.1)) (La p.1 * yy p.1 p.2)
def Gu (m : ℝ → 𝔸) (p : ℝ × ℝ) := (cdf (m p.1)) (TX p.1 - La p.1 * yy p.1 p.2)
@[fun_prop] lemma BM.Fu {m} {f : ℝ × ℝ → ℝ × ℝ} (h : MF m) (k : Measurable f) : BM fun p => Fu m (f p) := .comp (by unfold Numerics.Fu; exact h.bm) k
@[fun_prop] lemma BM.Gu {m} {f : ℝ × ℝ → ℝ × ℝ} (h : MF m) (k : Measurable f) : BM fun p => Gu m (f p) := .comp (by unfold Numerics.Gu; exact h.bm) k
@[fun_prop] lemma BM.sum {f : ℕ → ℝ → ℝ} (h : ∀ i, BM (f i)) (n) : BM fun x => ∑ i ∈ range n, f i x := by
  induction n <;> simp [sum_range_succ, const, add, *]

variable [HF]
lemma La_pos (r) : 0 < La r := one_pos.trans_le (lam_ge (pan_lt r) (xo_mem r)).2
lemma pan_mem (h : 0 ≤ r) : edge (pan r) ≤ r ∧ (r < 12 → r < edge (pan r + 1)) := by
  have a : pan r = 58 ∨ r < edge (pan r + 1) := Nat.find_spec (pan_ex r)
  have b : pan r - 1 < pan r → _ := Nat.find_min (pan_ex r)
  --> b : pan r - 1 < pan r → ¬(pan r - 1 = 58 ∨ r < edge (pan r - 1 + 1))
  grind only [fEdge.1, fEdge.2.2.1]
lemma rr_xo (h : 0 ≤ r) (k : r < 12) : rr (pan r) (xo r) = r := by
  have := rh_pos (pan_lt r); have a := pan_mem h
  --> this : 0 < rh (pan r);  a : edge (pan r) ≤ r ∧ (r < 12 → r < edge (pan r + 1))
  rw [xo, min_eq_right, max_eq_right] <;> simp [rr, field] <;> grind only [rc, rh]
lemma pan_rr (hi : i < 59) : ∀ᵐ x ∂μI, x ∈ 𝕀 ∧ 0 < rr i x ∧ rr i x < 12 ∧ pan (rr i x) = i ∧ xo (rr i x) = x := by
  filter_upwards [aeI, (μI).ae_ne 1, (μI).ae_ne (-1)] with x hx a b
  --> x : ℝ;  hx : x ∈ Set.Icc (-1) 1;  a : x ≠ 1;  b : x ≠ -1
  obtain ⟨c, d, -⟩ := fPan i hi
  --> c : 0 ≤ edge i;  d : edge i < edge (i + 1)
  have l : edge i < rr i x := by unfold rr rc rh; /-> ⊢ edge i < (edge i + edge (i + 1)) / 2 + (edge (i + 1) - edge i) / 2 * x -/ nlinarith [hx.1.lt_of_ne' b]
  have u : rr i x < edge (i + 1) := by unfold rr rc rh; /-> ⊢ (edge i + edge (i + 1)) / 2 + (edge (i + 1) - edge i) / 2 * x < edge (i + 1) -/ nlinarith [hx.2.lt_of_ne a]
  have : pan (rr i x) = i := (Nat.find_eq_iff _).2 ⟨.inr u, fun n h => by grind only [edge_mono h hi.le]⟩
  refine ⟨hx, by linarith, by linarith [edge_mono hi le_rfl, fEdge.2.2.1], this, ?_⟩
  --> ⊢ xo (rr i x) = x
  rw [xo, this]; /-> ⊢ max (-1) (min 1 ((rr i x - rc i) / rh i)) = x -/ simp [rr, (rh_pos hi).ne', hx.1, hx.2]
lemma pan_far (h : 11 ≤ r) : ∃ i < 2, pan r = i + 57 := by
  have : 57 ≤ pan r := (Nat.le_find_iff ..).2 fun n k => by grind only [edge_mono k (by simp), fEdge.2.1]
  exact ⟨pan r - 57, by grind only [pan_lt r]⟩
lemma NX_far (h : 11 ≤ r) : NX r = 0 := by
  obtain ⟨i, h, e⟩ := pan_far h
  --> i : ℕ;  h : i < 2;  e : pan r = i + 57
  simp [NX, nx, nv, wl, lat, wt, e, fEdge.2.2.2 i h, show ¬ i + 57 < 23 by omega]
lemma Strip.near (h : Strip r s) (a : r < 12) (b : s < 12) : Near (pan r) (pan s) :=
  ⟨pan_lt r, pan_lt s, if_pos (by grind only [pan_mem h.1.le, pan_mem h.2.1.le, h.2.2])⟩
lemma tv_eq (h : 0 < r) (k : 0 < s) (a : r < 12) (b : s < 12) : tv 0 (pan r) (pan s) (xo r) (xo s) = La r * yy r s ∧
    tv 1 (pan r) (pan s) (xo r) (xo s) = TX r - La r * yy r s := by
  simp [tv, ← rr.eq_1, mA, mB, Xe_eq (pan_lt _) (xo_mem _), rr_xo h.le a, rr_xo k.le b, yN_eq, TX, La]; /-> ⊢ lam (pan r) (xo r) * (Xr r - eps + -yy r s) = lam (pan r) (xo r) * (Xr r - eps) - lam (pan r) (xo r) * yy r s -/ ring

lemma split1 {f : ℝ → ℝ} (I : ∀ a b, IntervalIntegrable f volume a b) (h : ∀ r, r < 0 ∨ 12 < r → f r = 0) :
    ∫ r, f r = ∑ i ∈ range 59, rh i * ∫ x in 𝕀, f (rr i x) := by
  rw [← setIntegral_eq_integral_of_forall_compl_eq_zero (s := .Icc (edge 0) (edge 59)) (by grind [fEdge.1, fEdge.2.2.1]), integral_Icc_eq_integral_Ioc,
    ← intervalIntegral.integral_of_le (by simp [fEdge]), ← intervalIntegral.sum_integral_adjacent_intervals (a := edge) fun _ _ => I _ _]
  --> ⊢ ∑ k ∈ range 59, ∫ (x : ℝ) in edge k..edge (k + 1), f x = …
  scongr i hi
  --> i : ℕ;  hi : i ∈ range 59
  --> ⊢ ∫ (x : ℝ) in edge i..edge (i + 1), f x = rh i * ∫ (x : ℝ) in Set.Icc (-1) 1, f (rr i x)
  rw [integral_Icc_eq_integral_Ioc, ← intervalIntegral.integral_of_le (by simp)]
  --> ⊢ ∫ (x : ℝ) in edge i..edge (i + 1), f x = rh i * ∫ (x : ℝ) in -1..1, f (rr i x)
  refine .trans ?_ (intervalIntegral.smul_integral_comp_add_mul ..).symm
  --> ⊢ ∫ (x : ℝ) in edge i..edge (i + 1), f x = ∫ (x : ℝ) in rc i + rh i * -1..rc i + rh i * 1, f x
  unfold rc rh; /-> ⊢ … = ∫ (x : ℝ) in (edge i + edge (i + 1)) / 2 + (edge (i + 1) - edge i) / 2 * -1..(edge i + edge (i + 1)) / 2 + (edge (i + 1) - edge i) / 2 * 1, f x -/ ring_nf

lemma split2 {f : ℝ × ℝ → ℝ} (B : BM f) (h : ∀ p ∉ Set.Icc (0, 0) (12, 12), f p = 0) : Integrable f ∧
    ∫ p, f p = ∑ i ∈ range 59, ∑ k ∈ range 59, rh i * rh k * ∫ p, f (rr i p.1, rr k p.2) ∂.prod μI μI := by
  have := isFiniteMeasure_restrict.2 (measure_Icc_lt_top (μ := volume) (a := ((0 : ℝ), (0 : ℝ))) (b := (12, 12))).ne
  --> this : IsFiniteMeasure (volume.restrict (Set.Icc (0, 0) (12, 12)))
  have I : Integrable f := IntegrableOn.integrable_of_forall_notMem_eq_zero B.int h
  have J {g : ℝ → ℝ} (h : BM g) (a b) : IntervalIntegrable g volume a b := ⟨h.int, h.int⟩
  have e (r : ℝ) := split1 (f := fun s => f (r, s)) (J B.comp) fun s k => h _ (by simp; /-> r s : ℝ;  k : s < 0 ∨ 12 < s  ⊢ 0 ≤ r → 0 ≤ s → r ≤ 12 → 12 < s -/ grind)
  --> e : ∀ (r : ℝ), ∫ (r_1 : ℝ), f (r, r_1) = ∑ i ∈ range 59, rh i * ∫ (x : ℝ) in Set.Icc (-1) 1, f (r, rr i x)
  have (k : ℕ) : Measurable (rr k) := by unfold rr; /-> ⊢ Measurable fun x => rc k + rh k * x -/ fun_prop
  have b (k : ℕ) : BM fun r => rh k * ∫ z in 𝕀, f (r, rr k z) := .mul (.const _) ((B.comp (k := fun p : ℝ × ℝ => (p.1, rr k p.2))).integral _)
  refine ⟨I, (integral_prod _ I).trans ?_⟩
  --> ⊢ ∫ (x : ℝ) (y : ℝ), f (x, y) = …
  rw [split1 (J (by simp only [e]; fun_prop)) fun r k => by simp [fun s => h (r, s) (by simp; /-> r : ℝ;  k : r < 0 ∨ 12 < r;  s : ℝ  ⊢ 0 ≤ r → 0 ≤ s → r ≤ 12 → 12 < s -/ grind)]]
  --> ⊢ ∑ i ∈ range 59, rh i * ∫ (x : ℝ) in Set.Icc (-1) 1, ∫ (y : ℝ), f (rr i x, y) = …
  scongr i hi
  --> i : ℕ;  hi : i ∈ range 59
  --> ⊢ rh i * ∫ (x : ℝ) in Set.Icc (-1) 1, ∫ (y : ℝ), f (rr i x, y) = ∑ k ∈ range 59, rh i * rh k * ∫ (p : ℝ × ℝ), f (rr i p.1, rr k p.2) ∂(volume.restrict (Set.Icc (-1) 1)).prod (volume.restrict (Set.Icc (-1) 1))
  simp only [e]; rw [integral_finset_sum _ fun k _ => (b k).comp.int, mul_sum]; scongr k hk
  --> k : ℕ;  hk : k ∈ range 59
  --> ⊢ rh i * ∫ (a : ℝ) in Set.Icc (-1) 1, rh k * ∫ (z : ℝ) in Set.Icc (-1) 1, f (rr i a, rr k z) = …
  rw [integral_prod _ B.comp.int, integral_const_mul, mul_assoc]

def glF (e : ℕ) (p : ℝ × ℝ) := comb e (Fu NX p) (sel e (Fu NX p.swap) (Gu (fun r => pw 0 1 (NX r)) p.swap))
def Box (r s : ℝ) := 0 < r ∧ 0 < s ∧ r < 12 ∧ s < 12 ∧ near (pan r) (pan s) = 1
open Classical in
def glG (e : ℕ) (p : ℝ × ℝ) := (if Box p.1 p.2 then om p.1 p.2 else 0) * glF e p
lemma Strip.box (h : Strip r s) (e) : Box r s ∨ glF e (r, s) = 0 := by
  by_cases k : r < 12 ∧ s < 12
  --> k : r < 12 ∧ s < 12
  · exact .inl ⟨h.1, h.2.1, k.1, k.2, (h.near k.1 k.2).2.2⟩
  --> k : ¬(r < 12 ∧ s < 12)
  · simp [glF, Fu, Gu, NX_far, show 11 ≤ r ∧ 11 ≤ s by grind [Strip], comb, sel, pw]
lemma glG_int {e} (he : e < 2) : (∀ i k, Near i k → Integrable (fun p : ℝ × ℝ => cellF e i k p.1 p.2) (.prod μI μI)) ∧
    Integrable (glG e) ∧ ∫ p, glG e p = ∑ i ∈ range 59, ∑ k ∈ range 59, if near i k = 1 then cellI e i k else 0 := by
  have B : BM (glG e) := by
    refine .mul ⟨.ite (measurableSet_setOf.2 (by unfold Box; fun_prop)) (by unfold om eS; fun_prop) (by simp), 48, fun p => ?_⟩
      (by unfold glF comb sel; /-> ⊢ BM fun p => if e = 0 then Fu NX p * if e = 0 then Fu NX p.swap else Gu (fun r => pw 0 1 (NX r)) p.swap else (Fu NX p - if e = 0 then Fu NX p.swap else Gu (fun r => pw 0 1 (NX r)) p.swap) ^ 2 -/ split_ifs <;> fun_prop)
    --> p : ℝ × ℝ  ⊢ |(fun x => if Box x.1 x.2 then om x.1 x.2 else 0) p| ≤ 48
    dsimp; split_ifs with h
    swap; /-> h : ¬Box p.1 p.2  ⊢ |0| ≤ 48 -/ simp
    --> h : Box p.1 p.2  ⊢ |om p.1 p.2| ≤ 48
    obtain ⟨a, b, c, d, -⟩ := h
    --> a : 0 < p.1;  b : 0 < p.2;  c : p.1 < 12;  d : p.2 < 12
    have : 1 ≤ eS p.1 p.2 := by simp [eS]; /-> ⊢ 0 ≤ 4 * p.1 * p.2 -/ positivity
    grw [om, abs_of_pos (by positivity), ← this]; /-> ⊢ 2 * (p.1 + p.2) / 1 ^ 3 ≤ 48 -/ linarith
  have A {i k} (hi : i < 59) (hk : k < 59) : (fun p : ℝ × ℝ => glG e (rr i p.1, rr k p.2)) =ᵐ[(μI).prod μI]
      fun p => if near i k = 1 then cellF e i k p.1 p.2 else 0 := by
    filter_upwards [Measure.quasiMeasurePreserving_fst.ae (pan_rr hi), Measure.quasiMeasurePreserving_snd.ae (pan_rr hk)]
      with p ⟨_, a, b, c⟩ ⟨_, d, f, g⟩
    --> p : ℝ × ℝ;  left✝¹ : p.1 ∈ Set.Icc (-1) 1;  a : 0 < rr i p.1;  b : rr i p.1 < 12
    --> c : pan (rr i p.1) = i ∧ xo (rr i p.1) = p.1;  left✝ : p.2 ∈ Set.Icc (-1) 1;  d : 0 < rr k p.2
    --> f : rr k p.2 < 12;  g : pan (rr k p.2) = k ∧ xo (rr k p.2) = p.2
    --> ⊢ glG e (rr i p.1, rr k p.2) = if near i k = 1 then cellF e i k p.1 p.2 else 0
    have u := tv_eq a d b f; have v := tv_eq d a f b
    --> u : tv 0 (pan (rr i p.1)) (pan (rr k p.2)) (xo (rr i p.1)) (xo (rr k p.2)) = La (rr i p.1) * yy (rr i p.1) (rr k p.2) ∧ tv 1 (pan (rr i p.1)) (pan (rr k p.2)) (xo (rr i p.1)) (xo (rr k p.2)) = TX (rr i p.1) - La (rr i p.1) * yy (rr i p.1) (rr k p.2)
    --> v : tv 0 (pan (rr k p.2)) (pan (rr i p.1)) (xo (rr k p.2)) (xo (rr i p.1)) = La (rr k p.2) * yy (rr k p.2) (rr i p.1) ∧ tv 1 (pan (rr k p.2)) (pan (rr i p.1)) (xo (rr k p.2)) (xo (rr i p.1)) = TX (rr k p.2) - La (rr k p.2) * yy (rr k p.2) (rr i p.1)
    simp only [c, g] at u v
    --> u : tv 0 i k p.1 p.2 = … ∧ tv 1 i k p.1 p.2 = …;  v : tv 0 k i p.2 p.1 = … ∧ tv 1 k i p.2 p.1 = …
    interval_cases e <;> simp [glG, Box, glF, cellF, TV, TF_zero, TF_one, Fu, Gu, NX, sel, *]
  obtain ⟨I, E⟩ := split2 B fun ⟨r, s⟩ h => by rw [glG, if_neg (by simp at h; grind [Box]), zero_mul]
  --> I : Integrable (glG e) volume
  --> E : ∫ (p : ℝ × ℝ), glG e p = ∑ i ∈ range 59, ∑ k ∈ range 59, rh i * rh k * ∫ (p : ℝ × ℝ), glG e (rr i p.1, rr k p.2) ∂(volume.restrict (Set.Icc (-1) 1)).prod (volume.restrict (Set.Icc (-1) 1))
  refine ⟨fun i k N => by simpa [N.2.2] using (B.comp (by unfold rr; fun_prop)).int.congr (A N.1 N.2.1), I, E.trans ?_⟩
  --> ⊢ ∑ i ∈ range 59, ∑ k ∈ range 59, rh i * rh k * ∫ (p : ℝ × ℝ), glG e (rr i p.1, rr k p.2) ∂… (volume.restrict (Set.Icc (-1) 1)) = …
  refine sum_range_congr rfl fun i hi => sum_range_congr rfl fun k hk => ?_
  --> i : ℕ;  hi : i < 59;  k : ℕ;  hk : k < 59
  --> ⊢ rh i * rh k * ∫ (p : ℝ × ℝ), glG e (rr i p.1, rr k p.2) ∂(volume.restrict (Set.Icc (-1) 1)).prod (volume.restrict (Set.Icc (-1) 1)) = if near i k = 1 then cellI e i k else 0
  rw [integral_congr_ae (A hi hk)]; /-> ⊢ rh i * rh k * ∫ (a : ℝ × ℝ), if near i k = 1 then cellF e i k a.1 a.2 else 0 ∂… = … -/ split_ifs <;> simp [cellI]

lemma res_num : ∫ p, glF 1 p ∂𝔪 ≤ RES := by
  obtain ⟨I, J, E⟩ := glG_int one_lt_two
  --> I : ∀ (i k : ℕ), Near i k → Integrable (fun p => cellF 1 i k p.1 p.2) ((volume.restrict (Set.Icc (-1) 1)).prod (volume.restrict (Set.Icc (-1) 1)))
  --> J : Integrable (glG 1) volume
  --> E : ∫ (p : ℝ × ℝ), glG 1 p = ∑ i ∈ range 59, ∑ k ∈ range 59, if near i k = 1 then cellI 1 i k else 0
  have P (p) : 0 ≤ glF 1 p := sq_nonneg _
  grw [𝔪_eq, integral_mono_of_nonneg (ae_of_all _ fun p => mul_nonneg (Om_nonneg p) (P p)) J (ae_of_all _ _), E, ← fRes]
  --> ⊢ (∑ i ∈ range 59, ∑ k ∈ range 59, if near i k = 1 then cellI 1 i k else 0) ≤ ∑ i ∈ range 59, ∑ k ∈ range 59, (cellQ 1 i k + cellE 1 i k)
  · gcongr with i hi k hk; split_ifs with h
    --> i : ℕ;  hi : i ∈ range 59;  k : ℕ;  hk : k ∈ range 59;  h : near i k = 1
    --> ⊢ cellI 1 i k ≤ cellQ 1 i k + cellE 1 i k
    · have N : Near i k := ⟨mem_range.1 hi, mem_range.1 hk, h⟩; exact N.res (I i k N)
    --> i : ℕ;  hi : i ∈ range 59;  k : ℕ;  hk : k ∈ range 59;  h : ¬near i k = 1
    --> ⊢ 0 ≤ cellQ 1 i k + cellE 1 i k
    · simp [cellQ, cellE, h]
  --> ⊢ ∀ (a : ℝ × ℝ), (fun p => Om p * glF 1 p) a ≤ glG 1 a
  intro ⟨r, s⟩; simp only [Om, glG]; split_ifs with a b b
  --> r s : ℝ;  a : Strip r s;  b : Box r s  ⊢ om r s * glF 1 (r, s) ≤ om r s * glF 1 (r, s)
  any_goals exact le_rfl
  --> r s : ℝ;  a : Strip r s;  b : ¬Box r s  ⊢ om r s * glF 1 (r, s) ≤ 0 * glF 1 (r, s)
  · simp [(a.box 1).resolve_left b]
  --> r s : ℝ;  a : ¬Strip r s;  b : Box r s  ⊢ 0 * glF 1 (r, s) ≤ om r s * glF 1 (r, s)
  · grw [show 0 ≤ om r s by obtain ⟨_, _, -⟩ := b; unfold om eS; positivity]; /-> ⊢ 0 ≤ glF 1 (r, s) -/ apply P

lemma edge_num : |∫ p, Fu NX p * Fu NX p.swap ∂𝔪 - ∑ i ∈ range 59, ∑ k ∈ range 59, cellQ 0 (min i k) (max i k)| ≤
    ∑ i ∈ range 59, ∑ k ∈ range 59, cellE 0 (min i k) (max i k) := by
  obtain ⟨I, J, E⟩ := glG_int two_pos
  --> I : ∀ (i k : ℕ), Near i k → Integrable (fun p => cellF 0 i k p.1 p.2) ((volume.restrict (Set.Icc (-1) 1)).prod (volume.restrict (Set.Icc (-1) 1)))
  --> J : Integrable (glG 0) volume
  --> E : ∫ (p : ℝ × ℝ), glG 0 p = ∑ i ∈ range 59, ∑ k ∈ range 59, if near i k = 1 then cellI 0 i k else 0
  have Z {r s : ℝ} (h : 0 < r) (k : r + 1 < s) : Fu NX (r, s) = 0 :=
    cdf_neg (mul_neg_of_pos_of_neg (La_pos r) ((yy_anti h (by grind) (by grind) k).trans_eq (yy_ends h).2))
  have : ∀ p, Om p * (Fu NX p * Fu NX p.swap) = glG 0 p := fun ⟨r, s⟩ => by
    --> x✝ : ℝ × ℝ;  r s : ℝ  ⊢ Om (r, s) * (Fu NX (r, s) * Fu NX (r, s).swap) = glG 0 (r, s)
    have (h : Strip r s) := h.box 0
    --> this : Strip r s → Box r s ∨ glF 0 (r, s) = 0
    simp [Om, glG, glF, comb, sel] at this ⊢; /-> this : Strip r s → Box r s ∨ Fu NX (r, s) = 0 ∨ Fu NX (s, r) = 0  ⊢ (if Strip r s then om r s * (Fu NX (r, s) * Fu NX (s, r)) else 0) = if Box r s then om r s * (Fu NX (r, s) * Fu NX (s, r)) else 0 -/ grind only [Box, Strip, @Z r s, @Z s r]
  simp only [𝔪_eq, this, E, ← sum_sub_distrib]
  --> ⊢ |∑ i ∈ range 59, ∑ x ∈ range 59, ((if near i x = 1 then cellI 0 i x else 0) - cellQ 0 (min i x) (max i x))| ≤ …
  refine abs_sum_le fun i hi => abs_sum_le fun k hk => ?_
  --> i : ℕ;  hi : i ∈ range 59;  k : ℕ;  hk : k ∈ range 59
  --> ⊢ |(if near i k = 1 then cellI 0 i k else 0) - cellQ 0 (min i k) (max i k)| ≤ cellE 0 (min i k) (max i k)
  split_ifs with h <;> rcases le_total i k with l | l
  --> h : near i k = 1;  l : i ≤ k
  --> ⊢ |cellI 0 i k - cellQ 0 (min i k) (max i k)| ≤ cellE 0 (min i k) (max i k)
  · have N : Near i k := ⟨mem_range.1 hi, mem_range.1 hk, h⟩; simpa [l] using N.edge (I i k N) l
  --> h : near i k = 1;  l : k ≤ i
  --> ⊢ |cellI 0 i k - cellQ 0 (min i k) (max i k)| ≤ cellE 0 (min i k) (max i k)
  · have N := Near.symm ⟨mem_range.1 hi, mem_range.1 hk, h⟩; /-> N : Near k i -/ simpa [l, cellI_comm] using N.edge (I k i N) l
  --> h : ¬near i k = 1;  l : i ≤ k  ⊢ |0 - cellQ 0 (min i k) (max i k)| ≤ cellE 0 (min i k) (max i k)
  all_goals simp [cellQ, cellE, h, l, near_comm k]

lemma Vx_int {m} (h : MF m) : Integrable (fun r => Vx (m r) r) μP := by
  obtain ⟨-, C, H⟩ := h.bm measurable_fst measurable_snd
  --> C : ℝ;  H : ∀ (x : ℝ × ℝ), |(fun x => (cdf (m x.1)) x.2) x| ≤ C
  refine ((Xc_ig (c := 8⁻¹) (by simp)).const_mul C).mono' (Measurable.div ?_ La_meas).aestronglyMeasurable (ae_of_all _ fun r => ?_)
  --> ⊢ Measurable fun r => (ramp (m r)) (TX r)
  · have : BM fun p : ℝ × ℝ => (cdf (m p.1)) p.2 * Hv (TX p.1 - p.2) := h.bm.mul (by fun_prop)
    convert this.1.stronglyMeasurable.integral_prod_right' (ν := volume) |>.measurable with r
    --> r : ℝ  ⊢ (ramp (m r)) (TX r) = ∫ (y : ℝ), (cdf (m (r, y).1)) (r, y).2 * Hv (TX (r, y).1 - (r, y).2)
    simpa [cv] using @ramp_mul (m r) 1 (TX r)
  --> r : ℝ  ⊢ ‖Vx (m r) r‖ ≤ C * Xr r
  have := ramp_lip (m := m r) (T := TX r) (t := -1) fun t => H (r, t)
  --> this : |(ramp (m r)) (TX r) - (ramp (m r)) (-1)| ≤ C * |Rp (TX r) - Rp (-1)|
  rw [act_neg (t := -1) (by grind [Rp]) (by simp), sub_zero] at this
  --> this : |(ramp (m r)) (TX r)| ≤ C * |Rp (TX r) - Rp (-1)|
  have L := La_pos r; have c := (abs_nonneg _).trans (H 0)
  --> L : 0 < La r;  c : 0 ≤ C
  grw [Vx, norm_eq_abs, abs_div, this, TX, Rp_mul L]; simp [Rp, field]; gcongr; rw [abs_of_nonneg (by simp)]; norm_num [eps, (Xr_pos r).le, -inv_eq_one_div]; /-> ⊢ 0 ≤ Xc (1 / 8) r -/ simpa using (Xr_pos r).le

lemma vert_num : |(∫ r in .Ioi 0, Vx (pw 1 2 (NX r)) r) - ∑ i ∈ range 59, ∑ l ∈ range 4, vertQ i l| ≤ ∑ i ∈ range 59, ∑ l ∈ range 4, vertE i l := by
  let f (l r) := Vx (lv (l + 6) (pan r) (xo r)) r
  have I (l) : Integrable (f l) μP := Vx_int (.sum fun j => .smul (.const _) (MF.NX.pow j))
  have J (l) := IntegrableOn.integrable_indicator (I l) (by simp)
  --> J : ∀ (l : ℕ), Integrable ((Set.Ioi 0).indicator (f l)) volume
  have e (r) : Vx (pw 1 2 (NX r)) r = ∑ l ∈ range 4, f l r := by simp [f, Vx, NX, pw_two, sum_div]
  simp only [e, sum_comm (t := range 4), integral_finset_sum _ fun l _ => I l]
  --> ⊢ |(∑ i ∈ range 4, ∫ (a : ℝ) in Set.Ioi 0, f i a) - ∑ y ∈ range 4, ∑ x ∈ range 59, vertQ x y| ≤ ∑ y ∈ range 4, ∑ x ∈ range 59, vertE x y
  rw [← sum_sub_distrib]; refine abs_sum_le fun l hl => ?_
  --> l : ℕ;  hl : l ∈ range 4
  --> ⊢ |(∫ (a : ℝ) in Set.Ioi 0, f l a) - ∑ x ∈ range 59, vertQ x l| ≤ ∑ x ∈ range 59, vertE x l
  rw [← integral_indicator (by simp), split1 (fun _ _ => (J l).intervalIntegrable), ← sum_sub_distrib]
  --> ⊢ |∑ x ∈ range 59, ((rh x * ∫ (x_1 : ℝ) in Set.Icc (-1) 1, (Set.Ioi 0).indicator (f l) (rr x x_1)) - vertQ x l)| ≤ ∑ x ∈ range 59, vertE x l
  · refine abs_sum_le fun i hi => ?_
    --> i : ℕ;  hi : i ∈ range 59
    --> ⊢ |(rh i * ∫ (x : ℝ) in Set.Icc (-1) 1, (Set.Ioi 0).indicator (f l) (rr i x)) - vertQ i l| ≤ vertE i l
    rw [mem_range] at hi hl
    --> hl : l < 4;  hi : i < 59
    have A : (fun x => (Set.Ioi 0).indicator (f l) (rr i x)) =ᵐ[μI] fun x => (ramp (lv (l + 6) i x)) (lam i x * Xe i x) / lam i x :=
      (pan_rr hi).mono fun x h => by simp [h.2, f, Vx, TX, La, Xe_eq hi h.1]
    rw [integral_congr_ae A]
    --> ⊢ |(rh i * ∫ (a : ℝ) in Set.Icc (-1) 1, (ramp (lv (l + 6) i a)) (lam i a * Xe i a) / lam i a) - vertQ i l| ≤ vertE i l
    exact vert_cell hi hl ((((J l).comp_add_left (rc i)).comp_mul_left' (rh_pos hi).ne').restrict.congr A)
  --> ⊢ ∀ (r : ℝ), r < 0 ∨ 12 < r → (Set.Ioi 0).indicator (f l) r = 0
  rintro r (h | h)
  --> r : ℝ;  h : r < 0
  · simp [h.le]
  --> r : ℝ;  h : 12 < r
  have : lv (l + 6) (pan r) (xo r) = 0 := sum_eq_zero fun j _ => by
    --> j : ℕ;  x✝ : j ∈ range (nlo (lix (l + 6) + 1))  ⊢ cf (l + 6) j • nx (pan r) (xo r) ^ j = 0
    rw [← NX, NX_far (by linarith)]; /-> ⊢ cf (l + 6) j • 0 ^ j = 0 -/ cases j <;> simp [cf, show 0 < nlo (lix (l + 6)) by unfold nlo; positivity]
  simp [f, Vx, this]

lemma pan_small (h : 0 < r) (k : r < 1) : pan r < 23 := by grind only [(fPan _ (pan_lt r)).2.2.2.1, pan_mem h.le]
lemma NX_full (h : 0 < r) (k : r < 1) : Sup (La r) (NX r) ∧ ms (NX r) = 1 - q0 := by
  have a := pan_small h k
  --> a : pan r < 23
  refine ⟨Sup.nx.mono (le_trans (by simpa [a] using (fPan _ (pan_lt r)).2.2.2.1) (lam_ge (pan_lt r) (xo_mem r)).1), ?_⟩
  --> ⊢ ms (NX r) = 1 - q0
  simp [NX, nx, nv, wl, lat, dl, wt, a, sum_add_distrib]
lemma Xc_cases (r) : r < 1 ∧ Xc 1 r = 1 ∧ 1 ≤ Xr r ∨ 1 ≤ r ∧ Xc 1 r = Xr r := by
  refine (lt_or_ge r 1).imp (fun h => ⟨h, by simp [Xc, h.le], by grw [Xc, h]; norm_num⟩) fun h => ⟨h, ?_⟩
  --> h : 1 ≤ r  ⊢ Xc 1 r = Xr r
  unfold Xc; congr 2; /-> ⊢ max r 1 = max r 8⁻¹ -/ grind
lemma Vx_NX (h : 0 < r) : |Vx (NX r) r - ((∫ u in .Ico 0 (Xc 1 r), (cdf (NX r)) (La r * u)) + (1 - q0) * (Xr r - Xc 1 r))| ≤ Xc 1e22 r := by
  have L := La_pos r; have U := @Xc_pos r 1 one_pos
  --> L : 0 < La r;  U : 0 < Xc 1 r
  have a : ∫ u in .Ico 0 (Xc 1 r), (cdf (NX r)) (La r * u) = (ramp (NX r)) (La r * Xc 1 r) / La r := by
    rw [int_scale _ L U, ramp_eq, Rp, max_eq_left, intervalIntegral.integral_of_le, integral_Ico_eq_integral_Ioc] <;> positivity
  have b : (ramp (NX r)) (La r * Xc 1 r) / La r + (1 - q0) * (Xr r - Xc 1 r) = (ramp (NX r)) (La r * Xr r) / La r := by
    rcases Xc_cases r with ⟨k, a, b⟩ | ⟨-, a⟩
    --> k : r < 1;  a : Xc 1 r = 1;  b : 1 ≤ Xr r
    · obtain ⟨S, e⟩ := NX_full h k
      --> S : Sup (La r) (NX r);  e : ms (NX r) = 1 - q0
      rw [a, (S.full (by simp)).2, (S.full (by nlinarith)).2, e]; /-> ⊢ ((1 - q0) * (La r * 1) - m1 (NX r)) / La r + (1 - q0) * (Xr r - 1) = ((1 - q0) * (La r * Xr r) - m1 (NX r)) / La r -/ field
    --> a : Xc 1 r = Xr r
    · simp [a]
  grw [a, b, Vx, ← sub_div, abs_div, ramp_lip (m := NX r) fun _ => nx_le (pan_lt r), TX, Rp_mul L, Rp_mul L, ← mul_sub, abs_mul, thin]
  --> ⊢ 1 * (|La r| * Xc 1e22 r) / |La r| ≤ Xc 1e22 r
  simp [L.ne']

def PhiT := 16 * PoS 37 - (∫ r in .Ioi 0, Vx (pois 37 (MU r)) r) + 2 * ∫ p, Fu MU p * Fu MU p.swap ∂𝔪
omit [HF] in
lemma Strip.yy_nonneg (h : Strip r s) : 0 ≤ yy r s :=
  (yy_ends h.1).2 ▸ (yy_anti h.1).antitoneOn h.2.1.le (h.2.1.le.trans h.2.2.2) h.2.2.2
lemma Strip.Fu {p : ℝ × ℝ} (h : Strip p.1 p.2) : Fu MU p = q0 + Fu NX p := by
  simp [Numerics.Fu, MU, Hv, La_pos, h.yy_nonneg]

lemma PhiT_num : |PhiT - PHI| ≤ ERR + TOL + 1e-22 := by
  have a : ∫ p, Fu MU p * Fu MU p.swap ∂𝔪 = ∫ p, q0 * q0 + q0 * Fu NX p + q0 * Fu NX p.swap + Fu NX p * Fu NX p.swap ∂𝔪 :=
    integral_congr_ae (𝔪_ae.mono fun p h => by dsimp; rw [h.Fu, Strip.Fu h.symm]; /-> p : ℝ × ℝ;  h : Strip p.1 p.2  ⊢ (q0 + Fu NX p) * (q0 + Fu NX p.swap) = q0 * q0 + q0 * Fu NX p + q0 * Fu NX p.swap + Fu NX p * Fu NX p.swap -/ ring)
  int_lin at a; simp [𝔪_swap] at a
  --> a : … = q0 * (2 * q0) + q0 * ∫ (a : ℝ × ℝ), Fu NX a ∂𝔪 + q0 * ∫ (a : ℝ × ℝ), Fu NX a ∂𝔪 + ∫ (x : ℝ × ℝ), Fu NX x * Fu NX x.swap ∂𝔪
  obtain ⟨I, b⟩ := 𝔪_row (fun r u => (cdf (NX r)) (La r * u)) MF.NX.bm
  --> I : Integrable (fun r => ∫ (u : ℝ) in Set.Ico 0 (Xc 1 r), (cdf (NX r)) (La r * u)) (volume.restrict (Set.Ioi 0))
  --> b : ∫ (p : ℝ × ℝ), (cdf (NX p.1)) (La p.1 * yy p.1 p.2) ∂𝔪 = ∫ (r : ℝ) in Set.Ioi 0, ∫ (u : ℝ) in Set.Ico 0 (Xc 1 r), (cdf (NX r)) (La r * u)
  have q := abs_le.1 fQ.2
  --> q : -1e-30 ≤ 4 * q0 - coef 1 1 ∧ 4 * q0 - coef 1 1 ≤ 1e-30
  have q1 : 0.01 ≤ q0 ∧ q0 ≤ 0.02 := by norm_num [q0]
  have c0 : |coef 1 0| ≤ 0.4 := by
    have : coef 1 0 ≤ _ := sum_le_hasSum _ (fun _ _ => by have := q0_pos; unfold poi; positivity) (by simpa [poi, Po] using Po_gen q0)
    --> this : coef 1 0 ≤ rexp (4 * q0 - 4)
    grw [abs_of_nonneg (by have := q0_pos; unfold coef poi; positivity), this, show 4 * q0 - 4 ≤ -1 by linarith, exp_neg_one_lt_d9]; /-> ⊢ 0.3678794412 ≤ 0.4 -/ norm_num
  have c := norm_integral_le_of_norm_le (f := fun r => Vx (pois 37 (MU r)) r - Vx (pw 1 2 (NX r)) r - coef 1 0 * Xr r -
      coef 1 1 * ((∫ u in .Ico 0 (Xc 1 r), (cdf (NX r)) (La r * u)) + (1 - q0) * (Xr r - Xc 1 r)))
    ((Xc_ig (c := 1e22) (by norm_num)).const_mul 0.49) ((ae_restrict_mem (by simp)).mono fun r h => by
      --> r : ℝ;  h : r ∈ Set.Ioi 0
      --> ⊢ ‖Vx (pois 37 (MU r)) r - Vx (pw 1 2 (NX r)) r - coef 1 0 * Xr r - coef 1 1 * ((∫ (u : ℝ) in Set.Ico 0 (Xc 1 r), (cdf (NX r)) (La r * u)) + (1 - q0) * (Xr r - Xc 1 r))‖ ≤ 0.49 * Xc 1e22 r
      have L := La_pos r
      --> L : 0 < La r
      have u := abs_le.1 (abs_mul_le c0 (thin r))
      --> u : -(0.4 * Xc 1e22 r) ≤ coef 1 0 * (Rp (Xr r - eps) - Rp (Xr r)) ∧ coef 1 0 * (Rp (Xr r - eps) - Rp (Xr r)) ≤ 0.4 * Xc 1e22 r
      have v := abs_le.1 (abs_mul_le (a := coef 1 1) (c := 0.09) (by grind only [abs_le]) (Vx_NX h))
      --> v : -(9e-2 * Xc 1e22 r) ≤ coef 1 1 * (Vx (NX r) r - ((∫ (u : ℝ) in Set.Ico 0 (Xc 1 r), (cdf (NX r)) (La r * u)) + (1 - q0) * (Xr r - Xc 1 r))) ∧ coef 1 1 * (Vx (NX r) r - ((∫ (u : ℝ) in Set.Ico 0 (Xc 1 r), (cdf (NX r)) (La r * u)) + (1 - q0) * (Xr r - Xc 1 r))) ≤ 9e-2 * Xc 1e22 r
      have : Vx (pois 37 (MU r)) r = coef 1 0 * Rp (Xr r - eps) + coef 1 1 * Vx (NX r) r + Vx (pw 1 2 (NX r)) r := by
        erw [pois_pw one_lt_two]; simp [pw_one, Vx, TX, Rp_mul L]; /-> ⊢ (coef 1 0 * (La r * Rp (Xr r - eps)) + (coef 1 1 * (ramp (NX r)) (La r * (Xr r - eps)) + (ramp (pw 1 2 (NX r))) (La r * (Xr r - eps)))) / La r = coef 1 0 * Rp (Xr r - eps) + coef 1 1 * ((ramp (NX r)) (La r * (Xr r - eps)) / La r) + (ramp (pw 1 2 (NX r))) (La r * (Xr r - eps)) / La r -/ field
      rw [show Rp (Xr r) = _ from max_eq_left (Xr_pos r).le] at u
      --> u : -(0.4 * Xc 1e22 r) ≤ coef 1 0 * (Rp (Xr r - eps) - Xr r) ∧ coef 1 0 * (Rp (Xr r - eps) - Xr r) ≤ 0.4 * Xc 1e22 r
      exact abs_le.2 ⟨by linarith, by linarith⟩)
  --> c : ‖∫ (x : ℝ) in Set.Ioi 0, Vx (pois 37 (MU x)) x - Vx (pw 1 2 (NX x)) x - coef 1 0 * Xr x - coef 1 1 * ((∫ (u : ℝ) in Set.Ico 0 (Xc 1 x), (cdf (NX x)) (La x * u)) + (1 - q0) * (Xr x - Xc 1 x))‖ ≤ ∫ (x : ℝ) in Set.Ioi 0, 0.49 * Xc 1e22 x
  have := Vx_int (MF.MU.pois 37); have := Vx_int (.pw 1 2); have := Xc_ig one_pos; have := Xc_ig (c := 8⁻¹) (by simp)
  --> this✝² : Integrable (fun r => Vx (pois 37 (MU r)) r) (volume.restrict (Set.Ioi 0))
  --> this✝¹ : Integrable (fun r => Vx (pw 1 2 (NX r)) r) (volume.restrict (Set.Ioi 0))
  --> this✝ : Integrable (Xc 1) (volume.restrict (Set.Ioi 0))
  --> this : Integrable Xr (volume.restrict (Set.Ioi 0))
  simp (disch := fun_prop) only [integral_sub, integral_add, integral_const_mul] at c
  --> c : ‖(((∫ (a : ℝ) in Set.Ioi 0, Vx (pois 37 (MU a)) a) - ∫ (a : ℝ) in Set.Ioi 0, Vx (pw 1 2 (NX a)) a) - coef 1 0 * ∫ (a : ℝ) in Set.Ioi 0, Xr a) - coef 1 1 * ((∫ (a : ℝ) in Set.Ioi 0, ∫ (u : ℝ) in Set.Ico 0 (Xc 1 a), (cdf (NX a)) (La a * u)) + (1 - q0) * ((∫ (a : ℝ) in Set.Ioi 0, Xr a) - ∫ (a : ℝ) in Set.Ioi 0, Xc 1 a))‖ ≤ 0.49 * ∫ (a : ℝ) in Set.Ioi 0, Xc 1e22 a
  simp (disch := norm_num) only [Xc_int, ← b, norm_eq_abs, abs_le] at c
  --> c : -(0.49 * (2 / 1e22)) ≤ … - coef 1 0 * (2 / 8⁻¹) - coef 1 1 * (∫ (p : ℝ × ℝ), (cdf (NX p.1)) (La p.1 * yy p.1 p.2) ∂𝔪 + (1 - q0) * (2 / 8⁻¹ - 2 / 1)) ∧ ((∫ (a : ℝ) in Set.Ioi 0, Vx (pois 37 (MU a)) a) - ∫ (a : ℝ) in Set.Ioi 0, Vx (pw 1 2 (NX a)) a) - coef 1 0 * (2 / 8⁻¹) - coef 1 1 * (∫ (p : ℝ × ℝ), (cdf (NX p.1)) (La p.1 * yy p.1 p.2) ∂𝔪 + (1 - q0) * (2 / 8⁻¹ - 2 / 1)) ≤ 0.49 * (2 / 1e22)
  rw [show ∫ p, Fu NX p ∂𝔪 = ∫ p, (cdf (NX p.1)) (La p.1 * yy p.1 p.2) ∂𝔪 from rfl] at a
  --> a : … = q0 * (2 * q0) + q0 * ∫ (p : ℝ × ℝ), (cdf (NX p.1)) (La p.1 * yy p.1 p.2) ∂𝔪 + q0 * ∫ (p : ℝ × ℝ), (cdf (NX p.1)) (La p.1 * yy p.1 p.2) ∂𝔪 + …
  have := abs_le.1 (abs_mul_le fQ.2 (norm_integral_le_of_norm_le_const (f := fun p : ℝ × ℝ => (cdf (NX p.1)) (La p.1 * yy p.1 p.2)) (ae_of_all 𝔪 fun p => nx_le (pan_lt _))))
  --> this : -(1e-30 * (1 * 𝔪.real Set.univ)) ≤ (4 * q0 - coef 1 1) * ∫ (x : ℝ × ℝ), (cdf (NX x.1)) (La x.1 * yy x.1 x.2) ∂𝔪 ∧ (4 * q0 - coef 1 1) * ∫ (x : ℝ × ℝ), (cdf (NX x.1)) (La x.1 * yy x.1 x.2) ∂𝔪 ≤ 1e-30 * (1 * 𝔪.real Set.univ)
  rw [𝔪_univ] at this
  --> this : -(1e-30 * (1 * 2)) ≤ … ∧ … ≤ 1e-30 * (1 * 2)
  rw [abs_le, PhiT, PoS, show Po = poi from rfl]
  --> ⊢ -(ERR + TOL + 1e-22) ≤ (16 * ∑ N ∈ range 37, poi N - ∫ (r : ℝ) in Set.Ioi 0, Vx (pois 37 (MU r)) r) + 2 * ∫ (p : ℝ × ℝ), Fu MU p * Fu MU p.swap ∂𝔪 - PHI ∧ (16 * ∑ N ∈ range 37, poi N - ∫ (r : ℝ) in Set.Ioi 0, Vx (pois 37 (MU r)) r) + 2 * ∫ (p : ℝ × ℝ), Fu MU p * Fu MU p.swap ∂𝔪 - PHI ≤ ERR + TOL + 1e-22
  constructor <;> linarith [abs_le.1 edge_num, abs_le.1 vert_num, abs_le.1 fPhi, fErr]

lemma Res_num : ∫ p, (Fu MU p.swap - Gu (fun r => pois 36 (MU r)) p) ^ 2 ∂𝔪 ≤ 1.001 * RES + 1.1e-23 := by
  obtain ⟨I, a⟩ := 𝔪_row (fun r u => 1 - Hv (TX r - La r * u)) (by fun_prop)
  --> I : Integrable (fun r => ∫ (u : ℝ) in Set.Ico 0 (Xc 1 r), 1 - Hv (TX r - La r * u)) (volume.restrict (Set.Ioi 0))
  --> a : ∫ (p : ℝ × ℝ), 1 - Hv (TX p.1 - La p.1 * yy p.1 p.2) ∂𝔪 = ∫ (r : ℝ) in Set.Ioi 0, ∫ (u : ℝ) in Set.Ico 0 (Xc 1 r), 1 - Hv (TX r - La r * u)
  have b := a.trans_le (integral_mono I (Xc_ig (c := 1e22) (by norm_num)) fun r => by
    --> r : ℝ  ⊢ ∫ (u : ℝ) in Set.Ico 0 (Xc 1 r), 1 - Hv (TX r - La r * u) ≤ Xc 1e22 r
    have : Xc 1 r ≤ Xr r := by grind only [Xc_cases r]
    have e (u) : 0 ≤ TX r - La r * u ↔ u ≤ Xr r - eps := by simp [TX, La_pos]
    dsimp only
    grw [← thin, ← integral_indicator (by simp), integral_mono_of_nonneg (g := (Set.Icc (Rp (Xr r - eps)) (Rp (Xr r))).indicator 1)]
    --> ⊢ ∫ (a : ℝ), (Set.Icc (Rp (Xr r - eps)) (Rp (Xr r))).indicator 1 a ≤ |Rp (Xr r - eps) - Rp (Xr r)|
    · simp; /-> ⊢ Rp (Xr r) ≤ |Rp (Xr r - eps) - Rp (Xr r)| + Rp (Xr r - eps) -/ grind only [abs.eq_1, max_def]
    --> ⊢ 0 ≤ᵐ[volume] (Set.Ico 0 (Xc 1 r)).indicator fun u => 1 - Hv (TX r - La r * u)
    · exact ae_of_all _ (Set.indicator_nonneg (by grind only [Hv]))
    --> ⊢ Integrable ((Set.Icc (Rp (Xr r - eps)) (Rp (Xr r))).indicator 1) volume
    · exact continuous_one.integrableOn_Icc.integrable_indicator (by simp)
    --> ⊢ ((Set.Ico 0 (Xc 1 r)).indicator fun u => 1 - Hv (TX r - La r * u)) ≤ᵐ[volume] (Set.Icc (Rp (Xr r - eps)) (Rp (Xr r))).indicator 1
    · exact ae_of_all _ fun u => by simp only [Set.indicator, Hv, e, Rp, Pi.one_apply]; clear * - this; /-> u : ℝ  ⊢ (if u ∈ Set.Ico 0 (Xc 1 r) then 1 - if u ≤ Xr r - eps then 1 else 0 else 0) ≤ if u ∈ Set.Icc (max (Xr r - eps) 0) (max (Xr r) 0) then 1 else 0 -/ grind)
  --> b : ∫ (p : ℝ × ℝ), 1 - Hv (TX p.1 - La p.1 * yy p.1 p.2) ∂𝔪 ≤ ∫ (x : ℝ) in Set.Ioi 0, Xc 1e22 x
  have c := (𝔪_swap _).trans_le res_num
  --> c : ∫ (p : ℝ × ℝ), glF 1 p.swap ∂𝔪 ≤ RES
  have : BM fun p : ℝ × ℝ => glF 1 p.swap := by simp [glF, comb, sel]; /-> ⊢ BM fun p => (Fu NX p.swap - Gu (fun r => pw 0 1 (NX r)) p) ^ 2 -/ fun_prop
  grw [integral_mono_ae (g := fun p => 1.001 * glF 1 p.swap + 1e-50 + 0.05 * (1 - Hv (TX p.1 - La p.1 * yy p.1 p.2))) BM.int BM.int (𝔪_ae.mono _)]
  --> ⊢ ∫ (x : ℝ × ℝ), 1.001 * glF 1 x.swap + 1e-50 + 5e-2 * (1 - Hv (TX x.1 - La x.1 * yy x.1 x.2)) ∂𝔪 ≤ 1.001 * RES + 11e-24
  · int_lin at b ⊢; norm_num [Xc_int] at b ⊢; /-> b : 2 ≤ 1 / 5000000000000000000000 + ∫ (x : ℝ × ℝ), Hv (TX x.1 - La x.1 * yy x.1 x.2) ∂𝔪  ⊢ 1001 / 1000 * ∫ (a : ℝ × ℝ), glF 1 a.swap ∂𝔪 + 1 / 50000000000000000000000000000000000000000000000000 + 1 / 20 * (2 - ∫ (x : ℝ × ℝ), Hv (TX x.1 - La x.1 * yy x.1 x.2) ∂𝔪) ≤ 1001 / 1000 * RES + 11 / 1000000000000000000000000 -/ linarith
  --> ⊢ ∀ (x : ℝ × ℝ), Strip x.1 x.2 → (Fu MU x.swap - Gu (fun r => pois 36 (MU r)) x) ^ 2 ≤ (fun p => 1.001 * glF 1 p.swap + 1e-50 + 5e-2 * (1 - Hv (TX p.1 - La p.1 * yy p.1 p.2))) x
  intro p h
  --> p : ℝ × ℝ;  h : Strip p.1 p.2  ⊢ (Fu MU p.swap - Gu (fun r => pois 36 (MU r)) p) ^ 2 ≤ … p
  have q := abs_le.1 fQ.1
  --> q : -1e-30 ≤ q0 - coef 0 0 ∧ q0 - coef 0 0 ≤ 1e-30
  have u : |Fu NX p.swap| ≤ 1 := nx_le (pan_lt _)
  simp [Strip.Fu (p := p.swap) h.symm, glF, comb, sel, Gu, MU, show pois 36 _ = _ from @pois_pw (NX p.1) 0 two_pos]
  --> ⊢ (q0 + Fu NX p.swap - (coef 0 0 * Hv (TX p.1 - La p.1 * yy p.1 p.2) + (cdf (pw 0 1 (NX p.1))) (TX p.1 - La p.1 * yy p.1 p.2))) ^ 2 ≤ 1.001 * (Fu NX p.swap - (cdf (pw 0 1 (NX p.1))) (TX p.1 - La p.1 * yy p.1 p.2)) ^ 2 + 1e-50 + …
  clear * - q u
  rw [Hv]; split_ifs with k
  --> k : 0 ≤ TX p.1 - La p.1 * yy p.1 p.2
  --> ⊢ (q0 + Fu NX p.swap - (coef 0 0 * 1 + …)) ^ 2 ≤ … + 5e-2 * (1 - 1)
  · generalize (cdf (pw ..)) _ = B; /-> B : ℝ  ⊢ (q0 + Fu NX p.swap - (coef 0 0 * 1 + B)) ^ 2 ≤ 1.001 * (Fu NX p.swap - B) ^ 2 + 1e-50 + 5e-2 * (1 - 1) -/ nlinarith [sq_nonneg (Fu NX p.swap - B - 1000 * (q0 - coef 0 0))]
  --> k : ¬0 ≤ TX p.1 - La p.1 * yy p.1 p.2
  --> ⊢ (q0 + Fu NX p.swap - (coef 0 0 * 0 + …)) ^ 2 ≤ … + 5e-2 * (1 - 0)
  · rw [cdf_neg (not_le.1 k), q0]; /-> ⊢ (19827401281778414109777161846615944869e-39 + Fu NX p.swap - (coef 0 0 * 0 + 0)) ^ 2 ≤ 1.001 * (Fu NX p.swap - 0) ^ 2 + 1e-50 + 5e-2 * (1 - 0) -/ nlinarith [abs_le.1 u]

end
end Numerics
end

section -- A.Coarse

namespace Numerics
noncomputable section
open Finset hiding Icc Ico Ioo Ioc Ici Ioi Iic Iio mem_Icc mem_Ico mem_Ioo mem_Ioc mem_Ioi mem_Ici
set_option autoImplicit false
set_option maxHeartbeats 400000
open Real Filter MeasureTheory Topology
variable {r x z t T : ℝ} {i k s n D : ℕ} {m M : 𝔸}
def idx (d : ℕ) (t : ℝ) := ⌊t / 12 + d⌋₊
lemma lt_idx : k < idx 1 t ↔ k * 12 ≤ t := by
  rw [idx, ← Nat.add_one_le_iff, Nat.le_floor_iff' (by simp)]; /-> ⊢ ↑(k + 1) ≤ t / 12 + ↑1 ↔ ↑k * 12 ≤ t -/ simp [le_div_iff₀]
lemma idx_one (h : 0 ≤ t) : idx 1 t = idx 0 t + 1 := by simp [idx]; /-> ⊢ ⌊t / 12 + 1⌋₊ = ⌊t / 12⌋₊ + 1 -/ exact Nat.floor_add_one (by positivity)
lemma idx_sub : idx 1 (t - k * 12) = idx 1 t - k := by rw [idx, idx, ← Nat.floor_sub_natCast]; /-> ⊢ ⌊(t - ↑k * 12) / 12 + ↑1⌋₊ = ⌊t / 12 + ↑1 - ↑k⌋₊ -/ rng
def ML (s i : ℕ) := lat 12 256 (mw s i)
def MP (s i : ℕ) : Polynomial ℝ := ∑ k ∈ range 256, mw s i k • .X ^ k
lemma MP_coeff : (MP s i).coeff k = mw s i k := by simp [MP]; /-> ⊢ 256 ≤ k → 0 = mw s i k -/ simp +contextual [mw]
lemma cdf_pow (N) : (cdf (ML s i ^ N)) t = ∑ n ∈ range (idx 1 t), (MP s i ^ N).coeff n := by
  rw [show ML s i ^ N = (MP s i ^ N).aeval (dl 12) by simp [ML, MP, lat]]
  --> ⊢ (cdf ((Polynomial.aeval (dl 12)) (MP s i ^ N))) t = ∑ n ∈ range (idx 1 t), (MP s i ^ N).coeff n
  induction MP s i ^ N using Polynomial.induction_on' with
  --> p✝ q✝ : Polynomial ℝ
  --> a✝¹ : (cdf ((Polynomial.aeval (dl 12)) p✝)) t = ∑ n ∈ range (idx 1 t), p✝.coeff n
  --> a✝ : (cdf ((Polynomial.aeval (dl 12)) q✝)) t = ∑ n ∈ range (idx 1 t), q✝.coeff n
  --> ⊢ (cdf ((Polynomial.aeval (dl 12)) (p✝ + q✝))) t = ∑ n ∈ range (idx 1 t), (p✝ + q✝).coeff n
  | add => simp [sum_add_distrib, *]
  --> ⊢ (cdf ((Polynomial.aeval (dl 12)) ((Polynomial.monomial n✝) a✝))) t = ∑ n ∈ range (idx 1 t), ((Polynomial.monomial n✝) a✝).coeff n
  | monomial => simp [← Polynomial.smul_X_eq_monomial, dl_pow, act_dl, Hv, lt_idx]
lemma cdf_ML (h : 0 ≤ t) : (cdf (ML s i)) t = cum s i (min (idx 0 t) 255) := by
  rw [← pow_one (ML s i), cdf_pow, idx_one h]; simp [MP_coeff]
  --> ⊢ ∑ i_1 ∈ range (idx 0 t + 1), mw s i i_1 = cum s i (min (idx 0 t) 255)
  exact (sum_subset (by simp) (by simp; grind [mw])).symm
lemma Dom.ML (h : s ≠ 1) : Pos (ML s i) := .lat fun k => by simp only [mw, h]; /-> ⊢ |if 256 ≤ k ∨ s = 2 then 0 else if False then mwD s i k else |mwD s i k|| ≤ if 256 ≤ k ∨ s = 2 then 0 else if False then mwD s i k else |mwD s i k| -/ grind

def PJ (s i : ℕ) : ℕ → ℝ
  | 0 => exp (4 * mw s i 0 - 4)
  | n + 1 => 4 * (∑ k ∈ range (min (n + 1) 255), km s i k * PJ s i (n - k)) / (n + 1 : ℕ)
lemma panjer (s i n) : HasSum (fun N => Po N * (MP s i ^ N).coeff n) (PJ s i n) := by
  induction n using Nat.strong_induction_on with | _ n ih
  --> ih : ∀ m < n, HasSum (fun N => Po N * (MP s i ^ N).coeff m) (PJ s i m)
  rcases n with _ | n <;> rw [PJ]
  --> ih : ∀ m < 0, HasSum (fun N => Po N * (MP s i ^ N).coeff m) (PJ s i m)
  --> ⊢ HasSum (fun N => Po N * (MP s i ^ N).coeff 0) (rexp (4 * mw s i 0 - 4))
  · simpa [Polynomial.coeff_zero_eq_eval_zero, ← MP_coeff] using Po_gen _
  --> ih : ∀ m < n + 1, HasSum (fun N => Po N * (MP s i ^ N).coeff m) (PJ s i m)
  --> ⊢ HasSum (fun N => Po N * (MP s i ^ N).coeff (n + 1)) ((4 * ∑ k ∈ range (min (n + 1) 255), km s i k * PJ s i (n - k)) / ↑(n + 1))
  rw [← hasSum_nat_add_iff' 1, sum_subset (range_mono (min_le_left ..)) (by simp; /-> ⊢ ∀ x ≤ n, (x ≤ n → 255 ≤ x) → km s i x = 0 ∨ PJ s i (n - x) = 0 -/ grind [km, mw])]
  --> ⊢ HasSum (fun n_1 => Po (n_1 + 1) * (MP s i ^ (n_1 + 1)).coeff (n + 1)) ((4 * ∑ x ∈ range (n + 1), km s i x * PJ s i (n - x)) / ↑(n + 1) - ∑ i_1 ∈ range 1, Po i_1 * (MP s i ^ i_1).coeff (n + 1))
  convert! ((hasSum_sum (s := range (n + 1)) fun k _ => (ih (n - k) (by omega)).mul_left (km s i k)).mul_left 4).div_const (n + 1) using 1
  swap; /-> ⊢ … - … = (4 * ∑ i_1 ∈ range (n + 1), km s i i_1 * PJ s i (n - i_1)) / (↑n + 1) -/ simp [Polynomial.coeff_one]
  --> ⊢ … = fun i_1 => (4 * ∑ i_2 ∈ range (n + 1), km s i i_2 * (Po i_1 * (MP s i ^ i_1).coeff (n - i_2))) / (↑n + 1)
  ext N
  --> N : ℕ
  --> ⊢ Po (N + 1) * (MP s i ^ (N + 1)).coeff (n + 1) = (4 * ∑ i_1 ∈ range (n + 1), km s i i_1 * (Po N * (MP s i ^ N).coeff (n - i_1))) / (↑n + 1)
  have := (MP s i ^ (N + 1)).coeff_derivative n
  --> this : (Polynomial.derivative (MP s i ^ (N + 1))).coeff n = (MP s i ^ (N + 1)).coeff (n + 1) * (↑n + 1)
  rw [Polynomial.derivative_pow_succ, mul_assoc, Polynomial.coeff_C_mul, mul_comm (_ ^ N), Polynomial.coeff_mul, Finset.Nat.sum_antidiagonal_eq_sum_range_succ_mk] at this
  --> this : (↑N + 1) * ∑ k ∈ range n.succ, (Polynomial.derivative (MP s i)).coeff (k, n - k).1 * (MP s i ^ N).coeff (k, n - k).2 = …
  have e (k) : (MP s i).derivative.coeff k = km s i k := by simp [Polynomial.coeff_derivative, MP_coeff, km, mul_comm]
  simp only [e, mul_left_comm _ (Po N), ← mul_sum] at this ⊢
  --> this : (↑N + 1) * ∑ i_1 ∈ range n.succ, km s i i_1 * (MP s i ^ N).coeff (n - i_1) = …
  --> ⊢ … = Po N * (4 * ∑ i_1 ∈ range (n + 1), km s i i_1 * (MP s i ^ N).coeff (n - i_1)) / (↑n + 1)
  rw [← mul_assoc, mul_comm _ 4, ← Po_succ, mul_assoc, this]; /-> ⊢ … = Po (N + 1) * ((MP s i ^ (N + 1)).coeff (n + 1) * (↑n + 1)) / (↑n + 1) -/ field
lemma cp_sum (s i t D) : HasSum (fun N => Po (N + D) * (cdf (ML s i ^ (N + D))) t) (∑ n ∈ range (idx 1 t), PJ s i n - (cdf (pois D (ML s i))) t) := by
  simpa [pois, cdf_pow, mul_sum] using (hasSum_nat_add_iff' D).2 (hasSum_sum fun n _ => panjer s i n)
lemma mw_nonneg (h : s ≠ 1) (i k) : 0 ≤ mw s i k := by rw [mw, if_neg h]; /-> ⊢ 0 ≤ if 256 ≤ k ∨ s = 2 then 0 else |mwD s i k| -/ positivity
lemma km_nonneg (h : s ≠ 1) (i k) : 0 ≤ km s i k := mul_nonneg (Nat.cast_nonneg _) (mw_nonneg h ..)
lemma PJ_nonneg (h : s ≠ 1) (i n) : 0 ≤ PJ s i n := by
  induction n using Nat.strong_induction_on with | _ n ih
  --> ih : ∀ m < n, 0 ≤ PJ s i m
  rcases n with _ | n <;> rw [PJ]
  --> ih : ∀ m < 0, 0 ≤ PJ s i m  ⊢ 0 ≤ rexp (4 * mw s i 0 - 4)
  · positivity
  --> ih : ∀ m < n + 1, 0 ≤ PJ s i m
  --> ⊢ 0 ≤ (4 * ∑ k ∈ range (min (n + 1) 255), km s i k * PJ s i (n - k)) / ↑(n + 1)
  · grw [← sum_nonneg fun k _ => mul_nonneg (km_nonneg h i k) (ih (n - k) (by omega))]; /-> ⊢ 0 ≤ 4 * 0 / ↑(n + 1) -/ simp
lemma pj_eq (hi : i < 59) (h : n < jm i) : pj (59 * s + i) n = if s ≠ 0 ∧ 4000 ≤ n then 0 else if n = 0 then dir s (ufx (exp (4 * mw s i 0 - 4))) else
    128 * ((∑ k ∈ range (min n 255), mh (dir s (ufx (km s i k / 32))) (pj (59 * s + i) (n - 1 - k)) + if s = 0 then 510 + n else 0) / n) := by
  generalize e : 59 * s + i = g
  --> g : ℕ;  e : 59 * s + i = g
  --> ⊢ pj g n = if s ≠ 0 ∧ 4000 ≤ n then 0 else if n = 0 then … else 128 * ((∑ k ∈ range (min n 255), mh (dir s (ufx (km s i k / 32))) (pj g (n - 1 - k)) + if s = 0 then 510 + n else 0) / n)
  have e : g % 59 = i ∧ g / 59 = s ∧ (59 ≤ g ↔ s ≠ 0) ∧ (g < 59 ↔ s = 0) := by omega
  rw [pj, ← sum_range_mul (fun a => ∑ c ∈ range 7, if a * 7 + c < min n 255 then mh (kmN (256 * g + (a * 7 + c))) (pj g (n - 1 - (a * 7 + c))) else 0),
    ← sum_range_mul (fun a => if a < min n 255 then mh (kmN (256 * g + a)) (pj g (n - 1 - a)) else 0), ← sum_filter]
  --> ⊢ (if jm (g % 59) ≤ n ∨ 59 ≤ g ∧ 4000 ≤ n then 0 else if n = 0 then dir (g / 59) (ufx (rexp (4 * mw (g / 59) (g % 59) 0 - 4))) else 128 * ((∑ a ∈ range (6 * 7 * 7) with a < min n 255, mh (kmN (256 * g + a)) (pj g (n - 1 - a)) + if g < 59 then 510 + n else 0) / n)) = …
  simp only [e, h.not_ge, false_or]
  --> ⊢ (if s ≠ 0 ∧ 4000 ≤ n then 0 else if n = 0 then … else 128 * ((∑ a ∈ range (6 * 7 * 7) with a < min n 255, mh (kmN (256 * g + a)) (pj g (n - 1 - a)) + if s = 0 then 510 + n else 0) / n)) = if s ≠ 0 ∧ 4000 ≤ n then 0 else if n = 0 then dir s (ufx (rexp (4 * mw s i 0 - 4))) else …
  rw [sum_congr (s₂ := range (min n 255)) (by ext; simp; omega) fun k hk => ?_]
  --> k : ℕ;  hk : k ∈ range (min n 255)
  --> ⊢ mh (kmN (256 * g + k)) (pj g (n - 1 - k)) = mh (dir s (ufx (km s i k / 32))) (pj g (n - 1 - k))
  have : (256 * g + k) % 256 = k ∧ (256 * g + k) / 256 = g ∧ k < 255 := by clear e; rw [mem_range] at hk; /-> e : 59 * s + i = g;  hk : k < min n 255 -/ omega
  simp only [kmN, this, e, if_true]
lemma pc_eq : pc s i n = ∑ k ∈ range n, uv (pj (59 * s + i) k) := by
  have (g : ℕ) : pcN g n = ∑ k ∈ range n, pj g k := by induction n <;> rw [pcN] <;> simp [sum_range_succ, *]
  rw [pc, this, ← uv_sum, uv, tiny60, half]; /-> ⊢ (1 / 2) ^ 60 * ↑(∑ k ∈ range n, pj (59 * s + i) k) = ↑(∑ i_1 ∈ range n, pj (59 * s + i) i_1) / 1152921504606846976 -/ ring

lemma le_gmax {a c} (h : a ≤ n ∧ n ≤ a + c) : GT s i n ≤ gmax s i a c := by
  induction c with
  --> h : a ≤ n ∧ n ≤ a + 0  ⊢ GT s i n ≤ gmax s i a 0
  | zero => rw [gmax, if_pos rfl, show n = a by omega]
  | succ c k =>
    --> k : a ≤ n ∧ n ≤ a + c → GT s i n ≤ gmax s i a c;  h : a ≤ n ∧ n ≤ a + (c + 1)
    --> ⊢ GT s i n ≤ gmax s i a (c + 1)
    rw [gmax, if_neg c.succ_ne_zero]; rcases h.2.eq_or_lt with rfl | e
    --> k : a ≤ a + (c + 1) ∧ a + (c + 1) ≤ a + c → GT s i (a + (c + 1)) ≤ gmax s i a c
    --> h : a ≤ a + (c + 1) ∧ a + (c + 1) ≤ a + (c + 1)
    --> ⊢ GT s i (a + (c + 1)) ≤ max (GT s i (a + (c + 1))) (gmax s i a (c + 1 - 1))
    exacts [le_max_left .., le_max_of_le_right (k (by omega))]
lemma le_rmax {d a b} (h : a ≤ n ∧ n ≤ b) : TT d s i n ≤ rmax d s i a (b - a) := by
  have : n ≤ a + (b - a) := by omega
  generalize b - a = c at *
  --> c : ℕ;  this : n ≤ a + c  ⊢ TT d s i n ≤ rmax d s i a c
  induction c using Nat.strong_induction_on with | _ c ih
  --> ih : ∀ m < c, n ≤ a + m → TT d s i n ≤ rmax d s i a m
  rw [rmax]; split_ifs with p q
  --> p : c = 0  ⊢ TT d s i n ≤ TT d s i a
  · rw [show n = a by omega]
  --> p : ¬c = 0;  q : d = 1 ∧ 32 ≤ c ∧ (a + c) % 32 = 31
  --> ⊢ TT d s i n ≤ max (blk s i ((a + c) / 32)) (rmax d s i a (c - 32))
  · by_cases e : n ≤ a + (c - 32)
    --> e : n ≤ a + (c - 32)
    · exact le_max_of_le_right (ih _ (by omega) e)
    --> e : ¬n ≤ a + (c - 32)
    apply le_max_of_le_left; rw [TT, if_neg (by omega), blk]; split_ifs
    --> h✝ : jm i < 32 * ((a + c) / 32)  ⊢ GT s i n ≤ 0
    exacts [(if_pos (by omega)).le, le_gmax (by omega)]
  --> p : ¬c = 0;  q : ¬(d = 1 ∧ 32 ≤ c ∧ (a + c) % 32 = 31)
  --> ⊢ TT d s i n ≤ max (TT d s i (a + c)) (rmax d s i a (c - 1))
  · rcases this.eq_or_lt with rfl | e
    --> h : a ≤ a + c ∧ a + c ≤ b;  ih : ∀ m < c, a + c ≤ a + m → TT d s i (a + c) ≤ rmax d s i a m
    --> this : a + c ≤ a + c  ⊢ TT d s i (a + c) ≤ max (TT d s i (a + c)) (rmax d s i a (c - 1))
    exacts [le_max_left .., le_max_of_le_right (ih _ (by omega) (by omega))]
def Ww (i a b : ℕ) := max 0.09 (FT 1 i a * GT 1 i b)
def Gd (i k a b c d : ℕ) := a < 256 ∧ b ≤ jm i ∧ Ww i a b * Ww k c d ≤ 0.49 ∧ ∀ s < 11, s ≠ 1 → FT s i a + GT s k d ≤ 0
def Btw (a b n : ℕ) := b < 16383 → a ≤ n ∧ n ≤ b

variable [HF]
lemma km_ufx (hi : i < 59) (hs : s < 11) (h : s ≠ 1) : (uv (ufx (PJ s i 0) - 1) ≤ PJ s i 0 ∧ PJ s i 0 ≤ uv (ufx (PJ s i 0) + 1)) ∧
    ∀ k ∈ range (min n 255), uv (ufx (km s i k / 32) - 1) ≤ km s i k / 32 ∧ km s i k / 32 ≤ uv (ufx (km s i k / 32) + 1) := by
  refine ⟨ufx_le (PJ_nonneg h i 0) (.inl ?_), fun k hk => ufx_le (by linarith [km_nonneg h i k]) (.inl ?_)⟩
  --> ⊢ PJ s i 0 ≤ 15
  · grw [PJ, (fKm i hi s hs 0 (by simp)).2]; /-> ⊢ rexp (4 * 1 - 4) ≤ 15 -/ simp
  --> k : ℕ;  hk : k ∈ range (min n 255)  ⊢ km s i k / 32 ≤ 15
  · linarith [fKm i hi s hs k (lt_min_iff.1 (mem_range.1 hk)).2]
lemma pj_upper (hi : i < 59) (h : n < jm i) : PJ 0 i n ≤ uv (pj (59 * 0 + i) n) := by
  induction n using Nat.strong_induction_on with | _ n ih
  --> ih : ∀ m < n, m < jm i → PJ 0 i m ≤ uv (pj (59 * 0 + i) m)
  obtain ⟨A, B⟩ := km_ufx (n := n) hi (by simp) zero_ne_one
  --> A : uv (ufx (PJ 0 i 0) - 1) ≤ PJ 0 i 0 ∧ PJ 0 i 0 ≤ uv (ufx (PJ 0 i 0) + 1)
  --> B : ∀ k ∈ range (min n 255), uv (ufx (km 0 i k / 32) - 1) ≤ km 0 i k / 32 ∧ km 0 i k / 32 ≤ uv (ufx (km 0 i k / 32) + 1)
  rw [pj_eq hi h, if_neg (by simp)]; simp only [dir, if_true]
  --> ⊢ PJ 0 i n ≤ uv (if n = 0 then ufx (rexp (4 * mw 0 i 0 - 4)) + 1 else 128 * ((∑ i_1 ∈ range (min n 255), mh (ufx (km 0 i i_1 / 32) + 1) (pj (59 * 0 + i) (n - 1 - i_1)) + (510 + n)) / n))
  rcases n with _ | n
  --> ih : ∀ m < 0, m < jm i → PJ 0 i m ≤ uv (pj (59 * 0 + i) m);  h : 0 < jm i
  --> B : ∀ k ∈ range (min 0 255), …
  --> ⊢ PJ 0 i 0 ≤ uv (if 0 = 0 then ufx (rexp (4 * mw 0 i 0 - 4)) + 1 else 128 * ((∑ i_1 ∈ range (min 0 255), mh (ufx (km 0 i i_1 / 32) + 1) (pj (59 * 0 + i) (0 - 1 - i_1)) + (510 + 0)) / 0))
  · simpa [PJ] using A.2
  --> ih : ∀ m < n + 1, m < jm i → PJ 0 i m ≤ uv (pj (59 * 0 + i) m);  h : n + 1 < jm i
  --> B : ∀ k ∈ range (min (n + 1) 255), …
  --> ⊢ PJ 0 i (n + 1) ≤ uv (if n + 1 = 0 then ufx (rexp (4 * mw 0 i 0 - 4)) + 1 else 128 * ((∑ i_1 ∈ range (min (n + 1) 255), mh (ufx (km 0 i i_1 / 32) + 1) (pj (59 * 0 + i) (n + 1 - 1 - i_1)) + (510 + (n + 1))) / (n + 1)))
  have := sum_le_sum fun k hk => (mh_up ⟨by linarith [km_nonneg zero_ne_one i k], (B k hk).2⟩ ⟨PJ_nonneg zero_ne_one .., ih (n - k) (by omega) (by omega)⟩).2
  --> this : ∑ i_1 ∈ range (min (n + 1) 255), km 0 i i_1 / 32 * PJ 0 i (n - i_1) ≤ ∑ i_1 ∈ range (min (n + 1) 255), uv (mh (ufx (km 0 i i_1 / 32) + 1) (pj (59 * 0 + i) (n - i_1)) + 2)
  grw [← uv_sum, sum_add_distrib, uv_add, sum_const, card_range, smul_eq_mul, uv_mul, uv_lit, show ((min _ 255 : ℕ) : ℝ) ≤ 255 by simp] at this
  --> this : … ≤ uv (∑ x ∈ range (min (n + 1) 255), mh (ufx (km 0 i x / 32) + 1) (pj (59 * 0 + i) (n - x))) + 255 * (2 / 1152921504606846976)
  simp only [div_mul_eq_mul_div, ← sum_div] at this
  --> this : (∑ i_1 ∈ range (min (n + 1) 255), km 0 i i_1 * PJ 0 i (n - i_1)) / 32 ≤ …
  grw [PJ, if_neg n.succ_ne_zero, uv_mul, ← add_assoc _ 510, Nat.add_div_right _ n.succ_pos, uv_add, ← (uv_div ..).2, ← mul_div_assoc, uv_add, uv_lit]
  --> ⊢ (4 * ∑ k ∈ range (min (n + 1) 255), km 0 i k * PJ 0 i (n - k)) / ↑(n + 1) ≤ ↑128 * (uv (∑ i_1 ∈ range (min (n + 1) 255), …) + 510 / 1152921504606846976) / ↑n.succ
  gcongr ?_ / _; push_cast; /-> ⊢ 4 * … ≤ 128 * (uv (∑ i_1 ∈ range (min (n + 1) 255), mh (ufx (km 0 i i_1 / 32) + 1) (pj (0 + i) (n - i_1))) + 510 / 1152921504606846976) -/ linarith
lemma pj_lower (hi : i < 59) (hs : s < 9) (h : n < jm i) : uv (pj (59 * (s + 2) + i) n) ≤ PJ (s + 2) i n := by
  induction n using Nat.strong_induction_on with | _ n ih
  --> ih : ∀ m < n, m < jm i → uv (pj (59 * (s + 2) + i) m) ≤ PJ (s + 2) i m
  have s1 : s + 2 ≠ 1 := by simp
  obtain ⟨A, B⟩ := km_ufx (n := n) hi (by omega) s1
  --> A : uv (ufx (PJ (s + 2) i 0) - 1) ≤ PJ (s + 2) i 0 ∧ PJ (s + 2) i 0 ≤ uv (ufx (PJ (s + 2) i 0) + 1)
  --> B : ∀ k ∈ range (min n 255), uv (ufx (km (s + 2) i k / 32) - 1) ≤ km (s + 2) i k / 32 ∧ km (s + 2) i k / 32 ≤ uv (ufx (km (s + 2) i k / 32) + 1)
  rw [pj_eq hi h]; simp only [dir, Nat.add_one_ne_zero, if_false]; split
  --> h✝ : s + 2 ≠ 0 ∧ 4000 ≤ n  ⊢ uv 0 ≤ PJ (s + 2) i n
  · exact uv_zero ▸ PJ_nonneg s1 ..
  --> h✝ : ¬(s + 2 ≠ 0 ∧ 4000 ≤ n)
  --> ⊢ uv (if n = 0 then ufx (rexp (4 * mw (s + 2) i 0 - 4)) - 1 else 128 * ((∑ i_1 ∈ range (min n 255), mh (ufx (km (s + 2) i i_1 / 32) - 1) (pj (59 * (s + 2) + i) (n - 1 - i_1)) + 0) / n)) ≤ PJ (s + 2) i n
  rcases n with _ | n
  --> ih : ∀ m < 0, m < jm i → uv (pj (59 * (s + 2) + i) m) ≤ PJ (s + 2) i m;  h : 0 < jm i
  --> B : ∀ k ∈ range (min 0 255), …;  h✝ : ¬(s + 2 ≠ 0 ∧ 4000 ≤ 0)
  --> ⊢ uv (if 0 = 0 then … else 128 * ((∑ i_1 ∈ range (min 0 255), mh (ufx (km (s + 2) i i_1 / 32) - 1) (pj (59 * (s + 2) + i) (0 - 1 - i_1)) + 0) / 0)) ≤ PJ (s + 2) i 0
  · simpa [PJ] using A.1
  --> ih : ∀ m < n + 1, m < jm i → uv (pj (59 * (s + 2) + i) m) ≤ PJ (s + 2) i m;  h : n + 1 < jm i
  --> B : ∀ k ∈ range (min (n + 1) 255), …;  h✝ : ¬(s + 2 ≠ 0 ∧ 4000 ≤ n + 1)
  --> ⊢ uv (if n + 1 = 0 then … else 128 * ((∑ i_1 ∈ range (min (n + 1) 255), mh (ufx (km (s + 2) i i_1 / 32) - 1) (pj (59 * (s + 2) + i) (n + 1 - 1 - i_1)) + 0) / (n + 1))) ≤ PJ (s + 2) i (n + 1)
  have := sum_le_sum fun k hk => (mh_le ..).1.trans (mul_le_mul (B k hk).1 (ih (n - k) (by omega) (by omega)) (uv_nonneg _) ((uv_nonneg _).trans (B k hk).1))
  --> this : ∑ i_1 ∈ range (min (n + 1) 255), uv (mh (ufx (km (s + 2) i i_1 / 32) - 1) (pj (59 * (s + 2) + i) (n - i_1))) ≤ ∑ i_1 ∈ range (min (n + 1) 255), km (s + 2) i i_1 / 32 * PJ (s + 2) i (n - i_1)
  simp only [div_mul_eq_mul_div, ← sum_div] at this
  --> this : … ≤ (∑ i_1 ∈ range (min (n + 1) 255), km (s + 2) i i_1 * PJ (s + 2) i (n - i_1)) / 32
  grw [PJ, if_neg n.succ_ne_zero, uv_mul, (uv_div ..).1, ← mul_div_assoc, add_zero, uv_sum]
  --> ⊢ (↑128 * ∑ i_1 ∈ range (min (n + 1) 255), uv (mh (ufx (km (s + 2) i i_1 / 32) - 1) …)) / ↑(n + 1) ≤ (4 * ∑ k ∈ range (min (n + 1) 255), km (s + 2) i k * PJ (s + 2) i (n - k)) / ↑(n + 1)
  gcongr ?_ / _; push_cast; /-> ⊢ 128 * ∑ i_1 ∈ range (min (n + 1) 255), uv (mh (ufx (km (s + 2) i i_1 / 32) - 1) (pj (59 * (s + 2) + i) (n - i_1))) ≤ 4 * … -/ linarith
lemma cp_upper (hi : i < 59) (h : idx 1 t ≤ jm i) : (cdf (pois D (ML 0 i))) t ≤ pc 0 i (idx 1 t) :=
  (sub_nonneg.1 ((cp_sum 0 i t D).nonneg fun _ => mul_nonneg (Po_pos _).le ((Dom.ML (by simp)).pow _).nonneg)).trans
    (pc_eq ▸ sum_le_sum fun _ k => pj_upper hi ((mem_range.1 k).trans_le h))
lemma ML_le (hi : i < 59) (hs : s < 9) : ms (ML (s + 2) i) ≤ 1 := by
  simpa [ML, lat, dl, cum] using (fMass i hi).2 s hs
lemma cp_lower (hi : i < 59) (hs : s < 9) (hD : 34 ≤ D) (h : idx 1 t ≤ jm i) :
    cpL (s + 2) i (idx 1 t) ≤ (cdf (pois D (ML (s + 2) i))) t := by
  have P := @Dom.ML i (s + 2) (by simp)
  --> P : Pos (ML (s + 2) i)
  refine max_le ((PLe.refl (T := 0) P).pois D).1.nonneg ?_
  --> ⊢ pc (s + 2) i (idx 1 t) - 1e-12 ≤ (cdf (pois D (ML (s + 2) i))) t
  have a := hasSum_le (fun N => mul_le_of_le_one_right (Po_pos _).le ((P.pow _).le_ms.trans
    (by rw [map_pow]; exact pow_le_one₀ ((P.nonneg (t := 0)).trans P.le_ms) (ML_le hi hs)))) (cp_sum _ i t D) ((hasSum_nat_add_iff' D).2 Po_sum)
  --> a : ∑ n ∈ range (idx 1 t), PJ (s + 2) i n - (cdf (pois D (ML (s + 2) i))) t ≤ 1 - ∑ i ∈ range D, Po i
  have b : PoS 34 ≤ _ := sum_le_sum_of_subset_of_nonneg (range_mono hD) fun _ _ _ => (Po_pos _).le
  --> b : PoS 34 ≤ ∑ i ∈ range D, Po i
  have c := pc_eq.trans_le (sum_le_sum fun _ k => pj_lower hi hs ((mem_range.1 k).trans_le h))
  --> c : pc (s + 2) i (idx 1 t) ≤ ∑ i_1 ∈ range (idx 1 t), PJ (s + 2) i i_1
  have := Po_tail 34; norm_num at this; /-> this : 1 ≤ 68719476736 / 68739242628124575327993046875 + PoS 34 -/ linarith

lemma good_sound {a b c d e f g h I J K L} (hi : i < 59) (hk : k < 59) (G : good i k a b c d e f g h = 1)
    (A : Btw a b I) (B : Btw c d J) (C : Btw e f K) (D : Btw g h L) : Gd i k I J K L := by
  obtain ⟨_, _, _, _, u, v⟩ := @of_ite_one _ (_) G
  --> left✝³ : b < 256;  left✝² : d ≤ jm i;  left✝¹ : f < 256;  left✝ : h ≤ jm k
  --> u : Wmax i a b c d * Wmax k e f g h ≤ 0.49
  --> v : ∀ s < 11, s = 1 ∨ rmax 0 s i a (b - a) + rmax 1 s k g (h - g) ≤ 0
  have := (fMass i hi).1; have := (fMass k hk).1
  --> this✝ : jm i < 16383;  this : jm k < 16383
  have A := A (by omega); have B := B (by omega); have C := C (by omega); have D := D (by omega)
  --> A : a ≤ I ∧ I ≤ b;  B : c ≤ J ∧ J ≤ d;  C : e ≤ K ∧ K ≤ f;  D : g ≤ L ∧ L ≤ h
  have W {i a b c d I J} (A : a ≤ I ∧ I ≤ b) (B : c ≤ J ∧ J ≤ d) (hi : i < 59) (_ : b < 256) : Ww i I J ≤ Wmax i a b c d :=
    max_le_max le_rfl (mul_le_mul_of_nonneg (@le_rmax i 1 _ 0 _ _ A) (@le_rmax i 1 _ 1 _ _ B)
      (by simp [TT, FT]; linarith [(fSharp i hi I (by omega)).2.2.1]) (le_trans (by simp [TT, GT]; positivity) (le_rmax B)))
  refine ⟨by omega, by omega, le_trans (mul_le_mul (W A B hi ‹_›) (W C D hk ‹_›) ?_ ?_) u,
    fun s p q => le_trans (by exact add_le_add (le_rmax (d := 0) A) (le_rmax (d := 1) D)) ((v s p).resolve_left q)⟩ <;> norm_num [Ww, Wmax]

lemma Near.gd (N : Near i k) (hx : x ∈ 𝕀) (hz : z ∈ 𝕀) :
    Gd i k (idx 0 (tv 0 i k x z)) (idx 1 (tv 1 i k x z)) (idx 0 (tv 0 k i z x)) (idx 1 (tv 1 k i z x)) := by
  have G {i k} (N : Near i k) := (fGood.1 i N.1 k N.2.1).neg_resolve_left N.2.2
  --> G : ∀ {i k : ℕ}, Near i k → 0 < ns i k ∧ ∀ a < ns i k, ∀ b < ns k i, good i k (ix 0 (-1) i k a b) (ix 0 1 i k a b) (ix 1 (-1) i k a b) (ix 1 1 i k a b) (ix 0 (-1) k i b a) (ix 0 1 k i b a) (ix 1 (-1) k i b a) (ix 1 1 k i b a) = 1
  obtain ⟨a, A⟩ := grid_cover (G N).1 hx
  --> a : ℕ;  A : a < ns i k ∧ |x - (↑(2 * a + 1) / ↑(ns i k) - 1)| ≤ 1 / ↑(ns i k)
  obtain ⟨b, B⟩ := grid_cover (G N.symm).1 hz
  --> b : ℕ;  B : b < ns k i ∧ |z - (↑(2 * b + 1) / ↑(ns k i) - 1)| ≤ 1 / ↑(ns k i)
  have I {a n : ℕ} (h : a < n) : ((2 * a + 1 : ℕ) / n - 1 : ℝ) ∈ 𝕀 := by
    refine ⟨by simp; positivity, sub_le_iff_le_add.2 (div_le_of_le_mul₀ ?_ ?_ ?_)⟩ <;> norm_cast <;> omega
  have H {d i k x z a b} (N : Near i k) (hx : x ∈ 𝕀) (hz : z ∈ 𝕀) (A : a < ns i k ∧ |x - ((2 * a + 1 : ℕ) / ns i k - 1)| ≤ 1 / ns i k)
      (B : b < ns k i ∧ |z - ((2 * b + 1 : ℕ) / ns k i - 1)| ≤ 1 / ns k i) (hd : d < 3) : Btw (ix d (-1) i k a b) (ix d 1 i k a b) (idx d (tv d i k x z)) := by
    have := abs_le.1 (abs_tri ((N.lip hd two_pos hz hx (I A.1)).trans (mul_le_mul_of_nonneg_left A.2 (N.ge_nonneg hd two_pos)))
      ((N.lip hd one_lt_two (I A.1) hz (I B.1)).trans (mul_le_mul_of_nonneg_left B.2 (N.ge_nonneg hd one_lt_two))))
    have K {u v w : ℝ} (h : u ≤ w) (k : w ≤ v) : Btw (bs u 0 14) (bs v 0 14) ⌊w⌋₊ := by
      have := Nat.floor_mono h; have := Nat.floor_mono k
      --> this✝ : ⌊u⌋₊ ≤ ⌊w⌋₊;  this : ⌊w⌋₊ ≤ ⌊v⌋₊
      simp [Btw, bs_eq]; /-> ⊢ ⌊v⌋₊ < 16383 → (⌊u⌋₊ ≤ ⌊w⌋₊ ∨ 16383 ≤ ⌊w⌋₊) ∧ ⌊w⌋₊ ≤ ⌊v⌋₊ ∧ ⌊w⌋₊ ≤ 16383 -/ omega
    simp only [sel, mul_one_div, one_ne_zero, if_true, if_false] at this
    --> this : -(ge d i k (2 + 0) / ↑(ns i k) + ge d i k (2 + 1) / ↑(ns k i)) ≤ tv d i k x z - tv d i k (↑(2 * a + 1) / ↑(ns i k) - 1) (↑(2 * b + 1) / ↑(ns k i) - 1) ∧ tv d i k x z - tv d i k (↑(2 * a + 1) / ↑(ns i k) - 1) (↑(2 * b + 1) / ↑(ns k i) - 1) ≤ ge d i k (2 + 0) / ↑(ns i k) + ge d i k (2 + 1) / ↑(ns k i)
    apply K <;> linarith!
  exact good_sound N.1 N.2.1 ((G N).2 a A.1 b B.1) (H N hx hz A B (by simp)) (H N hx hz A B (by simp)) (H N.symm hz hx B A (by simp)) (H N.symm hz hx B A (by simp))

omit [HF] in
lemma Strip.yy_le {s} (h : Strip r s) : yy r s ≤ Xc 1 r :=
  (yy_ends h.1).1 ▸ (yy_anti h.1).antitoneOn (by simp) h.2.1.le (by grind [Strip])
lemma Strip.gd {s} (h : Strip r s) : Gd (pan r) (pan s) (idx 0 (La r * yy r s)) (idx 1 (TX r - La r * yy r s))
    (idx 0 (La s * yy s r)) (idx 1 (TX s - La s * yy s r)) := by
  by_cases k : r < 12 ∧ s < 12
  --> k : r < 12 ∧ s < 12
  · simpa [tv_eq, k, h.1, h.2.1] using (h.near k.1 k.2).gd (xo_mem r) (xo_mem s)
  --> k : ¬(r < 12 ∧ s < 12)
  have ⟨a, b⟩ : 11 ≤ r ∧ 11 ≤ s := by grind [Strip]
  have H {r s} (h : Strip r s) (a : 11 ≤ r) : Btw 0 0 (idx 0 (La r * yy r s)) ∧ Btw 0 1 (idx 1 (TX r - La r * yy r s)) := by
    obtain ⟨i, hi, e⟩ := pan_far a
    --> i : ℕ;  hi : i < 2;  e : pan r = i + 57
    have K {d t} (h : t < 12) : Btw 0 d (idx d t) := fun _ => ⟨by simp, Nat.le_of_lt_succ ((Nat.floor_lt' (by simp)).2 (by simp; /-> d : ℕ;  t : ℝ;  h : t < 12;  x✝ : d < 16383  ⊢ t / 12 + ↑d < ↑d + 1 -/ linarith))⟩
    have := La_pos r
    --> this : 0 < La r
    have L : La r ≤ 101 := by simp [La, lam, e, fEdge.2.2.2 i hi]
    constructor <;> apply K
    --> ⊢ La r * yy r s < 12
    · grw [h.yy_le, Xc, ← a, L]; /-> ⊢ 101 * (1 / max 11 1 ^ 2) < 12 -/ norm_num
    --> ⊢ TX r - La r * yy r s < 12
    · grw [← h.yy_nonneg, TX, Xc, ← a, L] <;> norm_num [eps]
  obtain ⟨i, hi, e⟩ := pan_far a
  --> i : ℕ;  hi : i < 2;  e : pan r = i + 57
  obtain ⟨k, hk, f⟩ := pan_far b
  --> k : ℕ;  hk : k < 2;  f : pan s = k + 57
  exact good_sound (pan_lt r) (pan_lt s) (e ▸ f ▸ fGood.2 i hi k hk) (H h a).1 (H h a).2 (H h.symm b).1 (H h.symm b).2

omit [HF] in
lemma nv_eq (j) : nv i j = lat 2⁻¹ 6144 (vv i j) * un ^ 24 := by
  rw [nv, box, mul_pow, ← mul_assoc, smul_pow, add_pow, smul_sum, mul_sum]; congr 1
  --> ⊢ ∑ i_1 ∈ range (24 + 1), wl i j * 2⁻¹ ^ 24 • (dl 2⁻¹ ^ i_1 * 1 ^ (24 - i_1) * ↑(Nat.choose 24 i_1)) = lat 2⁻¹ 6144 (vv i j)
  simp only [wl, lat, vv, sum_smul, sum_mul]; conv_rhs => rw [sum_comm]
  --> ⊢ ∑ i_1 ∈ range (24 + 1), ∑ i_2 ∈ range 2048, wt i j i_2 • dl 1 ^ i_2 * … = ∑ y ∈ range 25, ∑ x ∈ range 6144, (bino y * if y ≤ x ∧ (x - y) % 2 = 0 ∧ (x - y) / 2 < 2048 then wt i j ((x - y) / 2) else 0) • dl 2⁻¹ ^ x
  scongr m hm
  --> m : ℕ;  hm : m ∈ range 25
  --> ⊢ ∑ i_1 ∈ range 2048, wt i j i_1 • dl 1 ^ i_1 * 2⁻¹ ^ 24 • (dl 2⁻¹ ^ m * 1 ^ (24 - m) * ↑(Nat.choose 24 m)) = ∑ x ∈ range 6144, (bino m * if m ≤ x ∧ (x - m) % 2 = 0 ∧ (x - m) / 2 < 2048 then wt i j ((x - m) / 2) else 0) • dl 2⁻¹ ^ x
  refine sum_of_injOn (2 * · + m) (by simp [Set.InjOn]) (by simp [Set.MapsTo]; grind) (fun n _ h => ?_) fun k h => ?_
  --> n : ℕ;  x✝ : n ∈ range 6144;  h : n ∉ (fun x => 2 * x + m) '' ↑(range 2048)
  --> ⊢ (bino m * if m ≤ n ∧ (n - m) % 2 = 0 ∧ (n - m) / 2 < 2048 then wt i j ((n - m) / 2) else 0) • dl 2⁻¹ ^ n = 0
  · rw [if_neg fun k => h ⟨(n - m) / 2, by grind⟩]; /-> ⊢ (bino m * 0) • dl 2⁻¹ ^ n = 0 -/ simp
  --> k : ℕ;  h : k ∈ range 2048
  --> ⊢ wt i j k • dl 1 ^ k * … = (bino m * if m ≤ 2 * k + m ∧ (2 * k + m - m) % 2 = 0 ∧ (2 * k + m - m) / 2 < 2048 then wt i j ((2 * k + m - m) / 2) else 0) • dl 2⁻¹ ^ (2 * k + m)
  · rw [← nsmul_eq_mul']; simp [-nsmul_eq_mul, mem_range.1 h, bino, pow_add, pow_mul, dl_pow (a := 2⁻¹) (by simp) 2]; /-> ⊢ (2 ^ 24)⁻¹ • Nat.choose 24 m • wt i j k • (dl 1 ^ k * dl 2⁻¹ ^ m) = (↑(Nat.choose 24 m) / 2 ^ 24 * wt i j k) • (dl 1 ^ k * dl 2⁻¹ ^ m) -/ module

lemma sharp (hi : i < 59) : Env T (ML 10 i) (ML 0 i) (q0 • 1 + nx i x) := by
  let v n := ∑ j ∈ range 6, Tc j x * vv i j n
  have S (f : ℕ → ℝ) : |∑ j ∈ range 6, Tc j x * f j - f 0| ≤ ∑ j ∈ range 5, |f (j + 1)| := by
    rw [sum_range_succ']; simp; /-> ⊢ |∑ k ∈ range 5, Tc (k + 1) x * f (k + 1)| ≤ ∑ j ∈ range 5, |f (j + 1)| -/ exact abs_sum_le fun _ _ => Tc_mul le_rfl
  have V (n) : |v n| ≤ v n + 2 * ng i n := by have : |v n - _| ≤ _ := S _; clear_value v; clear S; unfold ng; /-> this : |v n - vv i 0 n| ≤ ∑ j ∈ range 5, |vv i (j + 1) n|  ⊢ |v n| ≤ v n + 2 * max 0 (∑ j ∈ range 5, |vv i (j + 1) n| - vv i 0 n) -/ grind
  have V0 (n) := (abs_nonneg _).trans (V n)
  --> V0 : ∀ (n : ℕ), 0 ≤ v n + 2 * ng i n
  have N (n) : 0 ≤ ng i n := le_max_left ..
  have C (n) : |∑ k ∈ range n, v k - vc i 0 n| ≤ vr i n := by
    have e (j) : vc i j n = ∑ k ∈ range n, vv i j k := by induction n <;> rw [vc] <;> simp [sum_range_succ, *]
    rw [sum_comm]; simp only [← mul_sum, ← e]; /-> ⊢ |∑ i_1 ∈ range 6, Tc i_1 x * vc i i_1 n - vc i 0 n| ≤ vr i n -/ apply S
  have P := Dom.un.pow 24
  --> P : Dom (un ^ 24) (un ^ 24)
  have D : Dom (q0 • 1 + nx i x) (q0 • 1 + lat 2⁻¹ 6144 (fun n => v n + 2 * ng i n) * un ^ 24) := by
    convert (Dom.one.smul' q0_pos.le).add ((Dom.lat V).mul P)
    --> ⊢ nx i x = lat 2⁻¹ 6144 v * un ^ 24
    simp only [nx, nv_eq, ← smul_mul_assoc, ← sum_mul, lat, v, sum_smul, smul_sum, smul_smul]; /-> ⊢ (∑ i_1 ∈ range 6, ∑ i_2 ∈ range 6144, (Tc i_1 x * vv i i_1 i_2) • dl 2⁻¹ ^ i_2) * un ^ 24 = (∑ i_1 ∈ range 6144, ∑ i_2 ∈ range 6, (Tc i_2 x * vv i i_2 i_1) • dl 2⁻¹ ^ i_1) * un ^ 24 -/ rw [sum_comm]
  refine ⟨_, D, ⟨.ML (by simp), D.pos, fun t _ => ?_⟩, D.pos, .ML (by simp), fun t _ => ?_⟩
  --> t : ℝ;  x✝ : t ≤ T
  --> ⊢ (cdf (ML 10 i)) t ≤ (cdf (q0 • 1 + (lat 2⁻¹ 6144 fun n => v n + 2 * ng i n) * un ^ 24)) t
  all_goals
    rcases lt_or_ge t 0 with h | h
    · rw [cdf_neg h, cdf_neg h]
    have F := fSharp i hi (min (idx 0 t) 255) (by omega)
    have I (k) := idx_one h ▸ @lt_idx t k
    simp [cdf_ML h, act_mul Ca.Hv.1, act_lat, Hv, h]
    generalize e : min (idx 0 t) 255 = n at *
  --> h : 0 ≤ t;  I : ∀ (k : ℕ), k < idx 0 t + 1 ↔ ↑k * 12 ≤ t;  n : ℕ;  e : min (idx 0 t) 255 = n
  --> F : cum 10 i n ≤ q0 + vc i 0 (24 * n - 23) - vr i (24 * n - 23) ∧ q0 + vc i 0 (24 * n + 24) + vr i (24 * n + 24) + 2 * ngs i ≤ cum 0 i n ∧ 1e-9 ≤ cum 1 i n ∧ (23 ≤ i ∨ n < 255 ∧ ↑(12 * (n + 1)) ≤ lD i 0 - lD i 1 ∨ 1 ≤ cum 0 i n)
  --> ⊢ cum 10 i n ≤ q0 + ∑ k ∈ range 6144, (v k + 2 * ng i k) * (cdf (un ^ 24)) (t - ↑k * 2⁻¹)
  · grw [← sum_le_sum_of_subset_of_nonneg (s := range (24 * n - 23)) (by simp; omega) fun k _ _ => mul_nonneg (V0 k) P.nonneg, ← sum_le_sum (f := v)]
    --> ⊢ cum 10 i n ≤ q0 + ∑ i ∈ range (24 * n - 23), v i
    · linarith [abs_le.1 (C (24 * n - 23)), F.1]
    --> ⊢ ∀ i_1 ∈ range (24 * n - 23), v i_1 ≤ (v i_1 + 2 * ng i i_1) * (cdf (un ^ 24)) (t - ↑i_1 * 2⁻¹)
    intro k hk
    --> k : ℕ;  hk : k ∈ range (24 * n - 23)  ⊢ v k ≤ (v k + 2 * ng i k) * (cdf (un ^ 24)) (t - ↑k * 2⁻¹)
    have : (k + 24 : ℝ) ≤ 24 * n := by norm_cast; rw [mem_range] at hk; /-> hk : k < 24 * n - 23  ⊢ k + 24 ≤ 24 * n -/ omega
    rw [((Sup.un.pow 24).full (by push_cast; linarith [(I n).1 (by omega)])).1]; /-> ⊢ v k ≤ (v k + 2 * ng i k) * ms (un ^ 24) -/ simp [un, N]
  --> h : 0 ≤ t;  I : ∀ (k : ℕ), k < idx 0 t + 1 ↔ ↑k * 12 ≤ t;  n : ℕ;  e : min (idx 0 t) 255 = n
  --> F : cum 10 i n ≤ q0 + vc i 0 (24 * n - 23) - vr i (24 * n - 23) ∧ q0 + vc i 0 (24 * n + 24) + vr i (24 * n + 24) + 2 * ngs i ≤ cum 0 i n ∧ 1e-9 ≤ cum 1 i n ∧ (23 ≤ i ∨ n < 255 ∧ ↑(12 * (n + 1)) ≤ lD i 0 - lD i 1 ∨ 1 ≤ cum 0 i n)
  --> ⊢ q0 + ∑ k ∈ range 6144, (v k + 2 * ng i k) * (cdf (un ^ 24)) (t - ↑k * 2⁻¹) ≤ cum 0 i n
  · grw [← sum_subset (s₁ := range (24 * n + 24)) (by simp; omega), sum_le_sum fun k _ => mul_le_of_le_one_right (V0 k) (P.le_ms.trans (by simp [un])),
      sum_add_distrib, ← mul_sum, sum_le_sum_of_subset_of_nonneg (t := range 6144) (by simp; omega) fun k _ _ => N k, ← ngs]
    --> ⊢ q0 + (∑ x ∈ range (24 * n + 24), v x + 2 * ngs i) ≤ cum 0 i n
    · linarith [abs_le.1 (C (24 * n + 24)), F.2.1]
    --> ⊢ ∀ x ∈ range 6144, x ∉ range (24 * n + 24) → (v x + 2 * ng i x) * (cdf (un ^ 24)) (t - ↑x * 2⁻¹) = 0
    intro k a b; rw [mem_range] at a b
    --> k : ℕ;  a : k < 6144;  b : ¬k < 24 * n + 24
    --> ⊢ (v k + 2 * ng i k) * (cdf (un ^ 24)) (t - ↑k * 2⁻¹) = 0
    have : (24 * n + 24 : ℝ) ≤ k := by norm_cast; /-> ⊢ 24 * n + 24 ≤ k -/ omega
    have := (I (n + 1)).not.1 (by omega)
    --> this : ¬↑(n + 1) * 12 ≤ t
    rw [cdf_neg (by push_cast at this; linarith), mul_zero]

def wgt (r t : ℝ) := Ww (pan r) (min (idx 0 t) 255) (idx 1 (TX r - t))
lemma schur_row {h d} (hr : 0 < r) (hD : 34 ≤ D) (E : Env (TX r) (pois D (ML 10 (pan r))) (pois D (ML 0 (pan r))) h)
    (Z : r < 1 → Sup (La r) d ∧ ms d = 0) :
    ∫ u in .Ico 0 (Xc 1 r), (cdf ((4 : ℝ) • h * d)) (TX r - La r * u) ^ 2 / min 6 (wgt r (La r * u)) ≤
    ∫ u in .Ico 0 (Xc 1 r), (cdf d) (La r * u) ^ 2 * min 6 (wgt r (La r * u)) := by
  have L := La_pos r; have U := @Xc_pos r 1 one_pos
  --> L : 0 < La r;  U : 0 < Xc 1 r
  obtain ⟨M, E, lo, hi⟩ := E
  --> M : 𝔸;  E : Dom h M;  lo : PLe (TX r) (pois D (ML 10 (pan r))) M
  --> hi : PLe (TX r) M (pois D (ML 0 (pan r)))
  simp only [act_mul Ca.Hv.1]
  --> ⊢ ∫ (u : ℝ) in Set.Ico 0 (Xc 1 r), act (4 • h) (cdf d) (TX r - La r * u) ^ 2 / min 6 (wgt r (La r * u)) ≤ …
  rw [int_scale (fun t => act ((4 : ℝ) • h) (cdf d) (TX r - t) ^ 2 / min 6 (wgt r t)) L U, int_scale (fun t => (cdf d) t ^ 2 * min 6 (wgt r t)) L U]
  --> ⊢ (∫ (t : ℝ) in Set.Ico 0 (La r * Xc 1 r), act (4 • h) (cdf d) (TX r - t) ^ 2 / min 6 (wgt r t)) / La r ≤ (∫ (t : ℝ) in Set.Ico 0 (La r * Xc 1 r), (cdf d) t ^ 2 * min 6 (wgt r t)) / La r
  have p (t) (h : 0 ≤ t) : 1e-9 ≤ (cdf (ML 1 (pan r))) t := cdf_ML h ▸ (fSharp _ (pan_lt r) _ (by omega)).2.2.1
  have w (t) : 0.09 ≤ min 6 (wgt r t) := by norm_num [wgt, Ww]
  have m : Measurable (wgt r) := by unfold wgt Ww idx; /-> ⊢ Measurable fun t => max 9e-2 (FT 1 (pan r) (min ⌊t / 12 + ↑0⌋₊ 255) * GT 1 (pan r) ⌊(TX r - t) / 12 + ↑1⌋₊) -/ fun_prop
  refine div_le_div_of_nonneg_right (schur (E.smul' four_pos.le) (Ca.Hv.act (ML 1 (pan r))) ⟨(Ca.Hv.1.act _).1.inv, 1e9, fun t => ?_⟩ (fun t h => by linarith [p t h])
    ⟨by fun_prop, 6, fun t => by grind only [w t, abs_le, min_le_left]⟩ ⟨by fun_prop, 0.09⁻¹, fun t => by grw [abs_inv, ← (w t).trans (le_abs_self _)]⟩
    (fun t => by linarith [w t]) (fun t ht => ?_) (Ca.Hv.act d) fun t a b => ?_) L.le
  --> t : ℝ  ⊢ |(fun u => ((cdf (ML 1 (pan r))) u)⁻¹) t| ≤ 1e9
  · rcases lt_or_ge t 0 with h | h
    --> E : Dom h✝ M;  h : t < 0
    · norm_num [cdf_neg h]
    --> E : Dom h✝ M;  h : 0 ≤ t
    · grw [abs_inv, ← (p t h).trans (le_abs_self _)]; /-> ⊢ 1e-9⁻¹ ≤ 1e9 -/ norm_num
  swap
  --> t : ℝ;  a : La r * Xc 1 r ≤ t;  b : t ≤ TX r  ⊢ (cdf d) t = 0
  · rcases Xc_cases r with ⟨k, e, -⟩ | ⟨-, e⟩ <;> rw [e] at a
    --> a : La r * 1 ≤ t;  k : r < 1;  e : Xc 1 r = 1
    · rw [((Z k).1.full (by linarith)).1, (Z k).2]
    --> a : La r * Xr r ≤ t;  e : Xc 1 r = Xr r
    · rw [TX, eps] at b; /-> b : t ≤ La r * (Xr r - 1e-44) -/ linarith
  --> t : ℝ;  ht : t ∈ Set.Ico 0 (La r * Xc 1 r)
  --> ⊢ act (4 • M) (cdf (ML 1 (pan r))) (TX r - t) ≤ min 6 (wgt r t) * (cdf (ML 1 (pan r))) t
  obtain ⟨s, hs, e⟩ := (Set.ext_iff.1 (yy_image hr) (t / La r)).2 (by simpa [field] using ht)
  --> s : ℝ;  hs : s ∈ Set.Ioc (max 0 (r - 1)) (r + 1);  e : yy r s = t / La r
  obtain ⟨a, b, c, -⟩ := Strip.gd (r := r) (s := s) (by clear * - hs hr; /-> ⊢ Strip r s -/ grind [Strip])
  --> a : idx 0 (La r * yy r s) < 256;  b : idx 1 (TX r - La r * yy r s) ≤ jm (pan r)
  --> c : Ww (pan r) (idx 0 (La r * yy r s)) (idx 1 (TX r - La r * yy r s)) * Ww (pan s) (idx 0 (La s * yy s r)) (idx 1 (TX s - La s * yy s r)) ≤ 0.49
  rw [e, mul_div_cancel₀ _ L.ne'] at a b c
  --> a : idx 0 t < 256;  b : idx 1 (TX r - t) ≤ jm (pan r)
  --> c : Ww (pan r) (idx 0 t) (idx 1 (TX r - t)) * … ≤ 0.49
  have := p t ht.1
  --> this : 1e-9 ≤ (cdf (ML 1 (pan r))) t
  rw [cdf_ML ht.1, min_eq_left (b := 255) (by omega)] at this ⊢
  --> this : 1e-9 ≤ cum 1 (pan r) (idx 0 t)
  --> ⊢ act (4 • M) (cdf (ML 1 (pan r))) (TX r - t) ≤ min 6 (wgt r t) * cum 1 (pan r) (idx 0 t)
  rw [wgt, min_eq_left (b := 255) (by omega), min_eq_right (by nlinarith [show 0.09 ≤ Ww (pan s) (idx 0 (La s * yy s r)) (idx 1 (TX s - La s * yy s r)) from le_max_left ..])]
  --> ⊢ … ≤ Ww (pan r) (idx 0 t) (idx 1 (TX r - t)) * cum 1 (pan r) (idx 0 t)
  grw [Ww, ← le_max_right]; simp [FT, GT, b.not_gt]
  --> ⊢ 4 * act M (cdf (ML 1 (pan r))) (TX r - t) ≤ (cum 1 (pan r) (idx 0 t))⁻¹ * max 0 (4 * Psi (pan r) (idx 1 (TX r - t))) * cum 1 (pan r) (idx 0 t)
  have : 0 < cum 1 (pan r) (idx 0 t) := by linarith
  field_simp
  --> ⊢ 4 * act M (cdf (ML 1 (pan r))) (TX r - t) ≤ max 0 (4 * Psi (pan r) (idx 1 (TX r - t)))
  grw [← le_max_right, ← act_mul Ca.Hv.1, mul_comm M, act_mul Ca.Hv.1, ML, act_lat (by simp), Psi]
  --> ⊢ 4 * ∑ k ∈ range 256, mw 1 (pan r) k * (cdf M) (TX r - t - ↑k * 12) ≤ 4 * ∑ k ∈ range 256, mw 1 (pan r) k * pT (pan r) (idx 1 (TX r - t) - k) (sg (pan r) k)
  gcongr 2 with k
  --> k : ℕ;  a✝ : k ∈ range 256
  --> ⊢ mw 1 (pan r) k * (cdf M) (TX r - t - ↑k * 12) ≤ mw 1 (pan r) k * pT (pan r) (idx 1 (TX r - t) - k) (sg (pan r) k)
  have u : TX r - t - k * 12 ≤ TX r := by linarith [ht.1, k.cast_nonneg (α := ℝ)]
  have v : idx 1 (TX r - t - k * 12) ≤ jm (pan r) := by rw [idx_sub]; /-> ⊢ idx 1 (TX r - t) - k ≤ jm (pan r) -/ omega
  rw [← idx_sub]; by_cases h : 0 ≤ mw 1 (pan r) k <;> simp only [pT, sg, h, if_true, if_false, one_ne_zero]
  --> E : Dom h✝ M;  h : 0 ≤ mw 1 (pan r) k
  --> ⊢ mw 1 (pan r) k * (cdf M) (TX r - t - ↑k * 12) ≤ mw 1 (pan r) k * pc 0 (pan r) (idx 1 (TX r - t - ↑k * 12))
  · grw [hi.2.2 _ u, cp_upper (pan_lt r) v]
  --> E : Dom h✝ M;  h : ¬0 ≤ mw 1 (pan r) k
  --> ⊢ mw 1 (pan r) k * (cdf M) (TX r - t - ↑k * 12) ≤ mw 1 (pan r) k * cpL 10 (pan r) (idx 1 (TX r - t - ↑k * 12))
  · exact mul_le_mul_of_nonpos_left ((cp_lower (s := 8) (pan_lt r) (by simp) hD v).trans (lo.2.2 _ u)) (by linarith)

end
end Numerics
end

section -- A.Stab


namespace Numerics
noncomputable section
open Finset hiding Icc Ico Ioo Ioc Ici Ioi Iic Iio mem_Icc mem_Ico mem_Ioo mem_Ioc mem_Ioi mem_Ici
set_option autoImplicit false
set_option maxHeartbeats 400000
open Real Filter MeasureTheory Topology
variable {α : Type} {r s t T : ℝ} {K D : ℕ}
lemma act_congr {m f g} (h : ∀ z ≤ t, f z = g z) : act m f t = act m g t := by
  induction m using aind with
  --> p : PM  ⊢ act (PM.of p) f t = act (PM.of p) g t
  | of p => simp only [act_of]; /-> ⊢ ∫ (z : ℝ), f (t - z) ∂p.μ = ∫ (z : ℝ), g (t - z) ∂p.μ -/ exact integral_congr_ae (p.bdd.choose_spec.mono fun x k => h _ (by linarith [k.1]))
  | _ => simp [*]
variable [HF] (X : Sys α)
lemma Hv_mul : Hv (La r * t) = Hv t := by simp [Hv, La_pos]
namespace Sys
lemma ex_mu (L : Law α) : ∃ m, MF m ∧ ∀ r > 0, Pos (m r) ∧ Sup (La r) (m r) ∧ ms (m r) = L.mass ∧
    ∀ f t, act (m r) f t = L fun a => f (t - La r * X.y a r) := by
  obtain ⟨E, h⟩ := L; dsimp [Law.mass]
  --> E : (α → ℝ) → ℝ;  h : IsLaw E
  --> ⊢ ∃ m, MF m ∧ ∀ r > 0, Pos (m r) ∧ Sup (La r) (m r) ∧ (ms (m r) = E fun x => 1) ∧ ∀ (f : ℝ → ℝ) (t : ℝ), act (m r) f t = E fun a => f (t - La r * X.y a r)
  induction h with
  --> ⊢ ∃ m, MF m ∧ ∀ r > 0, Pos (m r) ∧ Sup (La r) (m r) ∧ (ms (m r) = (fun x => 0) fun x => 1) ∧ ∀ (f : ℝ → ℝ) (t : ℝ), act (m r) f t = (fun x => 0) fun a => f (t - La r * X.y a r)
  | zero => exact ⟨0, .const, by simp [Dom.zero, Sup.zero]⟩
  | pt a =>
    --> a : α
    --> ⊢ ∃ m, MF m ∧ ∀ r > 0, Pos (m r) ∧ Sup (La r) (m r) ∧ (ms (m r) = (fun f => f a) fun x => 1) ∧ ∀ (f : ℝ → ℝ) (t : ℝ), act (m r) f t = (fun f => f a) fun a => f (t - La r * X.y a r)
    refine ⟨_, .dl (La_meas.mul (X.meas a)), fun r h => ?_⟩
    --> r : ℝ;  h : r > 0
    --> ⊢ Pos (dl ((La * X.y a) r)) ∧ Sup (La r) (dl ((La * X.y a) r)) ∧ (ms (dl ((La * X.y a) r)) = (fun f => f a) fun x => 1) ∧ ∀ (f : ℝ → ℝ) (t : ℝ), act (dl ((La * X.y a) r)) f t = …
    have := mul_nonneg (La_pos r).le (X.mem a r h).1
    --> this : 0 ≤ La r * X.y a r
    exact ⟨.dl, (Sup.dl this).mono (by simp [La_pos, X.mem a r h]), ms_of _, fun _ _ => act_dl this⟩
  | @mul c _ k _ h =>
    --> c : ℝ;  k : 0 ≤ c;  a✝ : IsLaw E✝
    --> h : ∃ m, MF m ∧ ∀ r > 0, Pos (m r) ∧ Sup (La r) (m r) ∧ (ms (m r) = E✝ fun x => 1) ∧ ∀ (f : ℝ → ℝ) (t : ℝ), act (m r) f t = E✝ fun a => f (t - La r * X.y a r)
    --> ⊢ ∃ m, MF m ∧ ∀ r > 0, Pos (m r) ∧ Sup (La r) (m r) ∧ (ms (m r) = (fun f => c * E✝ f) fun x => 1) ∧ ∀ (f : ℝ → ℝ) (t : ℝ), act (m r) f t = (fun f => c * E✝ f) fun a => f (t - La r * X.y a r)
    obtain ⟨m, a, b⟩ := h
    --> m : ℝ → 𝔸;  a : MF m
    --> b : ∀ r > 0, Pos (m r) ∧ Sup (La r) (m r) ∧ (ms (m r) = E✝ fun x => 1) ∧ ∀ (f : ℝ → ℝ) (t : ℝ), act (m r) f t = E✝ fun a => f (t - La r * X.y a r)
    exact ⟨_, a.smul (.const c), fun r h => by simp [b r h, Dom.smul', Sup.smul, k]⟩
  | add _ _ h k =>
    --> a✝¹ : IsLaw E✝;  a✝ : IsLaw F✝
    --> h : ∃ m, MF m ∧ ∀ r > 0, Pos (m r) ∧ Sup (La r) (m r) ∧ (ms (m r) = E✝ fun x => 1) ∧ ∀ (f : ℝ → ℝ) (t : ℝ), act (m r) f t = E✝ fun a => f (t - La r * X.y a r)
    --> k : ∃ m, MF m ∧ ∀ r > 0, Pos (m r) ∧ Sup (La r) (m r) ∧ (ms (m r) = F✝ fun x => 1) ∧ ∀ (f : ℝ → ℝ) (t : ℝ), act (m r) f t = F✝ fun a => f (t - La r * X.y a r)
    --> ⊢ ∃ m, MF m ∧ ∀ r > 0, Pos (m r) ∧ Sup (La r) (m r) ∧ (ms (m r) = (fun f => E✝ f + F✝ f) fun x => 1) ∧ ∀ (f : ℝ → ℝ) (t : ℝ), act (m r) f t = (fun f => E✝ f + F✝ f) fun a => f (t - La r * X.y a r)
    obtain ⟨m, a, b⟩ := h; obtain ⟨n, c, d⟩ := k
    --> m : ℝ → 𝔸;  a : MF m
    --> b : ∀ r > 0, Pos (m r) ∧ Sup (La r) (m r) ∧ (ms (m r) = E✝ fun x => 1) ∧ ∀ (f : ℝ → ℝ) (t : ℝ), act (m r) f t = E✝ fun a => f (t - La r * X.y a r)
    --> n : ℝ → 𝔸;  c : MF n
    --> d : ∀ r > 0, Pos (n r) ∧ Sup (La r) (n r) ∧ (ms (n r) = F✝ fun x => 1) ∧ ∀ (f : ℝ → ℝ) (t : ℝ), act (n r) f t = F✝ fun a => f (t - La r * X.y a r)
    exact ⟨_, a.add c, fun r h => by simp [b r h, d r h, Dom.add, Sup.add]⟩
def mu (K : ℕ) := (X.ex_mu (X.σ.law K)).choose
@[fun_prop] lemma mf : MF (X.mu K) := (X.ex_mu _).choose_spec.1
lemma spec (K) (h : 0 < r) : Pos (X.mu K r) ∧ Sup (La r) (X.mu K r) ∧ ms (X.mu K r) = 1 ∧
    ∀ f t, act (X.mu K r) f t = X.σ.law K fun a => f (t - La r * X.y a r) := X.σ.mass K ▸ (X.ex_mu _).choose_spec.2 r h
lemma act_pois {f} (h : 0 < r) (B : BM f) : act (pois D (X.mu K r)) f t = (X.σ.law K).po D fun S => f (t - La r * (X.Y S r - eps)) := by
  simp only [pois, act_sum, act_smul]; scongr N hN; clear hN; congr 1
  --> N : ℕ  ⊢ act (X.mu K r ^ N) f t = ↑((X.σ.law K).iid N) fun S => f (t - La r * (X.Y S r - eps))
  induction N generalizing t <;> simp [pow_succ', act_mul B, X.spec K h, Law.iid_succ, Y, eps, mul_add, sub_sub, *]
lemma Fu_eq (h : 0 < r) : Fu (X.mu K) (r, s) = X.σ.law K fun a => Hv (yy r s - X.y a r) := by
  simp [Fu, X.spec K h, ← mul_sub, Hv_mul]
lemma Gu_eq (h : 0 < r) : Gu (fun r => pois 36 (X.mu K r)) (r, s) = (X.σ.law K).po 36 fun S => Hv (Xr r - yy r s - X.Y S r) := by
  simp [Gu, X.act_pois h Ca.Hv.1, TX, ← mul_sub, Hv_mul]; /-> ⊢ (↑((X.σ.law K).po 36) fun S => Hv (Xr r - eps - yy r s - (X.Y S r - eps))) = … -/ rng
omit [HF] in
lemma Y_mem {S} (h : 0 < r) (k : S.card < D) : 0 ≤ X.Y S r ∧ X.Y S r ≤ D := by
  grw [← Nat.succ_le_of_lt k]; clear k
  --> ⊢ 0 ≤ X.Y S r ∧ X.Y S r ≤ ↑S.card.succ
  induction S using Multiset.induction with
  --> ⊢ 0 ≤ X.Y 0 r ∧ X.Y 0 r ≤ ↑(Multiset.card 0).succ
  | empty => norm_num [Y]
  --> a : α;  k : 0 ≤ X.Y S r ∧ X.Y S r ≤ ↑S.card.succ
  --> ⊢ 0 ≤ X.Y (a ::ₘ S) r ∧ X.Y (a ::ₘ S) r ≤ ↑(a ::ₘ S).card.succ
  | cons a S k => simp [Y] at k ⊢; /-> k : 0 ≤ 1e-44 + (Multiset.map (fun x => X.y x r) S).sum ∧ 1e-44 + (Multiset.map (fun x => X.y x r) S).sum ≤ ↑S.card + 1  ⊢ 0 ≤ 1e-44 + (X.y a r + (Multiset.map (fun x => X.y x r) S).sum) ∧ 1e-44 + (X.y a r + (Multiset.map (fun x => X.y x r) S).sum) ≤ ↑S.card + 1 + 1 -/ constructor <;> linarith [X.mem a r h]
omit [HF] in
lemma Xr_cases (h : 0 < r) : Xr r = 1 / r ^ 2 ∨ Xr r = 64 ∧ 64 ≤ 1 / r ^ 2 :=
  (le_total 8⁻¹ r).imp (fun h => by simp [Xc, h]) fun h => ⟨by rw [Xc, max_eq_right h]; norm_num, by grw [h]; /-> ⊢ 64 ≤ 1 / 8⁻¹ ^ 2 -/ norm_num⟩
lemma Fu_succ (h : 0 < r) (k : 0 < s) : Fu (X.mu (K + 1)) (r, s) = Gu (fun r => pois 36 (X.mu K r)) (s, r) := by
  have L {r s : ℝ} (h : 0 < r) (k : 0 < s) : yy r s < 1 := (yy_anti h (by simp) k.le k).trans_eq (by simp [yy, gg, eS])
  rw [X.Fu_eq h, X.Gu_eq k]; simp [Scheme.law_succ, X.top r h, Hv, (L h k).not_ge, -one_div]
  --> ⊢ (↑((X.σ.law K).po 36) fun S => if X.y (X.σ.step S) r ≤ yy r s then 1 else 0) = ↑((X.σ.law K).po 36) fun S => if X.Y S s ≤ Xr s - yy s r then 1 else 0
  exact Law.po_congr _ fun S hS => by have := X.Y_mem k hS; simp only [X.rde S r s hS h k]; unfold Y at *; congr 1; /-> S : Multiset α;  hS : S.card < 36;  this : 0 ≤ 1e-44 + (Multiset.map (fun x => X.y x s) S).sum ∧ 1e-44 + (Multiset.map (fun x => X.y x s) S).sum ≤ ↑36  ⊢ (1e-44 + (Multiset.map (fun x => X.y x s) S).sum ≤ 1 / s ^ 2 - yy s r) = (1e-44 + (Multiset.map (fun x => X.y x s) S).sum ≤ Xr s - yy s r) -/ grind only [Xr_cases k, L k h]

lemma env (K) (h : 0 < r) (k : r < 1 ∨ T ≤ TX r) : PLe T (ML (min K 8 + 2) (pan r)) (X.mu K r) ∧ PLe T (X.mu K r) (ML 0 (pan r)) := by
  induction K using Nat.strong_induction_on generalizing r T with | _ K ih
  --> ih : ∀ m < K, ∀ {r T : ℝ}, 0 < r → r < 1 ∨ T ≤ TX r → PLe T (ML (min m 8 + 2) (pan r)) (X.mu m r) ∧ PLe T (X.mu m r) (ML 0 (pan r))
  obtain ⟨P, S, M, -⟩ := X.spec K h
  --> P : Pos (X.mu K r);  S : Sup (La r) (X.mu K r);  M : ms (X.mu K r) = 1
  have lo := @Dom.ML (pan r) (min K 8 + 2) (by simp)
  --> lo : Pos (ML (min K 8 + 2) (pan r))
  have hi := @Dom.ML (pan r) 0 (by simp)
  --> hi : Pos (ML 0 (pan r))
  have L := La_pos r
  --> L : 0 < La r
  simp only [PLe, P, lo, hi, true_and, ← forall₂_and]; intro t ht
  --> t : ℝ;  ht : t ≤ T
  --> ⊢ (cdf (ML (min K 8 + 2) (pan r))) t ≤ (cdf (X.mu K r)) t ∧ (cdf (X.mu K r)) t ≤ (cdf (ML 0 (pan r))) t
  rcases lt_or_ge t 0 with t0 | t0
  --> t0 : t < 0
  · simp [cdf_neg t0]
  --> t0 : 0 ≤ t
  by_cases u : t < La r * Xc 1 r
  swap
  --> u : ¬t < La r * Xc 1 r
  · rcases Xc_cases r with ⟨r1, e, -⟩ | ⟨r1, e⟩ <;> rw [e] at u
    swap; simp [r1.not_gt, TX, eps] at k; /-> u : ¬t < La r * Xr r;  r1 : 1 ≤ r;  e : Xc 1 r = Xr r;  k : T ≤ La r * (Xr r - 1e-44) -/ linarith
    --> u : ¬t < La r * 1;  r1 : r < 1;  e : Xc 1 r = 1
    rw [(S.full (by linarith)).1, M, cdf_ML (s := 0) t0]
    --> ⊢ (cdf (ML (min K 8 + 2) (pan r))) t ≤ 1 ∧ 1 ≤ cum 0 (pan r) (min (idx 0 t) 255)
    refine ⟨lo.le_ms.trans (ML_le (pan_lt r) (by omega)), ((fSharp _ (pan_lt r) _ (by omega)).2.2.2.resolve_left (pan_small h r1).not_ge).resolve_left fun ⟨a, b⟩ => ?_⟩
    --> x✝ : min (idx 0 t) 255 < 255 ∧ ↑(12 * (min (idx 0 t) 255 + 1)) ≤ lD (pan r) 0 - lD (pan r) 1
    --> a : min (idx 0 t) 255 < 255;  b : ↑(12 * (min (idx 0 t) 255 + 1)) ≤ lD (pan r) 0 - lD (pan r) 1
    --> ⊢ False
    have := (@lt_idx t (min (idx 0 t) 255 + 1)).2 (by rw [La] at u; push_cast at b ⊢; /-> u : ¬t < lam (pan r) (xo r) * 1;  b : 12 * (min (↑(idx 0 t)) 255 + 1) ≤ lD (pan r) 0 - lD (pan r) 1  ⊢ (min (↑(idx 0 t)) 255 + 1) * 12 ≤ t -/ linarith [lam_ge (pan_lt r) (xo_mem r)])
    --> this : min (idx 0 t) 255 + 1 < idx 1 t
    rw [idx_one t0] at this; /-> this : min (idx 0 t) 255 + 1 < idx 0 t + 1 -/ omega
  --> u : t < La r * Xc 1 r
  obtain ⟨s, hs, e⟩ := (Set.ext_iff.1 (yy_image h) (t / La r)).2 (by simp [field, t0, u])
  --> s : ℝ;  hs : s ∈ Set.Ioc (max 0 (r - 1)) (r + 1);  e : yy r s = t / La r
  have s0 : Strip r s := by clear * - hs h; grind [Strip]
  obtain rfl : La r * yy r s = t := by rw [e]; /-> ⊢ La r * (t / La r) = t -/ field
  --> ⊢ (cdf (ML (min K 8 + 2) (pan r))) (La r * yy r s) ≤ (cdf (X.mu K r)) (La r * yy r s) ∧ (cdf (X.mu K r)) (La r * yy r s) ≤ (cdf (ML 0 (pan r))) (La r * yy r s)
  rcases K with _ | K
  --> ih : ∀ m < 0, ∀ {r T : ℝ}, 0 < r → r < 1 ∨ T ≤ TX r → PLe T (ML (min m 8 + 2) (pan r)) (X.mu m r) ∧ PLe T (X.mu m r) (ML 0 (pan r))
  --> P : Pos (X.mu 0 r);  S : Sup (La r) (X.mu 0 r);  M : ms (X.mu 0 r) = 1
  --> lo : Pos (ML (min 0 8 + 2) (pan r))
  --> ⊢ (cdf (ML (min 0 8 + 2) (pan r))) (La r * yy r s) ≤ (cdf (X.mu 0 r)) (La r * yy r s) ∧ (cdf (X.mu 0 r)) (La r * yy r s) ≤ …
  · have : yy r s < 1 := (yy_anti h (by simp) s0.2.1.le s0.2.1).trans_eq (by simp [yy, gg, eS])
    rw [show (cdf (X.mu 0 r)) _ = _ from X.Fu_eq h]
    --> ⊢ (… ≤ ↑(X.σ.law 0) fun a => Hv (yy r s - X.y a r)) ∧ (↑(X.σ.law 0) fun a => Hv (yy r s - X.y a r)) ≤ …
    simp [Scheme.law_zero, X.init, X.top r h, Hv, this.not_ge, hi.nonneg]; /-> ⊢ (cdf (ML 2 (pan r))) (La r * yy r s) ≤ 0 -/ simp [ML, lat, mw]
  --> ih : ∀ m < K + 1, …;  P : Pos (X.mu (K + 1) r);  S : Sup (La r) (X.mu (K + 1) r)
  --> M : ms (X.mu (K + 1) r) = 1;  lo : Pos (ML (min (K + 1) 8 + 2) (pan r))
  --> ⊢ (cdf (ML (min (K + 1) 8 + 2) (pan r))) (La r * yy r s) ≤ (cdf (X.mu (K + 1) r)) (La r * yy r s) ∧ (cdf (X.mu (K + 1) r)) (La r * yy r s) ≤ …
  obtain ⟨a, -, -, G⟩ := s0.gd
  --> a : idx 0 (La r * yy r s) < 256
  --> G : ∀ s_1 < 11, s_1 ≠ 1 → FT s_1 (pan r) (idx 0 (La r * yy r s)) + GT s_1 (pan s) (idx 1 (TX s - La s * yy s r)) ≤ 0
  have b := s0.symm.gd.2.1
  --> b : idx 1 (TX s - La s * yy s r) ≤ jm (pan s)
  have c : TX s - La s * yy s r ≤ TX s := by simp [La_pos, s0.symm.yy_nonneg]
  obtain ⟨A, B⟩ := ih K (by simp) s0.2.1 (.inr le_rfl)
  --> A : PLe (TX s) (ML (min K 8 + 2) (pan s)) (X.mu K s);  B : PLe (TX s) (X.mu K s) (ML 0 (pan s))
  have A := (cp_lower (pan_lt s) (by omega) (by simp) b).trans ((A.pois 36).2.2 _ c)
  --> A : cpL (min K 8 + 2) (pan s) (idx 1 (TX s - La s * yy s r)) ≤ (cdf (pois 36 (X.mu K s))) (TX s - La s * yy s r)
  have B := ((B.pois 36).2.2 _ c).trans (cp_upper (pan_lt s) b)
  --> B : (cdf (pois 36 (X.mu K s))) (TX s - La s * yy s r) ≤ pc 0 (pan s) (idx 1 (TX s - La s * yy s r))
  have C := G 0 (by simp) (by simp)
  --> C : FT 0 (pan r) (idx 0 (La r * yy r s)) + GT 0 (pan s) (idx 1 (TX s - La s * yy s r)) ≤ 0
  have D := G (min K 8 + 2) (by omega) (by simp)
  --> D : FT (min K 8 + 2) (pan r) (idx 0 (La r * yy r s)) + GT (min K 8 + 2) (pan s) (idx 1 (TX s - La s * yy s r)) ≤ 0
  simp [FT, GT, b.not_gt, show min (min K 8 + 2 + 1) 10 = min (K + 1) 8 + 2 by omega] at C D
  --> C : 1 ≤ cum 0 (pan r) (idx 0 (La r * yy r s)) ∨ pc 0 (pan s) (idx 1 (TX s - La s * yy s r)) ≤ cum 0 (pan r) (idx 0 (La r * yy r s))
  --> D : cum (min (K + 1) 8 + 2) (pan r) (idx 0 (La r * yy r s)) ≤ cpL (min K 8 + 2) (pan s) (idx 1 (TX s - La s * yy s r))
  have := X.Fu_succ (K := K) h s0.2.1
  --> this : Fu (X.mu (K + 1)) (r, s) = Gu (fun r => pois 36 (X.mu K r)) (s, r)
  simp only [Fu, Gu] at this
  --> this : (cdf (X.mu (K + 1) r)) (La r * yy r s) = (cdf (pois 36 (X.mu K s))) (TX s - La s * yy s r)
  simp [cdf_ML t0, Nat.le_of_lt_succ a]
  --> ⊢ cum (min (K + 1) 8 + 2) (pan r) (idx 0 (La r * yy r s)) ≤ … ∧ … ≤ cum 0 (pan r) (idx 0 (La r * yy r s))
  constructor <;> cases C <;> linarith [P.le_ms (t := La r * yy r s)]

lemma env' (h : 0 < r) (k : 8 ≤ K) : Env (TX r) (ML 10 (pan r)) (ML 0 (pan r)) (X.mu K r) :=
  ⟨_, (X.spec K h).1, by simpa [k] using X.env K h (.inr le_rfl)⟩
lemma zero (h : 0 < r) (k : r < 1) : Sup (La r) (X.mu K r - MU r) ∧ ms (X.mu K r - MU r) = 0 :=
  ⟨by simpa [MU, sub_eq_add_neg, add_comm] using (X.spec K h).2.1.add (((Sup.one.mono (La_pos r).le).smul (c := q0)).add (NX_full h k).1 |>.smul (c := -1)),
    by simp [MU, X.spec K h, NX_full h k]⟩

def ww (p : ℝ × ℝ) := min 6 (wgt p.1 (La p.1 * yy p.1 p.2))
omit [HF] in
lemma ww_ge (p) : 0.09 ≤ ww p := by norm_num [ww, wgt, Ww]
omit [HF] in
@[fun_prop] lemma ww_bm : BM ww := ⟨by unfold ww wgt Ww idx; fun_prop, 6, fun p => abs_le.2 ⟨by linarith [ww_ge p], min_le_left ..⟩⟩
omit [HF] in
lemma wi_bm : BM fun p => (ww p)⁻¹ := ⟨ww_bm.1.inv, 0.09⁻¹, fun t => by grw [abs_inv, ← (ww_ge t).trans (le_abs_self _)]⟩
def dk (K) := ∫ p, (Fu (X.mu K) p - Fu MU p) ^ 2 * ww p ∂𝔪
def ek (K) := ∫ p, (Fu (X.mu K) p.swap - Fu MU p.swap) ^ 2 / ww p ∂𝔪
lemma dk_row (K) : Integrable (fun r => ∫ u in .Ico 0 (Xc 1 r), (cdf (X.mu K r - MU r)) (La r * u) ^ 2 * min 6 (wgt r (La r * u))) μP ∧
    X.dk K = ∫ r in .Ioi 0, ∫ u in .Ico 0 (Xc 1 r), (cdf (X.mu K r - MU r)) (La r * u) ^ 2 * min 6 (wgt r (La r * u)) := by
  simp only [act_sub]
  --> ⊢ Integrable (fun r => ∫ (u : ℝ) in Set.Ico 0 (Xc 1 r), ((cdf (X.mu K r)) (La r * u) - (cdf (MU r)) (La r * u)) ^ 2 * min 6 (wgt r (La r * u))) (volume.restrict (Set.Ioi 0)) ∧ X.dk K = ∫ (r : ℝ) in Set.Ioi 0, ∫ (u : ℝ) in Set.Ico 0 (Xc 1 r), ((cdf (X.mu K r)) (La r * u) - (cdf (MU r)) (La r * u)) ^ 2 * min 6 (wgt r (La r * u))
  exact 𝔪_row (fun r u => ((cdf (X.mu K r)) (La r * u) - (cdf (MU r)) (La r * u)) ^ 2 * min 6 (wgt r (La r * u)))
    (show BM fun p => (Fu (X.mu K) p - Fu MU p) ^ 2 * ww p by fun_prop)

lemma I1 (k : 8 ≤ K) : ∫ p, (Gu (fun r => pois 36 (X.mu K r)) p - Gu (fun r => pois 36 (MU r)) p) ^ 2 / ww p ∂𝔪 ≤ X.dk K := by
  obtain ⟨a, b⟩ := 𝔪_row (fun r u => ((cdf (pois 36 (X.mu K r))) (TX r - La r * u) - (cdf (pois 36 (MU r))) (TX r - La r * u)) ^ 2 / min 6 (wgt r (La r * u)))
    ((((X.mf.pois 36).bm.sub (MF.MU.pois 36).bm).pow 2).div wi_bm)
  --> a : Integrable (fun r => ∫ (u : ℝ) in Set.Ico 0 (Xc 1 r), ((cdf (pois 36 (X.mu K r))) (TX r - La r * u) - (cdf (pois 36 (MU r))) (TX r - La r * u)) ^ 2 / min 6 (wgt r (La r * u))) (volume.restrict (Set.Ioi 0))
  --> b : ∫ (p : ℝ × ℝ), ((cdf (pois 36 (X.mu K p.1))) (TX p.1 - La p.1 * yy p.1 p.2) - (cdf (pois 36 (MU p.1))) (TX p.1 - La p.1 * yy p.1 p.2)) ^ 2 / min 6 (wgt p.1 (La p.1 * yy p.1 p.2)) ∂𝔪 = ∫ (r : ℝ) in Set.Ioi 0, ∫ (u : ℝ) in Set.Ico 0 (Xc 1 r), ((cdf (pois 36 (X.mu K r))) (TX r - La r * u) - (cdf (pois 36 (MU r))) (TX r - La r * u)) ^ 2 / min 6 (wgt r (La r * u))
  rw [(X.dk_row K).2]
  --> ⊢ … ≤ ∫ (r : ℝ) in Set.Ioi 0, ∫ (u : ℝ) in Set.Ico 0 (Xc 1 r), (cdf (X.mu K r - MU r)) (La r * u) ^ 2 * min 6 (wgt r (La r * u))
  refine b.trans_le (setIntegral_mono_on a (X.dk_row K).1 (by simp) fun r h => ?_)
  --> r : ℝ;  h : r ∈ Set.Ioi 0
  --> ⊢ ∫ (u : ℝ) in Set.Ico 0 (Xc 1 r), ((cdf (pois 36 (X.mu K r))) (TX r - La r * u) - (cdf (pois 36 (MU r))) (TX r - La r * u)) ^ 2 / min 6 (wgt r (La r * u)) ≤ …
  obtain ⟨m, E, e⟩ := (X.env' h k).diff1 (n := MU r) (sharp (pan_lt r)) 35
  --> m : 𝔸;  E : Env (TX r) (pois 35 (ML 10 (pan r))) (pois 35 (ML 0 (pan r))) m
  --> e : pois (35 + 1) (X.mu K r) - pois (35 + 1) (MU r) = 4 • (m * (X.mu K r - MU r))
  have := schur_row h (by simp) E (X.zero (K := K) h)
  --> this : ∫ (u : ℝ) in Set.Ico 0 (Xc 1 r), (cdf (4 • m * (X.mu K r - MU r))) (TX r - La r * u) ^ 2 / min 6 (wgt r (La r * u)) ≤ ∫ (u : ℝ) in Set.Ico 0 (Xc 1 r), (cdf (X.mu K r - MU r)) (La r * u) ^ 2 * min 6 (wgt r (La r * u))
  rwa [smul_mul_assoc, ← e, act_sub] at this

lemma I2 (k : 8 ≤ K) : |4 * ∫ p, Fu (X.mu K) p * Gu (fun r => pois 36 (X.mu K r)) p - Fu MU p * Gu (fun r => pois 36 (X.mu K r)) p ∂𝔪 -
    ((∫ r in .Ioi 0, Vx (pois 37 (X.mu K r)) r) - ∫ r in .Ioi 0, Vx (pois 37 (MU r)) r)| ≤ 2 * X.dk K := by
  obtain ⟨a, b⟩ := 𝔪_row (fun r u => (cdf (X.mu K r - MU r)) (La r * u) * (cdf (pois 36 (X.mu K r))) (TX r - La r * u))
    (by simp only [act_sub]; /-> ⊢ BM fun p => ((cdf (X.mu K p.1)) (La p.1 * yy p.1 p.2) - (cdf (MU p.1)) (La p.1 * yy p.1 p.2)) * (cdf (pois 36 (X.mu K p.1))) (TX p.1 - La p.1 * yy p.1 p.2) -/ exact (X.mf.bm.sub MF.MU.bm).mul (X.mf.pois 36).bm)
  --> a : Integrable (fun r => ∫ (u : ℝ) in Set.Ico 0 (Xc 1 r), (cdf (X.mu K r - MU r)) (La r * u) * (cdf (pois 36 (X.mu K r))) (TX r - La r * u)) (volume.restrict (Set.Ioi 0))
  --> b : ∫ (p : ℝ × ℝ), (cdf (X.mu K p.1 - MU p.1)) (La p.1 * yy p.1 p.2) * (cdf (pois 36 (X.mu K p.1))) (TX p.1 - La p.1 * yy p.1 p.2) ∂𝔪 = ∫ (r : ℝ) in Set.Ioi 0, ∫ (u : ℝ) in Set.Ico 0 (Xc 1 r), (cdf (X.mu K r - MU r)) (La r * u) * (cdf (pois 36 (X.mu K r))) (TX r - La r * u)
  conv_lhs at b => simp only [act_sub, sub_mul]
  --> b : ∫ (p : ℝ × ℝ), (cdf (X.mu K p.1)) (La p.1 * yy p.1 p.2) * … - (cdf (MU p.1)) (La p.1 * yy p.1 p.2) * (cdf (pois 36 (X.mu K p.1))) (TX p.1 - La p.1 * yy p.1 p.2) ∂𝔪 = …
  have c := Vx_int (X.mf (K := K).pois 37); have d := Vx_int (MF.MU.pois 37)
  --> c : Integrable (fun r => Vx (pois 37 (X.mu K r)) r) (volume.restrict (Set.Ioi 0))
  --> d : Integrable (fun r => Vx (pois 37 (MU r)) r) (volume.restrict (Set.Ioi 0))
  unfold Fu Gu
  --> ⊢ |4 * ∫ (p : ℝ × ℝ), (cdf (X.mu K p.1)) (La p.1 * yy p.1 p.2) * (cdf ((fun r => pois 36 (X.mu K r)) p.1)) (TX p.1 - La p.1 * yy p.1 p.2) - (cdf (MU p.1)) (La p.1 * yy p.1 p.2) * (cdf ((fun r => pois 36 (X.mu K r)) p.1)) (TX p.1 - La p.1 * yy p.1 p.2) ∂𝔪 - …| ≤ 2 * X.dk K
  rw [b, (X.dk_row K).2, ← integral_const_mul, ← integral_const_mul, ← integral_sub c d, ← integral_sub (a.const_mul 4) (by exact c.sub d)]
  --> ⊢ |∫ (a : ℝ) in Set.Ioi 0, (4 * ∫ (u : ℝ) in Set.Ico 0 (Xc 1 a), (cdf (X.mu K a - MU a)) (La a * u) * (cdf (pois 36 (X.mu K a))) (TX a - La a * u)) - (Vx (pois 37 (X.mu K a)) a - Vx (pois 37 (MU a)) a)| ≤ ∫ (a : ℝ) in Set.Ioi 0, 2 * ∫ (u : ℝ) in Set.Ico 0 (Xc 1 a), (cdf (X.mu K a - MU a)) (La a * u) ^ 2 * min 6 (wgt a (La a * u))
  refine norm_integral_le_of_norm_le (G := ℝ) ((X.dk_row K).1.const_mul 2) ((ae_restrict_mem (by simp)).mono fun r h => ?_)
  --> r : ℝ;  h : r ∈ Set.Ioi 0
  --> ⊢ ‖(4 * ∫ (u : ℝ) in Set.Ico 0 (Xc 1 r), (cdf (X.mu K r - MU r)) (La r * u) * (cdf (pois 36 (X.mu K r))) (TX r - La r * u)) - (Vx (pois 37 (X.mu K r)) r - Vx (pois 37 (MU r)) r)‖ ≤ 2 * ∫ (u : ℝ) in Set.Ico 0 (Xc 1 r), (cdf (X.mu K r - MU r)) (La r * u) ^ 2 * min 6 (wgt r (La r * u))
  obtain ⟨m, E, e⟩ := (X.env' h k).diff2 (n := MU r) (sharp (pan_lt r)) 35
  --> m : 𝔸;  E : Env (TX r) (pois 35 (ML 10 (pan r))) (pois 35 (ML 0 (pan r))) m
  --> e : 4 • ((X.mu K r - MU r) * pois (35 + 1) (X.mu K r)) - (pois (35 + 2) (X.mu K r) - pois (35 + 2) (MU r)) = 8 • ((X.mu K r - MU r) * (m * (X.mu K r - MU r)))
  have Z := X.zero (K := K) h
  --> Z : r < 1 → Sup (La r) (X.mu K r - MU r) ∧ ms (X.mu K r - MU r) = 0
  generalize X.mu K r - MU r = d at *
  --> d : 𝔸
  --> e : 4 • (d * pois (35 + 1) (X.mu K r)) - (pois (35 + 2) (X.mu K r) - pois (35 + 2) (MU r)) = 8 • (d * (m * d))
  --> Z : r < 1 → Sup (La r) d ∧ ms d = 0
  --> ⊢ ‖(4 * ∫ (u : ℝ) in Set.Ico 0 (Xc 1 r), (cdf d) (La r * u) * …) - …‖ ≤ 2 * ∫ (u : ℝ) in Set.Ico 0 (Xc 1 r), (cdf d) (La r * u) ^ 2 * min 6 (wgt r (La r * u))
  have L := La_pos r
  --> L : 0 < La r
  have R (m : 𝔸) : ∫ u in .Ico 0 (Xc 1 r), (cdf d) (La r * u) * (cdf m) (TX r - La r * u) = Vx (d * m) r := by
    rw [int_scale (fun t => (cdf d) t * (cdf m) (TX r - t)) L (Xc_pos one_pos), Vx, ramp_mul, cv_eq (Ca.Hv.act _) (Ca.Hv.act _)]
    --> ⊢ ∀ (u : ℝ), La r * Xc 1 r ≤ u → u ≤ TX r → (cdf d) u = 0
    intro t a b
    --> t : ℝ;  a : La r * Xc 1 r ≤ t;  b : t ≤ TX r  ⊢ (cdf d) t = 0
    rcases Xc_cases r with ⟨k, e, -⟩ | ⟨-, e⟩ <;> rw [e] at a
    --> a : La r * 1 ≤ t;  k : r < 1;  e : Xc 1 r = 1
    · rw [((Z k).1.full (by linarith)).1, (Z k).2]
    --> a : La r * Xr r ≤ t;  e : Xc 1 r = Xr r
    · rw [TX, eps] at b; linarith
  have e : 4 * Vx (d * pois 36 (X.mu K r)) r - (Vx (pois 37 (X.mu K r)) r - Vx (pois 37 (MU r)) r) = 2 * Vx (d * ((4 : ℝ) • m * d)) r := by
    have := congr(Vx $e r); simp [Vx] at this ⊢; /-> this : (4 * (ramp (d * pois 36 (X.mu K r))) (TX r) - ((ramp (pois 37 (X.mu K r))) (TX r) - (ramp (pois 37 (MU r))) (TX r))) / La r = 8 * (ramp (d * (m * d))) (TX r) / La r  ⊢ 4 * ((ramp (d * pois 36 (X.mu K r))) (TX r) / La r) - ((ramp (pois 37 (X.mu K r))) (TX r) / La r - (ramp (pois 37 (MU r))) (TX r) / La r) = 2 * (4 * (ramp (d * (m * d))) (TX r) / La r) -/ linear_combination this
  have S := schur_row h (by simp) E Z
  --> S : ∫ (u : ℝ) in Set.Ico 0 (Xc 1 r), (cdf (4 • m * d)) (TX r - La r * u) ^ 2 / min 6 (wgt r (La r * u)) ≤ ∫ (u : ℝ) in Set.Ico 0 (Xc 1 r), (cdf d) (La r * u) ^ 2 * min 6 (wgt r (La r * u))
  have B {m f} (h : Measurable f) : BM fun u : ℝ => (cdf m) (f u) := (Ca.Hv.1.act m).comp h
  let w u := min 6 (wgt r (La r * u))
  have p (t) : 0.09 ≤ w t := by norm_num [w, wgt, Ww]
  have m : Measurable w := by unfold w wgt Ww idx; /-> ⊢ Measurable fun u => min 6 (max 9e-2 (FT 1 (pan r) (min ⌊La r * u / 12 + ↑0⌋₊ 255) * GT 1 (pan r) ⌊(TX r - La r * u) / 12 + ↑1⌋₊)) -/ fun_prop
  have : BM w := ⟨m, 6, fun t => abs_le.2 ⟨by linarith [p t], min_le_left ..⟩⟩
  have : BM fun u => (w u)⁻¹ := ⟨m.inv, 0.09⁻¹, fun t => by grw [abs_inv, ← (p t).trans (le_abs_self _)]⟩
  rw [R, e, ← R, norm_eq_abs, abs_mul, abs_two]
  --> ⊢ 2 * |∫ (u : ℝ) in Set.Ico 0 (Xc 1 r), (cdf d) (La r * u) * (cdf (4 • m✝ * d)) (TX r - La r * u)| ≤ …
  grw [cs_int (w := w) (B (by fun_prop)) (B (by fun_prop)) ‹_› ‹_› (fun t => by linarith [p t]) one_pos, S]; simp [w]; /-> ⊢ 2⁻¹ * ∫ (u : ℝ) in Set.Ico 0 (Xc 1 r), … ∂volume + 2⁻¹ * ∫ (u : ℝ) in Set.Ico 0 (Xc 1 r), (cdf d) (La r * u) ^ 2 * min 6 (wgt r (La r * u)) ≤ ∫ (u : ℝ) in Set.Ico 0 (Xc 1 r), (cdf d) (La r * u) ^ 2 * min 6 (wgt r (La r * u)) -/ linarith

lemma PhiK_eq (K) : X.Phi K = 16 * PoS 37 - (∫ r in .Ioi 0, Vx (pois 37 (X.mu K r)) r) +
    2 * ∫ p, Fu (X.mu K) p * Gu (fun r => pois 36 (X.mu K r)) p ∂𝔪 := by
  have y := X.meas
  --> y : ∀ (a : α), Measurable (X.y a)
  have M (S) : Measurable (X.Y S) := .const_add (by induction S using Multiset.induction <;> simp; fun_prop) _
  have V {Y} (m : Measurable Y) (h : ∀ r > 0, 0 ≤ Y r ∧ Y r ≤ 37) :
      Integrable (fun r => Rp (Xr r - Y r)) μP ∧ Vv Y = 16 - ∫ r in .Ioi 0, Rp (Xr r - Y r) := by
    have I := Xc_ig (c := 8⁻¹) (by simp)
    --> I : Integrable Xr (volume.restrict (Set.Ioi 0))
    have := I.mono' (f := fun r => Rp (Xr r - Y r)) (Measurable.aestronglyMeasurable (by unfold Rp Xc; /-> ⊢ Measurable fun r => max (1 / max r 8⁻¹ ^ 2 - Y r) 0 -/ fun_prop))
      ((ae_restrict_mem (by simp)).mono fun r k => by simp [Rp, abs_of_nonneg, h r k, (Xr_pos r).le])
    --> this : Integrable (fun r => Rp (Xr r - Y r)) (volume.restrict (Set.Ioi 0))
    refine ⟨this, (setIntegral_congr_fun (by simp) fun r k => ?_).trans ((integral_sub I this).trans (by norm_num [Xc_int]))⟩
    --> r : ℝ;  k : r ∈ Set.Ioi 0  ⊢ min (Y r) (1 / r ^ 2) = Xr r - Rp (Xr r - Y r)
    grind only [Rp, h r k, Xr_cases k, min_def, max_def]
  rw [Phi]; congr 1
  --> ⊢ (↑((X.σ.law K).po 37) fun S => Vv (X.Y S)) = 16 * PoS 37 - ∫ (r : ℝ) in Set.Ioi 0, Vx (pois 37 (X.mu K r)) r
  · have V {S} (k : S.card < 37) := V (M S) fun r h => X.Y_mem h k
    --> V : ∀ {S : Multiset α}, S.card < 37 → Integrable (fun r => Rp (Xr r - X.Y S r)) (volume.restrict (Set.Ioi 0)) ∧ Vv (X.Y S) = 16 - ∫ (r : ℝ) in Set.Ioi 0, Rp (Xr r - X.Y S r)
    rw [Law.po_congr _ fun S h => (V h).2, Law.sub, Law.po_integral _ fun S h => (V h).1]
    --> ⊢ (↑((X.σ.law K).po 37) fun S => 16) - ∫ (x : ℝ) in Set.Ioi 0, ↑((X.σ.law K).po 37) fun x_1 => Rp (Xr x - X.Y x_1 x) ∂volume = …
    simp [mul_comm]; refine setIntegral_congr_fun (by simp) fun r h => ?_
    --> r : ℝ;  h : r ∈ Set.Ioi 0
    --> ⊢ (↑((X.σ.law K).po 37) fun x => Rp (Xr r - X.Y x r)) = Vx (pois 37 (X.mu K r)) r
    have L := La_pos r
    --> L : 0 < La r
    rw [Vx, act_congr (g := fun t => min (Rp t) (Rp (TX r))) (by clear * -; grind [Rp]), X.act_pois h ⟨by unfold Rp; fun_prop, Rp (TX r), by clear * -; /-> ⊢ ∀ (x : ℝ), |min (Rp x) (Rp (TX r))| ≤ Rp (TX r) -/ grind [Rp]⟩,
      eq_div_iff L.ne', ← Law.mulr]
    --> ⊢ (↑((X.σ.law K).po 37) fun a => Rp (Xr r - X.Y a r) * La r) = ↑((X.σ.law K).po 37) fun S => min (Rp (TX r - La r * (X.Y S r - eps))) (Rp (TX r))
    congr; ext S
    --> S : Multiset α  ⊢ Rp (Xr r - X.Y S r) * La r = min (Rp (TX r - La r * (X.Y S r - eps))) (Rp (TX r))
    have : 0 ≤ X.Y S r - eps := by simpa [Y, eps] using Multiset.sum_nonneg (by simp [X.mem _ r h])
    rw [min_eq_left (by unfold Rp; gcongr; simpa [L] using this), TX, ← mul_sub, Rp_mul L]; /-> ⊢ Rp (Xr r - X.Y S r) * La r = La r * Rp (Xr r - eps - (X.Y S r - eps)) -/ ring_nf
  --> ⊢ (2 * ↑((X.σ.law K).po 36) fun S => ↑(X.σ.law K) fun a => (Vv fun r => X.Y S r + 1) - Vv fun r => X.Y S r + X.y a r) = …
  congr 1
  --> ⊢ (↑((X.σ.law K).po 36) …) = …
  let F a S (p : ℝ × ℝ) := Hv (yy p.1 p.2 - X.y a p.1) * Hv (Xr p.1 - yy p.1 p.2 - X.Y S p.1)
  have B (a S) : BM (F a S) := by unfold F Xc; /-> ⊢ BM fun p => Hv (yy p.1 p.2 - X.y a p.1) * Hv (1 / max p.1 8⁻¹ ^ 2 - yy p.1 p.2 - X.Y S p.1) -/ fun_prop
  trans (X.σ.law K).po 36 fun S => ∫ p, X.σ.law K (F · S p) ∂𝔪
  swap
  --> ⊢ (↑((X.σ.law K).po 36) fun S => ∫ (p : ℝ × ℝ), ↑(X.σ.law K) fun x => F x S p ∂𝔪) = …
  · rw [(Law.integral _ fun S => BM.int).2]
    --> ⊢ ∫ (x : ℝ × ℝ), ↑((X.σ.law K).po 36) fun x_1 => ↑(X.σ.law K) fun x_2 => F x_2 x_1 x ∂𝔪 = …
    refine integral_congr_ae (𝔪_ae.mono fun ⟨r, s⟩ h => ?_)
    --> x✝ : ℝ × ℝ;  r s : ℝ;  h : Strip (r, s).1 (r, s).2  ⊢ (fun x => …) (r, s) = (fun p => …) (r, s)
    simp only [F, X.Fu_eq h.1, X.Gu_eq h.1, Law.mulr, Law.mul]
  --> ⊢ … = ↑((X.σ.law K).po 36) fun S => ∫ (p : ℝ × ℝ), ↑(X.σ.law K) fun x => F x S p ∂𝔪
  refine Law.po_congr _ fun S k => ?_
  --> S : Multiset α;  k : S.card < 36  ⊢ (↑(X.σ.law K) …) = …
  rw [← (Law.integral _ fun a => (B a S).int).2]; congr; ext a
  --> a : α  ⊢ ((Vv fun r => X.Y S r + 1) - Vv fun r => X.Y S r + X.y a r) = ∫ (x : ℝ × ℝ), F a S x ∂𝔪
  have H {r} (h : 0 < r) := And.intro (X.Y_mem h k) (X.mem a r h)
  --> H : ∀ {r : ℝ}, 0 < r → (0 ≤ X.Y S r ∧ X.Y S r ≤ ↑36) ∧ 0 ≤ X.y a r ∧ X.y a r ≤ 1
  have u := V (Y := fun r => X.Y S r + 1) (by fun_prop) fun r h => by grind only [H h]
  --> u : Integrable (fun r => Rp (Xr r - (X.Y S r + 1))) (volume.restrict (Set.Ioi 0)) ∧ (Vv fun r => X.Y S r + 1) = 16 - ∫ (r : ℝ) in Set.Ioi 0, Rp (Xr r - (X.Y S r + 1))
  have v := V (Y := fun r => X.Y S r + X.y a r) (by fun_prop) fun r h => by grind only [H h]
  --> v : Integrable (fun r => Rp (Xr r - (X.Y S r + X.y a r))) (volume.restrict (Set.Ioi 0)) ∧ (Vv fun r => X.Y S r + X.y a r) = 16 - ∫ (r : ℝ) in Set.Ioi 0, Rp (Xr r - (X.Y S r + X.y a r))
  rw [u.2, v.2, sub_sub_sub_cancel_left, ← integral_sub v.1 u.1, (𝔪_row (fun r u => Hv (u - X.y a r) * Hv (Xr r - u - X.Y S r)) (B a S)).2]
  --> ⊢ ∫ (a_1 : ℝ) in Set.Ioi 0, Rp (Xr a_1 - (X.Y S a_1 + X.y a a_1)) - Rp (Xr a_1 - (X.Y S a_1 + 1)) = ∫ (r : ℝ) in Set.Ioi 0, ∫ (u : ℝ) in Set.Ico 0 (Xc 1 r), Hv (u - X.y a r) * Hv (Xr r - u - X.Y S r)
  refine setIntegral_congr_fun (by simp) fun r h => ?_
  --> r : ℝ;  h : r ∈ Set.Ioi 0  ⊢ Rp (Xr r - (X.Y S r + X.y a r)) - Rp (Xr r - (X.Y S r + 1)) = …
  have H := H h; have C := Xc_cases r
  --> H : (0 ≤ X.Y S r ∧ X.Y S r ≤ ↑36) ∧ 0 ≤ X.y a r ∧ X.y a r ≤ 1
  --> C : r < 1 ∧ Xc 1 r = 1 ∧ 1 ≤ Xr r ∨ 1 ≤ r ∧ Xc 1 r = Xr r
  clear * - H C
  rw [← integral_indicator (by simp), integral_congr_ae (g := (Set.Icc (X.y a r) (min 1 (Xr r - X.Y S r))).indicator 1)]
  --> ⊢ … = ∫ (a_1 : ℝ), (Set.Icc (X.y a r) (min 1 (Xr r - X.Y S r))).indicator 1 a_1
  · simp; /-> ⊢ Rp (Xr r - (X.Y S r + X.y a r)) - Rp (Xr r - (X.Y S r + 1)) = max (min 1 (Xr r - X.Y S r) - X.y a r) 0 -/ grind [Rp]
  --> ⊢ ((Set.Ico 0 (Xc 1 r)).indicator fun u => …) =ᵐ[volume] (Set.Icc (X.y a r) (min 1 (Xr r - X.Y S r))).indicator 1
  · exact (volume.ae_ne (Xc 1 r)).mono fun u _ => by
      --> u : ℝ;  x✝ : u ≠ Xc 1 r  ⊢ (Set.Ico 0 (Xc 1 r)).indicator (fun u => …) u = … 1 u
      have : Xc 1 r ≤ 1 := by grw [Xc, ← le_max_right]; /-> ⊢ 1 / 1 ^ 2 ≤ 1 -/ simp
      simp [Set.indicator, Hv]; /-> ⊢ (if 0 ≤ u ∧ u < Xc 1 r then if X.Y S r ≤ Xr r - u then if X.y a r ≤ u then 1 else 0 else 0 else 0) = if X.y a r ≤ u ∧ u ≤ 1 ∧ u ≤ Xr r - X.Y S r then 1 else 0 -/ grind

lemma ek_le : ∀ᶠ K in atTop, X.dk K ≤ 0.49 * X.ek K ∧ X.ek K ≤ 123.6 * RES + 1.4e-21 := by
  have := wi_bm
  --> this : BM fun p => (ww p)⁻¹
  have A (K) : X.dk K ≤ 0.49 * X.ek K := by
    rw [dk, ek, ← integral_const_mul, ← 𝔪_swap]
    --> ⊢ ∫ (p : ℝ × ℝ), (Fu (X.mu K) p.swap - Fu MU p.swap) ^ 2 * ww p.swap ∂𝔪 ≤ ∫ (a : ℝ × ℝ), 0.49 * ((Fu (X.mu K) a.swap - Fu MU a.swap) ^ 2 / ww a) ∂𝔪
    refine integral_mono_ae (BM.mul (by fun_prop) ww_bm.comp).int BM.int (𝔪_ae.mono fun p h => ?_)
    --> p : ℝ × ℝ;  h : Strip p.1 p.2  ⊢ (fun p => …) p ≤ (fun a => …) p
    have := ww_ge p; have := ww_ge p.swap
    --> this✝ : 9e-2 ≤ ww p;  this : 9e-2 ≤ ww p.swap
    have : ww p * ww p.swap ≤ 0.49 := le_trans (mul_le_mul (by simp [ww, wgt, Nat.le_of_lt_succ h.gd.1])
      (by simp [ww, wgt, Nat.le_of_lt_succ h.symm.gd.1]) (by positivity) (by norm_num [Ww])) h.gd.2.2.1
    dsimp only; grw [← this]; apply le_of_eq; /-> ⊢ … = ww p * ww p.swap * ((Fu (X.mu K) p.swap - Fu MU p.swap) ^ 2 / ww p) -/ field
  have B (K) (k : 8 ≤ K) : X.ek (K + 1) ≤ 0.7 * X.ek K + (1.001 * RES + 1.1e-23) / 0.027 := by
    grw [ek, integral_mono_ae (g := fun p => 0.7⁻¹ * ((Gu (fun r => pois 36 (X.mu K r)) p - Gu (fun r => pois 36 (MU r)) p) ^ 2 / ww p) +
      0.027⁻¹ * (Fu MU p.swap - Gu (fun r => pois 36 (MU r)) p) ^ 2) BM.int BM.int (𝔪_ae.mono _)]
    --> ⊢ ∫ (x : ℝ × ℝ), 0.7⁻¹ * ((Gu (fun r => pois 36 (X.mu K r)) x - Gu (fun r => pois 36 (MU r)) x) ^ 2 / ww x) + 27e-3⁻¹ * (Fu MU x.swap - Gu (fun r => pois 36 (MU r)) x) ^ 2 ∂𝔪 ≤ …
    · int_lin; norm_num; /-> ⊢ 10 / 7 * ∫ (a : ℝ × ℝ), (Gu (fun r => pois 36 (X.mu K r)) a - Gu (fun r => pois 36 (MU r)) a) ^ 2 / ww a ∂𝔪 + 1000 / 27 * ∫ (a : ℝ × ℝ), (Fu MU a.swap - Gu (fun r => pois 36 (MU r)) a) ^ 2 ∂𝔪 ≤ 7 / 10 * X.ek K + (1001 / 1000 * RES + 11 / 1000000000000000000000000) / (27 / 1000) -/ linarith [X.I1 k, Res_num, A K]
    --> ⊢ ∀ (x : ℝ × ℝ), Strip x.1 x.2 → (Fu (X.mu (K + 1)) x.swap - Fu MU x.swap) ^ 2 / ww x ≤ (fun p => 0.7⁻¹ * ((Gu (fun r => pois 36 (X.mu K r)) p - Gu (fun r => pois 36 (MU r)) p) ^ 2 / ww p) + 27e-3⁻¹ * (Fu MU p.swap - Gu (fun r => pois 36 (MU r)) p) ^ 2) x
    intro ⟨r, s⟩ h
    --> r s : ℝ;  h : Strip (r, s).1 (r, s).2
    --> ⊢ (Fu (X.mu (K + 1)) (r, s).swap - Fu MU (r, s).swap) ^ 2 / ww (r, s) ≤ … (r, s)
    have H {a b c w : ℝ} (h : 0.09 ≤ w) : (a - b) ^ 2 / w ≤ 0.7⁻¹ * ((a - c) ^ 2 / w) + 0.027⁻¹ * (b - c) ^ 2 := by
      field_simp; /-> ⊢ (a - b) ^ 2 * 0.7 * 27e-3 ≤ (a - c) ^ 2 * 27e-3 + w * 0.7 * (b - c) ^ 2 -/ nlinarith [sq_nonneg (0.3 * (a - c) + 0.7 * (b - c)), sq_nonneg (b - c)]
    simp only [Prod.swap, X.Fu_succ h.2.1 h.1]; /-> ⊢ (Gu (fun r => pois 36 (X.mu K r)) (r, s) - Fu MU (s, r)) ^ 2 / ww (r, s) ≤ 0.7⁻¹ * ((Gu (fun r => pois 36 (X.mu K r)) (r, s) - Gu (fun r => pois 36 (MU r)) (r, s)) ^ 2 / ww (r, s)) + 27e-3⁻¹ * (Fu MU (s, r) - Gu (fun r => pois 36 (MU r)) (r, s)) ^ 2 -/ exact H (ww_ge _)
  have C (K) (k : 8 ≤ K) : X.ek K ≤ (1.001 * RES + 1.1e-23) / 0.0081 + 0.7 ^ K * ((X.ek 8 - (1.001 * RES + 1.1e-23) / 0.0081) / 0.7 ^ 8) := by
    induction K, k using Nat.le_induction with
    --> ⊢ X.ek 8 ≤ (1.001 * RES + 11e-24) / 81e-4 + 0.7 ^ 8 * ((X.ek 8 - (1.001 * RES + 11e-24) / 81e-4) / 0.7 ^ 8)
    | base => norm_num; /-> ⊢ X.ek 8 ≤ (1001 / 1000 * RES + 11 / 1000000000000000000000000) / (81 / 10000) + 5764801 / 100000000 * ((X.ek 8 - (1001 / 1000 * RES + 11 / 1000000000000000000000000) / (81 / 10000)) / (5764801 / 100000000)) -/ linarith
    --> h : X.ek K ≤ (1.001 * RES + 11e-24) / 81e-4 + 0.7 ^ K * ((X.ek 8 - (1.001 * RES + 11e-24) / 81e-4) / 0.7 ^ 8)
    --> ⊢ X.ek (K + 1) ≤ (1.001 * RES + 11e-24) / 81e-4 + 0.7 ^ (K + 1) * …
    | succ K k h => linear_combination B K k + 0.7 * h
  filter_upwards [eventually_ge_atTop 8, ((tendsto_pow_atTop_nhds_zero_of_lt_one (r := (0.7 : ℝ)) (by norm_num) (by norm_num)).mul_const
    ((X.ek 8 - (1.001 * RES + 1.1e-23) / 0.0081) / 0.7 ^ 8)).eventually_le_const (u := 1e-30) (by norm_num)] with K k h
  --> K : ℕ;  k : 8 ≤ K;  h : 0.7 ^ K * ((X.ek 8 - (1.001 * RES + 11e-24) / 81e-4) / 0.7 ^ 8) ≤ 1e-30
  exact ⟨A K, by grw [C K k, h]; /-> ⊢ (1.001 * RES + 11e-24) / 81e-4 + 1e-30 ≤ 123.6 * RES + 14e-22 -/ norm_num [RES]⟩

theorem stable (s : ℝ) (hs : |s| ≤ 1) : ∃ᶠ K in atTop, s * (X.Phi K - PHI) ≤ 295 * RES + ERR + TOL + 4e-21 := by
  let a K := s * ∫ p, Fu (X.mu K) p * Fu MU p.swap ∂𝔪
  have : ∃ᶠ K in atTop, a (K + 1) ≤ a K + 1e-30 := by
    obtain ⟨-, C, H⟩ : BM (Fu MU) := by fun_prop
    have B (K : ℕ) : |a K| ≤ 1 * (1 * C * 𝔪.real .univ) := abs_mul_le hs (norm_integral_le_of_norm_le_const (G := ℝ) (𝔪_ae.mono fun p h =>
      have S := X.spec K h.1; abs_mul_le (S.1.abs.trans (S.1.le_ms.trans S.2.2.1.le)) (H _)))
    by_contra! h
    --> h : ∀ᶠ (x : ℕ) in atTop, a x + 1e-30 < a (x + 1)  ⊢ False
    obtain ⟨K, h⟩ := eventually_atTop.1 h
    --> K : ℕ;  h : ∀ (b : ℕ), K ≤ b → a b + 1e-30 < a (b + 1)
    have (n : ℕ) : a K + n * 1e-30 ≤ a (K + n) := by
      induction n with
      --> ⊢ a K + ↑0 * 1e-30 ≤ a (K + 0)
      | zero => simp
      --> k : a K + ↑n * 1e-30 ≤ a (K + n)  ⊢ a K + ↑(n + 1) * 1e-30 ≤ a (K + (n + 1))
      | succ n k => push_cast [← add_assoc]; /-> ⊢ a K + (↑n + 1) * 1e-30 ≤ a (K + n + 1) -/ linarith [h (K + n) (by simp)]
    obtain ⟨n, h⟩ := exists_nat_gt (4e30 * C)
    --> n : ℕ;  h : 4e30 * C < ↑n
    simp [abs_le] at B; /-> B : ∀ (K : ℕ), -(C * 2) ≤ a K ∧ a K ≤ C * 2 -/ linarith [this n, B K, B (K + n)]
  refine this.mp ?_
  --> ⊢ ∀ᶠ (x : ℕ) in atTop, a (x + 1) ≤ a x + 1e-30 → s * (X.Phi x - PHI) ≤ 295 * RES + ERR + TOL + 4e-21
  filter_upwards [eventually_ge_atTop 8, X.ek_le, (tendsto_add_atTop_nat 1).eventually X.ek_le] with K k A B h
  --> K : ℕ;  k : 8 ≤ K;  A : X.dk K ≤ 0.49 * X.ek K ∧ X.ek K ≤ 123.6 * RES + 14e-22
  --> B : X.dk (K + 1) ≤ 0.49 * X.ek (K + 1) ∧ X.ek (K + 1) ≤ 123.6 * RES + 14e-22
  --> h : a (K + 1) ≤ a K + 1e-30  ⊢ s * (X.Phi K - PHI) ≤ 295 * RES + ERR + TOL + 4e-21
  have C := cs_int (μ := 𝔪) (f := fun p => Fu (X.mu K) p - Fu MU p) (g := fun p => Fu (X.mu (K + 1)) p.swap - Fu MU p.swap)
    (by fun_prop) (by fun_prop) ww_bm wi_bm (fun p => by linarith [ww_ge p]) (c := 0.7⁻¹) (by norm_num)
  --> C : |∫ (x : ℝ × ℝ), (Fu (X.mu K) x - Fu MU x) * (Fu (X.mu (K + 1)) x.swap - Fu MU x.swap) ∂𝔪| ≤ 0.7⁻¹ / 2 * ∫ (x : ℝ × ℝ), (Fu (X.mu K) x - Fu MU x) ^ 2 * ww x ∂𝔪 + 0.7⁻¹⁻¹ / 2 * ∫ (x : ℝ × ℝ), (Fu (X.mu (K + 1)) x.swap - Fu MU x.swap) ^ 2 / ww x ∂𝔪
  rw [← dk, ← ek] at C
  --> C : … ≤ 0.7⁻¹ / 2 * X.dk K + 0.7⁻¹⁻¹ / 2 * X.ek (K + 1)
  have e (f : ℝ × ℝ → ℝ) : ∫ p, f p * Gu (fun r => pois 36 (X.mu K r)) p ∂𝔪 = ∫ p, f p * Fu (X.mu (K + 1)) p.swap ∂𝔪 :=
    integral_congr_ae (𝔪_ae.mono fun p h => by simp [Prod.swap, X.Fu_succ h.2.1 h.1])
  have I := X.I2 k
  --> I : |4 * ∫ (p : ℝ × ℝ), Fu (X.mu K) p * Gu (fun r => pois 36 (X.mu K r)) p - Fu MU p * Gu (fun r => pois 36 (X.mu K r)) p ∂𝔪 - ((∫ (r : ℝ) in Set.Ioi 0, Vx (pois 37 (X.mu K r)) r) - ∫ (r : ℝ) in Set.Ioi 0, Vx (pois 37 (MU r)) r)| ≤ 2 * X.dk K
  simp only [mul_sub, sub_mul] at C
  --> C : |∫ (x : ℝ × ℝ), Fu (X.mu K) x * Fu (X.mu (K + 1)) x.swap - Fu MU x * Fu (X.mu (K + 1)) x.swap - (Fu (X.mu K) x * Fu MU x.swap - Fu MU x * Fu MU x.swap) ∂𝔪| ≤ …
  int_lin at C I; simp only [e, abs_le] at C I
  --> I : -(2 * X.dk K) ≤ 4 * (∫ (p : ℝ × ℝ), Fu (X.mu K) p * Fu (X.mu (K + 1)) p.swap ∂𝔪 - ∫ (p : ℝ × ℝ), Fu MU p * Fu (X.mu (K + 1)) p.swap ∂𝔪) - … ∧ 4 * (∫ (p : ℝ × ℝ), Fu (X.mu K) p * Fu (X.mu (K + 1)) p.swap ∂𝔪 - ∫ (p : ℝ × ℝ), Fu MU p * Fu (X.mu (K + 1)) p.swap ∂𝔪) - ((∫ (r : ℝ) in Set.Ioi 0, Vx (pois 37 (X.mu K r)) r) - ∫ (r : ℝ) in Set.Ioi 0, Vx (pois 37 (MU r)) r) ≤ 2 * X.dk K
  have f : ∫ p, Fu MU p * Fu (X.mu (K + 1)) p.swap ∂𝔪 = ∫ p, Fu (X.mu (K + 1)) p * Fu MU p.swap ∂𝔪 := by rw [← 𝔪_swap]; /-> ⊢ ∫ (p : ℝ × ℝ), Fu MU p.swap * Fu (X.mu (K + 1)) p.swap.swap ∂𝔪 = … -/ simp [mul_comm]
  have P := abs_le.1 PhiT_num
  --> P : -(ERR + TOL + 1e-22) ≤ PhiT - PHI ∧ PhiT - PHI ≤ ERR + TOL + 1e-22
  have : |X.Phi K - PHI - 2 * (∫ p, Fu (X.mu (K + 1)) p * Fu MU p.swap ∂𝔪 - ∫ p, Fu (X.mu K) p * Fu MU p.swap ∂𝔪)| ≤ 295 * RES + ERR + TOL + 3.9e-21 := by
    rw [PhiT] at P; rw [PhiK_eq, e, abs_le]; /-> P : -(ERR + TOL + 1e-22) ≤ (16 * PoS 37 - ∫ (r : ℝ) in Set.Ioi 0, Vx (pois 37 (MU r)) r) + 2 * ∫ (p : ℝ × ℝ), Fu MU p * Fu MU p.swap ∂𝔪 - PHI ∧ (16 * PoS 37 - ∫ (r : ℝ) in Set.Ioi 0, Vx (pois 37 (MU r)) r) + 2 * ∫ (p : ℝ × ℝ), Fu MU p * Fu MU p.swap ∂𝔪 - PHI ≤ ERR + TOL + 1e-22  ⊢ (long) -/ constructor <;> linarith [show 0 ≤ RES by norm_num [RES]]
  linear_combination le_of_abs_le (abs_mul_le hs this) + 2 * h
end Sys

end
end Numerics
end

section -- A.Key


namespace Numerics
noncomputable section
open Finset hiding Icc Ico Ioo Ioc Ici Ioi Iic Iio mem_Icc mem_Ico mem_Ioo mem_Ioc mem_Ioi mem_Ici
set_option autoImplicit false
set_option maxHeartbeats 400000
open Real Filter MeasureTheory Topology
variable {r c d t d0 d1 d2 : ℝ} {K z : ℕ}
structure Cv where (y : ℝ → ℝ) (meas : Measurable y) (cc : CC y y) (le : ∀ {r}, 0 < r → y r ≤ 1)
lemma Cv.mem (a : Cv) (h : 0 < r) : 0 ≤ a.y r ∧ a.y r ≤ 1 := ⟨a.cc.c0.nonneg h, a.le h⟩
def Cv.one : Cv := ⟨fun _ => 1, by simp, .const zero_le_one, by simp⟩
def YS (S : Multiset Cv) (r : ℝ) := eps + (S.map (·.y r)).sum
variable {S : Multiset Cv}
lemma YS_cons {a} : YS (a ::ₘ S) = fun r => a.y r + YS S r := by ext; /-> x✝ : ℝ  ⊢ YS (a ::ₘ S) x✝ = a.y x✝ + YS S x✝ -/ simp [YS, add_left_comm]
lemma YS_cc (S) : CC (YS S) (YS S) := S.induction (CC.const (c := eps + 0) (add_nonneg eps_pos.le le_rfl)) fun a _ h => YS_cons ▸ a.cc.add h
lemma YS_mem (k : S.card < 37) (h : 0 < r) : eps ≤ YS S r ∧ YS S r ≤ 49 := by
  refine ⟨le_add_of_nonneg_right (Multiset.sum_nonneg (by simp [Cv.mem _ h])), ?_⟩
  --> ⊢ YS S r ≤ 49
  grw [YS, Multiset.sum_le_card_nsmul _ 1 (by simp [Cv.mem _ h]), Multiset.card_map, nsmul_one, k]; /-> ⊢ eps + ↑37 ≤ 49 -/ norm_num [eps]
lemma YS_cy (k : S.card < 37) : CY (YS S) := ⟨(YS_cc S).c0, (YS_mem k · |>.1), (YS_mem k · |>.2)⟩
structure Atom extends Cv where (f : ℝ → ℝ) (cf : CC f fun _ => 0.5)
def cen : Atom := ⟨⟨yC, by unfold yC; fun_prop, cen_cc.1.1, fun h => by grw [yC, ← h]; norm_num⟩, fC, cen_cc.2.1⟩
def Atom.Y (a : Atom) (S : Multiset Cv) := YS (a.1 ::ₘ S)
lemma Atom.inp (a : Atom) (h : S.card < 35) : Inp (a.Y S) a.f := ⟨YS_cy (by simp; omega), YS_cc _, a.cf⟩
abbrev Atom.Ds (a b : Atom) := Numerics.Ds a.y b.y a.f b.f
variable {a b : Atom} {F G : Atom → ℝ}
lemma Atom.dY (h : a.Ds b d0 d1 d2) (S) : Numerics.Ds (a.Y S) (b.Y S) a.f b.f d0 d1 d2 := fun r k => by
  --> ⊢ |a.Y S r - b.Y S r| ≤ d0 * ν0 r ∧ |deriv (a.Y S) r - deriv (b.Y S) r| ≤ d1 * ν1 r ∧ |deriv a.f r - deriv b.f r| ≤ d2 * ν2 r
  simpa [Atom.Y, YS_cons, fun a : Cv => ((a.cc r k).1.fun_add (YS_cc S r k).1).deriv] using h r k
def Kd (z : ℕ) (d0 d1 d2 : ℝ) := KA 0 z * d0 + KA 1 z * d1 + KA 2 z * d2
def Lip (F : Atom → ℝ) (c : ℝ) :=
  ∀ ⦃a b : Atom⦄ ⦃d0 d1 d2⦄ ⦃z : ℕ⦄, a.Ds b d0 d1 d2 → z ≤ 192 * a.y 0.75 → z ≤ 192 * b.y 0.75 → |F a - F b| ≤ c * Kd z d0 d1 d2
def Nrm (F : Atom → ℝ) (c : ℝ) := Lip F c ∧ |F cen| ≤ c * M0
lemma Nrm.add (h : Nrm F c) (k : Nrm G d) : Nrm (F + G) (c + d) :=
  ⟨fun a b _ _ _ _ u v w => by grw [add_mul, ← h.1 u v w, ← k.1 u v w, ← abs_add_le]; /-> ⊢ |(F + G) a - (F + G) b| ≤ |F a - F b + (G a - G b)| -/ simp [add_sub_add_comm],
    by grw [add_mul, ← h.2, ← k.2, ← abs_add_le]; /-> ⊢ |(F + G) cen| ≤ |F cen + G cen| -/ rfl⟩
lemma Nrm.smul (h : Nrm F c) (t : ℝ) : Nrm (t • F) (|t| * c) :=
  ⟨fun a b _ _ _ _ u v w => by simpa [← mul_sub, mul_assoc] using abs_mul_le le_rfl (h.1 u v w), by simpa [mul_assoc] using abs_mul_le le_rfl h.2⟩
lemma Nrm.law {α} (L : Law α) {F : α → Atom → ℝ} (H : ∀ x, Nrm (F x) c) : Nrm (fun a => L (F · a)) (L fun _ => c) := by
  obtain ⟨E, h⟩ := L; dsimp only
  --> E : (α → ℝ) → ℝ;  h : IsLaw E  ⊢ Nrm (fun a => E fun x => F x a) (E fun x => c)
  induction h with
  --> ⊢ Nrm (fun a => (fun x => 0) fun x => F x a) ((fun x => 0) fun x => c)
  | zero => simp [Nrm, Lip]
  --> a✝ : α  ⊢ Nrm (fun a => (fun f => f a✝) fun x => F x a) ((fun f => f a✝) fun x => c)
  | pt => apply H
  --> t : ℝ;  k : 0 ≤ t;  a✝ : IsLaw E✝;  h : Nrm (fun a => E✝ fun x => F x a) (E✝ fun x => c)
  --> ⊢ Nrm (fun a => (fun f => t * E✝ f) fun x => F x a) ((fun f => t * E✝ f) fun x => c)
  | @mul t _ k _ h => simpa [abs_of_nonneg k] using! h.smul t
  --> a✝¹ : IsLaw E✝;  a✝ : IsLaw F✝;  h : Nrm (fun a => E✝ fun x => F x a) (E✝ fun x => c)
  --> k : Nrm (fun a => F✝ fun x => F x a) (F✝ fun x => c)
  --> ⊢ Nrm (fun a => (fun f => E✝ f + F✝ f) fun x => F x a) ((fun f => E✝ f + F✝ f) fun x => c)
  | add _ _ h k => exact h.add k
def bin (z : ℕ) (S : Multiset Cv) := min (z + ⌈192 * YS S 0.75 - 0.5⌉₊) 1400
lemma bin_lt : bin z S < 1401 := by simp [bin]
lemma bin_mem (k : S.card < 35) (h : z ≤ 192 * a.y 0.75 ∧ 192 * a.y 0.75 < z + 1) :
    bin z S - 0.5 ≤ 192 * a.Y S 0.75 ∧ (bin z S < 1400 → 192 * a.Y S 0.75 ≤ bin z S + 1.5) := by
  have := (YS_cy (S := S) (by omega)).pos r0_pos
  --> this : 0 < YS S 0.75
  simp only [bin, Atom.Y, YS_cons]; refine ⟨?_, fun k => ?_⟩
  --> ⊢ ↑(min (z + ⌈192 * YS S 0.75 - 0.5⌉₊) 1400) - 0.5 ≤ 192 * (a.y 0.75 + YS S 0.75)
  · grw [min_le_left, Nat.cast_add, Nat.ceil_lt_add_one_of_gt_neg_one] <;> linarith
  --> k : min (z + ⌈192 * YS S 0.75 - 0.5⌉₊) 1400 < 1400
  --> ⊢ 192 * (a.y 0.75 + YS S 0.75) ≤ ↑(min (z + ⌈192 * YS S 0.75 - 0.5⌉₊) 1400) + 1.5
  · grw [min_eq_left (by omega), Nat.cast_add, ← Nat.le_ceil]; /-> ⊢ 192 * (a.y 0.75 + YS S 0.75) ≤ ↑z + (192 * YS S 0.75 - 0.5) + 1.5 -/ linarith
lemma Atom.z_lt (h : z ≤ 192 * a.y 0.75) : z < 193 := by rify; /-> ⊢ ↑z < 193 -/ linarith [a.le r0_pos]

variable [HF]
def Inp.cv {Y f} (I : Inp Y f) : Cv := ⟨Γ Y, measurable_of_continuousOn_compl_singleton 0 fun r h => ContinuousAt.continuousWithinAt <|
  (lt_or_gt_of_ne h).elim (fun h => continuousAt_const.congr ((gt_mem_nhds h).mono fun _ k => (if_neg k.not_ge).symm))
    fun h => (I.step.1.1 r h).1.continuousAt, I.step.1.1, fun h => (I.cy.Γ_mem h.le).2⟩
def stp (S : Multiset Cv) : Cv := if h : S.card < 37 then Inp.cv ⟨YS_cy h, YS_cc S, cen.cf⟩ else .one
lemma stp_y (h : S.card < 37) : (stp S).y = Γ (YS S) := by rw [stp, dif_pos h]; /-> ⊢ ⋯.cv.y = Γ (YS S) -/ rfl
def XS : Sys Cv := ⟨⟨.one, .one, stp⟩, Cv.y, Cv.meas, fun a _ => a.mem, rfl, fun _ _ => rfl,
  fun S _ _ h => have h : S.card < 37 := by omega
    stp_y h ▸ (YS_cy h).rde⟩
def Atom.Φ (a : Atom) (S : Multiset Cv) : Atom := if h : S.card < 35 then ⟨(a.inp h).cv, _, (a.inp h).step.2.1⟩ else a
lemma Atom.Φ_eq (h : S.card < 35) : (a.Φ S).y = Γ (a.Y S) ∧ (a.Φ S).f = Φf (a.Y S) a.f := by simp [Φ, h, Inp.cv]
def Atom.act (a : Atom) (S : Multiset Cv) (F : Atom → ℝ) := ww (a.Y S) a.f * F (a.Φ S)
abbrev lw (K : ℕ) := XS.σ.law (K + 8)
def TL (K : ℕ) : Module.End ℝ (Atom → ℝ) where
  toFun F a := 4 * (lw K).po 35 (a.act · F)
  map_add' _ _ := by ext; /-> ⊢ (4 * ↑((lw K).po 35) fun x => x✝.act x (x✝² + x✝¹)) = ((fun a => 4 * ↑((lw K).po 35) fun x => a.act x x✝²) + fun a => 4 * ↑((lw K).po 35) fun x => a.act x x✝¹) x✝ -/ simp [Atom.act, mul_add, Law.add]
  map_smul' c _ := by ext; /-> ⊢ (4 * ↑((lw K).po 35) fun x => x✝.act x (c • x✝¹)) = ((RingHom.id ℝ) c • fun a => 4 * ↑((lw K).po 35) fun x => a.act x x✝¹) x✝ -/ simp [Atom.act, mul_left_comm _ c, Law.mul]
lemma TL_eq : TL K F a = 4 * (lw K).po 35 (a.act · F) := rfl

lemma kT_le (j) : (lw K).po 35 (fun S => kT j (bin z S)) ≤ kE j z := by
  have e (S) : kT j (bin z S) = kT j 1400 + ∑ k ∈ range 1400, kD j (z + k) * Hv ((k + 0.5) / 192 - YS S 0.75) := by
    have := sum_range_sub' (fun k => kT j (min (z + max k ⌈192 * YS S 0.75 - 0.5⌉₊) 1400)) 1400
    --> this : ∑ i ∈ range 1400, (kT j (min (z + max i ⌈192 * YS S 0.75 - 0.5⌉₊) 1400) - kT j (min (z + max (i + 1) ⌈192 * YS S 0.75 - 0.5⌉₊) 1400)) = kT j (min (z + max 0 ⌈192 * YS S 0.75 - 0.5⌉₊) 1400) - kT j (min (z + max 1400 ⌈192 * YS S 0.75 - 0.5⌉₊) 1400)
    rw [Nat.zero_max, min_eq_right (a := z + max _ _) (by omega)] at this
    --> this : … = kT j (min (z + ⌈192 * YS S 0.75 - 0.5⌉₊) 1400) - kT j 1400
    rw [← sub_eq_iff_eq_add', bin, ← this]; scongr k hk
    --> k : ℕ;  hk : k ∈ range 1400
    --> ⊢ kT j (min (z + max k ⌈192 * YS S 0.75 - 0.5⌉₊) 1400) - kT j (min (z + max (k + 1) ⌈192 * YS S 0.75 - 0.5⌉₊) 1400) = …
    have : 0 ≤ (k + 0.5) / 192 - YS S 0.75 ↔ ⌈192 * YS S 0.75 - 0.5⌉₊ ≤ k := by rw [Nat.ceil_le]; /-> ⊢ 0 ≤ (↑k + 0.5) / 192 - YS S 0.75 ↔ 192 * YS S 0.75 - 0.5 ≤ ↑k -/ constructor <;> intro <;> linarith
    simp only [Hv, this, kD]; generalize ⌈(_ : ℝ)⌉₊ = n; clear * -; /-> n : ℕ  ⊢ kT j (min (z + max k n) 1400) - kT j (min (z + max (k + 1) n) 1400) = (kT j (min (z + k) 1400) - kT j (min (z + k + 1) 1400)) * if n ≤ k then 1 else 0 -/ grind
  simp only [e, Law.add, Law.sum, Law.mul, Scheme.po_const, kE]
  --> ⊢ (PoS 35 * kT j 1400 + ∑ i ∈ range 1400, kD j (z + i) * ↑((lw K).po 35) fun a => Hv ((↑i + 0.5) / 192 - YS a 0.75)) ≤ max (kT j 1400) 0 + ∑ k ∈ range 1400, max (kD j (z + k) * cpL 10 19 (kJ k)) (kD j (z + k) * pc 0 19 (kJ k))
  gcongr ?_ + ∑ k ∈ _, ?_ with k hk
  --> ⊢ PoS 35 * kT j 1400 ≤ max (kT j 1400) 0
  · nlinarith [PoS_le 35, show 0 ≤ PoS 35 from sum_nonneg fun _ _ => (Po_pos _).le, le_max_left (kT j 1400) 0, le_max_right (kT j 1400) 0]
  --> k : ℕ;  hk : k ∈ range 1400
  --> ⊢ (kD j (z + k) * ↑((lw K).po 35) fun a => Hv ((↑k + 0.5) / 192 - YS a 0.75)) ≤ …
  obtain ⟨l, u, J⟩ := fKJ
  --> l : edge 19 ≤ 0.75;  u : 0.75 < edge 20;  J : ∀ k < 1400, kJ k ≤ jm 19
  have P : pan 0.75 = 19 := (Nat.find_eq_iff _).2 ⟨.inr u, fun n h => by grind only [edge_mono h (by simp)]⟩
  have X : (0.75 - rc 19) / rh 19 = xo 0.75 := by
    have := rr_xo r0_pos.le (by norm_num); rw [P, rr] at this; rw [div_eq_iff (rh_pos (by simp)).ne']; /-> this : rc 19 + rh 19 * xo 0.75 = 0.75  ⊢ 0.75 - rc 19 = xo 0.75 * rh 19 -/ linarith
  set t := La 0.75 * ((k + 0.5) / 192 - eps)
  have J := J k (mem_range.1 hk)
  --> J : kJ k ≤ jm 19
  have : kJ k = min (idx 1 t) 16383 := by simp [kJ, bs_eq, X, idx, t, La, P]
  rw [show kJ k = idx 1 t by have := (fMass 19 (by simp)).1; omega] at J ⊢
  --> J : idx 1 t ≤ jm 19
  --> ⊢ … ≤ max (kD j (z + k) * cpL 10 19 (idx 1 t)) (kD j (z + k) * pc 0 19 (idx 1 t))
  obtain ⟨A, B⟩ := XS.env (T := t) (K + 8) r0_pos (.inl (by norm_num))
  --> A : PLe t (ML (min (K + 8) 8 + 2) (pan 0.75)) (XS.mu (K + 8) 0.75)
  --> B : PLe t (XS.mu (K + 8) 0.75) (ML 0 (pan 0.75))
  rw [P] at A B; rw [min_eq_right (by simp)] at A
  --> A : PLe t (ML (8 + 2) 19) (XS.mu (K + 8) 0.75);  B : PLe t (XS.mu (K + 8) 0.75) (ML 0 19)
  have A := (cp_lower (s := 8) (by simp) (by simp) (by simp) J).trans ((A.pois 35).2.2 _ le_rfl)
  --> A : cpL (8 + 2) 19 (idx 1 t) ≤ (cdf (pois 35 (XS.mu (K + 8) 0.75))) t
  have B := ((B.pois 35).2.2 _ le_rfl).trans (cp_upper (by simp) J)
  --> B : (cdf (pois 35 (XS.mu (K + 8) 0.75))) t ≤ pc 0 19 (idx 1 t)
  simp only [XS.act_pois r0_pos Ca.Hv.1, t, ← mul_sub, Hv_mul, sub_sub_sub_cancel_right] at A B
  --> A : cpL (8 + 2) 19 (idx 1 (La 0.75 * ((↑k + 0.5) / 192 - eps))) ≤ ↑((XS.σ.law (K + 8)).po 35) fun S => Hv ((↑k + 0.5) / 192 - XS.Y S 0.75)
  --> B : (↑((XS.σ.law (K + 8)).po 35) fun S => Hv ((↑k + 0.5) / 192 - XS.Y S 0.75)) ≤ pc 0 19 (idx 1 (La 0.75 * ((↑k + 0.5) / 192 - eps)))
  exact le_max_iff.2 ((le_total _ 0).imp (mul_le_mul_of_nonpos_left A) (mul_le_mul_of_nonneg_left B))

lemma KA_mem (h : z < 193) (j) (hj : j < 3 := by simp) : 4 * kE j z ≤ 0.99 * KA j z ∧ 0.001 ≤ KA j z ∧ KA j z ≤ 20 := by grind only [fKA j hj z h]
lemma Kd_ge (D : a.Ds b d0 d1 d2) (h : z < 193) : d0 + d2 ≤ 1000 * Kd z d0 d1 d2 := by
  obtain ⟨_, _, _⟩ := D.nonneg
  --> left✝¹ : 0 ≤ d0;  left✝ : 0 ≤ d1;  right✝ : 0 ≤ d2
  grw [Kd, ← (KA_mem h 0).2.1, ← (KA_mem h 1).2.1, ← (KA_mem h 2).2.1]; /-> ⊢ d0 + d2 ≤ 1000 * (1e-3 * d0 + 1e-3 * d1 + 1e-3 * d2) -/ linarith
namespace Nrm
variable (h : Nrm F c)
include h
lemma nonneg : 0 ≤ c := by nlinarith [fM0.2.1, (abs_nonneg _).trans h.2]
lemma mono (k : c ≤ d) : Nrm F d :=
  ⟨fun a _ _ _ _ _ u v w => (h.1 u v w).trans (mul_le_mul_of_nonneg_right k (by linarith [Kd_ge u (a.z_lt v), u.nonneg])), by nlinarith [fM0.2.1, h.2]⟩
lemma bound (a) : |F a| ≤ 130 * c := by
  have := @h.1 a cen 4 1 1 0 (fun r k => by
    --> r : ℝ;  k : r > 0
    --> ⊢ |a.y r - cen.y r| ≤ 4 * ν0 r ∧ |deriv a.y r - deriv cen.y r| ≤ 1 * ν1 r ∧ |deriv a.f r - deriv cen.f r| ≤ 1 * ν2 r
    have H (a : Atom) : (-1 ≤ deriv a.y r ∧ deriv a.y r ≤ 0) ∧ -1 ≤ deriv a.f r ∧ deriv a.f r ≤ 0 := by
      obtain ⟨-, _, _, -⟩ := a.cc r k; obtain ⟨-, _, _, -⟩ := a.cf r k; /-> left✝³ : deriv a.y r ≤ 0;  left✝² : -deriv a.y r * (1 + r) ≤ a.y r;  left✝¹ : deriv a.f r ≤ 0;  left✝ : -deriv a.f r * (1 + r) ≤ (fun x => 0.5) r -/ and_intros <;> nlinarith [a.le k]
    have : 0 < 0.75 / (1 + r) := by positivity
    simp only [abs_le, ν0, ν1, ν2]; /-> ⊢ (-(4 * (0.25 + 0.75 / (1 + r))) ≤ a.y r - cen.y r ∧ a.y r - cen.y r ≤ 4 * (0.25 + 0.75 / (1 + r))) ∧ (-(1 * (1 + r / 8)) ≤ deriv a.y r - deriv cen.y r ∧ deriv a.y r - deriv cen.y r ≤ 1 * (1 + r / 8)) ∧ -(1 * (1 + 0.375 * (r - 1) ^ 2)) ≤ deriv a.f r - deriv cen.f r ∧ deriv a.f r - deriv cen.f r ≤ 1 * (1 + 0.375 * (r - 1) ^ 2) -/ and_intros <;> linarith [H a, H cen, a.mem k, cen.mem k, sq_nonneg (r - 1)])
  --> this : ↑0 ≤ 192 * a.y 0.75 → ↑0 ≤ 192 * cen.y 0.75 → |F a - F cen| ≤ c * Kd 0 4 1 1
  simp [Cv.mem _ r0_pos, Kd] at this
  --> this : |F a - F cen| ≤ c * (KA 0 0 * 4 + KA 1 0 + KA 2 0)
  have c0 := h.nonneg; have z : 0 < 193 := by simp
  --> c0 : 0 ≤ c
  grw [(KA_mem z 0).2.2, (KA_mem z 1).2.2, (KA_mem z 2).2.2, ← abs_sub_abs_le_abs_sub, h.2, fM0.2.2] at this; /-> this : |F a| - c * 10 ≤ c * (20 * 4 + 20 + 20) -/ linarith
lemma near (k : S.card < 35) (e : z ≤ 192 * a.y 0.75 ∧ 192 * a.y 0.75 < z + 1) : |F (a.Φ S) - F cen| ≤ c * kd (bin z S) := by
  obtain ⟨u, v⟩ := bin_mem k e
  --> u : ↑(bin z S) - 0.5 ≤ 192 * a.Y S 0.75;  v : bin z S < 1400 → 192 * a.Y S 0.75 ≤ ↑(bin z S) + 1.5
  have D := (a.inp k).cen bin_lt u v
  --> D : Ds (Γ (a.Y S)) yC (Φf (a.Y S) a.f) fC (KB 9 (bin z S)) (KB 10 (bin z S)) (KB 11 (bin z S))
  rw [← (a.Φ_eq k).1, ← (a.Φ_eq k).2] at D
  --> D : Ds (a.Φ S).y yC (a.Φ S).f fC (KB 9 (bin z S)) (KB 10 (bin z S)) (KB 11 (bin z S))
  simpa [kd, Kd, sum_range_succ] using @h.1 _ cen _ _ _ (min (kz (bin z S)) 78) D
    (by grw [min_le_left, (a.Φ_eq k).1, ((a.inp k).wz bin_lt u).2]) (by grw [min_le_right]; /-> ⊢ ↑78 ≤ 192 * cen.y 0.75 -/ norm_num [cen, yC])
lemma lip : Lip (TL K F) (0.99 * c) := by
  intro a b d0 d1 d2 w D A B
  --> a b : Atom;  d0 d1 d2 : ℝ;  w : ℕ;  D : a.Ds b d0 d1 d2;  A : ↑w ≤ 192 * a.y 0.75
  --> B : ↑w ≤ 192 * b.y 0.75  ⊢ |(TL K) F a - (TL K) F b| ≤ 0.99 * c * Kd w d0 d1 d2
  wlog l : b.y 0.75 ≤ a.y 0.75 generalizing a b
  --> this : ∀ ⦃a b : Atom⦄, a.Ds b d0 d1 d2 → ↑w ≤ 192 * a.y 0.75 → ↑w ≤ 192 * b.y 0.75 → b.y 0.75 ≤ a.y 0.75 → |(TL K) F a - (TL K) F b| ≤ 0.99 * c * Kd w d0 d1 d2
  --> l : ¬b.y 0.75 ≤ a.y 0.75
  · rw [abs_sub_comm]; /-> ⊢ |(TL K) F b - (TL K) F a| ≤ 0.99 * c * Kd w d0 d1 d2 -/ exact this D.symm B A (by linarith)
  --> l : b.y 0.75 ≤ a.y 0.75
  have e := And.intro (Nat.floor_le (w.cast_nonneg.trans B)) (Nat.lt_floor_add_one (192 * b.y 0.75))
  --> e : ↑⌊192 * b.y 0.75⌋₊ ≤ 192 * b.y 0.75 ∧ 192 * b.y 0.75 < ↑⌊192 * b.y 0.75⌋₊ + 1
  have W := Nat.lt_succ_of_le (Nat.le_floor B)
  --> W : w < ⌊192 * b.y 0.75⌋₊.succ
  generalize ⌊192 * b.y 0.75⌋₊ = z at *
  --> z : ℕ;  e : ↑z ≤ 192 * b.y 0.75 ∧ 192 * b.y 0.75 < ↑z + 1;  W : w < z.succ
  have Z := b.z_lt e.1
  --> Z : z < 193
  have c0 := h.nonneg; obtain ⟨p0, p1, p2⟩ := D.nonneg
  --> c0 : 0 ≤ c;  p0 : 0 ≤ d0;  p1 : 0 ≤ d1;  p2 : 0 ≤ d2
  grw [TL_eq, TL_eq, ← mul_sub, ← Law.sub, abs_mul, Law.abs_le _ fun _ => le_rfl, abs_of_pos four_pos,
    Law.po_mono _ (g := fun S => c * (d0 * kT 0 (bin z S) + d1 * kT 1 (bin z S) + d2 * kT 2 (bin z S)))]
  --> ⊢ (4 * ↑((lw K).po 35) fun S => c * (d0 * kT 0 (bin z S) + d1 * kT 1 (bin z S) + d2 * kT 2 (bin z S))) ≤ 0.99 * c * Kd w d0 d1 d2
  · have H (j) (hj : j < 3 := by simp) : 4 * (lw K).po 35 (fun S => kT j (bin z S)) ≤ 0.99 * KA j w := by
      grw [kT_le, (fKA j hj z Z).1, (fKA j hj z Z).2.2.2 w W]
    simp only [Law.mul, Law.add, Kd]; /-> ⊢ 4 * (c * (((d0 * ↑((lw K).po 35) fun a => kT 0 (bin z a)) + d1 * ↑((lw K).po 35) fun a => kT 1 (bin z a)) + d2 * ↑((lw K).po 35) fun a => kT 2 (bin z a))) ≤ 0.99 * c * (KA 0 w * d0 + KA 1 w * d1 + KA 2 w * d2) -/ linear_combination c * (d0 * H 0 + d1 * H 1 + d2 * H 2)
  --> ⊢ ∀ (S : Multiset Cv), S.card < 35 → |a.act S F - b.act S F| ≤ c * (d0 * kT 0 (bin z S) + d1 * kT 1 (bin z S) + d2 * kT 2 (bin z S))
  intro S k
  --> S : Multiset Cv;  k : S.card < 35
  have u := (bin_mem k e).1
  --> u : ↑(bin z S) - 0.5 ≤ 192 * b.Y S 0.75
  have l : b.Y S 0.75 ≤ a.Y S 0.75 := by simpa [Atom.Y, YS_cons]
  obtain ⟨E, dw⟩ := (a.inp k).ds (b.inp k) (a.dY D S) bin_lt u l
  --> E : Ds (Γ (a.Y S)) (Γ (b.Y S)) (Φf (a.Y S) a.f) (Φf (b.Y S) b.f) (KB 0 (bin z S) * d0) (KB 1 (bin z S) * d0 + KB 2 (bin z S) * d1) (KB 3 (bin z S) * d0 + KB 4 (bin z S) * d1 + KB 5 (bin z S) * d2)
  --> dw : |ww (a.Y S) a.f - ww (b.Y S) b.f| ≤ KB 7 (bin z S) * d0 + KB 8 (bin z S) * d2
  obtain ⟨wa, za⟩ := (a.inp k).wz bin_lt (u.trans (by linarith))
  --> wa : ww (a.Y S) a.f ≤ KB 6 (bin z S);  za : ↑(kz (bin z S)) ≤ 192 * Γ (a.Y S) 0.75
  obtain ⟨-, zb⟩ := (b.inp k).wz bin_lt u
  --> zb : ↑(kz (bin z S)) ≤ 192 * Γ (b.Y S) 0.75
  simp only [← (Atom.Φ_eq k).1, ← (Atom.Φ_eq k).2] at E za zb
  --> E : Ds (a.Φ S).y (b.Φ S).y (a.Φ S).f (b.Φ S).f (KB 0 (bin z S) * d0) … …
  --> za : ↑(kz (bin z S)) ≤ 192 * (a.Φ S).y 0.75;  zb : ↑(kz (bin z S)) ≤ 192 * (b.Φ S).y 0.75
  have x := abs_mul_le ((abs_exp _).trans_le wa) (h.1 E za zb)
  --> x : |rexp (Φf (a.Y S) a.f 0.75 - a.f 0.75) * (F (a.Φ S) - F (b.Φ S))| ≤ KB 6 (bin z S) * (c * Kd (kz (bin z S)) (KB 0 (bin z S) * d0) (KB 1 (bin z S) * d0 + KB 2 (bin z S) * d1) (KB 3 (bin z S) * d0 + KB 4 (bin z S) * d1 + KB 5 (bin z S) * d2))
  have y := abs_mul_le dw (abs_tri (c := 0) (h.near k e) (by simpa using h.2))
  --> y : |(ww (a.Y S) a.f - ww (b.Y S) b.f) * (F (b.Φ S) - 0)| ≤ (KB 7 (bin z S) * d0 + KB 8 (bin z S) * d2) * (c * kd (bin z S) + c * M0)
  rw [mul_sub] at x; rw [sub_zero, sub_mul] at y
  --> x : |… * F (a.Φ S) - rexp (Φf (a.Y S) a.f 0.75 - a.f 0.75) * F (b.Φ S)| ≤ …
  --> y : |ww (a.Y S) a.f * F (b.Φ S) - ww (b.Y S) b.f * F (b.Φ S)| ≤ …
  exact (abs_tri x y).trans_eq (by simp [kT, Kd]; ring)
lemma tl : Nrm (TL K F) ((1 + 1e6 * |KB 6 0|) * c) := by
  have := h.nonneg
  --> this : 0 ≤ c
  refine ⟨fun a _ _ _ _ _ u v w => (h.lip u v w).trans ?_, ?_⟩
  --> a x✝⁴ : Atom;  u : a.Ds x✝⁴ x✝³ x✝² x✝¹;  v : ↑x✝ ≤ 192 * a.y 0.75;  w : ↑x✝ ≤ 192 * x✝⁴.y 0.75
  --> ⊢ 0.99 * c * Kd x✝ x✝³ x✝² x✝¹ ≤ (1 + 1e6 * |KB 6 0|) * c * Kd x✝ x✝³ x✝² x✝¹
  · gcongr <;> linarith [Kd_ge u (a.z_lt v), u.nonneg, abs_nonneg (KB 6 0)]
  --> ⊢ |(TL K) F cen| ≤ (1 + 1e6 * |KB 6 0|) * c * M0
  grw [TL_eq, abs_mul, Law.abs_le _ fun _ => le_rfl, Law.po_mono _ (g := fun _ => |KB 6 0| * (130 * c)), Scheme.po_const, PoS_le, ← fM0.2.1]
  --> ⊢ |4| * (1 * (|KB 6 0| * (130 * c))) ≤ (1 + 1e6 * |KB 6 0|) * c * 1e-3
  · norm_num; /-> ⊢ 4 * (|KB 6 0| * (130 * c)) ≤ (1 + 1000000 * |KB 6 0|) * c * (1 / 1000) -/ nlinarith [abs_nonneg (KB 6 0)]
  --> ⊢ ∀ (S : Multiset Cv), S.card < 35 → |cen.act S F| ≤ |KB 6 0| * (130 * c)
  refine fun S k => abs_mul_le ((abs_exp _).trans_le (((cen.inp k).wz (k := 0) (by simp) ?_).1.trans (le_abs_self _))) (h.bound _)
  --> S : Multiset Cv;  k : S.card < 35  ⊢ ↑0 - 0.5 ≤ 192 * cen.Y S 0.75
  push_cast; /-> ⊢ 0 - 0.5 ≤ 192 * cen.Y S 0.75 -/ linarith [(cen.inp k).cy.pos r0_pos]
lemma apriori (t0 : 0 ≤ t) (t1 : t ≤ 1) (k : Nrm (F + t • TL K F) d) : Nrm F (d + 0.99 * c) := by
  refine ⟨fun a b _ _ _ _ u v w => ?_, ?_⟩
  --> a b : Atom;  u : a.Ds b x✝³ x✝² x✝¹;  v : ↑x✝ ≤ 192 * a.y 0.75;  w : ↑x✝ ≤ 192 * b.y 0.75
  --> ⊢ |F a - F b| ≤ (d + 0.99 * c) * Kd x✝ x✝³ x✝² x✝¹
  · have x := k.1 u v w; have y := abs_mul_le ((abs_of_nonneg t0).trans_le t1) (h.lip (K := K) u v w)
    --> x : |(F + t • (TL K) F) a - (F + t • (TL K) F) b| ≤ d * Kd x✝ x✝³ x✝² x✝¹
    --> y : |t * ((TL K) F a - (TL K) F b)| ≤ 1 * (0.99 * c * Kd x✝ x✝³ x✝² x✝¹)
    dsimp at x; rw [abs_le] at *; /-> x : -(d * Kd x✝ x✝³ x✝² x✝¹) ≤ F a + t * (TL K) F a - (F b + t * (TL K) F b) ∧ F a + t * (TL K) F a - (F b + t * (TL K) F b) ≤ d * Kd x✝ x✝³ x✝² x✝¹;  y : -(1 * (0.99 * c * Kd x✝ x✝³ x✝² x✝¹)) ≤ t * ((TL K) F a - (TL K) F b) ∧ t * ((TL K) F a - (TL K) F b) ≤ 1 * (0.99 * c * Kd x✝ x✝³ x✝² x✝¹)  ⊢ -((d + 0.99 * c) * Kd x✝ x✝³ x✝² x✝¹) ≤ F a - F b ∧ F a - F b ≤ (d + 0.99 * c) * Kd x✝ x✝³ x✝² x✝¹ -/ constructor <;> linarith
  --> ⊢ |F cen| ≤ (d + 0.99 * c) * M0
  have c0 := h.nonneg
  --> c0 : 0 ≤ c
  set W := (lw K).po 35 fun S => ww (cen.Y S) cen.f
  have W0 : 0 ≤ W := Law.nonneg _ fun _ => exp_nonneg _
  have : |(lw K).po 35 (cen.act · F) - W * F cen| ≤ c * (kE 3 78 + W * (0.99 * M0)) := by
    grw [← kT_le (K := K), ← Law.mulr, ← Law.mulr, ← Law.sub, ← Law.add, ← Law.mul, Law.abs_le _ fun _ => le_rfl]
    --> ⊢ (↑((lw K).po 35) fun x => |cen.act x F - ww (cen.Y x) cen.f * F cen|) ≤ ↑((lw K).po 35) fun a => c * (kT 3 (bin 78 a) + ww (cen.Y a) cen.f * (0.99 * M0))
    refine Law.po_mono _ fun S k => ?_
    --> S : Multiset Cv;  k : S.card < 35
    --> ⊢ |cen.act S F - ww (cen.Y S) cen.f * F cen| ≤ c * (kT 3 (bin 78 S) + ww (cen.Y S) cen.f * (0.99 * M0))
    have e : (78 : ℕ) ≤ 192 * cen.y 0.75 ∧ 192 * cen.y 0.75 < (78 : ℕ) + 1 := by norm_num [cen, yC]
    have w := ((cen.inp k).wz bin_lt (bin_mem k e).1).1
    --> w : ww (cen.Y S) cen.f ≤ KB 6 (bin 78 S)
    have p : 0 < ww (cen.Y S) cen.f := exp_pos _
    simp [kT]; grw [Atom.act, ← mul_sub, abs_mul_le (abs_of_pos p).le (h.near k e), ← w, ← le_max_left]; /-> ⊢ ww (cen.Y S) cen.f * (c * kd (bin 78 S)) ≤ c * (ww (cen.Y S) cen.f * (kd (bin 78 S) - 0.99 * M0) + ww (cen.Y S) cen.f * (0.99 * M0)) -/ linarith
  have x := abs_le.1 (abs_mul_le (abs_of_nonneg t0).le this)
  --> x : -(t * (c * (kE 3 78 + W * (0.99 * M0)))) ≤ t * ((↑((lw K).po 35) fun x => cen.act x F) - W * F cen) ∧ t * ((↑((lw K).po 35) fun x => cen.act x F) - W * F cen) ≤ t * (c * (kE 3 78 + W * (0.99 * M0)))
  have y := abs_le.1 k.2
  --> y : -(d * M0) ≤ (F + t • (TL K) F) cen ∧ (F + t • (TL K) F) cen ≤ d * M0
  dsimp [TL_eq] at y
  --> y : -(d * M0) ≤ F cen + t * (4 * ↑((lw K).po 35) fun x => cen.act x F) ∧ F cen + t * (4 * ↑((lw K).po 35) fun x => cen.act x F) ≤ d * M0
  have z : t * (4 * kE 3 78) ≤ 0.99 * M0 := by nlinarith only [fM0.1, fM0.2.1, t0, t1]
  rw [abs_le]; constructor <;> apply le_of_mul_le_mul_left _ (by positivity : 0 < 1 + 4 * t * W) <;> 
    linarith [mul_le_mul_of_nonneg_left z c0, mul_nonneg (mul_nonneg t0 W0) ((abs_nonneg _).trans k.2)]
end Nrm

def Y0 (S : Multiset Cv) (a b : Atom) := let r := price (a.Y (b.1 ::ₘ S)); if S.card < 35 then r * (Ex a.f r * Ex b.f r) else 0
lemma Y0_nrm (S a) : Nrm (Y0 S a) 1e99 := by
  unfold Y0; by_cases k : S.card < 35
  swap; /-> k : ¬S.card < 35  ⊢ Nrm (fun b => have r := price (a.Y (b.toCv ::ₘ S)); if S.card < 35 then r * (Ex a.f r * Ex b.f r) else 0) 1e99 -/ exact .mono (c := 0) (by simp [Nrm, Lip, k]) (by norm_num)
  --> k : S.card < 35
  --> ⊢ Nrm (fun b => have r := price (a.Y (b.toCv ::ₘ S)); if S.card < 35 then r * (Ex a.f r * Ex b.f r) else 0) 1e99
  have C (b : Atom) : CY (a.Y (b.1 ::ₘ S)) := YS_cy (by simp; /-> b : Atom  ⊢ S.card + 1 + 1 < 37 -/ omega)
  have P (b) := (abs_of_pos (C b).price_spec.1).trans_le (C b).price_mem.2
  --> P : ∀ (b : Atom), |price (a.Y (b.toCv ::ₘ S))| ≤ 1e22
  have E (a : Atom) {r} (h : 0 < r) : a.f r - a.f 0.75 ≤ 0.5 := by
    rcases le_total r 0.75 with k | k
    --> k : r ≤ 0.75
    · grw [le_of_abs_le (a.cf.lip h le_rfl k fun _ _ => le_rfl), show |r - 0.75| ≤ 1 by grind, ← h]; /-> ⊢ 0.5 / (1 + 0) * 1 ≤ 0.5 -/ simp
    --> k : 0.75 ≤ r
    · linarith [a.cf.anti r0_pos k]
  have U (b) := add_le_add (E a (C b).price_spec.1) (E b (C b).price_spec.1)
  --> U : ∀ (b : Atom), a.f (price (a.Y (b.toCv ::ₘ S))) - a.f 0.75 + (b.f (price (a.Y (b.toCv ::ₘ S))) - b.f 0.75) ≤ 0.5 + 0.5
  have X {x} (h : x ≤ 0.5 + 0.5) : |exp x| ≤ 3 := by grw [abs_exp, h, ← exp_one_lt_three]; /-> ⊢ rexp (0.5 + 0.5) ≤ rexp 1 -/ norm_num
  simp only [k, if_true, Ex, ← exp_add]
  --> ⊢ Nrm (fun b => price (a.Y (b.toCv ::ₘ S)) * rexp (a.f (price (a.Y (b.toCv ::ₘ S))) - a.f 0.75 + (b.f (price (a.Y (b.toCv ::ₘ S))) - b.f 0.75))) 1e99
  refine ⟨fun b c d0 d1 d2 z D Z _ => ?_, (abs_mul_le (P _) (X (U _))).trans (by linarith [fM0.2.1])⟩
  --> b c : Atom;  d0 d1 d2 : ℝ;  z : ℕ;  D : b.Ds c d0 d1 d2;  Z : ↑z ≤ 192 * b.y 0.75
  --> x✝ : ↑z ≤ 192 * c.y 0.75
  --> ⊢ |… b - (fun b => price (a.Y (b.toCv ::ₘ S)) * rexp (a.f (price (a.Y (b.toCv ::ₘ S))) - a.f 0.75 + (b.f (price (a.Y (b.toCv ::ₘ S))) - b.f 0.75))) c| ≤ 1e99 * Kd z d0 d1 d2
  obtain ⟨p, -, q⟩ := D.nonneg
  --> p : 0 ≤ d0;  q : 0 ≤ d2
  have l : 1 ≤ 1 + 1e44 * d0 := by linarith
  have R := ((C b).price_cl (C c) l fun r h => by
    --> r : ℝ;  h : r > 0  ⊢ Cl (1 + 1e44 * d0) (a.Y (b.toCv ::ₘ S) r) (a.Y (c.toCv ::ₘ S) r)
    have := abs_le.1 (show |_| ≤ d0 from (D r h).1.trans (by grw [ν0, ← h.lt]; /-> ⊢ d0 * (0.25 + 0.75 / (1 + 0)) ≤ d0 -/ norm_num))
    --> this : -d0 ≤ b.y r - c.y r ∧ b.y r - c.y r ≤ d0
    have u := mul_le_mul_of_nonneg_left ((C b).lo h) p; have v := mul_le_mul_of_nonneg_left ((C c).lo h) p
    --> u : d0 * eps ≤ d0 * a.Y (b.toCv ::ₘ S) r;  v : d0 * eps ≤ d0 * a.Y (c.toCv ::ₘ S) r
    simp only [Atom.Y, YS_cons, eps] at u v ⊢; constructor <;> linarith).abs l (C c).price_spec.1.le (C c).price_mem.2
  --> R : |price (a.Y (b.toCv ::ₘ S)) - price (a.Y (c.toCv ::ₘ S))| ≤ (1 + 1e44 * d0 - 1) * 1e22
  have u := U b; have v := U c; have w := P b; have ⟨r0, r1⟩ := (C b).price_mem; have s0 := (C c).price_mem.1
  --> u : a.f (price (a.Y (b.toCv ::ₘ S))) - a.f 0.75 + (b.f (price (a.Y (b.toCv ::ₘ S))) - b.f 0.75) ≤ 0.5 + 0.5
  --> v : a.f (price (a.Y (c.toCv ::ₘ S))) - a.f 0.75 + (c.f (price (a.Y (c.toCv ::ₘ S))) - c.f 0.75) ≤ 0.5 + 0.5
  --> w : |price (a.Y (b.toCv ::ₘ S))| ≤ 1e22;  r0 : 1 / 7 ≤ price (a.Y (b.toCv ::ₘ S))
  --> r1 : price (a.Y (b.toCv ::ₘ S)) ≤ 1e22;  s0 : 1 / 7 ≤ price (a.Y (c.toCv ::ₘ S))
  dsimp only; generalize price (a.Y (b.1 ::ₘ S)) = r at *; generalize price (a.Y (c.1 ::ₘ S)) = s at *
  --> r : ℝ;  u : a.f r - a.f 0.75 + (b.f r - b.f 0.75) ≤ 0.5 + 0.5;  w : |r| ≤ 1e22;  r0 : 1 / 7 ≤ r
  --> r1 : r ≤ 1e22;  s : ℝ;  v : a.f s - a.f 0.75 + (c.f s - c.f 0.75) ≤ 0.5 + 0.5;  s0 : 1 / 7 ≤ s
  --> R : |r - s| ≤ (1 + 1e44 * d0 - 1) * 1e22
  --> ⊢ |r * rexp (a.f r - a.f 0.75 + (b.f r - b.f 0.75)) - s * rexp (a.f s - a.f 0.75 + (c.f s - c.f 0.75))| ≤ 1e99 * Kd z d0 d1 d2
  have L (a : Atom) := a.cf.lip (by simp) r0 s0 fun _ _ => le_rfl
  --> L : ∀ (a : Atom), |a.f r - a.f s| ≤ 0.5 / (1 + 1 / 7) * |r - s|
  have M := D.lip (r := r) b.cf c.cf (by linarith)
  --> M : |b.f r - c.f r - (b.f 0.75 - c.f 0.75)| ≤ d2 * (1 + 0.375 * max ((r - 1) * (r - 1)) 625e-4) * |r - 0.75|
  grw [show |r - 0.75| ≤ 1e22 from abs_le.2 ⟨by linarith, by linarith⟩, show (r - 1) * (r - 1) ≤ 1e44 by nlinarith only [r0, r1]] at M
  --> M : |b.f r - c.f r - (b.f 0.75 - c.f 0.75)| ≤ d2 * (1 + 0.375 * max 1e44 625e-4) * 1e22
  have x := abs_mul_le w (mvt fun t h => ⟨_, (hasDerivAt_exp t).hasDerivWithinAt, X (h.2.trans (max_le v u))⟩)
  --> x : |r * (rexp (a.f r - a.f 0.75 + (b.f r - b.f 0.75)) - rexp (a.f s - a.f 0.75 + (c.f s - c.f 0.75)))| ≤ 1e22 * (3 * |a.f r - a.f 0.75 + (b.f r - b.f 0.75) - (a.f s - a.f 0.75 + (c.f s - c.f 0.75))|)
  have y := abs_mul_le R (X v)
  --> y : |(r - s) * rexp (a.f s - a.f 0.75 + (c.f s - c.f 0.75))| ≤ (1 + 1e44 * d0 - 1) * 1e22 * 3
  rw [mul_sub] at x; rw [sub_mul] at y
  --> x : |r * … - r * …| ≤ …
  --> y : |r * … - s * rexp (a.f s - a.f 0.75 + (c.f s - c.f 0.75))| ≤ (1 + 1e44 * d0 - 1) * 1e22 * 3
  have := Kd_ge D (b.z_lt Z)
  --> this : d0 + d2 ≤ 1000 * Kd z d0 d1 d2
  norm_num at M L
  --> M : |b.f r - c.f r - (b.f (3 / 4) - c.f (3 / 4))| ≤ d2 * 37500000000000000000000000000000000000000001 * 10000000000000000000000
  --> L : ∀ (a : Atom), |a.f r - a.f s| ≤ 7 / 16 * |r - s|
  grw [abs_tri x y, (abs_le (b := 1e67 * (d0 + d2))).2 (by constructor <;> linarith! [abs_le.1 M, abs_le.1 (L a), abs_le.1 (L c)])]; /-> ⊢ 1e22 * (3 * (1e67 * (d0 + d2))) + (1 + 1e44 * d0 - 1) * 1e22 * 3 ≤ 1e99 * Kd z d0 d1 d2 -/ linarith

end
end Numerics
end

section -- A.Fix


namespace Numerics
noncomputable section
open Finset hiding Icc Ico Ioo Ioc Ici Ioi Iic Iio mem_Icc mem_Ico mem_Ioo mem_Ioc mem_Ioi mem_Ici
set_option autoImplicit false
set_option maxHeartbeats 400000
open Real Filter MeasureTheory Topology
variable {n K L : ℕ} {G : Gr n} {h : He n} {v : Vt n} {S : Finset (He n)} {y z : He n → ℝ → ℝ} {r s l : ℝ}
def cc (r s : ℝ) := 2 / (1 + eS r s)
lemma cc_comm (r s) : cc r s = cc s r := by rw [cc, cc, eS_comm]
lemma cc_pos (r s) : 0 < cc r s := by unfold cc eS; /-> ⊢ 0 < 2 / (1 + √(1 + 4 * r * s)) -/ positivity
lemma cc_eq (hr : 0 ≤ r) (hs : 0 ≤ s) : cc r s ≤ 1 ∧ r * s * cc r s ^ 2 = 1 - cc r s ∧ yy r s * (2 - cc r s) = (1 - (s * cc r s) ^ 2) * cc r s := by
  have e : eS r s ^ 2 = _ := sq_sqrt (by positivity)
  --> e : eS r s ^ 2 = 1 + 4 * r * s
  have : 1 ≤ eS r s := by simp [eS]; positivity
  unfold cc yy gg; /-> ⊢ 2 / (1 + eS r s) ≤ 1 ∧ r * s * (2 / (1 + eS r s)) ^ 2 = 1 - 2 / (1 + eS r s) ∧ (1 - (s * (2 / (1 + eS r s))) ^ 2) / eS r s * (2 - 2 / (1 + eS r s)) = (1 - (s * (2 / (1 + eS r s))) ^ 2) * (2 / (1 + eS r s)) -/ and_intros <;> field_simp <;> linarith
lemma yy_eq (hr : 0 ≤ r) (hs : 0 ≤ s) : yy r s = cc r s ^ 2 * (1 - s ^ 2 * yy s r) := by
  obtain ⟨a, b, c⟩ := cc_eq hr hs; have d := (cc_eq hs hr).2.2
  --> a : cc r s ≤ 1;  b : r * s * cc r s ^ 2 = 1 - cc r s
  --> c : yy r s * (2 - cc r s) = (1 - (s * cc r s) ^ 2) * cc r s
  --> d : yy s r * (2 - cc s r) = (1 - (r * cc s r) ^ 2) * cc s r
  rw [cc_comm] at d; apply mul_right_cancel₀ (b := 2 - cc r s) (by linarith); /-> d : yy s r * (2 - cc r s) = (1 - (r * cc r s) ^ 2) * cc r s  ⊢ yy r s * (2 - cc r s) = cc r s ^ 2 * (1 - s ^ 2 * yy s r) * (2 - cc r s) -/ grind

def Ys (y : He n → ℝ → ℝ) (S : Finset (He n)) (r : ℝ) := eps + ∑ k ∈ S, y (bar k) r
lemma YS_inc (m : He n → Cv) (S) : YS (inc m S) = Ys (fun h => (m h).y) S := by ext; /-> x✝ : ℝ  ⊢ YS (inc m S) x✝ = Ys (fun h => (m h).y) S x✝ -/ simp [YS, Ys, inc]
lemma Ys_str : Ys y (str G (G h)) r = Ys y (sib G h) r + y (bar h) r := by simp [Ys, sib, add_assoc]
def nxt (G : Gr n) (y : He n → ℝ → ℝ) (h : He n) := if Lt G (G h) then Γ (Ys y (sib G h)) else fun _ => 1
def Adm (y : He n → ℝ → ℝ) := ∀ h, C0 (y h) ∧ ∀ r > 0, y h r ≤ 1
lemma Adm.le (A : Adm y) (k : #S < 37) (p : 0 < r) : Ys y S r ≤ 48 := by
  grw [Ys, sum_le_card_nsmul _ _ 1 fun _ _ => (A _).2 r p, nsmul_one, k]; /-> ⊢ eps + ↑37 ≤ 48 -/ norm_num [eps]
lemma Adm.cy (A : Adm y) (k : #S < 37) : CY (Ys y S) :=
  ⟨.add (.const eps_pos.le) fun r s a b => by simp [mul_sum, sum_le_sum, (A _).1 r s a b],
    fun p => by simp [Ys, sum_nonneg, (A _).1.nonneg p], fun p => by linarith [A.le k p]⟩
lemma Lt.sib (k : Lt G (G h)) : #(sib G h) < 37 := (sib_lt.2 k).trans (by simp)
lemma Ys_cl (hl : 1 ≤ l) (H : ∀ h, Cf l (y h) (z h)) (S) : Cf l (Ys y S) (Ys z S) := fun r p => .add (.refl hl eps_pos.le) (.sum fun _ _ => H _ r p)
lemma nxt_cl (A : Adm y) (B : Adm z) (hl : 1 ≤ l) (H : ∀ S, #S < 37 → Cf l (Ys y S) (Ys z S)) (h) : Cf l (nxt G y h) (nxt G z h) := fun r p => by
  --> ⊢ Cl l (nxt G y h r) (nxt G z h r)
  unfold nxt; split_ifs with k
  --> k : Lt G (G h)  ⊢ Cl l (Γ (Ys y (sib G h)) r) (Γ (Ys z (sib G h)) r)
  exacts [((A.cy k.sib).Γ_cl (B.cy k.sib) hl (H _ k.sib) p.le).1, .refl hl zero_le_one]
def θθ : ℝ := 1 - 1e-46
lemma θθ_pos : 0 < θθ := by norm_num [θθ]
lemma θθ_lim : Tendsto (θθ ^ ·) (atTop : Filter ℕ) (𝓝 0) := tendsto_pow_atTop_nhds_zero_of_lt_one θθ_pos.le (by norm_num [θθ])
def lk (K : ℕ) := 1 + θθ ^ K * 1e46
lemma lk_ge (K) : 1 ≤ lk K := by linarith [pow_pos θθ_pos K, lk.eq_1 K]
lemma lk_lim : Tendsto lk atTop (𝓝 1) := by simpa using! (θθ_lim.mul_const 1e46).const_add 1
def prc (G : Gr n) (y : He n → ℝ → ℝ) (v : Vt n) := if Lt G v then price (Ys y (str G v)) else 0
lemma Adm.prc (A : Adm y) (G v) : 0 ≤ prc G y v ∧ prc G y v ≤ 1e22 := by
  unfold Numerics.prc; split_ifs with k
  --> k : Lt G v  ⊢ 0 ≤ price (Ys y (str G v)) ∧ price (Ys y (str G v)) ≤ 1e22
  exacts [⟨(A.cy k).price_spec.1.le, (A.cy k).price_mem.2⟩, by norm_num]

variable [HF]
def ym (K : ℕ) (G : Gr n) (h : He n) := (XS.σ.msg K G h).y
lemma ym_adm : Adm (ym K G) := fun _ => ⟨(Cv.cc _).c0, fun _ => Cv.le _⟩
lemma ym_succ : ym (K + 1) G = nxt G (ym K G) := by
  ext1 h; simp only [ym, Scheme.msg, cap, inc_card, sib_lt, nxt]; split_ifs with k
  --> h : He n;  k : Lt G (G h)
  --> ⊢ ((some (inc (XS.σ.msg K G) (sib G h))).elim XS.σ.top XS.σ.step).y = Γ (Ys (ym K G) (sib G h))
  exacts [(stp_y (by simp [k.sib])).trans (congrArg _ (YS_inc ..)), rfl]
lemma ym_cl (k : K ≤ L) : ∀ h, Cf (lk K) (ym (L + 1) G h) (ym (K + 1) G h) := by
  induction K using Nat.strong_induction_on generalizing L with | _ K i
  --> i : ∀ m < K, ∀ {L : ℕ}, m ≤ L → ∀ (h : He n), Cf (lk m) (ym (L + 1) G h) (ym (m + 1) G h)
  rw [ym_succ, ym_succ]; refine nxt_cl ym_adm ym_adm (lk_ge K) fun S c r p => ?_
  --> S : Finset (He n);  c : #S < 37;  r : ℝ;  p : r > 0  ⊢ Cl (lk K) (Ys (ym L G) S r) (Ys (ym K G) S r)
  have C (K) := And.intro (((@ym_adm n K G _).cy c).lo p) ((@ym_adm n K G _).le c p)
  --> C : ∀ (K : ℕ), eps ≤ Ys (ym K G) S r ∧ Ys (ym K G) S r ≤ 48
  have a := C K; have b := C L
  --> a : eps ≤ Ys (ym K G) S r ∧ Ys (ym K G) S r ≤ 48;  b : eps ≤ Ys (ym L G) S r ∧ Ys (ym L G) S r ≤ 48
  rcases K with _ | K
  --> i : ∀ m < 0, ∀ {L : ℕ}, m ≤ L → ∀ (h : He n), Cf (lk m) (ym (L + 1) G h) (ym (m + 1) G h);  k : 0 ≤ L
  --> a : eps ≤ Ys (ym 0 G) S r ∧ Ys (ym 0 G) S r ≤ 48  ⊢ Cl (lk 0) (Ys (ym L G) S r) (Ys (ym 0 G) S r)
  · rw [eps, lk] at *; /-> C : ∀ (K : ℕ), 1e-44 ≤ Ys (ym K G) S r ∧ Ys (ym K G) S r ≤ 48;  b : 1e-44 ≤ Ys (ym L G) S r ∧ Ys (ym L G) S r ≤ 48;  a : 1e-44 ≤ Ys (ym 0 G) S r ∧ Ys (ym 0 G) S r ≤ 48  ⊢ Cl (1 + θθ ^ 0 * 1e46) (Ys (ym L G) S r) (Ys (ym 0 G) S r) -/ constructor <;> linarith
  --> i : ∀ m < K + 1, ∀ {L : ℕ}, m ≤ L → ∀ (h : He n), Cf (lk m) (ym (L + 1) G h) (ym (m + 1) G h)
  --> k : K + 1 ≤ L;  a : eps ≤ Ys (ym (K + 1) G) S r ∧ Ys (ym (K + 1) G) S r ≤ 48
  --> ⊢ Cl (lk (K + 1)) (Ys (ym L G) S r) (Ys (ym (K + 1) G) S r)
  rcases L with _ | L; /-> b : eps ≤ Ys (ym 0 G) S r ∧ Ys (ym 0 G) S r ≤ 48;  k : K + 1 ≤ 0  ⊢ Cl (lk (K + 1)) (Ys (ym 0 G) S r) (Ys (ym (K + 1) G) S r) -/ omega
  --> b : eps ≤ Ys (ym (L + 1) G) S r ∧ Ys (ym (L + 1) G) S r ≤ 48;  k : K + 1 ≤ L + 1
  --> ⊢ Cl (lk (K + 1)) (Ys (ym (L + 1) G) S r) (Ys (ym (K + 1) G) S r)
  obtain ⟨u, v⟩ := Cl.sum (s := S) fun h _ => @i K (by simp) L (by omega) (bar h) r p
  --> u : ∑ i ∈ S, ym (L + 1) G (bar i) r ≤ lk K * ∑ i ∈ S, ym (K + 1) G (bar i) r
  --> v : ∑ i ∈ S, ym (K + 1) G (bar i) r ≤ lk K * ∑ i ∈ S, ym (L + 1) G (bar i) r
  have q := pow_pos θθ_pos K
  --> q : 0 < θθ ^ K
  simp only [lk, Ys, pow_succ, eps] at a b u v ⊢; generalize θθ ^ K = x at u v q; rw [θθ]
  --> a : 1e-44 ≤ 1e-44 + ∑ k ∈ S, ym (K + 1) G (bar k) r ∧ 1e-44 + ∑ k ∈ S, ym (K + 1) G (bar k) r ≤ 48
  --> b : 1e-44 ≤ 1e-44 + ∑ k ∈ S, ym (L + 1) G (bar k) r ∧ 1e-44 + ∑ k ∈ S, ym (L + 1) G (bar k) r ≤ 48
  --> x : ℝ;  u : ∑ i ∈ S, ym (L + 1) G (bar i) r ≤ (1 + x * 1e46) * ∑ i ∈ S, ym (K + 1) G (bar i) r
  --> v : ∑ i ∈ S, ym (K + 1) G (bar i) r ≤ (1 + x * 1e46) * ∑ i ∈ S, ym (L + 1) G (bar i) r;  q : 0 < x
  --> ⊢ Cl (1 + x * (1 - 1e-46) * 1e46) (1e-44 + ∑ k ∈ S, ym (L + 1) G (bar k) r) (1e-44 + ∑ k ∈ S, ym (K + 1) G (bar k) r)
  constructor <;> nlinarith only [a.2, b.2, u, v, q]
def yI (G : Gr n) (h : He n) (r : ℝ) := limUnder atTop fun K => ym (K + 1) G h r
lemma yI_lim (p : 0 < r) : Tendsto (fun K => ym (K + 1) G h r) atTop (𝓝 (yI G h r)) :=
  (cauchySeq_of_le_tendsto_0' (fun K => (lk K - 1) * 1) (fun K _ k => (abs_sub_comm ..).trans_le ((ym_cl k h r p).abs (lk_ge K) (Cv.mem _ p).1 (Cv.le _ p)))
    (by simpa using lk_lim.sub_const 1)).tendsto_limUnder
lemma yI_adm (G : Gr n) : Adm (yI G) := fun h => ⟨fun r s a b => have c := a.trans_le b
  ⟨le_of_tendsto_of_tendsto' (yI_lim c) (yI_lim a) fun _ => ((ym_adm h).1 r s a b).1,
    le_of_tendsto_of_tendsto' ((yI_lim a).const_mul _) ((yI_lim c).const_mul _) fun _ => ((ym_adm h).1 r s a b).2⟩,
  fun _ p => le_of_tendsto' (yI_lim p) fun _ => Cv.le _ p⟩
lemma yI_cl (k : K ≤ L) (h) : Cf (lk K) (yI G h) (ym (L + 1) G h) := fun r p => by
  --> ⊢ Cl (lk K) (yI G h r) (ym (L + 1) G h r)
  have E := (eventually_ge_atTop L).mono fun _ k => ym_cl (G := G) k h r p
  --> E : ∀ᶠ (x : ℕ) in atTop, Cl (lk L) (ym (x + 1) G h r) (ym (L + 1) G h r)
  exact .mono ⟨le_of_tendsto (yI_lim p) (E.mono fun _ h => h.1), ge_of_tendsto ((yI_lim p).const_mul _) (E.mono fun _ h => h.2)⟩
    (lk_ge L) (Cv.mem _ p).1 (by grw [lk, lk, pow_le_pow_of_le_one θθ_pos.le (by norm_num [θθ]) k])
lemma yI_fix (p : 0 < r) : yI G h r = nxt G (yI G) h r := by
  have E (K) := nxt_cl (G := G) (yI_adm G) ym_adm (lk_ge K) (fun S _ => Ys_cl (lk_ge K) (yI_cl le_rfl) S) h r p
  --> E : ∀ (K : ℕ), Cl (lk K) (nxt G (yI G) h r) (nxt G (ym (K + 1) G) h r)
  have T := (yI_lim (G := G) (h := h) p).comp (tendsto_add_atTop_nat 1)
  --> T : Tendsto ((fun K => ym (K + 1) G h r) ∘ fun a => a + 1) atTop (𝓝 (yI G h r))
  simp only [← ym_succ] at E
  --> E : ∀ (K : ℕ), Cl (lk K) (nxt G (yI G) h r) (ym (K + 1 + 1) G h r)
  linarith [ge_of_tendsto' (lk_lim.mul T) (E · |>.1), le_of_tendsto_of_tendsto' T (lk_lim.mul_const _) (E · |>.2)]

def pr (G : Gr n) := prc G (yI G)
lemma pr0 (G : Gr n) (v) : 0 ≤ pr G v := ((yI_adm G).prc G v).1
lemma pr1 (G : Gr n) (v) : pr G v ≤ 1e22 := ((yI_adm G).prc G v).2
lemma pr_heavy (k : ¬ Lt G v) : pr G v = 0 := if_neg k
lemma Lt.cy (k : Lt G (G h)) : CY (Ys (yI G) (Numerics.sib G h)) := (yI_adm G).cy k.sib
lemma Lt.eq (k : Lt G v) : pr G v = price (Ys (yI G) (str G v)) := if_pos k
lemma Lt.spec (k : Lt G v) : 0 < pr G v ∧ pr G v ^ 2 * Ys (yI G) (str G v) (pr G v) = 1 := k.eq ▸ ((yI_adm G).cy k).price_spec
lemma Lt.ge (k : Lt G v) : 1 / 7 ≤ pr G v := k.eq ▸ ((yI_adm G).cy k).price_mem.1
lemma Lt.ss (k : Lt G (G h)) : ss (Ys (yI G) (Numerics.sib G h)) (pr G (G (bar h))) = pr G (G h) := by
  have r := pr0 G (G (bar h)); have s := k.cy.ss_pos r
  --> r : 0 ≤ pr G (G (bar h));  s : 0 < Numerics.ss (Ys (yI G) (Numerics.sib G h)) (pr G (G (bar h)))
  have e := (k.cy.ss_iff r s).2 rfl
  --> e : Ys (yI G) (Numerics.sib G h) (Numerics.ss (Ys (yI G) (Numerics.sib G h)) (pr G (G (bar h)))) + yy (Numerics.ss (Ys (yI G) (Numerics.sib G h)) (pr G (G (bar h)))) (pr G (G (bar h))) = 1 / Numerics.ss (Ys (yI G) (Numerics.sib G h)) (pr G (G (bar h))) ^ 2
  rw [k.eq, ((yI_adm G).cy k).price_eq s]
  --> ⊢ … ^ 2 * Ys (yI G) (str G (G h)) (Numerics.ss (Ys (yI G) (Numerics.sib G h)) (pr G (G (bar h)))) = 1
  rw [Ys_str, yI_fix s, show nxt _ _ _ _ = _ from ?_, e]; /-> ⊢ … * (1 / Numerics.ss (Ys (yI G) (Numerics.sib G h)) (pr G (G (bar h))) ^ 2) = 1 -/ field
  --> ⊢ nxt G (yI G) (bar h) … = yy (Numerics.ss (Ys (yI G) (Numerics.sib G h)) (pr G (G (bar h)))) (pr G (G (bar h)))
  unfold nxt; split_ifs with l
  swap; /-> l : ¬Lt G (G (bar h))  ⊢ (fun x => 1) … = … -/ simp [pr_heavy l, yy, gg, eS]
  --> l : Lt G (G (bar h))  ⊢ Γ (Ys (yI G) (Numerics.sib G (bar h))) … = …
  obtain ⟨a, b⟩ := l.spec
  --> a : 0 < pr G (G (bar h))
  --> b : pr G (G (bar h)) ^ 2 * Ys (yI G) (str G (G (bar h))) (pr G (G (bar h))) = 1
  rw [Ys_str, bar_bar, yI_fix a, nxt, if_pos k, k.cy.Γ_yy r] at b
  --> b : pr G (G (bar h)) ^ 2 * (Ys (yI G) (Numerics.sib G (bar h)) (pr G (G (bar h))) + yy (pr G (G (bar h))) (Numerics.ss (Ys (yI G) (Numerics.sib G h)) (pr G (G (bar h))))) = 1
  rw [l.cy.Γ_yy s.le, ← (l.cy.ss_iff s.le a).1 (eq_one_div_of_mul_eq_one_right b)]
def cE (G : Gr n) (h : He n) := cc (pr G (G (bar h))) (pr G (G h))
def gE (G : Gr n) (h : He n) := pr G (G h) * cE G h
def yE (G : Gr n) (h : He n) := yy (pr G (G (bar h))) (pr G (G h))
@[simp] lemma cE_bar : cE G (bar h) = cE G h := by simp [cE, cc_comm]
lemma cE_pos (G : Gr n) (h) : 0 < cE G h := cc_pos ..
lemma cE_eq (G : Gr n) (h) : cE G h ≤ 1 ∧ pr G (G (bar h)) * pr G (G h) * cE G h ^ 2 = 1 - cE G h := (cc_eq (pr0 ..) (pr0 ..)).imp_right (·.1)
lemma yE_eq (G : Gr n) (h) : yE G h = cE G h ^ 2 * (1 - pr G (G h) ^ 2 * yE G (bar h)) := by rw [yE, yE, bar_bar]; /-> ⊢ yy (pr G (G (bar h))) (pr G (G h)) = cE G h ^ 2 * (1 - pr G (G h) ^ 2 * yy (pr G (G h)) (pr G (G (bar h)))) -/ exact yy_eq (pr0 ..) (pr0 ..)
lemma yE_nxt : yE G h = nxt G (yI G) h (pr G (G (bar h))) := by
  unfold nxt yE; split_ifs with k
  --> k : Lt G (G h)  ⊢ yy (pr G (G (bar h))) (pr G (G h)) = Γ (Ys (yI G) (sib G h)) (pr G (G (bar h)))
  · rw [k.cy.Γ_yy (pr0 ..), k.ss]
  --> k : ¬Lt G (G h)  ⊢ yy (pr G (G (bar h))) (pr G (G h)) = (fun x => 1) (pr G (G (bar h)))
  · simp [pr_heavy k, yy, gg, eS]
lemma yE_mem (G : Gr n) (h) : 0 ≤ yE G h ∧ yE G h ≤ 1 := by rw [yE_nxt, nxt]; split_ifs with k; /-> k : Lt G (G h)  ⊢ 0 ≤ Γ (Ys (yI G) (sib G h)) (pr G (G (bar h))) ∧ Γ (Ys (yI G) (sib G h)) (pr G (G (bar h))) ≤ 1 -/ exacts [k.cy.Γ_mem (pr0 ..), by simp]
lemma Lt.sum (k : Lt G v) : pr G v ^ 2 * (eps + ∑ h ∈ str G v, yE G (bar h)) = 1 := by
  rw [← k.spec.2, Ys]; congr 2; scongr h e; /-> h : He n;  e : h ∈ str G v  ⊢ yE G (bar h) = yI G (bar h) (pr G v) -/ rw [yI_fix k.spec.1, yE_nxt, bar_bar, mem_str.1 e]

end
end Numerics
end

section -- A.Bethe

namespace Numerics
noncomputable section
open Finset hiding Icc Ico Ioo Ioc Ici Ioi Iic Iio mem_Icc mem_Ico mem_Ioo mem_Ioc mem_Ioi mem_Ici
set_option autoImplicit false
set_option maxHeartbeats 400000
open Real Filter MeasureTheory Topology
open scoped BigOperators
variable {n : ℕ} {G : Gr n} {Y Z : ℝ → ℝ} {r s l C : ℝ}
lemma C0.int (h : C0 Y) (k : ∀ r > 0, Y r ≤ C) (p : 0 ≤ s) : IntervalIntegrable Y volume 0 s :=
  (intervalIntegrable_iff_integrableOn_Ioc_of_le p).2 <| Integrable.of_bound
    (ContinuousOn.aestronglyMeasurable (fun _ p => (h.cont p.1).continuousWithinAt) (by simp)) C
    ((ae_restrict_mem (by simp)).mono fun r p => (abs_of_nonneg (h.nonneg p.1)).trans_le (k r p.1))
def FB (Y : ℝ → ℝ) (r s : ℝ) := (r + s) * cc r s + (s⁻¹ + ∫ x in 0..s, Y x)
lemma psi_deriv (hr : 0 ≤ r) (hs : 0 ≤ s) : HasDerivAt (fun r => (r + s) * cc r s) (yy r s) r := by
  have S : HasDerivAt (eS · s) (4 * 1 * s / (2 * eS r s)) r := ((((hasDerivAt_id' r).const_mul _).mul_const _).const_add 1).sqrt (by positivity)
  have e : eS r s ^ 2 = _ := sq_sqrt (by positivity)
  --> e : eS r s ^ 2 = 1 + 4 * r * s
  have : 0 < eS r s := by unfold eS; positivity
  refine (((hasDerivAt_id' r).add_const s).mul ((hasDerivAt_const r 2).fun_div (S.const_add 1) (by positivity))).congr_deriv ?_
  --> ⊢ 1 * (2 / (1 + eS r s)) + (r + s) * ((0 * (1 + eS r s) - 2 * (4 * 1 * s / (2 * eS r s))) / (1 + eS r s) ^ 2) = yy r s
  simp [yy, gg]; field_simp; /-> ⊢ 2 * eS r s * (1 + eS r s) + -(s * (r + s) * 4) = (1 + eS r s) ^ 2 - 2 ^ 2 * s ^ 2 -/ grind
namespace CY
variable (h : CY Y)
include h
lemma int (p : 0 ≤ s) : IntervalIntegrable Y volume 0 s := h.c0.int @h.hi p
lemma Vv_eq : IntegrableOn (fun r => min (Y r) (1 / r ^ 2)) (.Ioi 0) ∧ Vv Y = (price Y)⁻¹ + ∫ x in 0..price Y, Y x := by
  obtain ⟨p, e⟩ := h.price_spec; generalize price Y = s at *
  --> s : ℝ;  p : 0 < s;  e : s ^ 2 * Y s = 1
  --> ⊢ IntegrableOn (fun r => min (Y r) (1 / r ^ 2)) (Set.Ioi 0) volume ∧ Vv Y = s⁻¹ + ∫ (x : ℝ) in 0..s, Y x
  have M {r s} (a : 0 < r) (b : r ≤ s) : r ^ 2 * Y r ≤ s ^ 2 * Y s := by nlinarith [(h.c0 r s a b).2, mul_pos a (h.pos a)]
  have A : Set.EqOn Y (fun r => min (Y r) (1 / r ^ 2)) (.Ioc 0 s) := fun r ⟨a, b⟩ => (min_eq_left (by field_simp; linarith [M a b])).symm
  have B : Set.EqOn (fun r => r ^ (-2 : ℝ)) (fun r => min (Y r) (1 / r ^ 2)) (.Ioi s) := fun r a => by
    --> r : ℝ;  a : r ∈ Set.Ioi s  ⊢ (fun r => r ^ (-2)) r = (fun r => min (Y r) (1 / r ^ 2)) r
    have := p.trans a; simp [field]; /-> this : 0 < r  ⊢ 1 ≤ r ^ 2 * Y r -/ linarith [M p (le_of_lt a)]
  have I := (h.int p.le).1.congr_fun A (by simp); have J := (integrableOn_Ioi_rpow_of_lt (by simp) p).congr_fun B (by simp)
  --> I : IntegrableOn (fun r => min (Y r) (1 / r ^ 2)) (Set.Ioc 0 s) volume
  --> J : IntegrableOn (fun r => min (Y r) (1 / r ^ 2)) (Set.Ioi s) volume
  rw [Vv, ← Set.Ioc_union_Ioi_eq_Ioi p.le, setIntegral_union (by simp) (by simp) I J, ← setIntegral_congr_fun (by simp) A,
    ← setIntegral_congr_fun (by simp) B, integral_Ioi_rpow_of_lt (by simp) p, intervalIntegral.integral_of_le p.le]
  --> ⊢ IntegrableOn (fun r => min (Y r) (1 / r ^ 2)) (Set.Ioc 0 s ∪ Set.Ioi s) volume ∧ ∫ (x : ℝ) in Set.Ioc 0 s, Y x ∂volume + -s ^ (-2 + 1) / (-2 + 1) = s⁻¹ + ∫ (x : ℝ) in Set.Ioc 0 s, Y x ∂volume
  exact ⟨I.union J, by norm_num [rpow_neg_one, add_comm]⟩
lemma Vv_cl (k : CY Z) (hl : 1 ≤ l) (H : Cf l Y Z) : |Vv Y - Vv Z| ≤ (l - 1) * 16 := by
  have L {Y Z} (h : CY Y) (k : CY Z) (H : Cf l Y Z) : Vv Y ≤ l * Vv Z := by
    rw [Vv, Vv, ← integral_const_mul]; refine setIntegral_mono_on h.Vv_eq.1 (k.Vv_eq.1.const_mul l) (by simp) fun r p => ?_
    --> r : ℝ;  p : r ∈ Set.Ioi 0  ⊢ min (Y r) (1 / r ^ 2) ≤ l * min (Z r) (1 / r ^ 2)
    grw [mul_min_of_nonneg _ _ (by positivity), ← (H r p).1, ← hl, one_mul]
  refine Cl.abs ⟨L h k H, L k h (H · · |>.symm)⟩ hl (setIntegral_nonneg (by simp) fun r p => by have := k.pos p; positivity) ?_
  --> ⊢ Vv Z ≤ 16
  exact (setIntegral_mono_on k.Vv_eq.1 (Xc_ig (c := 8⁻¹) (by simp)) (by simp) fun r p => by grind only [Sys.Xr_cases p, k.hi p, min_le_iff]).trans (by norm_num [Xc_int])
lemma gs_cont : ContinuousOn (gs Y) (.Ici 0) := fun r (p : 0 ≤ r) => by
  --> ⊢ ContinuousWithinAt (gs Y) (Set.Ici 0) r
  have C {g} (q : 0 < g) : ContinuousWithinAt (eqn Y · g) (.Ici 0) r := ContinuousAt.continuousWithinAt <|
    (((h.c0.cont (r := g + r * g ^ 2) (by positivity)).comp' (f := fun r => g + r * g ^ 2) (by fun_prop)).const_mul _).sub (by fun_prop (disch := positivity))
  refine tendsto_order.2 ⟨fun g k => ?_, fun g k => ?_⟩
  --> g : ℝ;  k : g < gs Y r  ⊢ ∀ᶠ (b : ℝ) in 𝓝[Set.Ici 0] r, g < gs Y b
  · rcases le_or_gt g 0 with q | q
    --> q : g ≤ 0
    · exact eventually_nhdsWithin_of_forall fun _ p => q.trans_lt (h.spec p).1
    --> q : 0 < g
    filter_upwards [(C q).eventually_lt_const ((h.sign p q).2 k), self_mem_nhdsWithin] with s a b
    --> s : ℝ;  a : eqn Y s g < 0;  b : s ∈ Set.Ici 0  ⊢ g < gs Y s
    grind only [h.sign b q, h.spec b, lt_trichotomy g (gs Y s)]
  --> g : ℝ;  k : g > gs Y r  ⊢ ∀ᶠ (b : ℝ) in 𝓝[Set.Ici 0] r, gs Y b < g
  · have q := (h.spec p).1.trans k
    --> q : 0 < g
    filter_upwards [(C q).eventually_const_lt ((h.sign p q).1 k), self_mem_nhdsWithin] with s a b
    --> s : ℝ;  a : 0 < eqn Y s g;  b : s ∈ Set.Ici 0  ⊢ gs Y s < g
    grind only [h.sign b q, h.spec b, lt_trichotomy g (gs Y s)]
lemma FB_min (p : 0 < r) (q : 0 < s) : FB Y r (ss Y r) ≤ FB Y r s := by
  have D (s) (q : 0 < s) : HasDerivAt (FB Y r) (yy s r + (-(s ^ 2)⁻¹ + Y s)) s := .fun_add (by simpa [add_comm, cc_comm] using psi_deriv q.le p.le)
    ((hasDerivAt_inv q.ne').add (intervalIntegral.integral_hasDerivAt_right (h.int q.le) (ContinuousAt.stronglyMeasurableAtFilter isOpen_Ioi (fun _ => h.c0.cont) s q) (h.c0.cont q)))
  have t := h.ss_pos p.le
  --> t : 0 < ss Y r
  have R (s) (q : 0 < s) : deriv (FB Y r) s ≤ 0 ↔ s ≤ ss Y r := by
    rw [(D s q).deriv, ← (yy_anti p).le_iff_ge t.le q.le, ← h.Γ_yy p.le, h.rde p q, one_div]; /-> ⊢ yy s r + (-(s ^ 2)⁻¹ + Y s) ≤ 0 ↔ Y s ≤ (s ^ 2)⁻¹ - yy s r -/ constructor <;> intro <;> linarith
  exact isMinOn_Ioi_of_deriv (D _ t).continuousAt (fun s k => (D s k.1).differentiableAt.differentiableWithinAt)
    (fun s k => (D s (t.trans k)).differentiableAt.differentiableWithinAt) (fun s k => (R s k.1).2 k.2.le) (fun s k => le_of_not_ge ((R s (t.trans k)).not.2 (not_le.2 k))) q
lemma bethe (p : 0 ≤ r) : ∫ x in 0..r, Γ Y x = FB Y r (ss Y r) - FB Y 0 (ss Y 0) := by
  have := h.gs_cont
  --> this : ContinuousOn (gs Y) (Set.Ici 0)
  have S : ContinuousOn (ss Y) (.Ici 0) := by unfold ss; /-> ⊢ ContinuousOn (fun r => gs Y r + r * gs Y r ^ 2) (Set.Ici 0) -/ fun_prop
  have Y0 {r} (p : 0 ≤ r) : ContinuousAt (fun p : ℝ × ℝ => yy p.1 p.2) (r, ss Y r) := by
    have := h.ss_pos p; unfold yy gg eS; /-> this : 0 < ss Y r  ⊢ ContinuousAt (fun p => (1 - (p.2 * (2 / (1 + √(1 + 4 * p.1 * p.2)))) ^ 2) / √(1 + 4 * p.1 * p.2)) (r, ss Y r) -/ fun_prop (disch := positivity)
  rw [intervalIntegral.integral_congr (g := fun r => yy r (ss Y r)) fun x k => h.Γ_yy (by simpa [p] using k.1)]
  --> ⊢ ∫ (x : ℝ) in 0..r, yy x (ss Y x) = FB Y r (ss Y r) - FB Y 0 (ss Y 0)
  refine intervalIntegral.integral_eq_sub_of_hasDerivAt_of_le (f := fun r => FB Y r (ss Y r)) p (.mono (s := .Ici 0) ?_ (by grind)) (fun r ⟨p, _⟩ => ?_)
    (ContinuousOn.intervalIntegrable_of_Icc p fun x k => by exact (Y0 k.1).comp₂_continuousWithinAt (g := id) continuousWithinAt_id ((S x k.1).mono Set.Icc_subset_Ici_self))
  --> ⊢ ContinuousOn (fun r => FB Y r (ss Y r)) (Set.Ici 0)
  · refine .add (by unfold cc eS; fun_prop (disch := intros; positivity)) (.add (S.inv₀ fun _ p => (h.ss_pos p).ne') fun x p => ?_)
    --> x : ℝ;  p : x ∈ Set.Ici 0  ⊢ ContinuousWithinAt (fun r => ∫ (x : ℝ) in 0..ss Y r, Y x) (Set.Ici 0) x
    have q := h.ss_pos p
    --> q : 0 < ss Y x
    exact (intervalIntegral.integral_hasDerivAt_right (h.int q.le) (ContinuousAt.stronglyMeasurableAtFilter isOpen_Ioi (fun _ => h.c0.cont) _ q) (h.c0.cont q)).continuousAt.comp_continuousWithinAt (S x p)
  --> p✝ : 0 ≤ r✝;  x✝ : r ∈ Set.Ioo 0 r✝;  p : 0 < r;  right✝ : r < r✝
  --> ⊢ HasDerivAt (fun r => FB Y r (ss Y r)) (yy r (ss Y r)) r
  refine .of_isLittleO (.of_bound fun c k => ?_)
  --> c : ℝ;  k : 0 < c
  --> ⊢ ∀ᶠ (x : ℝ) in 𝓝 r, ‖FB Y x (ss Y x) - FB Y r (ss Y r) - (x - r) • yy r (ss Y r)‖ ≤ c * ‖x - r‖
  obtain ⟨d, q, H⟩ := Metric.continuousAt_iff.1 (Y0 p.le) c k
  --> d : ℝ;  q : d > 0
  --> H : ∀ ⦃x : ℝ × ℝ⦄, dist x (r, ss Y r) < d → dist (yy x.1 x.2) (yy (r, ss Y r).1 (r, ss Y r).2) < c
  filter_upwards [lt_mem_nhds p, Metric.ball_mem_nhds r q, S.continuousAt (Ici_mem_nhds p) (Metric.ball_mem_nhds _ q)] with x a b e
  --> x : ℝ;  a : 0 < x;  b : x ∈ Metric.ball r d;  e : x ∈ ss Y ⁻¹' Metric.ball (ss Y r) d
  have M {s} (q : 0 < s) (e : dist s (ss Y r) < d) := abs_le.1 (mvt (s := r) (r := x) (C := c) fun t k =>
    ⟨_, ((psi_deriv ((le_min p.le a.le).trans k.1) q.le).fun_sub (hasDerivAt_mul_const _)).hasDerivWithinAt,
      (@H (t, s) (max_lt ((Set.abs_sub_left_of_mem_uIcc k).trans_lt b) e)).le⟩)
  --> M : ∀ {s : ℝ}, 0 < s → dist s (ss Y r) < d → -(c * |x - r|) ≤ (x + s) * cc x s - x * yy (r, ss Y r).1 (r, ss Y r).2 - ((r + s) * cc r s - r * yy (r, ss Y r).1 (r, ss Y r).2) ∧ (x + s) * cc x s - x * yy (r, ss Y r).1 (r, ss Y r).2 - ((r + s) * cc r s - r * yy (r, ss Y r).1 (r, ss Y r).2) ≤ c * |x - r|
  have u := h.FB_min p (h.ss_pos a.le); have v := h.FB_min a (h.ss_pos p.le)
  --> u : FB Y r (ss Y r) ≤ FB Y r (ss Y x);  v : FB Y x (ss Y x) ≤ FB Y x (ss Y r)
  simp only [FB, norm_eq_abs, smul_eq_mul, abs_le] at u v ⊢
  --> u : (r + ss Y r) * cc r (ss Y r) + ((ss Y r)⁻¹ + ∫ (x : ℝ) in 0..ss Y r, Y x) ≤ (r + ss Y x) * cc r (ss Y x) + ((ss Y x)⁻¹ + ∫ (x : ℝ) in 0..ss Y x, Y x)
  --> v : (x + ss Y x) * cc x (ss Y x) + ((ss Y x)⁻¹ + ∫ (x : ℝ) in 0..ss Y x, Y x) ≤ (x + ss Y r) * cc x (ss Y r) + ((ss Y r)⁻¹ + ∫ (x : ℝ) in 0..ss Y r, Y x)
  --> ⊢ -(c * |x - r|) ≤ (x + ss Y x) * cc x (ss Y x) + ((ss Y x)⁻¹ + ∫ (x : ℝ) in 0..ss Y x, Y x) - ((r + ss Y r) * cc r (ss Y r) + ((ss Y r)⁻¹ + ∫ (x : ℝ) in 0..ss Y r, Y x)) - (x - r) * yy r (ss Y r) ∧ (x + ss Y x) * cc x (ss Y x) + ((ss Y x)⁻¹ + ∫ (x : ℝ) in 0..ss Y x, Y x) - ((r + ss Y r) * cc r (ss Y r) + ((ss Y r)⁻¹ + ∫ (x : ℝ) in 0..ss Y r, Y x)) - (x - r) * yy r (ss Y r) ≤ c * |x - r|
  constructor <;> linarith only [M (h.ss_pos a.le) e, M (h.ss_pos p.le) (by simpa), u, v]
lemma Vv_one (k : CY fun r => Y r + 1) : Vv (fun r => Y r + 1) = FB Y 0 (ss Y 0) := by
  have s := h.ss_pos le_rfl; have e := (h.ss_iff le_rfl s).2 rfl
  --> s : 0 < ss Y 0;  e : Y (ss Y 0) + yy (ss Y 0) 0 = 1 / ss Y 0 ^ 2
  simp [yy, gg, eS] at e
  --> e : Y (ss Y 0) + 1 = (ss Y 0 ^ 2)⁻¹
  rw [k.Vv_eq.2, k.price_eq s (by rw [e]; field), intervalIntegral.integral_add (h.int s.le) (by simp)]; norm_num [FB, cc, eS]; /-> ⊢ (ss Y 0)⁻¹ + ((∫ (x : ℝ) in 0..ss Y 0, Y x) + ss Y 0) = ss Y 0 + ((ss Y 0)⁻¹ + ∫ (x : ℝ) in 0..ss Y 0, Y x) -/ ring
end CY
lemma Adm.one {y : He n → _} {S} (A : Adm y) (k : #S < 37) : CY fun r => Ys y S r + 1 :=
  ⟨(A.cy k).c0.add (.const zero_le_one), fun p => by linarith [(A.cy k).lo p], fun p => by linarith [A.le k p]⟩
def Bt (G : Gr n) (y : He n → ℝ → ℝ) := 𝔼 v, (if Lt G v then Vv (Ys y (str G v)) else 0) +
  2 * 𝔼 h, if Lt G (G h) then Vv (fun r => Ys y (sib G h) r + 1) - Vv (Ys y (str G (G h))) else 0
lemma Bt_cl {y z} (A : Adm y) (B : Adm z) (hl : 1 ≤ l) (H : ∀ h, Cf l (y h) (z h)) : |Bt G y - Bt G z| ≤ (l - 1) * 80 := by
  have H := Ys_cl hl H
  --> H : ∀ (S : Finset (He n)), Cf l (Ys y S) (Ys z S)
  grw [Bt, Bt, add_sub_add_comm, ← mul_sub, ← expect_sub_distrib, ← expect_sub_distrib, abs_add_le, abs_mul, abs_two,
    ex_abs (α := Vt n) (C := (l - 1) * 16), ex_abs (C := (l - 1) * 32)]
  --> ⊢ (l - 1) * 16 + 2 * ((l - 1) * 32) ≤ (l - 1) * 80
  · linarith
  --> ⊢ ∀ (a : He n), |(if Lt G (G a) then (Vv fun r => Ys y (sib G a) r + 1) - Vv (Ys y (str G (G a))) else 0) - if Lt G (G a) then (Vv fun r => Ys z (sib G a) r + 1) - Vv (Ys z (str G (G a))) else 0| ≤ (l - 1) * 32
  all_goals intro v; split_ifs with k; swap; simpa
  --> v : He n;  k : Lt G (G v)
  --> ⊢ |(Vv fun r => Ys y (sib G v) r + 1) - Vv (Ys y (str G (G v))) - ((Vv fun r => Ys z (sib G v) r + 1) - Vv (Ys z (str G (G v))))| ≤ (l - 1) * 32
  · grw [sub_sub_sub_comm, abs_sub, (A.cy k).Vv_cl (B.cy k) hl (H _), (A.one k.sib).Vv_cl (B.one k.sib) hl fun r p => (H _ r p).add (.refl hl zero_le_one)]; /-> ⊢ (l - 1) * 16 + (l - 1) * 16 ≤ (l - 1) * 32 -/ linarith
  --> v : Vt n;  k : Lt G v  ⊢ |Vv (Ys y (str G v)) - Vv (Ys z (str G v))| ≤ (l - 1) * 16
  · exact (A.cy k).Vv_cl (B.cy k) hl (H _)

variable [HF]
def dual (G : Gr n) := 𝔼 v, (pr G v)⁻¹ + 4 * 𝔼 h, gE G h
lemma Bt_eq : Bt G (yI G) = dual G + 𝔼 v, pr G v * eps := by
  have A := yI_adm G
  --> A : Adm (yI G)
  have I (S v) : ∫ x in 0..pr G v, Ys (yI G) S x = pr G v * eps + ∑ h ∈ S, ∫ x in 0..pr G v, yI G (bar h) x := by
    have (h) (_ : h ∈ S) := (A (bar h)).1.int (A _).2 (pr0 G v)
    --> this : ∀ h ∈ S, IntervalIntegrable (yI G (bar h)) volume 0 (pr G v)
    unfold Ys; rw [intervalIntegral.integral_add (by simp) (by simpa [sum_fn] using IntervalIntegrable.sum S this), intervalIntegral.integral_finset_sum this]; /-> ⊢ (∫ (x : ℝ) in 0..pr G v, eps) + ∑ i ∈ S, ∫ (x : ℝ) in 0..pr G v, yI G (bar i) x = … -/ simp
  let W h := ∫ x in 0..pr G (G h), yI G (bar h) x
  trans 𝔼 v, ((pr G v)⁻¹ + ∫ x in 0..pr G v, Ys (yI G) (str G v) x) + 2 * 𝔼 h, (gE G h + gE G (bar h) - W h - W (bar h))
  swap; simp only [I]; ex_lin; rw [ex_bar, ex_bar]; simp only [dual, ex_v, ex_h, sum_str, W]; ring
  --> ⊢ Bt G (yI G) = 𝔼 v, ((pr G v)⁻¹ + ∫ (x : ℝ) in 0..pr G v, Ys (yI G) (str G v) x) + 2 * 𝔼 h, (gE G h + gE G (bar h) - W h - W (bar h))
  unfold Bt; refine congr($(expect_congr rfl fun v _ => ?_) + 2 * $(expect_congr rfl fun h _ => ?_)) <;> split_ifs with k
  --> v : Vt n;  x✝ : v ∈ univ;  k : Lt G v
  --> ⊢ Vv (Ys (yI G) (str G v)) = (pr G v)⁻¹ + ∫ (x : ℝ) in 0..pr G v, Ys (yI G) (str G v) x
  · rw [(A.cy k).Vv_eq.2, k.eq]
  --> v : Vt n;  x✝ : v ∈ univ;  k : ¬Lt G v
  --> ⊢ 0 = (pr G v)⁻¹ + ∫ (x : ℝ) in 0..pr G v, Ys (yI G) (str G v) x
  · simp [pr_heavy k]
  --> h : He n;  x✝ : h ∈ univ;  k : Lt G (G h)
  --> ⊢ (Vv fun r => Ys (yI G) (sib G h) r + 1) - Vv (Ys (yI G) (str G (G h))) = gE G h + gE G (bar h) - W h - W (bar h)
  all_goals rw [show W (bar h) = ∫ x in 0..pr G (G (bar h)), nxt G (yI G) h x from
    intervalIntegral.integral_congr_ae (ae_of_all _ fun x k => by rw [bar_bar, yI_fix (by simpa [pr0] using k.1)]), nxt]
  --> ⊢ … = gE G h + gE G (bar h) - W h - ∫ (x : ℝ) in 0..pr G (G (bar h)), (if Lt G (G h) then Γ (Ys (yI G) (sib G h)) else fun x => 1) x
  · rw [if_pos k, k.cy.bethe (pr0 ..), k.cy.Vv_one (A.one k.sib), k.ss, (A.cy k).Vv_eq.2, ← k.eq, I, FB.eq_1 _ (pr ..), I]
    simp [sib, gE, W, ← cE.eq_1]; ring
  --> k : ¬Lt G (G h)
  --> ⊢ 0 = gE G h + gE G (bar h) - W h - ∫ (x : ℝ) in 0..pr G (G (bar h)), (if Lt G (G h) then Γ (Ys (yI G) (sib G h)) else fun x => 1) x
  · simp [k, gE, W, pr_heavy k, cE, cc, eS]; /-> ⊢ 0 = pr G (G (bar h)) * (2 / (1 + 1)) - pr G (G (bar h)) -/ ring

theorem dual_whp (hs : |s| ≤ 1) : ∀ᶠ ω in 𝓦, s * (dual ω.2 - PHI) ≤ 1.45e-18 := by
  obtain ⟨K, k⟩ := (lk_lim.eventually_le_const (u := 1 + 1e-30) (by norm_num)).exists
  --> K : ℕ;  k : lk K ≤ 1 + 1e-30
  obtain ⟨_ | L, l, P⟩ := frequently_atTop.1 (XS.stable s hs) (K + 1); /-> l : K + 1 ≤ 0;  P : s * (XS.Phi 0 - PHI) ≤ 295 * RES + ERR + TOL + 4e-21 -/ omega
  --> L : ℕ;  l : K + 1 ≤ L + 1;  P : s * (XS.Phi (L + 1) - PHI) ≤ 295 * RES + ERR + TOL + 4e-21
  have C := XS.σ.conv (L + 1)
  --> C : Conv (XS.σ.msg (L + 1)) (XS.σ.law (L + 1))
  have T : Tendsto _ 𝓦 (𝓝 (XS.Phi (L + 1))) := (C.vert (XS.σ.lc _) le_rfl _).add (.const_mul 2 (Law.comm .. ▸ C.edge (XS.σ.lc _) _))
  --> T : Tendsto (fun x => (𝔼 v, if #(str x.snd v) < 37 then Vv (XS.Y (inc (XS.σ.msg (L + 1) x.snd) (str x.snd v))) else 0) + 2 * 𝔼 h, if Lt x.snd (x.snd h) then (Vv fun r => XS.Y (inc (XS.σ.msg (L + 1) x.snd) (sib x.snd h)) r + 1) - Vv fun r => XS.Y (inc (XS.σ.msg (L + 1) x.snd) (sib x.snd h)) r + XS.y (XS.σ.msg (L + 1) x.snd (bar h)) r else 0) 𝓦 (𝓝 (XS.Phi (L + 1)))
  rw [RES, ERR, TOL] at P
  --> P : s * (XS.Phi (L + 1) - PHI) ≤ 295 * 34e-22 + 42e-20 + 1e-20 + 4e-21
  refine (((T.sub_const PHI).const_mul s).eventually_le_const (u := 1.449e-18) (by linarith)).mono fun ⟨n, G⟩ h => ?_
  --> x✝ : Sigma Gr;  n : ℕ;  G : Gr n
  --> h : s * (((𝔼 v, if #(str ⟨n, G⟩.snd v) < 37 then Vv (XS.Y (inc (XS.σ.msg (L + 1) ⟨n, G⟩.snd) (str ⟨n, G⟩.snd v))) else 0) + 2 * 𝔼 h, if Lt ⟨n, G⟩.snd (⟨n, G⟩.snd h) then (Vv fun r => XS.Y (inc (XS.σ.msg (L + 1) ⟨n, G⟩.snd) (sib ⟨n, G⟩.snd h)) r + 1) - Vv fun r => XS.Y (inc (XS.σ.msg (L + 1) ⟨n, G⟩.snd) (sib ⟨n, G⟩.snd h)) r + XS.y (XS.σ.msg (L + 1) ⟨n, G⟩.snd (bar h)) r else 0) - PHI) ≤ 1449e-21
  --> ⊢ s * (dual ⟨n, G⟩.snd - PHI) ≤ 145e-20
  simp only [show XS.Y = YS from rfl, YS_inc, show XS.y = Cv.y from rfl, ← ym.eq_1, ← Ys_str] at h
  --> h : s * (((𝔼 i, if #(str G i) < 37 then Vv (Ys (fun h => ym (L + 1) G h) (str G i)) else 0) + 2 * 𝔼 i, if Lt G (G i) then (Vv fun r => Ys (fun h => ym (L + 1) G h) (sib G i) r + 1) - Vv fun r => Ys (fun h => ym (L + 1) G h) (str G (G i)) r else 0) - PHI) ≤ 1449e-21
  change s * (Bt G (ym _ G) - _) ≤ _ at h
  --> h : s * (Bt G (ym (L + 1) G) - PHI) ≤ 1449e-21
  have a := abs_le.1 (abs_mul_le hs (Bt_cl (G := G) (yI_adm G) ym_adm (lk_ge K) (yI_cl (Nat.le_of_succ_le_succ l))))
  --> a : -(1 * ((lk K - 1) * 80)) ≤ s * (Bt G (yI G) - Bt G (ym (L + 1) G)) ∧ s * (Bt G (yI G) - Bt G (ym (L + 1) G)) ≤ 1 * ((lk K - 1) * 80)
  have b := abs_le.1 (abs_mul_le hs (ex_abs fun v => (abs_of_nonneg (pr0 G v)).trans_le (pr1 G v)))
  --> b : -(1 * 1e22) ≤ s * 𝔼 a, pr G a ∧ s * 𝔼 a, pr G a ≤ 1 * 1e22
  rw [Bt_eq, ← expect_mul, eps] at a; /-> a : -(1 * ((lk K - 1) * 80)) ≤ s * (dual G + (𝔼 i, pr G i) * 1e-44 - Bt G (ym (L + 1) G)) ∧ s * (dual G + (𝔼 i, pr G i) * 1e-44 - Bt G (ym (L + 1) G)) ≤ 1 * ((lk K - 1) * 80) -/ linarith

end
end Numerics
end

section -- A.Lower

namespace Numerics
noncomputable section
open Finset hiding Icc Ico Ioo Ioc Ici Ioi Iic Iio mem_Icc mem_Ico mem_Ioo mem_Ioc mem_Ioi mem_Ici
set_option autoImplicit false
set_option maxHeartbeats 400000
open Real Filter MeasureTheory Topology
open scoped BigOperators
variable {n K L : ℕ} {G : Gr n} {h : He n} {v : Vt n} {x : Vt n → Vt n → ℝ} {c : ℝ}
def toE (G : Gr n) : Problem.Edges (n + 1) := fun e => (G (e, true), G (e, false))
def bst (G : Gr n) := Problem.best (toE G) / (n + 1)
def obj (G : Gr n) (x : Vt n → Vt n → ℝ) := 𝔼 h, x (G h) ⬝ᵥ x (G (bar h))
lemma cut_eq : Problem.cut (toE G) x = (1 - obj G x) * (n + 1) := by
  simp [Problem.cut, obj, ex_h, Fintype.sum_prod_type, toE, bar, ← dotProduct.eq_1, dotProduct_comm (x (G (_, false))), ← sum_div, sum_add_distrib]; /-> ⊢ (2 * (↑n + 1) - ∑ x_1, x (G (x_1, true)) ⬝ᵥ x (G (x_1, false))) / 2 = (1 - (∑ x_1, x (G (x_1, true)) ⬝ᵥ x (G (x_1, false)) + ∑ x_1, x (G (x_1, true)) ⬝ᵥ x (G (x_1, false))) / (↑n + 1) / 4) * (↑n + 1) -/ field
lemma value_eq : value = limsup (fun n => 𝔼 G : Gr n, bst G) atTop := by
  rw [value, ← limsup_nat_add _ 1]; congr; ext n; rw [Problem.meanBest, expect_div]; symm
  --> n : ℕ  ⊢ 𝔼 G, bst G = 𝔼 i, Problem.best i / ↑(n + 1)
  exact Fintype.expect_bijective toE (Function.bijective_iff_has_inverse.2 ⟨fun G h => cond h.2 (G h.1).1 (G h.1).2,
    fun G => funext (by simp [toE]), fun _ => rfl⟩) _ _ (by simp [bst])
lemma dot_le {a b : Vt n → ℝ} (h : a ⬝ᵥ a = 1) (k : b ⬝ᵥ b = 1) : |a ⬝ᵥ b| ≤ 1 :=
  abs_le_one_iff_mul_self_le_one.2 (by simpa [sq, ← dotProduct.eq_1, h, k] using sum_mul_sq_le_sq_mul_sq univ a b)
lemma obj_ge (H : ∀ v, x v ⬝ᵥ x v = 1) : 1 - obj G x ≤ 2 := by linarith [neg_le_of_abs_le (show |obj G x| ≤ 1 from ex_abs fun _ => dot_le (H _) (H _))]
lemma le_bst (H : ∀ v, x v ⬝ᵥ x v = 1) : 1 - obj G x ≤ bst G := by
  rw [bst, le_div_iff₀ (by positivity), Problem.best]; simp only [sq]
  --> ⊢ (1 - obj G x) * (↑n + 1) ≤ sSup (Problem.cut (toE G) '' {v | ∀ (i : Fin (n + 1)), ∑ x, v i x * v i x = 1})
  exact le_csSup ⟨2 * (n + 1), Set.forall_mem_image.2 fun x h => by grw [cut_eq, obj_ge h]⟩ ⟨x, H, cut_eq⟩
lemma bst_le (H : ∀ x : Vt n → Vt n → ℝ, (∀ v, x v ⬝ᵥ x v = 1) → 1 - obj G x ≤ c) : bst G ≤ c := by
  rw [bst, div_le_iff₀ (by positivity), Problem.best]; simp only [sq]
  --> ⊢ sSup (Problem.cut (toE G) '' {v | ∀ (i : Fin (n + 1)), ∑ x, v i x * v i x = 1}) ≤ c * (↑n + 1)
  exact csSup_le (.image _ ⟨fun v => Pi.single v 1, by simp [Pi.single_apply]⟩) (Set.forall_mem_image.2 fun x h => by grw [cut_eq, H x h])
lemma ex_unit (a : Vt n → ℝ) : ∃ b, b ⬝ᵥ b = 1 ∧ a = √(a ⬝ᵥ a) • b := by
  rcases (dotProduct_star_self_nonneg a).eq_or_lt' with h | (h : 0 < a ⬝ᵥ a)
  --> h : star a ⬝ᵥ a = 0
  · exact ⟨Pi.single 0 1, by simp_all⟩
  --> h : 0 < a ⬝ᵥ a
  · exact ⟨(√(a ⬝ᵥ a))⁻¹ • a, by simp [field, h.le], (smul_inv_smul₀ (by positivity) _).symm⟩

variable [HF]
def aV (G : Gr n) (v : Vt n) := if Lt G v then pr G v * 1e-22 else 1
def vec (G : Gr n) (C : He n → Vt n → ℝ) (v : Vt n) (S : Finset (He n)) := Pi.single v (aV G v) - pr G v • ∑ k ∈ S, C (bar k)
def Cx (G : Gr n) : ℕ → He n → Vt n → ℝ
  | 0, _ => 0
  | L + 1, h => cE G h • vec G (Cx G L) (G h) (ls G h)
lemma Cx_zero (k : v ∉ Rx G L h) : Cx G L h v = 0 := by
  induction L generalizing h with
  --> k : v ∉ Rx G 0 h  ⊢ Cx G 0 h v = 0
  | zero => rfl
  --> i : ∀ {h : He n}, v ∉ Rx G L h → Cx G L h v = 0;  k : v ∉ Rx G (L + 1) h  ⊢ Cx G (L + 1) h v = 0
  | succ L i => rw [not_Rx] at k; /-> k : v ≠ G h ∧ ∀ k ∈ ls G h, v ∉ Rx G L (bar k) -/ simp [Cx, vec, k.1, sum_eq_zero fun j p => i (k.2 j p)]
lemma Cx_orth {k} (H : ∀ v ∈ Rx G L h, v ∉ Rx G K k) : Cx G L h ⬝ᵥ Cx G K k = 0 :=
  sum_eq_zero fun v _ => mul_eq_zero.2 ((imp_iff_not_or.1 (H v)).imp Cx_zero Cx_zero)
lemma Cx_dot (k : L ≤ K) : ∀ʰ G h u, (1 - θθ ^ L) * yE G h ≤ Cx G K h ⬝ᵥ Cx G L h ∧ Cx G K h ⬝ᵥ Cx G L h ≤ yE G h := by
  induction L generalizing K with
  --> k : 0 ≤ K
  --> ⊢ Typ fun x G h u => (1 - θθ ^ 0) * yE G h ≤ Cx G K h ⬝ᵥ Cx G 0 h ∧ Cx G K h ⬝ᵥ Cx G 0 h ≤ yE G h
  | zero => exact .all (by simp [Cx, yE_mem])
  | succ L i =>
    --> i : ∀ {K : ℕ}, L ≤ K → Typ fun x G h u => (1 - θθ ^ L) * yE G h ≤ Cx G K h ⬝ᵥ Cx G L h ∧ Cx G K h ⬝ᵥ Cx G L h ≤ yE G h
    --> k : L + 1 ≤ K
    --> ⊢ Typ fun x G h u => (1 - θθ ^ (L + 1)) * yE G h ≤ Cx G K h ⬝ᵥ Cx G (L + 1) h ∧ Cx G K h ⬝ᵥ Cx G (L + 1) h ≤ yE G h
    rcases K with _ | K; /-> k : L + 1 ≤ 0  ⊢ Typ fun x G h u => (1 - θθ ^ (L + 1)) * yE G h ≤ Cx G 0 h ⬝ᵥ Cx G (L + 1) h ∧ Cx G 0 h ⬝ᵥ Cx G (L + 1) h ≤ yE G h -/ omega
    --> k : L + 1 ≤ K + 1
    --> ⊢ Typ fun x G h u => (1 - θθ ^ (L + 1)) * yE G h ≤ Cx G (K + 1) h ⬝ᵥ Cx G (L + 1) h ∧ Cx G (K + 1) h ⬝ᵥ Cx G (L + 1) h ≤ yE G h
    refine ((@i K (by omega)).rev.sib.and (((Typ.away K).and (.away L)).sib.and (Typ.disj (L + 1) K).sib)).mono fun n G h _ ⟨a, b, c⟩ => ?_
    --> n : ℕ;  G : Gr n;  h : He n;  x✝¹ : Vt n
    --> x✝ : (∀ k ∈ ls G h, (1 - θθ ^ L) * yE G (bar k) ≤ Cx G K (bar k) ⬝ᵥ Cx G L (bar k) ∧ Cx G K (bar k) ⬝ᵥ Cx G L (bar k) ≤ yE G (bar k)) ∧ (∀ k ∈ ls G h, G k ∉ Rx G K (bar k) ∧ G k ∉ Rx G L (bar k)) ∧ ∀ k ∈ ls G h, ∀ v ∈ Rx G K (bar k), v ∉ Rx G (L + 1) k
    --> a : ∀ k ∈ ls G h, (1 - θθ ^ L) * yE G (bar k) ≤ Cx G K (bar k) ⬝ᵥ Cx G L (bar k) ∧ Cx G K (bar k) ⬝ᵥ Cx G L (bar k) ≤ yE G (bar k)
    --> b : ∀ k ∈ ls G h, G k ∉ Rx G K (bar k) ∧ G k ∉ Rx G L (bar k)
    --> c : ∀ k ∈ ls G h, ∀ v ∈ Rx G K (bar k), v ∉ Rx G (L + 1) k
    --> ⊢ (1 - θθ ^ (L + 1)) * yE G h ≤ Cx G (K + 1) h ⬝ᵥ Cx G (L + 1) h ∧ Cx G (K + 1) h ⬝ᵥ Cx G (L + 1) h ≤ yE G h
    have e : Cx G (K + 1) h ⬝ᵥ Cx G (L + 1) h = cE G h ^ 2 * (aV G (G h) ^ 2 + pr G (G h) ^ 2 * ∑ k ∈ ls G h, Cx G K (bar k) ⬝ᵥ Cx G L (bar k)) := by
      have : (∑ k ∈ ls G h, Cx G K (bar k)) ⬝ᵥ ∑ k ∈ ls G h, Cx G L (bar k) = ∑ k ∈ ls G h, Cx G K (bar k) ⬝ᵥ Cx G L (bar k) := by
        rw [sum_dotProduct]; scongr k p; rw [dotProduct_sum]
        --> k : He n;  p : k ∈ ls G h
        --> ⊢ ∑ i ∈ ls G h, Cx G K (bar k) ⬝ᵥ Cx G L (bar i) = Cx G K (bar k) ⬝ᵥ Cx G L (bar k)
        exact sum_eq_single_of_mem k p fun j q e => Cx_orth fun v m => (not_Rx.1 (c k p v m)).2 j (by clear * - p q e; /-> j : He n;  q : j ∈ ls G h;  e : j ≠ k  ⊢ j ∈ ls G k -/ grind)
      have b (k) (p : k ∈ ls G h) := (mem_ls.1 p).2.2 ▸ b k p
      --> b : ∀ k ∈ ls G h, G h ∉ Rx G K (bar k) ∧ G h ∉ Rx G L (bar k)
      simp [Cx, vec, this, sum_eq_zero fun k p => Cx_zero (b k p).1, sum_eq_zero fun k p => Cx_zero (b k p).2]; /-> ⊢ cE G h * (cE G h * aV G (G h) * aV G (G h) + pr G (G h) * (cE G h * (pr G (G h) * …))) = cE G h ^ 2 * (aV G (G h) ^ 2 + pr G (G h) ^ 2 * ∑ k ∈ ls G h, Cx G K (bar k) ⬝ᵥ Cx G L (bar k)) -/ ring
    obtain ⟨f, g⟩ : yE G h = cE G h ^ 2 * (aV G (G h) ^ 2 + pr G (G h) ^ 2 * ∑ k ∈ ls G h, yE G (bar k)) ∧ pr G (G h) ^ 2 * 1e-44 ≤ aV G (G h) ^ 2 := by
      rw [yE_eq, aV, ls]; split_ifs with k
      --> k : Lt G (G h)
      --> ⊢ cE G h ^ 2 * (1 - pr G (G h) ^ 2 * yE G (bar h)) = cE G h ^ 2 * ((pr G (G h) * 1e-22) ^ 2 + pr G (G h) ^ 2 * ∑ x ∈ sib G h, yE G (bar x)) ∧ pr G (G h) ^ 2 * 1e-44 ≤ (pr G (G h) * 1e-22) ^ 2
      · refine ⟨?_, by linarith⟩; have := k.sum; simp [sib, eps, -mul_eq_mul_left_iff] at this ⊢; /-> this : pr G (G h) ^ 2 * (1e-44 + ∑ h ∈ str G (G h), yE G (bar h)) = 1  ⊢ … = cE G h ^ 2 * ((pr G (G h) * 1e-22) ^ 2 + pr G (G h) ^ 2 * (∑ x ∈ str G (G h), yE G (bar x) - yE G (bar h))) -/ linear_combination -cE G h ^ 2 * this
      --> k : ¬Lt G (G h)
      --> ⊢ cE G h ^ 2 * (1 - pr G (G h) ^ 2 * yE G (bar h)) = cE G h ^ 2 * (1 ^ 2 + pr G (G h) ^ 2 * ∑ x ∈ ∅, yE G (bar x)) ∧ pr G (G h) ^ 2 * 1e-44 ≤ 1 ^ 2
      · simp [pr_heavy k]
    have s := sum_le_card_nsmul (ls G h) _ _ fun k _ => (yE_mem G (bar k)).2
    --> s : ∑ k ∈ ls G h, yE G (bar k) ≤ #(ls G h) • 1
    grw [nsmul_one, ls_card] at s
    --> s : ∑ k ∈ ls G h, yE G (bar k) < ↑36
    rw [e, f]; constructor
    --> ⊢ (1 - θθ ^ (L + 1)) * (cE G h ^ 2 * (aV G (G h) ^ 2 + pr G (G h) ^ 2 * ∑ k ∈ ls G h, yE G (bar k))) ≤ cE G h ^ 2 * (aV G (G h) ^ 2 + pr G (G h) ^ 2 * ∑ k ∈ ls G h, Cx G K (bar k) ⬝ᵥ Cx G L (bar k))
    · have := θθ_pos
      --> this : 0 < θθ
      grw [← sum_le_sum (a · · |>.1), ← mul_sum, pow_succ θθ]; nth_rw 2 [θθ]
      --> ⊢ (1 - θθ ^ L * (1 - 1e-46)) * … ≤ cE G h ^ 2 * (aV G (G h) ^ 2 + pr G (G h) ^ 2 * ((1 - θθ ^ L) * ∑ i ∈ ls G h, yE G (bar i)))
      linear_combination (norm := skip) θθ ^ L * cE G h ^ 2 * (0.36 * g + 1e-46 * pr G (G h) ^ 2 * s + (0.64 - 1e-46) * sq_nonneg (aV G (G h))); push_cast; /-> ⊢ … + θθ ^ L * cE G h ^ 2 * (0.36 * aV G (G h) ^ 2 + 1e-46 * pr G (G h) ^ 2 * 36 + (0.64 - 1e-46) * aV G (G h) ^ 2) - (cE G h ^ 2 * (aV G (G h) ^ 2 + pr G (G h) ^ 2 * ((1 - θθ ^ L) * ∑ k ∈ ls G h, yE G (bar k))) + θθ ^ L * cE G h ^ 2 * (0.36 * (pr G (G h) ^ 2 * 1e-44) + 1e-46 * pr G (G h) ^ 2 * ∑ k ∈ ls G h, yE G (bar k) + (0.64 - 1e-46) * 0)) ≤ 0 -/ linarith only
    --> ⊢ cE G h ^ 2 * (aV G (G h) ^ 2 + pr G (G h) ^ 2 * ∑ k ∈ ls G h, Cx G K (bar k) ⬝ᵥ Cx G L (bar k)) ≤ cE G h ^ 2 * (aV G (G h) ^ 2 + pr G (G h) ^ 2 * ∑ k ∈ ls G h, yE G (bar k))
    · grw [sum_le_sum (a · · |>.2)]

def tE (G : Gr n) (h : He n) := (gE G h + pr G (G h) * yE G (bar h)) / 2
lemma tE_le (G : Gr n) (h) : tE G h ≤ 1e22 := by have := pr0 G (G h); grw [tE, gE, (cE_eq G h).1, (yE_mem ..).2]; /-> this : 0 ≤ pr G (G h)  ⊢ (pr G (G h) * 1 + pr G (G h) * 1) / 2 ≤ 1e22 -/ linarith [pr1 G (G h)]
lemma tE_sum (G : Gr n) : 8 * 𝔼 h, tE G h = dual G - (𝔼 v, pr G v) * eps := by
  have (v : Vt n) : (pr G v)⁻¹ = pr G v * eps + ∑ h ∈ str G v, pr G v * yE G (bar h) := by
    by_cases k : Lt G v
    --> k : Lt G v
    · rw [← mul_sum]; /-> ⊢ (pr G v)⁻¹ = pr G v * eps + pr G v * ∑ i ∈ str G v, yE G (bar i) -/ exact inv_eq_of_mul_eq_one_left (by linarith [k.sum])
    --> k : ¬Lt G v
    · simp [pr_heavy k]
  simp only [dual, this, tE]; ex_lin; simp only [ex_v, ex_h, sum_str]; /-> ⊢ 8 * (((∑ i, gE G i) / (↑n + 1) / 4 + (∑ i, pr G (G i) * yE G (bar i)) / (↑n + 1) / 4) / 2) = (∑ i, pr G i) / (↑n + 1) * eps + (∑ i, pr G (G i) * yE G (bar i)) / (↑n + 1) + 4 * ((∑ i, gE G i) / (↑n + 1) / 4) - (∑ i, pr G i) / (↑n + 1) * eps -/ ring
lemma dual_mem (G : Gr n) : 0 ≤ dual G ∧ dual G ≤ 1e23 :=
  ⟨add_nonneg (by simp [ex_nonneg, pr0]) (by simp [ex_nonneg, gE, pr0, cE_pos]), by
    --> ⊢ dual G ≤ 1e23
    have := tE_sum G; rw [eps] at this; /-> this : 8 * 𝔼 h, tE G h = dual G - (𝔼 v, pr G v) * 1e-44 -/ linarith [expect_le univ_nonempty fun h _ => tE_le G h, expect_le univ_nonempty fun h _ => pr1 G h]⟩

theorem lower : ∀ᶠ n in atTop, 1.8395867995827342679 ≤ 𝔼 G : Gr n, bst G := by
  obtain ⟨L, l⟩ := (θθ_lim.eventually_le_const (u := 1e-50) (by norm_num)).exists_forall_of_atTop
  --> L : ℕ;  l : ∀ (b : ℕ), L ≤ b → θθ ^ b ≤ 1e-50
  have D {K J} (a : L ≤ J) (b : J ≤ K) : ∀ʰ G h u, (1 - 1e-50) * yE G h ≤ Cx G K h ⬝ᵥ Cx G J h ∧ Cx G K h ⬝ᵥ Cx G J h ≤ yE G h :=
    (Cx_dot b).mono fun _ G h _ => .imp_left (le_trans (by nlinarith [yE_mem G h, l J a]))
  let V {n} (G : Gr n) v := vec G (Cx G L) v (str G v)
  choose U U1 U2 using fun n (G : Gr n) v => ex_unit (V G v)
  --> U : (n : ℕ) → Gr n → Vt n → Vt n → ℝ;  U1 : ∀ (n : ℕ) (G : Gr n) (v : Vt n), U n G v ⬝ᵥ U n G v = 1
  --> U2 : ∀ (n : ℕ) (G : Gr n) (v : Vt n), V G v = √(V G v ⬝ᵥ V G v) • U n G v
  have e {n} (G : Gr n) (h) : V G (G h) = (cE G h)⁻¹ • Cx G (L + 1) h - pr G (G h) • Cx G L (bar h) := by
    rw [Cx, inv_smul_smul₀ (cE_pos ..).ne', ls]; split_ifs with k
    --> k : Lt G (G h)  ⊢ V G (G h) = vec G (Cx G L) (G h) (sib G h) - pr G (G h) • Cx G L (bar h)
    · simp [V, vec, sib]; /-> ⊢ Pi.single (G h) (aV G (G h)) - pr G (G h) • ∑ k ∈ str G (G h), Cx G L (bar k) = Pi.single (G h) (aV G (G h)) - pr G (G h) • (∑ k ∈ str G (G h), Cx G L (bar k) - Cx G L (bar h)) - pr G (G h) • Cx G L (bar h) -/ module
    --> k : ¬Lt G (G h)  ⊢ V G (G h) = vec G (Cx G L) (G h) ∅ - pr G (G h) • Cx G L (bar h)
    · simp [V, vec, pr_heavy k]
  have O (K L) : ∀ʰ G h u, Cx G L (bar h) ⬝ᵥ Cx G K h = 0 ∧ Cx G K h ⬝ᵥ Cx G L (bar h) = 0 :=
    (Typ.disj K L).mono fun _ _ _ _ h => ⟨Cx_orth h, (dotProduct_comm ..).trans (Cx_orth h)⟩
  have N : ∀ʰ G h u, 1 - 1e-50 ≤ √(V G (G h) ⬝ᵥ V G (G h)) ∧ √(V G (G h) ⬝ᵥ V G (G h)) ≤ 1 :=
    ((O (L + 1) L).and ((D L.le_succ le_rfl).and (D le_rfl le_rfl).rev)).mono fun n G h _ ⟨o, a, b⟩ => by
      --> n : ℕ;  G : Gr n;  h : He n;  x✝¹ : Vt n
      --> x✝ : (Cx G L (bar h) ⬝ᵥ Cx G (L + 1) h = 0 ∧ Cx G (L + 1) h ⬝ᵥ Cx G L (bar h) = 0) ∧ ((1 - 1e-50) * yE G h ≤ Cx G L.succ h ⬝ᵥ Cx G L.succ h ∧ Cx G L.succ h ⬝ᵥ Cx G L.succ h ≤ yE G h) ∧ (1 - 1e-50) * yE G (bar h) ≤ Cx G L (bar h) ⬝ᵥ Cx G L (bar h) ∧ Cx G L (bar h) ⬝ᵥ Cx G L (bar h) ≤ yE G (bar h)
      --> o : Cx G L (bar h) ⬝ᵥ Cx G (L + 1) h = 0 ∧ Cx G (L + 1) h ⬝ᵥ Cx G L (bar h) = 0
      --> a : (1 - 1e-50) * yE G h ≤ Cx G L.succ h ⬝ᵥ Cx G L.succ h ∧ Cx G L.succ h ⬝ᵥ Cx G L.succ h ≤ yE G h
      --> b : (1 - 1e-50) * yE G (bar h) ≤ Cx G L (bar h) ⬝ᵥ Cx G L (bar h) ∧ Cx G L (bar h) ⬝ᵥ Cx G L (bar h) ≤ yE G (bar h)
      --> ⊢ 1 - 1e-50 ≤ √(V G (G h) ⬝ᵥ V G (G h)) ∧ √(V G (G h) ⬝ᵥ V G (G h)) ≤ 1
      have := cE_pos G h; have := pr0 G (G h)
      --> this✝ : 0 < cE G h;  this : 0 ≤ pr G (G h)
      refine ⟨le_sqrt_of_sq_le ?_, ?_⟩ <;> simp [e, o]
      --> ⊢ (1 - 1e-50) ^ 2 ≤ (cE G h)⁻¹ * ((cE G h)⁻¹ * Cx G (L + 1) h ⬝ᵥ Cx G (L + 1) h) + pr G (G h) * (pr G (G h) * Cx G L (bar h) ⬝ᵥ Cx G L (bar h))
      · grw [← a.1, ← b.1, yE_eq]; field_simp; /-> ⊢ 1 - 1e-50 ≤ 1 - pr G (G h) ^ 2 * yE G (bar h) + pr G (G h) ^ 2 * yE G (bar h) -/ linarith
      --> ⊢ (cE G h)⁻¹ * ((cE G h)⁻¹ * Cx G (L + 1) h ⬝ᵥ Cx G (L + 1) h) + pr G (G h) * (pr G (G h) * Cx G L (bar h) ⬝ᵥ Cx G L (bar h)) ≤ 1
      · grw [a.2, b.2, yE_eq]; field_simp; /-> ⊢ 1 - pr G (G h) ^ 2 * yE G (bar h) + pr G (G h) ^ 2 * yE G (bar h) ≤ 1 -/ linarith
  have T := Typ.le (f := fun n G h _ => tE G h + tE G (bar h) + U n G (G h) ⬝ᵥ U n G (G (bar h)) - 1e-22) (C := 1e23) (d := 1e-22)
    (fun n G h _ => by grw [tE_le, tE_le, le_of_abs_le (dot_le (U1 ..) (U1 ..))]; /-> n : ℕ;  G : Gr n;  h : He n;  x✝ : Vt n  ⊢ 1e22 + 1e22 + 1 - 1e-22 ≤ 1e23 -/ norm_num)
    (let A := N.and (D le_rfl L.le_succ); (((O (L + 1) (L + 1)).and (O L L)).and (A.and A.rev)).mono fun n G h _ ⟨o, ⟨a, b, _⟩, c, d, _⟩ => by
      --> A : Typ fun x G z u => (1 - 1e-50 ≤ √(V G (G z) ⬝ᵥ V G (G z)) ∧ √(V G (G z) ⬝ᵥ V G (G z)) ≤ 1) ∧ (1 - 1e-50) * yE G z ≤ Cx G L.succ z ⬝ᵥ Cx G L z ∧ Cx G L.succ z ⬝ᵥ Cx G L z ≤ yE G z
      --> n : ℕ;  G : Gr n;  h : He n;  x✝¹ : Vt n
      --> o : (Cx G (L + 1) (bar h) ⬝ᵥ Cx G (L + 1) h = 0 ∧ Cx G (L + 1) h ⬝ᵥ Cx G (L + 1) (bar h) = 0) ∧ Cx G L (bar h) ⬝ᵥ Cx G L h = 0 ∧ Cx G L h ⬝ᵥ Cx G L (bar h) = 0
      --> a : 1 - 1e-50 ≤ √(V G (G h) ⬝ᵥ V G (G h)) ∧ √(V G (G h) ⬝ᵥ V G (G h)) ≤ 1
      --> b : (1 - 1e-50) * yE G h ≤ Cx G L.succ h ⬝ᵥ Cx G L h;  right✝¹ : Cx G L.succ h ⬝ᵥ Cx G L h ≤ yE G h
      --> c : 1 - 1e-50 ≤ √(V G (G (bar h)) ⬝ᵥ V G (G (bar h))) ∧ √(V G (G (bar h)) ⬝ᵥ V G (G (bar h))) ≤ 1
      --> d : (1 - 1e-50) * yE G (bar h) ≤ Cx G L.succ (bar h) ⬝ᵥ Cx G L (bar h)
      --> right✝ : Cx G L.succ (bar h) ⬝ᵥ Cx G L (bar h) ≤ yE G (bar h)
      --> ⊢ tE G h + tE G (bar h) + U n G (G h) ⬝ᵥ U n G (G (bar h)) - 1e-22 ≤ 0
      have p := cE_pos G h; have s := pr0 G (G h); have r := pr0 G (G (bar h))
      --> p : 0 < cE G h;  s : 0 ≤ pr G (G h);  r : 0 ≤ pr G (G (bar h))
      have : V G (G h) ⬝ᵥ V G (G (bar h)) ≤ (1e-50 - 1) * (tE G h + tE G (bar h)) := by
        have u : yE G h * (2 - cE G h) = _ := (cc_eq r s).2.2; have v : yE G (bar h) * (2 - cE G _) = _ := (cc_eq (pr0 ..) r).2.2
        --> u : yE G h * (2 - cE G h) = (1 - (pr G (G h) * cc (pr G (G (bar h))) (pr G (G h))) ^ 2) * cc (pr G (G (bar h))) (pr G (G h))
        --> v : yE G (bar h) * (2 - cE G (bar h)) = (1 - (pr G (G (bar h)) * cc (pr G (G (bar (bar h)))) (pr G (G (bar h)))) ^ 2) * cc (pr G (G (bar (bar h)))) (pr G (G (bar h)))
        simp only [← cE.eq_1, cE_bar] at u v
        --> u : yE G h * (2 - cE G h) = (1 - (pr G (G h) * cE G h) ^ 2) * cE G h
        --> v : yE G (bar h) * (2 - cE G h) = (1 - (pr G (G (bar h)) * cE G h) ^ 2) * cE G h
        simp [e, o, dotProduct_comm (Cx G L _) (Cx G (L + 1) _), tE, gE]; grw [← b, ← d]; field_simp
        --> ⊢ -(pr G (G h) * (1 - 1e-50) * yE G (bar h) * 2) ≤ cE G h * (1e-50 - 1) * (pr G (G h) * (cE G h + yE G (bar h)) + pr G (G (bar h)) * (cE G h + yE G h)) + (1 - 1e-50) * 2 * pr G (G (bar h)) * yE G h
        linear_combination (1e-50 - 1) * (pr G (G (bar h)) * u + pr G (G h) * v - (pr G (G (bar h)) + pr G (G h)) * cE G h * (cE_eq G h).2)
      rw [U2 n G (G h), U2 n G (G (bar h))] at this; simp at this
      --> this : √(V G (G (bar h)) ⬝ᵥ V G (G (bar h))) * (√(V G (G h) ⬝ᵥ V G (G h)) * U n G (G h) ⬝ᵥ U n G (G (bar h))) ≤ …
      have k := abs_le.1 (dot_le (U1 n G (G h)) (U1 n G (G (bar h))))
      --> k : -1 ≤ U n G (G h) ⬝ᵥ U n G (G (bar h)) ∧ U n G (G h) ⬝ᵥ U n G (G (bar h)) ≤ 1
      nlinarith only [this, k.2, tE_le G h, tE_le G (bar h), mul_le_one₀ a.2 (sqrt_nonneg _) c.2, mul_le_mul a.1 c.1 (by norm_num) (sqrt_nonneg _)]) (by norm_num)
  --> T : ∀ᶠ (n : ℕ) in atTop, E3 (fun n G h x => tE G h + tE G (bar h) + U n G (G h) ⬝ᵥ U n G (G (bar h)) - 1e-22) n ≤ 1e-22
  filter_upwards [T, whp_le (C := PHI) (d := 1.46e-18) (fun ω => by linarith [dual_mem ω.2]) (dual_whp (s := -1) (by simp)) (by norm_num)] with n a b
  --> n : ℕ
  --> a : E3 (fun n G h x => tE G h + tE G (bar h) + U n G (G h) ⬝ᵥ U n G (G (bar h)) - 1e-22) n ≤ 1e-22
  --> b : 𝔼 G, -1 * (dual G - PHI) ≤ 146e-20
  have := ex_le fun G : Gr n => show 1 - obj G (U n G) + dual G / 4 ≤ bst G + 2 * 𝔼 h, tE G h + 1e-22 by
    have := tE_sum G; rw [eps] at this; linarith [le_bst (G := G) (U1 n G), expect_le univ_nonempty fun h _ => pr1 G h]
  --> this : 𝔼 a, (1 - obj a (U n a) + dual a / 4) ≤ 𝔼 a, (bst a + 2 * 𝔼 h, tE a h + 1e-22)
  dsimp +instances only [E3, obj] at a b this; ex_lin at a b this; simp only [ex_bar, PHI] at a b; /-> b : -1 * (𝔼 i, dual i - 3.358347198330937073309891) ≤ 146e-20;  this : 1 - 𝔼 i, 𝔼 h, U n i (i h) ⬝ᵥ U n i (i (bar h)) + (𝔼 i, dual i) / 4 ≤ 𝔼 i, bst i + 2 * 𝔼 i, 𝔼 h, tE i h + 1e-22;  a : 𝔼 i, 𝔼 i_1, tE i i_1 + 𝔼 i, 𝔼 h, tE i h + 𝔼 i, 𝔼 i_1, U n i (i i_1) ⬝ᵥ U n i (i (bar i_1)) - 1e-22 ≤ 1e-22 -/ linarith

end
end Numerics
end

section -- A.MainL

open Numerics in
theorem main : Facts → Lower (1.8395867995827342679) := fun h => by
  --> ⊢ Lower 1.8395867995827342679
  have : HF := ⟨h⟩
  rw [Lower, value_eq]
  --> ⊢ 1.8395867995827342679 ≤ Filter.limsup (fun n => Finset.univ.expect fun G => bst G) Filter.atTop
  exact Filter.le_limsup_of_frequently_le lower.frequently (Filter.isBoundedUnder_of ⟨2, fun _ => Finset.expect_le (by simp) fun _ _ => bst_le fun _ => obj_ge⟩)

end
```

## Numerical facts for the upper bound

These assertions were checked in ball arithmetic. The proof assumes them, as the proposition `Facts` about exact real numbers, with their definitions in the namespace `Numerics`. A body of `...` stands for an array in the certificate.

```python
# Left out here: 1301 repetitive lines, which define mh, fma, bs, wid, flo, ufx, sfx, adif, edge, lD, wD, nw and more.
```

The certificate's arrays, by value or by size: edge: 60; lD: 59 × 2; wD: 59 × 6 × 2048; nw: 59; lvD: 2 × 10 × 59; KK: 2 × 10 × 59; KX: 5 × 59; bI: 10 × 59; gD: 26154 × 2 × 3; rn: 108; ro: 108; Dm: 16 × 10 × 12; own: 333298; pos: 333298; njD: 2 × 59; ID: 16 × 40 × 2; IM: 40; sc: 6 × 59 × 7; hD: 59 × 4; ge: 3 × 59 × 59 × 6; rule: 3 × 59 × 59 × 2; bq: 3 × 59 × 59 × 2; mwD: 11 × 59 × 256; jm: 59; ns: 59 × 59; KB: 12 × 1401; kz: 1401; KA: 3 × 193; M0 = 0.25048646527558044.

The calls to `show` printed:

```text
[3.347920962149051305192958e-21 +/- 7.26e-47]
[1.368982579299039784414492e-19 +/- 2.93e-44]
[4.007846727714417326086480e-19 +/- 2.27e-44]
[3.358347198330937073309889 +/- 4.99e-25]
[-2.424357501074774847646058e-24 +/- 7.42e-26]
```

## Proof for the upper bound

What is the same as in the lower bound's proof, or nearly so, is left out.

```lean
-- Left out here: 205 repetitive declarations (BM, const, comp, …, conv).
section
namespace Numerics
noncomputable section
open Finset hiding Icc Ico Ioo Ioc Ici Ioi Iic Iio mem_Icc mem_Ico mem_Ioo mem_Ioc mem_Ioi mem_Ici
open Real Filter MeasureTheory Topology
open scoped BigOperators Matrix
abbrev QF (n : ℕ) := (Vt n → ℝ) → ℝ
variable {ι : Type} {n : ℕ} {H Q : QF n} {M : Matrix (Vt n) (Vt n) ℝ} {a c d q ρ η γ α β B : ℝ} {s : Finset ι} {v w : ι → Vt n}
/-- Bounded by a diagonal form of trace `c`. -/
def NP (Q : QF n) (c : ℝ) := ∃ N : Law (Vt n), N.mass ≤ c ∧ ∀ x, Q x ≤ N (x · ^ 2)
namespace NP
lemma zero : @NP n (fun _ => 0) 0 := ⟨⟨_, .zero⟩, le_rfl, fun _ => le_rfl⟩
lemma pt (v : Vt n) : NP (· v ^ 2) 1 := ⟨⟨_, .pt v⟩, le_rfl, fun _ => le_rfl⟩
lemma add : NP H c → NP Q d → NP (fun x => H x + Q x) (c + d)
  | ⟨A, a, b⟩, ⟨B, c, d⟩ => ⟨⟨_, A.2.add B.2⟩, add_le_add a c, fun x => add_le_add (b x) (d x)⟩
lemma smul (p : 0 ≤ a) : NP H c → NP (fun x => a * H x) (a * c)
  | ⟨A, a, b⟩ => ⟨⟨_, A.2.mul p⟩, mul_le_mul_of_nonneg_left a p, fun x => mul_le_mul_of_nonneg_left (b x) p⟩
lemma mono (h : NP H c) (k : ∀ x, Q x ≤ H x) (e : c ≤ d) : NP Q d := h.imp fun _ h => ⟨h.1.trans e, fun x => (k x).trans (h.2 x)⟩
lemma sum {H : ι → QF n} {c : ι → ℝ} (h : ∀ i, NP (H i) (c i)) (s : Finset ι) : NP (fun x => ∑ i ∈ s, H i x) (∑ i ∈ s, c i) := by
  induction s using Finset.cons_induction <;> simp [zero, add, *]
lemma dot : @NP n (fun x => x ⬝ᵥ x) (n + 1) := by simpa [sq] using! sum (@pt n) univ
end NP
def EE (ρ a b : ℝ) := (ρ ^ 2 * (a ^ 2 + b ^ 2) + 2 * ρ * a * b) / (1 - ρ ^ 2)
lemma EE_ge (h : |ρ| < 1) (a b x y : ℝ) : 2 * ρ * x * y - ((a - x) ^ 2 + (b - y) ^ 2) ≤ EE ρ a b := by
  have : 0 < 1 - ρ ^ 2 := by simpa
  rw [EE, le_div_iff₀ this]; /-> ⊢ (2 * ρ * x * y - ((a - x) ^ 2 + (b - y) ^ 2)) * (1 - ρ ^ 2) ≤ ρ ^ 2 * (a ^ 2 + b ^ 2) + 2 * ρ * a * b -/ linarith [mul_nonneg this.le (sq_nonneg (x - a - ρ * y)), sq_nonneg ((1 - ρ ^ 2) * y - b - ρ * a)]
@[simp] lemma dot_nonneg [Fintype ι] (x : ι → ℝ) : 0 ≤ x ⬝ᵥ x := dotProduct_star_self_nonneg x
lemma dot_cs [Fintype ι] (x y : ι → ℝ) : (x ⬝ᵥ y) ^ 2 ≤ x ⬝ᵥ x * y ⬝ᵥ y := by simpa [sq] using! sum_mul_sq_le_sq_mul_sq univ x y
def Fr (M : Matrix (Vt n) (Vt n) ℝ) := ∑ v, M v ⬝ᵥ M v
def xs (a : ℝ) := max (a - 1) 0
def Xs (M : Matrix (Vt n) (Vt n) ℝ) := ∑ v, xs (M v v) ^ 2
lemma xs_ge (a) : 0 ≤ xs a ∧ a ≤ xs a + 1 := by grind [xs]
lemma Fr_op (F : Fr M ≤ B ^ 2) (p : 0 < B) (x) : x ⬝ᵥ M *ᵥ x ≤ B * x ⬝ᵥ x := by
  have := dot_nonneg x
  --> this : 0 ≤ x ⬝ᵥ x
  refine le_of_sq_le_sq ?_ (by positivity)
  --> ⊢ (x ⬝ᵥ M *ᵥ x) ^ 2 ≤ (B * x ⬝ᵥ x) ^ 2
  grw [dot_cs, mul_pow, ← F, sq, mul_left_comm, Fr, sum_mul, ← sum_le_sum fun v _ => dot_cs (M v) x]; simp only [sq]; /-> ⊢ x ⬝ᵥ x * M *ᵥ x ⬝ᵥ M *ᵥ x ≤ x ⬝ᵥ x * ∑ x_1, M x_1 ⬝ᵥ x * M x_1 ⬝ᵥ x -/ rfl
def Rl (H : QF n) (M : Matrix (Vt n) (Vt n) ℝ) := M.IsSymm ∧ ∀ x z, 2 * x ⬝ᵥ z ≤ H x + z ⬝ᵥ M *ᵥ z
namespace Rl
variable (R : Rl H M)
include R
lemma mono (k : ∀ x, H x ≤ Q x) : Rl Q M := ⟨R.1, fun x z => by grw [R.2, k]⟩
lemma comm (x y) : x ⬝ᵥ M *ᵥ y = M *ᵥ x ⬝ᵥ y := by rw [Matrix.dotProduct_mulVec, ← Matrix.mulVec_transpose, R.1]
lemma psd (z) : 0 ≤ z ⬝ᵥ M *ᵥ z := by
  by_contra! h; have a := R.2 0 0; have b := R.2 0 (√((H 0 + 1) / -(z ⬝ᵥ M *ᵥ z)) • z)
  --> h : z ⬝ᵥ M *ᵥ z < 0;  a : 2 * 0 ⬝ᵥ 0 ≤ H 0 + 0 ⬝ᵥ M *ᵥ 0
  --> b : 2 * 0 ⬝ᵥ √((H 0 + 1) / -(z ⬝ᵥ M *ᵥ z)) • z ≤ H 0 + √((H 0 + 1) / -(z ⬝ᵥ M *ᵥ z)) • z ⬝ᵥ M *ᵥ √((H 0 + 1) / -(z ⬝ᵥ M *ᵥ z)) • z
  --> ⊢ False
  simp [Matrix.mulVec_smul, ← mul_assoc] at a b; rw [mul_self_sqrt (by bound), div_neg, neg_mul, div_mul_cancel₀ _ h.ne] at b; /-> a : 0 ≤ H 0;  b : 0 ≤ H 0 + -(H 0 + 1) -/ linarith
lemma two (x y) (a b : ℝ) : (a • x + b • y) ⬝ᵥ M *ᵥ (a • x + b • y) = a ^ 2 * x ⬝ᵥ M *ᵥ x + b ^ 2 * y ⬝ᵥ M *ᵥ y + 2 * a * b * M *ᵥ x ⬝ᵥ y := by
  simp [Matrix.mulVec_smul, Matrix.mulVec_add, R.comm x y, dotProduct_comm y]; /-> ⊢ a * (a * x ⬝ᵥ M *ᵥ x + b * M *ᵥ x ⬝ᵥ y) + b * (a * M *ᵥ x ⬝ᵥ y + b * M *ᵥ y ⬝ᵥ y) = a ^ 2 * x ⬝ᵥ M *ᵥ x + b ^ 2 * M *ᵥ y ⬝ᵥ y + 2 * a * b * M *ᵥ x ⬝ᵥ y -/ ring
lemma rows (F : Fr M ≤ B ^ 2) (p : 0 < B) : ∑ v, (M v ⬝ᵥ M v) ^ 2 ≤ 2 * B * B ^ 2 + B ^ 2 * Xs M := by
  nth_grw 1 [← F]; simp only [Fr, Xs, mul_sum, ← sum_add_distrib]; gcongr with v
  --> v : Vt n;  a✝ : v ∈ univ  ⊢ (M v ⬝ᵥ M v) ^ 2 ≤ 2 * B * M v ⬝ᵥ M v + B ^ 2 * xs (M v v) ^ 2
  have := R.two (Pi.single v 1) (M v) B (-1) ▸ R.psd _
  --> this : 0 ≤ B ^ 2 * Pi.single v 1 ⬝ᵥ M *ᵥ Pi.single v 1 + (-1) ^ 2 * M v ⬝ᵥ M *ᵥ M v + 2 * B * -1 * M *ᵥ Pi.single v 1 ⬝ᵥ M v
  simp [Matrix.col, R.1.eq] at this; grw [Fr_op F p, (xs_ge (M v v)).2] at this
  --> this : 2 * B * M v ⬝ᵥ M v ≤ B ^ 2 * (xs (M v v) + 1) + B * M v ⬝ᵥ M v
  have : M v ⬝ᵥ M v ≤ B * (xs (M v v) + 1) := by nlinarith
  nlinarith [dot_nonneg (M v), sq_nonneg (M v ⬝ᵥ M v - B * xs (M v v))]
lemma update (F : Fr M ≤ B ^ 2) (p : 0 < B) (r : |ρ| < 1) (c0 : 0 ≤ c) (c1 : 2 * c * B ≤ η) (a0 : 0 ≤ a) (a1 : a ≤ 1 - 3 * η) (v w)
    (G : a ≠ 0 → xs (v ⬝ᵥ M *ᵥ v) ^ 2 + xs (w ⬝ᵥ M *ᵥ w) ^ 2 + (M *ᵥ v ⬝ᵥ w) ^ 2 ≤ η ^ 2) :
    ∃ N, Rl (fun x => H x + a * EE ρ (x ⬝ᵥ v) (x ⬝ᵥ w) + 2 * c * x ⬝ᵥ x) N ∧ ∀ u, N u u = M u u - (2 * ρ * a * (M u ⬝ᵥ v * M u ⬝ᵥ w) + c * M u ⬝ᵥ M u) := by
  refine ⟨M - ((ρ * a) • (Matrix.vecMulVec (M *ᵥ v) (M *ᵥ w) + .vecMulVec (M *ᵥ w) (M *ᵥ v)) + c • (M * Mᵀ)),
    ⟨by simp [Matrix.IsSymm, R.1.eq, add_comm], fun x z => ?_⟩, fun u => by simp [Matrix.vecMulVec, Matrix.mulVec, Matrix.mul_apply']; /-> u : Vt n  ⊢ ρ * a * ((fun j => M u j) ⬝ᵥ v * (fun j => M u j) ⬝ᵥ w) + ρ * a * ((fun j => M u j) ⬝ᵥ w * (fun j => M u j) ⬝ᵥ v) = 2 * ρ * a * (M u ⬝ᵥ v * M u ⬝ᵥ w) -/ ring⟩
  --> x z : Vt n → ℝ
  --> ⊢ 2 * x ⬝ᵥ z ≤ … x + z ⬝ᵥ (M - ((ρ * a) • (Matrix.vecMulVec (M *ᵥ v) (M *ᵥ w) + Matrix.vecMulVec (M *ᵥ w) (M *ᵥ v)) + c • (M * Mᵀ))) *ᵥ z
  have e0 : 0 ≤ η := le_trans (by positivity) c1
  obtain ⟨Z, e⟩ : ∃ Z, Z = H x + M *ᵥ z ⬝ᵥ z - 2 * x ⬝ᵥ z := ⟨_, rfl⟩
  have Q (u) : 2 * (x - M *ᵥ z) ⬝ᵥ u - u ⬝ᵥ M *ᵥ u ≤ Z := by have := R.two z u 1 1 ▸ R.2 x _; simp [R.comm z] at this ⊢; /-> this : 2 * (x ⬝ᵥ z + x ⬝ᵥ u) ≤ H x + (M *ᵥ z ⬝ᵥ z + u ⬝ᵥ M *ᵥ u + 2 * M *ᵥ z ⬝ᵥ u)  ⊢ 2 * (x ⬝ᵥ u - M *ᵥ z ⬝ᵥ u) ≤ Z + u ⬝ᵥ M *ᵥ u -/ linarith
  simp [Matrix.sub_mulVec, Matrix.add_mulVec, Matrix.smul_mulVec, Matrix.vecMulVec_mulVec, ← Matrix.mulVec_mulVec, R.1.eq, R.comm z,
    dotProduct_comm (M *ᵥ v), dotProduct_comm (M *ᵥ w)]
  --> ⊢ 2 * x ⬝ᵥ z ≤ … + (M *ᵥ z ⬝ᵥ z - (ρ * a * (M *ᵥ z ⬝ᵥ w * M *ᵥ z ⬝ᵥ v) + ρ * a * (M *ᵥ z ⬝ᵥ v * M *ᵥ z ⬝ᵥ w) + c * M *ᵥ z ⬝ᵥ M *ᵥ z))
  generalize M *ᵥ z = y at *
  --> y : Vt n → ℝ;  e : Z = H x + y ⬝ᵥ z - 2 * x ⬝ᵥ z
  --> Q : ∀ (u : Vt n → ℝ), 2 * (x - y) ⬝ᵥ u - u ⬝ᵥ M *ᵥ u ≤ Z
  --> ⊢ 2 * x ⬝ᵥ z ≤ … + (y ⬝ᵥ z - (ρ * a * (y ⬝ᵥ w * y ⬝ᵥ v) + ρ * a * (y ⬝ᵥ v * y ⬝ᵥ w) + c * y ⬝ᵥ y))
  have Z0 : 0 ≤ Z := by simpa using Q 0
  have A : (x - y) ⬝ᵥ (x - y) ≤ B * Z := by generalize x - y = d at *; grw [← Q (B⁻¹ • d), Fr_op F p]; simp [field]; /-> d : Vt n → ℝ;  Q : ∀ (u : Vt n → ℝ), 2 * d ⬝ᵥ u - u ⬝ᵥ M *ᵥ u ≤ Z  ⊢ d ⬝ᵥ d ≤ d ⬝ᵥ d * (2 - 1) -/ linarith
  have C : a * (((x - y) ⬝ᵥ v) ^ 2 + ((x - y) ⬝ᵥ w) ^ 2) ≤ a * ((1 + 2 * η) * Z) := by
    by_cases k : a = 0; /-> k : a = 0 -/ simp [k]
    --> k : ¬a = 0
    have S {x y z : ℝ} (h : x ^ 2 + y ^ 2 + z ^ 2 ≤ η ^ 2) : x ≤ η ∧ y ≤ η ∧ |z| ≤ η := by
      and_intros <;> apply le_of_sq_le_sq _ e0 <;> nlinarith only [h, sq_abs z]
    obtain ⟨i, j, k⟩ := S (G k)
    --> i : xs (v ⬝ᵥ M *ᵥ v) ≤ η;  j : xs (w ⬝ᵥ M *ᵥ w) ≤ η;  k : |M *ᵥ v ⬝ᵥ w| ≤ η
    have T (a b : ℝ) : 2 * a * b * M *ᵥ v ⬝ᵥ w ≤ (a ^ 2 + b ^ 2) * η := le_of_abs_le (abs_mul_le (by simpa using two_mul_le_add_sq |a| |b|) k)
    generalize x - y = d at *; gcongr
    --> d : Vt n → ℝ;  Q : ∀ (u : Vt n → ℝ), 2 * d ⬝ᵥ u - u ⬝ᵥ M *ᵥ u ≤ Z;  A : d ⬝ᵥ d ≤ B * Z
    --> ⊢ (d ⬝ᵥ v) ^ 2 + (d ⬝ᵥ w) ^ 2 ≤ (1 + 2 * η) * Z
    grw [← Q ((d ⬝ᵥ v / (1 + 2 * η)) • v + (d ⬝ᵥ w / (1 + 2 * η)) • w), R.two, T, (xs_ge (v ⬝ᵥ M *ᵥ v)).2, (xs_ge (w ⬝ᵥ M *ᵥ w)).2, i, j]; simp [field]; /-> ⊢ ((d ⬝ᵥ v) ^ 2 + (d ⬝ᵥ w) ^ 2) * (1 + 2 * η) ≤ ((d ⬝ᵥ v) ^ 2 + (d ⬝ᵥ w) ^ 2) * (2 * (1 + 2 * η) - (η + 1 + η)) -/ linarith only
  have D := dot_nonneg (x + x - y); simp only [add_dotProduct, dotProduct_add, sub_dotProduct, dotProduct_sub] at A C D
  --> A : x ⬝ᵥ x - y ⬝ᵥ x - (x ⬝ᵥ y - y ⬝ᵥ y) ≤ B * Z
  --> C : a * ((x ⬝ᵥ v - y ⬝ᵥ v) ^ 2 + (x ⬝ᵥ w - y ⬝ᵥ w) ^ 2) ≤ a * ((1 + 2 * η) * Z)
  --> D : 0 ≤ x ⬝ᵥ x + x ⬝ᵥ x - y ⬝ᵥ x + (x ⬝ᵥ x + x ⬝ᵥ x - y ⬝ᵥ x) - (x ⬝ᵥ y + x ⬝ᵥ y - y ⬝ᵥ y)
  linear_combination e + c * (2 * A + D) + C + Z * (c1 + (1 + 2 * η) * a1 + 6 * sq_nonneg η) + a * EE_ge r (x ⬝ᵥ v) (x ⬝ᵥ w) (y ⬝ᵥ v) (y ⬝ᵥ w)
end Rl

def ctr (s : Finset ι) (v : ι → Vt n) (i : ι) (x : Vt n → ℝ) := x (v i) - 𝔼 j ∈ s, x (v j)
def wv (s : Finset ι) (v : ι → Vt n) (i : ι) : Vt n → ℝ := Pi.single (v i) 1 - 𝔼 j ∈ s, Pi.single (v j) 1
@[simp] lemma dot_wv (i x) : x ⬝ᵥ wv s v i = ctr s v i x := by simp [wv, ctr, expect, dotProduct_sum]
def Sp (s : Finset ι) (q : ℝ) (v : ι → Vt n) := s.Nonempty ∧ 0 < q ∧ ∀ x : Vt n → ℝ, 𝔼 i ∈ s, x (v i) ^ 2 ≤ q * x ⬝ᵥ x
namespace Sp
variable (S : Sp s q v)
include S
lemma mean (x) : 𝔼 i ∈ s, ctr s v i x = 0 := by simp [ctr, expect_sub_distrib, S.1]
lemma jensen (f : ι → ℝ) : (𝔼 i ∈ s, f i) ^ 2 ≤ 𝔼 i ∈ s, f i ^ 2 := by simpa [S.1] using expect_mul_sq_le_sq_mul_sq s f 1
lemma var (x) : 𝔼 i ∈ s, ctr s v i x ^ 2 ≤ q * x ⬝ᵥ x := by simp only [ctr, sub_sq]; ex_lin; rw [expect_const S.1]; /-> ⊢ 𝔼 i ∈ s, x (v i) ^ 2 - (2 * 𝔼 j ∈ s, x (v j)) * 𝔼 j ∈ s, x (v j) + (𝔼 j ∈ s, x (v j)) ^ 2 ≤ q * x ⬝ᵥ x -/ nlinarith [S.2.2 x]
lemma np (i) : NP (ctr s v i · ^ 2) 4 := by
  refine (((NP.pt (v i)).add ((NP.sum (fun j => .pt (v j)) s).smul (a := (#s)⁻¹) (by simp))).smul two_pos.le).mono (fun x => ?_) (by norm_num [S.1.ne_empty])
  --> x : Vt n → ℝ  ⊢ ctr s v i x ^ 2 ≤ 2 * (x (v i) ^ 2 + (↑(#s))⁻¹ * ∑ i ∈ s, x (v i) ^ 2)
  grw [inv_mul_eq_div, ← expect_eq_sum_div_card, ← S.jensen, ctr]; /-> ⊢ (x (v i) - 𝔼 j ∈ s, x (v j)) ^ 2 ≤ 2 * (x (v i) ^ 2 + (𝔼 i ∈ s, x (v i)) ^ 2) -/ linarith [sq_nonneg (x (v i) + 𝔼 j ∈ s, x (v j))]
lemma ee (T : Sp s q w) (r : |ρ| < 1) (i j) : NP (fun x => -EE ρ (ctr s v i x) (ctr s w j x)) 8 :=
  ((S.np i).add (T.np j)).mono (fun x => by grw [← EE_ge r _ _ 0 0]; simp) (by norm_num)
lemma fr : 𝔼 i ∈ s, M *ᵥ wv s v i ⬝ᵥ M *ᵥ wv s v i ≤ q * Fr M := by
  grw [Fr, mul_sum, ← sum_le_sum fun u _ => S.var (M u), ← expect_sum_comm]; simp only [← dot_wv, sq]; /-> ⊢ 𝔼 i ∈ s, M *ᵥ wv s v i ⬝ᵥ M *ᵥ wv s v i ≤ 𝔼 i ∈ s, ∑ x, M x ⬝ᵥ wv s v i * M x ⬝ᵥ wv s v i -/ rfl
lemma diag (R : Rl H M) : 𝔼 i ∈ s, xs (wv s v i ⬝ᵥ M *ᵥ wv s v i) ^ 2 ≤ 2 * (q * Xs M) + 8 * (q * (q * Fr M)) := by
  have := S.2.1
  --> this : 0 < q
  grw [← S.fr, show Xs M = (fun u => xs (M u u)) ⬝ᵥ fun u => xs (M u u) by simp [Xs, dotProduct, sq], ← S.2.2]
  --> ⊢ … ≤ 2 * 𝔼 i ∈ s, xs (M (v i) (v i)) ^ 2 + 8 * (q * 𝔼 i ∈ s, M *ᵥ wv s v i ⬝ᵥ M *ᵥ wv s v i)
  simp only [mul_expect, ← expect_add_distrib]; gcongr with i; grw [← S.2.2, ← S.jensen]
  --> i : ι;  a✝ : i ∈ s
  --> ⊢ xs (wv s v i ⬝ᵥ M *ᵥ wv s v i) ^ 2 ≤ 2 * xs (M (v i) (v i)) ^ 2 + 8 * (𝔼 i_1 ∈ s, (M *ᵥ wv s v i) (v i_1)) ^ 2
  let m : Vt n → ℝ := 𝔼 j ∈ s, Pi.single (v j) 1
  have e (x) : x ⬝ᵥ m = 𝔼 j ∈ s, x (v j) := by simp [m, expect, dotProduct_sum]
  have a := R.two (wv s v i) m 1 1; have b := R.psd m
  --> a : (1 • wv s v i + 1 • m) ⬝ᵥ M *ᵥ (1 • wv s v i + 1 • m) = 1 ^ 2 * wv s v i ⬝ᵥ M *ᵥ wv s v i + 1 ^ 2 * m ⬝ᵥ M *ᵥ m + 2 * 1 * 1 * M *ᵥ wv s v i ⬝ᵥ m
  --> b : 0 ≤ m ⬝ᵥ M *ᵥ m
  rw [one_smul, one_smul, show wv s v i + m = _ from sub_add_cancel ..] at a; simp [e] at a
  --> a : M (v i) (v i) = wv s v i ⬝ᵥ M *ᵥ wv s v i + m ⬝ᵥ M *ᵥ m + 2 * 𝔼 j ∈ s, (M *ᵥ wv s v i) (v j)
  generalize 𝔼 j ∈ s, (M *ᵥ wv s v i) (v j) = t at *
  --> t : ℝ;  a : M (v i) (v i) = wv s v i ⬝ᵥ M *ᵥ wv s v i + m ⬝ᵥ M *ᵥ m + 2 * t
  --> ⊢ xs (wv s v i ⬝ᵥ M *ᵥ wv s v i) ^ 2 ≤ 2 * xs (M (v i) (v i)) ^ 2 + 8 * t ^ 2
  grw [pow_le_pow_left₀ (xs_ge _).1 (b := xs (M (v i) (v i)) + 2 * |t|) (max_le _ _) 2] <;>
    linarith [sq_nonneg (xs (M (v i) (v i)) - 2 * |t|), sq_abs t, neg_le_abs t, abs_nonneg t, xs_ge (M (v i) (v i))]
end Sp

def Val (α β : ℝ) (H : QF n) (c : ℝ) := ∀ ⦃D d M⦄, NP D d → Rl (fun x => H x + D x) M → c ≤ d + ∑ v, (α * M v v + β * xs (M v v) ^ 2)
lemma Val.skip (V : Val α β H c) {D} (N : NP D d) (h : ∀ x, Q x ≤ H x + D x) : Val α β Q (c - d) := fun _ _ _ a b => by
  --> ⊢ c - d ≤ x✝¹ + ∑ v, (α * x✝ v v + β * xs (x✝ v v) ^ 2)
  linarith [V (N.add a) (b.mono fun x => by linarith [h x])]
lemma Val.mono (V : Val α β H c) (a : β ≤ γ) (b : d ≤ c) : Val α γ H d := fun _ _ _ h k => by grw [b, V h k]; /-> ⊢ x✝¹ + ∑ v, (α * x✝ v v + β * xs (x✝ v v) ^ 2) ≤ x✝¹ + ∑ v, (α * x✝ v v + γ * xs (x✝ v v) ^ 2) -/ gcongr

lemma step_main {f : ι → ι → ℝ} (R : Rl H M) (F : Fr M ≤ B ^ 2) (p : 0 < B) (r : |ρ| < 1) (a0 : 0 ≤ a) (a1 : a ≤ 1 - 3 * η) (S : Sp s q v) (T : Sp s q w)
    (α0 : 0 ≤ α) (β0 : 0 ≤ β) (γ0 : 0 < γ) (γ1 : γ ≤ 1) (c1 : 2 * (2 * γ * q) * B ≤ η) (c2 : 4 * q * Xs M + 17 * q ^ 2 * B ^ 2 ≤ γ ^ 2 * η ^ 2)
    (V : ∀ i ∈ s, ∀ j ∈ s, Val α β (fun x => H x + a * EE ρ (ctr s v i x) (ctr s w j x)) (f i j)) :
    𝔼 i ∈ s, 𝔼 j ∈ s, f i j ≤ 4 * γ * q * (n + 1) + γ ^ 2 * 8 + ∑ v, (α * M v v + β * xs (M v v) ^ 2 + 16 * β * q ^ 2 * (M v ⬝ᵥ M v) ^ 2) := by
  have q0 := S.2.1; have e0 : 0 < η := lt_of_lt_of_le (by positivity) c1
  --> q0 : 0 < q
  let W i j := xs (wv s v i ⬝ᵥ M *ᵥ wv s v i) ^ 2 + xs (wv s w j ⬝ᵥ M *ᵥ wv s w j) ^ 2 + (M *ᵥ wv s v i ⬝ᵥ wv s w j) ^ 2
  let b i j := if W i j ≤ η ^ 2 then 0 else a
  have b0 (i j) : 0 ≤ b i j ∧ b i j ≤ a := by unfold b; /-> ⊢ (0 ≤ if W i j ≤ η ^ 2 then 0 else a) ∧ (if W i j ≤ η ^ 2 then 0 else a) ≤ a -/ split_ifs <;> simpa
  have P : 𝔼 i ∈ s, 𝔼 j ∈ s, b i j ≤ γ ^ 2 := by
    trans 𝔼 i ∈ s, 𝔼 j ∈ s, W i j / η ^ 2
    --> ⊢ 𝔼 i ∈ s, 𝔼 j ∈ s, b i j ≤ 𝔼 i ∈ s, 𝔼 j ∈ s, W i j / η ^ 2
    · gcongr; unfold b; split_ifs with h; positivity; grw [← not_le.1 h, div_self (by positivity)]; /-> i : ι;  a✝¹ : i ∈ s;  j : ι;  a✝ : j ∈ s;  h : ¬W i j ≤ η ^ 2  ⊢ a ≤ 1 -/ linarith
    --> ⊢ 𝔼 i ∈ s, 𝔼 j ∈ s, W i j / η ^ 2 ≤ γ ^ 2
    ex_lin; rw [div_le_iff₀ (by positivity)]; simp only [W, expect_add_distrib, expect_const S.1, dot_wv]
    --> ⊢ 𝔼 i ∈ s, xs (wv s v i ⬝ᵥ M *ᵥ wv s v i) ^ 2 + 𝔼 i ∈ s, xs (wv s w i ⬝ᵥ M *ᵥ wv s w i) ^ 2 + 𝔼 i ∈ s, 𝔼 i_1 ∈ s, ctr s w i_1 (M *ᵥ wv s v i) ^ 2 ≤ γ ^ 2 * η ^ 2
    grw [S.diag R, T.diag R, expect_le_expect fun i _ => T.var _, ← mul_expect, S.fr, F]; /-> ⊢ 2 * (q * Xs M) + 8 * (q * (q * B ^ 2)) + (2 * (q * Xs M) + 8 * (q * (q * B ^ 2))) + q * (q * B ^ 2) ≤ γ ^ 2 * η ^ 2 -/ linarith
  let Δ u i j := 2 * ρ * (a - b i j) * (ctr s v i (M u) * ctr s w j (M u))
  trans 𝔼 i ∈ s, 𝔼 j ∈ s, (4 * γ * q * (n + 1) + b i j * 8 + ∑ u, (α * M u u + β * xs (M u u) ^ 2 -
    (α + 2 * β * xs (M u u)) * (Δ u i j + 2 * γ * q * M u ⬝ᵥ M u) + 2 * β * (Δ u i j ^ 2 + (2 * γ * q * M u ⬝ᵥ M u) ^ 2)))
  --> ⊢ 𝔼 i ∈ s, 𝔼 j ∈ s, f i j ≤ 𝔼 i ∈ s, 𝔼 j ∈ s, (4 * γ * q * (↑n + 1) + b i j * 8 + ∑ u, (α * M u u + β * xs (M u u) ^ 2 - (α + 2 * β * xs (M u u)) * (Δ u i j + 2 * γ * q * M u ⬝ᵥ M u) + 2 * β * (Δ u i j ^ 2 + (2 * γ * q * M u ⬝ᵥ M u) ^ 2)))
  · gcongr with i hi j hj
    --> i : ι;  hi : i ∈ s;  j : ι;  hj : j ∈ s  ⊢ f i j ≤ 4 * γ * q * (↑n + 1) + b i j * 8 + …
    obtain ⟨N, h, e⟩ := R.update (a := a - b i j) F p r (by positivity) c1 (by simp [b0]) (by linarith [b0 i j]) (wv s v i) (wv s w j)
      (show _ → W i j ≤ _ by contrapose; /-> ⊢ ¬W i j ≤ η ^ 2 → a - b i j = 0 -/ simp +contextual only [b, if_false, sub_self, implies_true])
    --> N : Matrix (Vt n) (Vt n) ℝ
    --> h : Rl (fun x => H x + (a - b i j) * EE ρ (x ⬝ᵥ wv s v i) (x ⬝ᵥ wv s w j) + 2 * (2 * γ * q) * x ⬝ᵥ x) N
    --> e : ∀ (u : Vt n), N u u = M u u - (2 * ρ * (a - b i j) * (M u ⬝ᵥ wv s v i * M u ⬝ᵥ wv s w j) + 2 * γ * q * M u ⬝ᵥ M u)
    grw [V i hi j hj ((NP.dot.smul (a := 4 * γ * q) (by positivity)).add ((S.ee T r i j).smul (b0 i j).1)) (h.mono fun x => by simp; /-> x : Vt n → ℝ  ⊢ H x + (a - b i j) * EE ρ (ctr s v i x) (ctr s w j x) + 2 * (2 * γ * q) * x ⬝ᵥ x ≤ H x + a * EE ρ (ctr s v i x) (ctr s w j x) + (4 * γ * q * x ⬝ᵥ x + -(b i j * EE ρ (ctr s v i x) (ctr s w j x))) -/ linarith only)]
    --> ⊢ 4 * γ * q * (↑n + 1) + b i j * 8 + ∑ v, (α * N v v + β * xs (N v v) ^ 2) ≤ …
    gcongr 2 with u
    --> u : Vt n;  a✝ : u ∈ univ  ⊢ α * N u u + β * xs (N u u) ^ 2 ≤ … + …
    have K (x y z) : xs (x - (y + z)) ^ 2 ≤ xs x ^ 2 - 2 * xs x * (y + z) + 2 * (y ^ 2 + z ^ 2) := by
      linarith only [sq_nonneg (y - z), (sq_le_sq (a := xs (x - (y + z))) (b := xs x - (y + z))).2 (by clear * -; /-> ⊢ |xs (x - (y + z))| ≤ |xs x - (y + z)| -/ grind [xs])]
    grw [e, K]; simp only [Δ, dot_wv]; linarith only
  --> ⊢ 𝔼 i ∈ s, 𝔼 j ∈ s, (4 * γ * q * (↑n + 1) + b i j * 8 + ∑ u, (α * M u u + β * xs (M u u) ^ 2 - (α + 2 * β * xs (M u u)) * (Δ u i j + 2 * γ * q * M u ⬝ᵥ M u) + 2 * β * (Δ u i j ^ 2 + (2 * γ * q * M u ⬝ᵥ M u) ^ 2))) ≤ …
  simp only [expect_add_distrib, expect_sub_distrib, expect_sum_comm, expect_const S.1, ← mul_expect, ← expect_mul]; gcongr _ + ?_ * _ + ∑ u, ?_ with u
  --> u : Vt n;  a✝ : u ∈ univ
  --> ⊢ α * M u u + β * xs (M u u) ^ 2 - (α + 2 * β * xs (M u u)) * (𝔼 i ∈ s, 𝔼 i_1 ∈ s, Δ u i i_1 + 2 * γ * q * M u ⬝ᵥ M u) + 2 * β * (𝔼 i ∈ s, 𝔼 i_1 ∈ s, Δ u i i_1 ^ 2 + (2 * γ * q * M u ⬝ᵥ M u) ^ 2) ≤ α * M u u + β * xs (M u u) ^ 2 + 16 * β * q ^ 2 * (M u ⬝ᵥ M u) ^ 2
  have R0 := dot_nonneg (M u); have := (xs_ge (M u u)).1
  --> R0 : 0 ≤ M u ⬝ᵥ M u;  this : 0 ≤ xs (M u u)
  have r : ρ ^ 2 ≤ 1 := by simp [r.le]
  have U : 𝔼 i ∈ s, 𝔼 j ∈ s, (ctr s v i (M u) * ctr s w j (M u)) ^ 2 ≤ (q * M u ⬝ᵥ M u) ^ 2 := by
    simp only [mul_pow]; ex_lin; grw [S.var, T.var]; /-> ⊢ q * M u ⬝ᵥ M u * (q * M u ⬝ᵥ M u) ≤ q ^ 2 * (M u ⬝ᵥ M u) ^ 2 -/ linarith only
  have A : -(2 * γ * q * M u ⬝ᵥ M u) ≤ 𝔼 i ∈ s, 𝔼 j ∈ s, Δ u i j := by
    refine neg_le_of_abs_le (abs_le_of_sq_le_sq ?_ (by positivity))
    --> ⊢ (𝔼 i ∈ s, 𝔼 j ∈ s, Δ u i j) ^ 2 ≤ (2 * γ * q * M u ⬝ᵥ M u) ^ 2
    simp only [Δ, mul_assoc, sub_mul]; ex_lin; simp only [S.mean, zero_mul, mul_zero, zero_sub, mul_pow, neg_sq]
    --> ⊢ 2 ^ 2 * (ρ ^ 2 * (𝔼 i ∈ s, 𝔼 i_1 ∈ s, b i i_1 * (ctr s v i (M u) * ctr s w i_1 (M u))) ^ 2) ≤ 2 ^ 2 * (γ ^ 2 * (q ^ 2 * (M u ⬝ᵥ M u) ^ 2))
    grw [r, ← expect_product', expect_mul_sq_le_sq_mul_sq, expect_product, expect_product, U,
      show 𝔼 i ∈ s, 𝔼 j ∈ s, b i j ^ 2 ≤ _ from le_trans (by gcongr with i _ j; nlinarith only [b0 i j, a1, e0]) P]; /-> ⊢ 2 ^ 2 * (1 * (γ ^ 2 * (q * M u ⬝ᵥ M u) ^ 2)) ≤ 2 ^ 2 * (γ ^ 2 * (q ^ 2 * (M u ⬝ᵥ M u) ^ 2)) -/ linarith only
  have C : 𝔼 i ∈ s, 𝔼 j ∈ s, Δ u i j ^ 2 ≤ 4 * (q * M u ⬝ᵥ M u) ^ 2 := by
    grw [← U]; simp only [mul_expect, Δ, mul_pow]; gcongr with i _ j; grw [r]; /-> i : ι;  a✝¹ : i ∈ s;  j : ι;  a✝ : j ∈ s  ⊢ 2 ^ 2 * 1 * (a - b i j) ^ 2 ≤ 4 -/ nlinarith only [b0 i j, a1, e0]
  grw [← A, neg_add_cancel, C, γ1]; /-> ⊢ α * M u u + β * xs (M u u) ^ 2 - (α + 2 * β * xs (M u u)) * 0 + 2 * β * (4 * (q * M u ⬝ᵥ M u) ^ 2 + (2 * 1 * q * M u ⬝ᵥ M u) ^ 2) ≤ … -/ linarith only

lemma step_all {L} (α0 : 0 < α) (η0 : 0 < η) (L0 : 0 < L) : ∃ C > 0, ∀ b, ∀ᶠ n : ℕ in atTop, ∀ {β a ρ} {s : Finset (Ed n)} {v w} {H : QF n} {f : _ → _ → ℝ},
    1 ≤ β → β ≤ b → |ρ| < 1 → 0 ≤ a → a ≤ 1 - 3 * η → Sp s (L / (n + 1)) v → Sp s (L / (n + 1)) w →
    (∀ i ∈ s, ∀ j ∈ s, Val α β (fun x => H x + a * EE ρ (ctr s v i x) (ctr s w j x)) (f i j)) → Val α (β * (1 + C / (n + 1))) H (𝔼 i ∈ s, 𝔼 j ∈ s, f i j - α) := by
  obtain ⟨γ, γ0, γ1, γ2⟩ : ∃ γ > 0, γ ≤ 1 ∧ 4 * γ * L + γ ^ 2 * 8 < α :=
    ((ge_mem_nhds one_pos).and (ContinuousAt.eventually_lt (by fun_prop) (by fun_prop) (by simpa))).exists_gt
  obtain ⟨δ, δ0, δ1⟩ := exists_pos_mul_lt (a := γ ^ 2 * η ^ 2) (by positivity) (4 * L)
  --> δ : ℝ;  δ0 : 0 < δ;  δ1 : 4 * L * δ < γ ^ 2 * η ^ 2
  obtain ⟨d, d0, d1⟩ : ∃ d > 0, α * d ^ 2 = 10 := ⟨√(10 / α), by positivity, by rw [sq_sqrt (by positivity)]; /-> ⊢ α * (10 / α) = 10 -/ field⟩
  refine ⟨16 * L ^ 2 * d ^ 2 + 8 / δ, by positivity, fun b => ?_⟩
  --> b : ℝ
  --> ⊢ ∀ᶠ (n : ℕ) in atTop, ∀ {β a ρ : ℝ} {s : Finset (Ed n)} {v w : Ed n → Vt n} {H : QF n} {f : Ed n → Ed n → ℝ}, 1 ≤ β → β ≤ b → |ρ| < 1 → 0 ≤ a → a ≤ 1 - 3 * η → Sp s (L / (↑n + 1)) v → Sp s (L / (↑n + 1)) w → … → Val α (β * (1 + (16 * L ^ 2 * d ^ 2 + 8 / δ) / (↑n + 1))) H (𝔼 i ∈ s, 𝔼 j ∈ s, f i j - α)
  have E {x y} (h : x < y) (c) : ∀ᶠ n : ℕ in atTop, x + c * √(1 / (n + 1)) ≤ y := (((lim_div 1).sqrt.const_mul c).const_add x).eventually_le_const (by simpa)
  filter_upwards [E η0 (4 * γ * L * d), E η0 (2 * d), E δ1 (17 * L ^ 2 * d ^ 2), E γ2 (32 * b * L ^ 2 * d ^ 3), E one_pos 1]
    with n c1 c2 c3 c4 c5 β a ρ s v w H f β0 β1 r a0 a1 S T V D t M N R
  --> n : ℕ;  c1 : 0 + 4 * γ * L * d * √(1 / (↑n + 1)) ≤ η;  c2 : 0 + 2 * d * √(1 / (↑n + 1)) ≤ η
  --> c3 : 4 * L * δ + 17 * L ^ 2 * d ^ 2 * √(1 / (↑n + 1)) ≤ γ ^ 2 * η ^ 2
  --> c4 : 4 * γ * L + γ ^ 2 * 8 + 32 * b * L ^ 2 * d ^ 3 * √(1 / (↑n + 1)) ≤ α
  --> c5 : 0 + 1 * √(1 / (↑n + 1)) ≤ 1;  β a ρ : ℝ;  s : Finset (Ed n);  v w : Ed n → Vt n;  H : QF n
  --> f : Ed n → Ed n → ℝ;  β0 : 1 ≤ β;  β1 : β ≤ b;  r : |ρ| < 1;  a0 : 0 ≤ a;  a1 : a ≤ 1 - 3 * η
  --> S : Sp s (L / (↑n + 1)) v;  T : Sp s (L / (↑n + 1)) w
  --> V : ∀ i ∈ s, ∀ j ∈ s, Val α β (fun x => H x + a * EE ρ (ctr s v i x) (ctr s w j x)) (f i j);  D : QF n
  --> t : ℝ;  M : Matrix (Vt n) (Vt n) ℝ;  N : NP D t;  R : Rl (fun x => H x + D x) M
  --> ⊢ 𝔼 i ∈ s, 𝔼 j ∈ s, f i j - α ≤ t + ∑ v, (α * M v v + β * … * xs (M v v) ^ 2)
  have e0 : 0 < √(1 / (n + 1)) := by positivity
  have e1 : n + 1 = 1 / √(1 / (n + 1)) ^ 2 := by rw [sq_sqrt (by positivity)]; /-> ⊢ ↑n + 1 = 1 / (1 / (↑n + 1)) -/ simp
  clear E; generalize √_ = e at *; simp at c5
  --> e : ℝ;  c1 : 0 + 4 * γ * L * d * e ≤ η;  c2 : 0 + 2 * d * e ≤ η
  --> c3 : 4 * L * δ + 17 * L ^ 2 * d ^ 2 * e ≤ γ ^ 2 * η ^ 2
  --> c4 : 4 * γ * L + γ ^ 2 * 8 + 32 * b * L ^ 2 * d ^ 3 * e ≤ α;  e0 : 0 < e;  e1 : ↑n + 1 = 1 / e ^ 2
  --> c5 : e ≤ 1
  replace V i hi j hj : Val α β (fun x => H x + D x + a * EE ρ (ctr s v i x) (ctr s w j x)) _ := (V i hi j hj).skip N fun _ => by linarith only
  --> V : ∀ i ∈ s, ∀ j ∈ s, Val α β (fun x => H x + D x + a * EE ρ (ctr s v i x) (ctr s w j x)) (f i j - t)
  have W : Val α β (fun x => H x + D x) (𝔼 i ∈ s, 𝔼 j ∈ s, f i j - t - 8) := fun _ _ _ x y => by
    --> x : NP x✝² x✝¹;  y : Rl (fun x => (fun x => H x + D x) x + x✝² x) x✝
    --> ⊢ 𝔼 i ∈ s, 𝔼 j ∈ s, f i j - t - 8 ≤ x✝¹ + ∑ v, (α * x✝ v v + β * xs (x✝ v v) ^ 2)
    simp only [sub_le_iff_le_add]
    --> ⊢ 𝔼 i ∈ s, 𝔼 j ∈ s, f i j ≤ x✝¹ + ∑ v, (α * x✝ v v + β * xs (x✝ v v) ^ 2) + 8 + t
    exact expect_le S.1 fun i hi => expect_le S.1 fun j hj => by linarith [(V i hi j hj).skip ((S.ee T r i j).smul a0) (by simp) x y]
  simp only [sum_add_distrib, ← mul_sum, ← Xs.eq_1, e1]
  --> ⊢ 𝔼 i ∈ s, 𝔼 j ∈ s, f i j - α ≤ t + (α * ∑ i, M i i + β * (1 + (16 * L ^ 2 * d ^ 2 + 8 / δ) / (1 / e ^ 2)) * Xs M)
  have X0 : 0 ≤ Xs M := by unfold Xs; /-> ⊢ 0 ≤ ∑ v, xs (M v v) ^ 2 -/ positivity
  have p1 : 0 ≤ β * L ^ 2 * d ^ 2 * e ^ 2 * Xs M := by positivity
  have p2 : 0 ≤ β * (8 / δ) * e ^ 2 * Xs M := by positivity
  rw [one_div, div_inv_eq_mul]
  --> ⊢ 𝔼 i ∈ s, 𝔼 j ∈ s, f i j - α ≤ t + (α * ∑ i, M i i + β * (1 + (16 * L ^ 2 * d ^ 2 + 8 / δ) * e ^ 2) * Xs M)
  by_cases! X : δ ≤ e ^ 2 * Xs M
  --> X : δ ≤ e ^ 2 * Xs M
  · have := W .zero (R.mono (by simp)); simp only [sum_add_distrib, ← mul_sum, ← Xs.eq_1] at this
    --> this : 𝔼 i ∈ s, 𝔼 j ∈ s, f i j - t - 8 ≤ 0 + (α * ∑ i, M i i + β * Xs M)
    linarith [show 8 ≤ β * (8 / δ * (e ^ 2 * Xs M)) by grw [← β0, ← X]; /-> ⊢ 8 ≤ 1 * (8 / δ * δ) -/ simp [field]]
  --> X : e ^ 2 * Xs M < δ
  by_cases! F : d / e ≤ √(Fr M)
  --> F : d / e ≤ √(Fr M)
  · have p := (div_pos d0 e0).trans_le F; have q := sqrt_pos.1 p
    --> p : 0 < √(Fr M);  q : 0 < Fr M
    obtain ⟨N, h, k⟩ := R.update (c := (d / √(Fr M)) ^ 2) (sq_sqrt q.le).ge p r (by positivity)
      (by grw [← c2]; field_simp at F ⊢; nlinarith only [F, d0]) le_rfl (a0.trans a1) 0 0 (by simp)
    --> N : Matrix (Vt n) (Vt n) ℝ
    --> h : Rl (fun x => H x + D x + 0 * EE ρ (x ⬝ᵥ 0) (x ⬝ᵥ 0) + 2 * (d / √(Fr M)) ^ 2 * x ⬝ᵥ x) N
    --> k : ∀ (u : Vt n), N u u = M u u - (2 * ρ * 0 * (M u ⬝ᵥ 0 * M u ⬝ᵥ 0) + (d / √(Fr M)) ^ 2 * M u ⬝ᵥ M u)
    have := W (NP.dot.smul (a := 2 * e ^ 2) (by positivity)) (h.mono fun x => by have := dot_nonneg x; grw [← F]; /-> x : Vt n → ℝ;  this : 0 ≤ x ⬝ᵥ x  ⊢ H x + D x + 0 * EE ρ (x ⬝ᵥ 0) (x ⬝ᵥ 0) + 2 * (d / (d / e)) ^ 2 * x ⬝ᵥ x ≤ (fun x => H x + D x) x + 2 * e ^ 2 * x ⬝ᵥ x -/ simp [d0.ne'])
    --> this : 𝔼 i ∈ s, 𝔼 j ∈ s, f i j - t - 8 ≤ 2 * e ^ 2 * (↑n + 1) + ∑ v, (α * N v v + β * xs (N v v) ^ 2)
    simp only [sum_add_distrib, ← mul_sum] at this
    --> this : 𝔼 i ∈ s, 𝔼 j ∈ s, f i j - t - 8 ≤ 2 * e ^ 2 * (↑n + 1) + (α * ∑ i, N i i + β * ∑ i, xs (N i i) ^ 2)
    grw [show ∑ v, xs (N v v) ^ 2 ≤ Xs M by unfold Xs xs; gcongr; simp [k, mul_nonneg, sq_nonneg]] at this
    --> this : 𝔼 i ∈ s, 𝔼 j ∈ s, f i j - t - 8 ≤ 2 * e ^ 2 * (↑n + 1) + (α * ∑ i, N i i + β * Xs M)
    simp [k, ← mul_sum, ← Fr.eq_1, e1, div_pow, q.le, q.ne', e0.ne'] at this; /-> this : 𝔼 i ∈ s, 𝔼 j ∈ s, f i j ≤ 2 + (α * (∑ x, M x x - d ^ 2) + β * Xs M) + 8 + t -/ linarith
  --> F : √(Fr M) < d / e
  rw [sqrt_lt' (by positivity)] at F
  --> F : Fr M < (d / e) ^ 2
  have := step_main R F.le (by positivity) r a0 a1 S T α0.le (by linarith) γ0 γ1 (by rw [e1]; field_simp; /-> ⊢ 2 ^ 2 * γ * L * e * d ≤ η -/ linarith)
    (by grw [← c3, ← X, e1]; field_simp; linear_combination 17 * L * d ^ 2 * c5) V
  --> this : 𝔼 i ∈ s, 𝔼 j ∈ s, (f i j - t) ≤ 4 * γ * (L / (↑n + 1)) * (↑n + 1) + γ ^ 2 * 8 + ∑ v, (α * M v v + β * xs (M v v) ^ 2 + 16 * β * (L / (↑n + 1)) ^ 2 * (M v ⬝ᵥ M v) ^ 2)
  simp only [sum_add_distrib, ← mul_sum, ← Xs.eq_1, expect_sub_distrib, expect_const S.1] at this
  --> this : 𝔼 i ∈ s, 𝔼 i_1 ∈ s, f i i_1 - t ≤ … + (α * ∑ i, M i i + β * Xs M + 16 * β * (L / (↑n + 1)) ^ 2 * ∑ i, (M i ⬝ᵥ M i) ^ 2)
  grw [R.rows F.le (by positivity), e1] at this; grw [← β1] at c4
  --> c4 : 4 * γ * L + γ ^ 2 * 8 + 32 * β * L ^ 2 * d ^ 3 * e ≤ α
  --> this : 𝔼 i ∈ s, 𝔼 i_1 ∈ s, f i i_1 - t ≤ 4 * γ * (L / (1 / e ^ 2)) * (1 / e ^ 2) + γ ^ 2 * 8 + (α * ∑ i, M i i + β * Xs M + 16 * β * (L / (1 / e ^ 2)) ^ 2 * (2 * (d / e) * (d / e) ^ 2 + (d / e) ^ 2 * Xs M))
  linear_combination (norm := (apply le_of_eq; field)) this + c4 + p2

end
end Numerics
end

section -- A.Flow

namespace Numerics
noncomputable section
open Finset hiding Icc Ico Ioo Ioc Ici Ioi Iic Iio mem_Icc mem_Ico mem_Ioo mem_Ioc mem_Ioi mem_Ici
set_option autoImplicit false
set_option maxHeartbeats 400000
open Real Filter MeasureTheory Topology
open scoped BigOperators Matrix
variable {n K R : ℕ} {α η L : ℝ}
lemma sum_lt (G : Gr n) (x : Vt n → ℝ) : ∑ h with Lt G (G h), x (G h) ^ 2 ≤ 37 * x ⬝ᵥ x := by
  rw [sum_filter, ← sum_str G fun v _ => if Lt G v then x v ^ 2 else 0, dotProduct, mul_sum]; gcongr with v
  --> v : Vt n;  a✝ : v ∈ univ  ⊢ (∑ h ∈ str G v, if Lt G v then x v ^ 2 else 0) ≤ 37 * (x v * x v)
  split_ifs with h <;> simp [← sq, sq_nonneg]; gcongr; /-> h : Lt G v  ⊢ ↑(#(str G v)) ≤ 37 -/ exact mod_cast h.le
def prm (σ : Bool → Equiv.Perm (Ed n)) (G : Gr n) : Gr n := G ∘ Equiv.prodCongrLeft σ
section
variable (T : Finset (ℕ × ℕ)) (cl : Ed n → ℕ × ℕ) (ρ : ℕ × ℕ → ℝ) (a : ℝ) (S : Finset (Ed n)) (G : Gr n) (x : Vt n → ℝ)
def fib (τ) := {e ∈ S | cl e = τ}
def Mn := #S * EE a (𝔼 e ∈ S, x (G (e, true))) (𝔼 e ∈ S, x (G (e, false)))
def MM := ∑ τ ∈ T, Mn (ρ τ) (fib cl S τ) G x
def HH := x ⬝ᵥ x + a * (∑ e ∈ Sᶜ, EE (ρ (cl e)) (x (G (e, true))) (x (G (e, false))) + MM T cl ρ S G x - MM T cl ρ univ G x)
variable {T cl ρ a S G x}
lemma fib_insert {e} (h : e ∉ S) (k : cl e ∈ T) (f : _ → _ → ℝ) : ∑ τ ∈ T, f τ (fib cl (insert e S) τ) =
    ∑ τ ∈ T, f τ (fib cl S τ) + (f (cl e) (insert e (fib cl S (cl e))) - f (cl e) (fib cl S (cl e))) := by
  rw [← sub_eq_iff_eq_add', ← sum_sub_distrib, sum_eq_single_of_mem _ k fun _ _ h => by simp [fib, filter_insert, h.symm]]; /-> ⊢ f (cl e) (fib cl (insert e S) (cl e)) - f (cl e) (fib cl S (cl e)) = … - f (cl e) (fib cl S (cl e)) -/ simp [fib, filter_insert]
lemma HH_step {e s} {σ : Bool → Equiv.Perm (Ed n)} (h : e ∉ S) (k : cl e ∈ T) (hs : s = insert e (fib cl S (cl e)))
    (A : ∀ b i, cl (σ b i) = cl i) (B : ∀ b, ∀ i ∉ insert e S, σ b i = i) : HH T cl ρ a S (prm σ G) x = HH T cl ρ a (insert e S) G x +
      a * (#s / (#s - 1)) * EE (ρ (cl e)) (ctr s (fun i => G (i, true)) (σ true e) x) (ctr s (fun i => G (i, false)) (σ false e) x) := by
  have I {U} (h : insert e S ⊆ U) (τ b) : 𝔼 i ∈ fib cl U τ, x (prm σ G (i, b)) = 𝔼 i ∈ fib cl U τ, x (G (i, b)) :=
    expect_equiv (σ b) (fun i => by simp [fib, A]; have := B b i; have := B b (σ b i); have := @h i; have := @h (σ b i); have := (σ b).apply_eq_iff_eq (x := σ b i) (y := i); grind only) fun _ _ => rfl
  have J : HH T cl ρ a (insert e S) G x = HH T cl ρ a (insert e S) (prm σ G) x := by
    simp only [HH, MM, Mn, I subset_rfl, I (subset_univ _)]; congr 4; scongr i p; /-> i : Ed n;  p : i ∈ (insert e S)ᶜ  ⊢ EE (ρ (cl i)) (x (G (i, true))) (x (G (i, false))) = EE (ρ (cl i)) (x (prm σ G (i, true))) (x (prm σ G (i, false))) -/ simp [prm, B _ i (mem_compl.1 p)]
  have I := I subset_rfl (cl e); rw [fib, filter_insert, if_pos rfl, ← fib, ← hs] at I
  --> I : ∀ (b : Bool), 𝔼 i ∈ s, x (prm σ G (i, b)) = 𝔼 i ∈ s, x (G (i, b))
  simp only [J, ctr, ← I]; change _ = _ + _ * EE _ (x (prm σ G (e, true)) - _) (x (prm σ G (e, false)) - _)
  --> ⊢ HH T cl ρ a S (prm σ G) x = HH T cl ρ a (insert e S) (prm σ G) x + a * (↑(#s) / (↑(#s) - 1)) * EE (ρ (cl e)) (x (prm σ G (e, true)) - 𝔼 i ∈ s, x (prm σ G (i, true))) (x (prm σ G (e, false)) - 𝔼 i ∈ s, x (prm σ G (i, false)))
  simp only [HH, MM, fib_insert h k fun τ s => Mn (ρ τ) s (prm σ G) x, hs, compl_insert, sum_erase_eq_sub (mem_compl.2 h)]
  have m : e ∉ fib cl S (cl e) := by simp [fib, h]
  generalize fib cl S (cl e) = u at m; rw [Mn.eq_1 _ u, Mn.eq_1 _ (insert e u)]
  --> u : Finset (Ed n);  m : e ∉ u  ⊢ (long)
  rcases u.eq_empty_or_nonempty with rfl | p
  --> m : e ∉ ∅  ⊢ (long)
  · simp
  --> p : u.Nonempty  ⊢ (long)
  simp [expect_eq_sum_div_card, m, EE.eq_1 (ρ (cl e))]; simp only [div_eq_mul_inv _ (1 - _ : ℝ)]; generalize (1 - _ : ℝ)⁻¹ = c; /-> c : ℝ  ⊢ (long) -/ field
end

theorem flow (α0 : 0 < α) (η0 : 0 < η) (η1 : 0 ≤ 1 - 4 * η) (L0 : 0 < L) (T ρ) : ∀ᶠ n in atTop, ∀ (cl : Ed n → _) (𝒢 : Finset (Gr n)) (f : Gr n → ℝ),
    (∀ e, cl e ∈ T ∧ |ρ (cl e)| < 1) → (∀ G ∈ 𝒢, ∀ σ : _ → Equiv.Perm _, (∀ b i, cl (σ b i) = cl i) → prm σ G ∈ 𝒢) →
    (∀ G ∈ 𝒢, ∀ e, ρ (cl e) ≠ 0 → ∀ b, Lt G (G (e, b))) → (∀ G ∈ 𝒢, ∀ d, NP (-HH T cl ρ (1 - 4 * η) ∅ G ·) d → f G ≤ d) →
    ∑ G ∈ 𝒢, f G ≤ ∑ _ ∈ 𝒢, (3 * α + 16 * #T * L) * (n + 1) := by
  obtain ⟨C, C0, H⟩ := step_all α0 η0 (L := 37 / L) (by positivity)
  --> C : ℝ;  C0 : C > 0
  --> H : ∀ (b : ℝ), ∀ᶠ (n : ℕ) in atTop, ∀ {β a ρ : ℝ} {s : Finset (Ed n)} {v w : Ed n → Vt n} {H : QF n} {f : Ed n → Ed n → ℝ}, 1 ≤ β → β ≤ b → |ρ| < 1 → 0 ≤ a → a ≤ 1 - 3 * η → Sp s (37 / L / (↑n + 1)) v → Sp s (37 / L / (↑n + 1)) w → (∀ i ∈ s, ∀ j ∈ s, Val α β (fun x => H x + a * EE ρ (ctr s v i x) (ctr s w j x)) (f i j)) → Val α (β * (1 + C / (↑n + 1))) H (𝔼 i ∈ s, 𝔼 j ∈ s, f i j - α)
  filter_upwards [H (exp (2 * C)), (lim_div 1).eventually_le_const (mul_pos L0 η0)] with n H N cl 𝒢 f A B D F
  --> n : ℕ
  --> H : ∀ {β a ρ : ℝ} {s : Finset (Ed n)} {v w : Ed n → Vt n} {H : QF n} {f : Ed n → Ed n → ℝ}, 1 ≤ β → β ≤ rexp (2 * C) → …
  --> N : 1 / (↑n + 1) ≤ L * η;  cl : Ed n → ℕ × ℕ;  𝒢 : Finset (Gr n);  f : Gr n → ℝ
  --> A : ∀ (e : Ed n), cl e ∈ T ∧ |ρ (cl e)| < 1
  --> B : ∀ G ∈ 𝒢, ∀ (σ : Bool → Equiv.Perm (Ed n)), (∀ (b : Bool) (i : Ed n), cl ((σ b) i) = cl i) → prm σ G ∈ 𝒢
  --> D : ∀ G ∈ 𝒢, ∀ (e : Ed n), ρ (cl e) ≠ 0 → ∀ (b : Bool), Lt G (G (e, b))
  --> F : ∀ G ∈ 𝒢, ∀ (d : ℝ), NP (fun x => -HH T cl ρ (1 - 4 * η) ∅ G x) d → f G ≤ d
  let cost S := α * #S + 16 * ∑ τ ∈ T, min (#(fib cl S τ) : ℝ) (L * (n + 1))
  suffices ∀ S, ∃ g : Gr n → ℝ, ∑ G ∈ 𝒢, f G = ∑ G ∈ 𝒢, g G ∧ ∀ G ∈ 𝒢, Val α ((1 + C / (n + 1)) ^ #S) (HH T cl ρ (1 - 4 * η) S G) (g G - cost S) by
    --> this : ∀ (S : Finset (Ed n)), ∃ g, ∑ G ∈ 𝒢, f G = ∑ G ∈ 𝒢, g G ∧ ∀ G ∈ 𝒢, Val α ((1 + C / (↑n + 1)) ^ #S) (HH T cl ρ (1 - 4 * η) S G) (g G - cost S)
    obtain ⟨g, a, b⟩ := this univ
    --> g : Gr n → ℝ;  a : ∑ G ∈ 𝒢, f G = ∑ G ∈ 𝒢, g G
    --> b : ∀ G ∈ 𝒢, Val α ((1 + C / (↑n + 1)) ^ #univ) (HH T cl ρ (1 - 4 * η) univ G) (g G - cost univ)
    rw [a]; gcongr with G h
    --> G : Gr n;  h : G ∈ 𝒢  ⊢ g G ≤ (3 * α + 16 * ↑(#T) * L) * (↑n + 1)
    have := b G h (M := 1) .zero ⟨by simp, fun x z => by have := dot_nonneg (x - z); simp [HH, dotProduct_comm z, -dot_nonneg] at this ⊢; /-> x z : Vt n → ℝ;  this : x ⬝ᵥ z ≤ x ⬝ᵥ x - x ⬝ᵥ z + z ⬝ᵥ z  ⊢ 2 * x ⬝ᵥ z ≤ x ⬝ᵥ x + z ⬝ᵥ z -/ linarith⟩
    --> this : g G - cost univ ≤ 0 + ∑ v, (α * 1 v v + (1 + C / (↑n + 1)) ^ #univ * xs (1 v v) ^ 2)
    dsimp only [cost] at this; grw [sum_le_sum (s := T) fun _ _ => min_le_right ..] at this; simp [xs] at this; /-> this : g G ≤ (↑n + 1) * α + (α * (2 * (↑n + 1)) + 16 * (↑(#T) * (L * (↑n + 1)))) -/ linarith
  intro S
  --> S : Finset (Ed n)
  induction S using Finset.induction with
  | empty =>
    --> ⊢ ∃ g, ∑ G ∈ 𝒢, f G = ∑ G ∈ 𝒢, g G ∧ ∀ G ∈ 𝒢, Val α ((1 + C / (↑n + 1)) ^ #∅) (HH T cl ρ (1 - 4 * η) ∅ G) (g G - cost ∅)
    refine ⟨f, rfl, fun G h _ d M a R => ?_⟩
    --> G : Gr n;  h : G ∈ 𝒢;  x✝ : QF n;  d : ℝ;  M : Matrix (Vt n) (Vt n) ℝ;  a : NP x✝ d
    --> R : Rl (fun x => HH T cl ρ (1 - 4 * η) ∅ G x + x✝ x) M
    --> ⊢ f G - cost ∅ ≤ d + ∑ v, (α * M v v + (1 + C / (↑n + 1)) ^ #∅ * xs (M v v) ^ 2)
    grw [F G h d (a.mono (fun x => by simpa [neg_le_iff_add_nonneg'] using R.2 x 0) le_rfl), ← sum_nonneg fun v _ => ?_]; simp [cost]; /-> ⊢ 0 ≤ ∑ τ ∈ T, min (↑(#(fib cl ∅ τ))) (L * (↑n + 1)) -/ positivity
    --> a : NP x✝¹ d;  R : Rl (fun x => HH T cl ρ (1 - 4 * η) ∅ G x + x✝¹ x) M;  v : Vt n;  x✝ : v ∈ univ
    --> ⊢ 0 ≤ α * M v v + (1 + C / (↑n + 1)) ^ #∅ * xs (M v v) ^ 2
    have := R.psd (Pi.single v 1); simp at this; /-> this : 0 ≤ M v v -/ positivity
  | insert e S h ih =>
  --> e : Ed n;  h : e ∉ S
  --> ih : ∃ g, ∑ G ∈ 𝒢, f G = ∑ G ∈ 𝒢, g G ∧ ∀ G ∈ 𝒢, Val α ((1 + C / (↑n + 1)) ^ #S) (HH T cl ρ (1 - 4 * η) S G) (g G - cost S)
  --> ⊢ ∃ g, ∑ G ∈ 𝒢, f G = ∑ G ∈ 𝒢, g G ∧ ∀ G ∈ 𝒢, Val α ((1 + C / (↑n + 1)) ^ #(insert e S)) (HH T cl ρ (1 - 4 * η) (insert e S) G) (g G - cost (insert e S))
  obtain ⟨g, a, V⟩ := ih
  --> g : Gr n → ℝ;  a : ∑ G ∈ 𝒢, f G = ∑ G ∈ 𝒢, g G
  --> V : ∀ G ∈ 𝒢, Val α ((1 + C / (↑n + 1)) ^ #S) (HH T cl ρ (1 - 4 * η) S G) (g G - cost S)
  obtain ⟨s, hs⟩ : ∃ s, s = insert e (fib cl S (cl e)) := ⟨_, rfl⟩
  have ne : s.Nonempty := by simp [hs]
  have ms (i) : i ∈ s ↔ i = e ∨ i ∈ S ∧ cl i = cl e := by simp [hs, fib]
  let σ (i j) (b : Bool) := Equiv.swap e (cond b i j)
  have P {i j} (hi : i ∈ s) (hj : j ∈ s) : (∀ b k, cl (σ i j b k) = cl k) ∧ ∀ b, ∀ k ∉ insert e S, σ i j b k = k := by
    simp only [σ, ms] at hi hj ⊢; clear * - hi hj; /-> hi : i = e ∨ i ∈ S ∧ cl i = cl e;  hj : j = e ∨ j ∈ S ∧ cl j = cl e  ⊢ (∀ (b : Bool) (k : Ed n), cl ((Equiv.swap e (bif b then i else j)) k) = cl k) ∧ ∀ (b : Bool), ∀ k ∉ insert e S, (Equiv.swap e (bif b then i else j)) k = k -/ grind
  refine ⟨fun G => 𝔼 i ∈ s, 𝔼 j ∈ s, g (prm (σ i j) G), ?_, fun G k => ?_⟩
  --> ⊢ ∑ G ∈ 𝒢, f G = ∑ G ∈ 𝒢, (fun G => 𝔼 i ∈ s, 𝔼 j ∈ s, g (prm (σ i j) G)) G
  · rw [← expect_const ne (∑ G ∈ 𝒢, f G), ← expect_const ne (∑ G ∈ 𝒢, f G)]; simp only [← expect_sum_comm, a]
    --> ⊢ 𝔼 i ∈ s, 𝔼 i ∈ s, ∑ G ∈ 𝒢, g G = 𝔼 i ∈ s, 𝔼 i_1 ∈ s, ∑ j ∈ 𝒢, g (prm (σ i i_1) j)
    refine expect_congr rfl fun i hi => expect_congr rfl fun j hj => ?_
    --> i : Ed n;  hi : i ∈ s;  j : Ed n;  hj : j ∈ s  ⊢ ∑ G ∈ 𝒢, g G = ∑ j_1 ∈ 𝒢, g (prm (σ i j) j_1)
    have I (G) : prm (σ i j) (prm (σ i j) G) = G := by ext1 ⟨_, _⟩; /-> snd✝ : Bool  ⊢ prm (σ i j) (prm (σ i j) G) (fst✝, snd✝) = G (fst✝, snd✝) -/ simp [prm, σ]
    have B (G h) := B G h _ (P hi hj).1
    --> B : ∀ G ∈ 𝒢, prm (σ i j) G ∈ 𝒢
    apply sum_nbij' _ _ B B <;> simp [I]
  --> G : Gr n;  k : G ∈ 𝒢
  --> ⊢ Val α … … ((fun G => 𝔼 i ∈ s, 𝔼 j ∈ s, g (prm (σ i j) G)) G - cost (insert e S))
  have c1 : (#s : ℝ) = #(fib cl S (cl e)) + 1 := by simp [hs, fib, h]
  obtain ⟨c, c0, c2, c3⟩ : ∃ c ≥ 0, (#s ≤ L * (n + 1) → c = 1) ∧ cost (insert e S) = cost S + α + 16 * c :=
    ⟨min (#s : ℝ) (L * (n + 1)) - min (#(fib cl S (cl e)) : ℝ) (L * (n + 1)), by simp [c1], by clear * - c1; grind, by
      --> ⊢ cost (insert e S) = cost S + α + 16 * (min (↑(#s)) (L * (↑n + 1)) - min (↑(#(fib cl S (cl e)))) (L * (↑n + 1)))
      simp [cost, h, fib_insert h (A e).1 fun _ s => min (#s : ℝ) (L * (n + 1)), ← hs]; /-> ⊢ α * (↑(#S) + 1) + 16 * (∑ τ ∈ T, min (↑(#(fib cl S τ))) (L * (↑n + 1)) + …) = α * ↑(#S) + 16 * ∑ τ ∈ T, min (↑(#(fib cl S τ))) (L * (↑n + 1)) + α + 16 * (min (↑(#s)) (L * (↑n + 1)) - min (↑(#(fib cl S (cl e)))) (L * (↑n + 1))) -/ ring⟩
  replace V (i) (hi : i ∈ s) (j) (hj : j ∈ s) := (V _ (B G k _ (P hi hj).1)).skip .zero fun x =>
    (HH_step h (A e).1 hs (P hi hj).1 (P hi hj).2).ge.trans (add_zero _).ge
  --> V : ∀ i ∈ s, ∀ j ∈ s, Val α ((1 + C / (↑n + 1)) ^ #S) (fun x => HH T cl ρ (1 - 4 * η) (insert e S) G x + (1 - 4 * η) * (↑(#s) / (↑(#s) - 1)) * EE (ρ (cl e)) (ctr s (fun i => G (i, true)) ((σ i j true) e) x) (ctr s (fun i => G (i, false)) ((σ i j false) e) x)) (g (prm (σ i j) G) - cost S - 0)
  simp only [show ∀ i j, σ i j true e = i ∧ σ i j false e = j by simp [σ]] at V
  --> V : ∀ i ∈ s, ∀ j ∈ s, Val α ((1 + C / (↑n + 1)) ^ #S) (fun x => … + (1 - 4 * η) * (↑(#s) / (↑(#s) - 1)) * EE (ρ (cl e)) (ctr s (fun i => G (i, true)) i x) (ctr s (fun i => G (i, false)) j x)) (g (prm (σ i j) G) - cost S - 0)
  have b1 : 1 ≤ 1 + C / (n + 1) := by bound
  have k0 : (0 : ℝ) ≤ #s / (#s - 1) := by simp [c1]; /-> ⊢ 0 ≤ (↑(#(fib cl S (cl e))) + 1) / ↑(#(fib cl S (cl e))) -/ positivity
  by_cases! u : ρ (cl e) ≠ 0 ∧ L * (n + 1) < #s
  --> u : ρ (cl e) ≠ 0 ∧ L * (↑n + 1) < ↑(#s)
  · have Q (b) : Sp s (37 / L / (n + 1)) fun i => G (i, b) := ⟨ne, by positivity, fun x => by
      --> b : Bool;  x : Vt n → ℝ  ⊢ 𝔼 i ∈ s, x ((fun i => G (i, b)) i) ^ 2 ≤ 37 / L / (↑n + 1) * x ⬝ᵥ x
      grw [div_div, div_mul_eq_mul_div, ← sum_lt G, expect_eq_sum_div_card, u.2]; gcongr ?_ / _
      --> ⊢ ∑ i ∈ s, x ((fun i => G (i, b)) i) ^ 2 ≤ ∑ h with Lt G (G h), x (G h) ^ 2
      exact (sum_map s (.sectL _ b) fun h => x (G h) ^ 2).ge.trans (sum_le_sum_of_subset_of_nonneg (forall_mem_map.2 fun i p =>
        by simpa using D G k i (by grind only [ms i, u.1]) b) (by simp [sq_nonneg]))⟩
    refine (H (one_le_pow₀ b1) ?_ (A e).2 (mul_nonneg η1 k0) ?_ (Q _) (Q _) V).mono (by simp [h, pow_succ]) (by simp [expect_sub_distrib, ne]; /-> ⊢ 𝔼 i ∈ s, 𝔼 j ∈ s, g (prm (σ i j) G) ≤ 𝔼 i ∈ s, 𝔼 i_1 ∈ s, g (prm (σ i i_1) G) - cost S - α + cost (insert e S) -/ linarith)
    --> ⊢ (1 + C / (↑n + 1)) ^ #S ≤ rexp (2 * C)
    · grw [card_finset_fin_le S, add_comm 1, add_one_le_exp, ← exp_nat_mul]; /-> ⊢ rexp (↑(2 * (n + 1)) * (C / (↑n + 1))) ≤ rexp (2 * C) -/ simp [field]
    --> ⊢ (1 - 4 * η) * (↑(#s) / (↑(#s) - 1)) ≤ 1 - 3 * η
    · field_simp at N; rw [mul_div]; /-> N : 1 ≤ (↑n + 1) * L * η  ⊢ (1 - 4 * η) * ↑(#s) / (↑(#s) - 1) ≤ 1 - 3 * η -/ exact div_le_of_le_mul₀ (by simp [c1]) (by linarith) (by nlinarith only [N, u.2, η0])
  --> u : ρ (cl e) ≠ 0 → ↑(#s) ≤ L * (↑n + 1)
  intro _ d M x y
  --> D✝ : QF n;  d : ℝ;  M : Matrix (Vt n) (Vt n) ℝ;  x : NP D✝ d
  --> y : Rl (fun x => HH T cl ρ (1 - 4 * η) (insert e S) G x + D✝ x) M
  --> ⊢ … - cost (insert e S) ≤ d + ∑ v, (α * M v v + (1 + C / (↑n + 1)) ^ #(insert e S) * xs (M v v) ^ 2)
  simp only [sub_le_iff_le_add]; refine expect_le ne fun i hi => expect_le ne fun j hj => ?_
  --> i : Ed n;  hi : i ∈ s;  j : Ed n;  hj : j ∈ s  ⊢ g (prm (σ i j) G) ≤ … + cost (insert e S)
  have W := ((V i hi j hj).mono (pow_le_pow_right₀ b1 (card_mono (subset_insert e S))) le_rfl).skip (d := 16 * c) ?_ (fun x => (add_neg_cancel_right ..).ge) x y
  --> W : g (prm (σ i j) G) - cost S - 0 - 16 * c ≤ d + ∑ v, (α * M v v + (1 + C / (↑n + 1)) ^ #(insert e S) * xs (M v v) ^ 2)
  · linarith
  --> ⊢ NP (fun x => -((1 - 4 * η) * (↑(#s) / (↑(#s) - 1)) * EE (ρ (cl e)) (ctr s (fun i => G (i, true)) i x) (ctr s (fun i => G (i, false)) j x))) (16 * c)
  by_cases r : ρ (cl e) = 0
  --> r : ρ (cl e) = 0
  · exact NP.zero.mono (by simp [r, EE]) (by positivity)
  --> r : ¬ρ (cl e) = 0
  have Q (v : Ed n → Vt n) : Sp s 1 v := ⟨ne, one_pos, fun x => expect_le ne fun i _ => by simpa [sq] using! bd_fin (x * x) (mem_univ (v i))⟩
  refine (((Q _).ee (Q _) (A e).2 i j).smul (mul_nonneg η1 k0)).mono (fun _ => (mul_neg ..).ge) ?_
  --> ⊢ (1 - 4 * η) * (↑(#s) / (↑(#s) - 1)) * 8 ≤ 16 * c
  grw [c2 (u r), show (#s / (#s - 1) : ℝ) ≤ 2 by rw [c1]; cases #(fib ..) <;> simp [field]; linarith]; /-> ⊢ (1 - 4 * η) * 2 * 8 ≤ 16 * 1 -/ linarith

lemma typ_perm {G : Gr n} (σ : Equiv.Perm (He n)) (H : ∀ h, typ R G (σ h) = typ R G h ∧ typ R G (bar (σ h)) = typ R G (bar h)) (k : K ≤ R) :
    typ K (G ∘ σ) = typ K G := by
  have H {K} (k : K ≤ R) (h) : typ K G (σ h) = typ K G h ∧ typ K G (bar (σ h)) = typ K G (bar h) := by obtain ⟨f, e⟩ := Lc.typ k; /-> f : ℕ → ℕ;  e : typ K = fun x G h => f (typ R G h) -/ simp [e, H]
  induction K with
  --> k : 0 ≤ R  ⊢ typ 0 (G ∘ ⇑σ) = typ 0 G
  | zero => rfl
  | succ K i =>
    --> i : K ≤ R → typ K (G ∘ ⇑σ) = typ K G;  k : K + 1 ≤ R  ⊢ typ (K + 1) (G ∘ ⇑σ) = typ (K + 1) G
    ext h; have := congr((dcd $((H k h).1)).1); simp at this
    --> h : He n;  this : (σ h).2 = h.2  ⊢ typ (K + 1) (G ∘ ⇑σ) h = typ (K + 1) G h
    rw [← (H k h).1, typ, typ, i (by omega), this, show sib G (σ h) = (sib (G ∘ σ) h).map σ by ext; /-> ⊢ a✝ ∈ sib G (σ h) ↔ a✝ ∈ Finset.map (Equiv.toEmbedding σ) (sib (G ∘ ⇑σ) h) -/ simp [sib, Equiv.symm_apply_eq]]
    --> ⊢ Encodable.encode (h.2, cap (inc (typ K G) (sib (G ∘ ⇑σ) h))) = Encodable.encode (h.2, cap (inc (typ K G) (Finset.map (Equiv.toEmbedding σ) (sib (G ∘ ⇑σ) h))))
    simp only [inc, map_val, Multiset.map_map, Function.comp, Equiv.coe_toEmbedding, @H K (by omega)]

abbrev FF := ∀ ⦃n⦄, Gr n → QF n
/-- Nonpositive, up to a diagonal form of trace `o(n)`. -/
def Ng (F : FF) := ∀ δ > 0, ∀ᶠ ω in 𝓦, NP (F ω.2) (δ * (ω.1 + 1))
namespace Ng
variable {F H : FF}
lemma zero : Ng fun _ _ _ => 0 := fun _ _ => .of_forall fun _ => NP.zero.mono (by simp) (by positivity)
lemma whp (h : Ng F) (k : ∀ᶠ ω in 𝓦, ∀ x, H ω.2 x ≤ F ω.2 x) : Ng H := fun d p => ((h d p).and k).mono fun _ h => h.1.mono h.2 le_rfl
lemma mono (h : Ng F) (k : ∀ n G x, @H n G x ≤ F G x) : Ng H := h.whp (by simp [k])
lemma add (h : Ng F) (k : Ng H) : Ng fun _ G x => F G x + H G x := fun _ p =>
  ((h _ (half_pos p)).and (k _ (half_pos p))).mono fun _ h => (h.1.add h.2).mono (by simp) (by linarith)
lemma smul (h : Ng F) (k : 0 ≤ α) : Ng fun _ G x => α * F G x := fun _ p =>
  let ⟨d, a, b⟩ := exists_pos_mul_lt p α; (h d a).mono fun _ h => (h.smul k).mono (by simp) (by grw [← b, mul_assoc])
end Ng
def cls (K : ℕ) (G : Gr n) (e : Ed n) := (typ K G (e, true), typ K G (e, false))
lemma flow_whp (η0 : 0 < η) (η1 : 0 ≤ 1 - 4 * η) {T} {ρ : _ → ℝ} (A : ∀ n (G : Gr n) e, cls K G e ∈ T ∧ |ρ (cls K G e)| < 1)
    (B : ∀ n (G : Gr n) e, ρ (cls K G e) ≠ 0 → ∀ b, Lt G (G (e, b))) : Ng fun _ G x => -HH T (cls K G) ρ (1 - 4 * η) ∅ G x := by
  intro δ p
  --> δ : ℝ;  p : δ > 0  ⊢ ∀ᶠ (ω : Sigma Gr) in 𝓦, NP ((fun x G x_1 => …) ω.fst ω.snd) (δ * (↑ω.fst + 1))
  let f {n} (G : Gr n) := ind ¬ NP (-HH T (cls K G) ρ (1 - 4 * η) ∅ G ·) (δ * (n + 1))
  refine (markov (f := (f ·.2)) (fun _ => ind_nonneg) (fun d q => ?_) one_pos).mono fun _ h => by_contra fun k => h.ne (if_pos k)
  --> d : ℝ;  q : d > 0  ⊢ ∀ᶠ (n : ℕ) in atTop, 𝔼 G, f ⟨n, G⟩.snd ≤ d
  obtain ⟨a, a0, a1⟩ := exists_pos_mul_lt (mul_pos p q) (3 + 16 * #T)
  --> a : ℝ;  a0 : 0 < a;  a1 : (3 + 16 * ↑(#T)) * a < δ * d
  refine (flow a0 η0 η1 a0 T ρ).mono fun n H => ?_
  --> n : ℕ
  --> H : ∀ (cl : Ed n → ℕ × ℕ) (𝒢 : Finset (Gr n)) (f : Gr n → ℝ), (∀ (e : Ed n), cl e ∈ T ∧ |ρ (cl e)| < 1) → (∀ G ∈ 𝒢, ∀ (σ : Bool → Equiv.Perm (Ed n)), (∀ (b : Bool) (i : Ed n), cl ((σ b) i) = cl i) → prm σ G ∈ 𝒢) → (∀ G ∈ 𝒢, ∀ (e : Ed n), ρ (cl e) ≠ 0 → ∀ (b : Bool), Lt G (G (e, b))) → (∀ G ∈ 𝒢, ∀ (d : ℝ), NP (fun x => -HH T cl ρ (1 - 4 * η) ∅ G x) d → f G ≤ d) → ∑ G ∈ 𝒢, f G ≤ ∑ x ∈ 𝒢, (3 * a + 16 * ↑(#T) * a) * (↑n + 1)
  change 𝔼 G : Gr n, f G ≤ d
  rw [← Fintype.expect_const (ι := Gr n) d, expect, expect]; gcongr _ • ?_
  --> ⊢ ∑ i, f i ≤ ∑ i, d
  simp only [← sum_fiberwise_of_maps_to fun G => mem_image_of_mem (@cls n K) (s := univ) (a := G)]
  --> ⊢ ∑ j ∈ image (cls K) univ, ∑ i with cls K i = j, f i ≤ ∑ j ∈ image (cls K) univ, ∑ i with cls K i = j, d
  refine sum_le_sum (forall_mem_image.2 fun G _ => le_of_mul_le_mul_right ?_ (by positivity : 0 < δ * (n + 1)))
  --> G : Gr n;  x✝ : G ∈ univ
  --> ⊢ (∑ i with cls K i = cls K G, f i) * (δ * (↑n + 1)) ≤ (∑ i with cls K i = cls K G, d) * (δ * (↑n + 1))
  rw [sum_mul, sum_mul]
  --> ⊢ ∑ i with cls K i = cls K G, f i * (δ * (↑n + 1)) ≤ ∑ i with cls K i = cls K G, d * (δ * (↑n + 1))
  refine (H (cls K G) _ _ (A n G) ?_ ?_ ?_).trans (sum_le_sum fun _ _ => by linear_combination (n + 1) * a1) <;>
    intro G h <;> rw [← (mem_filter.1 h).2]
  --> x✝ : G✝ ∈ univ;  h : G ∈ {i | cls K i = cls K G✝}
  --> ⊢ ∀ (σ : Bool → Equiv.Perm (Ed n)), (∀ (b : Bool) (i : Ed n), cls K G ((σ b) i) = cls K G i) → prm σ G ∈ {i | cls K i = cls K G}
  · intro σ e; rw [mem_filter_univ]; unfold cls prm; rw [typ_perm _ _ le_rfl]
    --> σ : Bool → Equiv.Perm (Ed n);  e : ∀ (b : Bool) (i : Ed n), cls K G ((σ b) i) = cls K G i
    --> ⊢ ∀ (h : He n), typ K G ((Equiv.prodCongrLeft σ) h) = typ K G h ∧ typ K G (bar ((Equiv.prodCongrLeft σ) h)) = typ K G (bar h)
    simp only [cls, Prod.mk.injEq] at e; /-> e : ∀ (b : Bool) (i : Ed n), typ K G ((σ b) i, true) = typ K G (i, true) ∧ typ K G ((σ b) i, false) = typ K G (i, false) -/ simp [bar, e]
  --> x✝ : G✝ ∈ univ;  h : G ∈ {i | cls K i = cls K G✝}
  --> ⊢ ∀ (e : Ed n), ρ (cls K G e) ≠ 0 → ∀ (b : Bool), Lt G (G (e, b))
  · exact B n G
  --> x✝ : G✝ ∈ univ;  h : G ∈ {i | cls K i = cls K G✝}
  --> ⊢ ∀ (d : ℝ), NP (fun x => -HH T (cls K G) ρ (1 - 4 * η) ∅ G x) d → f G * (δ * (↑n + 1)) ≤ d
  intro d h; unfold f ind; split_ifs with k
  --> q : d✝ > 0;  a1 : (3 + 16 * ↑(#T)) * a < δ * d✝
  --> h : NP (fun x => -HH T (cls K G) ρ (1 - 4 * η) ∅ G x) d
  --> k : NP (fun x => -HH T (cls K G) ρ (1 - 4 * η) ∅ G x) (δ * (↑n + 1))  ⊢ 0 * (δ * (↑n + 1)) ≤ d
  · obtain ⟨N, h, -⟩ := h; grw [zero_mul, ← h]; /-> N : Law (Vt n);  h : N.mass ≤ d  ⊢ 0 ≤ N.mass -/ exact N.nonneg (by simp)
  --> q : d✝ > 0;  a1 : (3 + 16 * ↑(#T)) * a < δ * d✝
  --> h : NP (fun x => -HH T (cls K G) ρ (1 - 4 * η) ∅ G x) d
  --> k : ¬NP (fun x => -HH T (cls K G) ρ (1 - 4 * η) ∅ G x) (δ * (↑n + 1))  ⊢ 1 * (δ * (↑n + 1)) ≤ d
  · by_contra! e; /-> e : d < 1 * (δ * (↑n + 1))  ⊢ False -/ exact k (h.mono (by simp) (by linarith))

variable {A B C : Type} {m : Fam A}
def Bl (K R : ℕ) (m : Fam A) := ∃ F : ℕ → ℕ → A, m = fun _ G h => F (typ K G h) (typ R G (bar h))
namespace Bl
variable (H : Bl K R m)
include H
lemma mono {K' R'} (a : K ≤ K') (b : R ≤ R') : Bl K' R' m := by
  obtain ⟨F, rfl⟩ := H; obtain ⟨f, a⟩ := Lc.typ a; obtain ⟨g, b⟩ := Lc.typ b; /-> F : ℕ → ℕ → A;  f : ℕ → ℕ;  a : typ K = fun x G h => f (typ K' G h);  g : ℕ → ℕ;  b : typ R = fun x G h => g (typ R' G h)  ⊢ Bl K' R' fun x G h => F (typ K G h) (typ R G (bar h)) -/ exact ⟨fun x y => F (f x) (g y), by rw [a, b]⟩
lemma map {m' : Fam B} (k : Bl K R m') (f : A → B → C) : Bl K R fun _ G h => f (m G h) (m' G h) := by
  obtain ⟨F, rfl⟩ := H; obtain ⟨H, rfl⟩ := k; /-> F : ℕ → ℕ → A;  H : ℕ → ℕ → B  ⊢ Bl K R fun x G h => f ((fun x G h => F (typ K G h) (typ R G (bar h))) x G h) ((fun x G h => H (typ K G h) (typ R G (bar h))) x G h) -/ exact ⟨fun x y => f (F x y) (H x y), rfl⟩
lemma rev : Bl R K fun _ G h => m G (bar h) := by obtain ⟨F, rfl⟩ := H; /-> F : ℕ → ℕ → A  ⊢ Bl R K fun x G h => (fun x G h => F (typ K G h) (typ R G (bar h))) x G (bar h) -/ exact ⟨fun x y => F y x, by simp⟩
lemma lim (f : A → ℝ) : ∃ c, Tendsto (fun ω => 𝔼 h, f (m ω.2 h)) 𝓦 (𝓝 c) := by
  obtain ⟨F, rfl⟩ := H.mono (K' := K + R + 1) (R' := K + R) (by omega) (by simp); obtain ⟨μ, h⟩ := (Lc.typ (le_refl (K + R))).conv
  --> F : ℕ → ℕ → A;  H : Bl K R fun x G h => F (typ (K + R + 1) G h) (typ (K + R) G (bar h));  μ : Law ℕ
  --> h : Conv (typ (K + R)) μ
  --> ⊢ ∃ c, Tendsto (fun ω => 𝔼 h, f ((fun x G h => F (typ (K + R + 1) G h) (typ (K + R) G (bar h))) ω.fst ω.snd h)) 𝓦 (𝓝 c)
  refine ⟨_, (h.full (.typ le_rfl) fun x o => f (F (Encodable.encode (!(dcd x).1, o)) x)).congr fun ω => ?_⟩
  --> ω : Sigma Gr
  --> ⊢ 𝔼 h, f (F (Encodable.encode (!(dcd (typ (K + R) ω.snd (bar h))).1, cap (inc (typ (K + R) ω.snd) (sib ω.snd h)))) (typ (K + R) ω.snd (bar h))) = …
  simp only [dcd_side, bar, Bool.not_not, typ]
lemma bd (f : A → ℝ) : ∃ c, ∀ n G h, |f (@m n G h)| ≤ c := by
  obtain ⟨F, rfl⟩ := H; obtain ⟨_, a⟩ := typ_fin K; obtain ⟨_, b⟩ := typ_fin R
  --> F : ℕ → ℕ → A;  w✝¹ : Finset ℕ;  a : ∀ (n : ℕ) (G : Gr n) (h : He n), typ K G h ∈ w✝¹;  w✝ : Finset ℕ
  --> b : ∀ (n : ℕ) (G : Gr n) (h : He n), typ R G h ∈ w✝
  --> ⊢ ∃ c, ∀ (n : ℕ) (G : Gr n) (h : He n), |f ((fun x G h => F (typ K G h) (typ R G (bar h))) n G h)| ≤ c
  exact ⟨_, fun n G h => bd_fin (fun x => f (F x.1 x.2)) (mk_mem_product (a n G h) (b n G (bar h)))⟩
end Bl
def tst (G : Gr n) (ψ : He n → ℝ) (v : Vt n) := if Lt G v then ∑ h ∈ str G v, |ψ h| else 0
/-- Dominated by finitely many local vectors. -/
inductive Low : FF → Prop
  | sq {K ψ} : Bl K K ψ → Low fun n G x => (x ⬝ᵥ tst G (ψ G)) ^ 2 / (n + 1)
  | add {F H} : Low F → Low H → Low fun _ G x => F G x + H G x
lemma Low.sum {F : A → FF} (h : ∀ i, ∃ H, Low H ∧ Ng fun _ G x => F i G x - H G x) (s : Finset A) :
    ∃ H, Low H ∧ Ng fun _ G x => ∑ i ∈ s, F i G x - H G x := by
  induction s using Finset.cons_induction with
  --> ⊢ ∃ H, Low H ∧ Ng fun x G x_1 => ∑ i ∈ ∅, F i G x_1 - H G x_1
  | empty => exact ⟨_, @sq 0 0 ⟨0, rfl⟩, Ng.zero.mono fun _ _ _ => by simp; /-> x✝² : ℕ;  x✝¹ : Gr x✝²;  x✝ : Vt x✝² → ℝ  ⊢ 0 ≤ (x✝ ⬝ᵥ tst x✝¹ 0) ^ 2 / (↑x✝² + 1) -/ positivity⟩
  --> i : A;  h✝ : i ∉ s✝;  k : ∃ H, Low H ∧ Ng fun x G x_1 => ∑ i ∈ s✝, F i G x_1 - H G x_1
  --> ⊢ ∃ H, Low H ∧ Ng fun x G x_1 => ∑ i ∈ cons i s✝ h✝, F i G x_1 - H G x_1
  | cons i _ _ k => obtain ⟨_, a, b⟩ := h i; obtain ⟨_, c, d⟩ := k; /-> w✝¹ : FF;  a : Low w✝¹;  b : Ng fun x G x_1 => F i G x_1 - w✝¹ G x_1;  w✝ : FF;  c : Low w✝;  d : Ng fun x G x_1 => ∑ i ∈ s✝, F i G x_1 - w✝ G x_1 -/ exact ⟨_, a.add c, (b.add d).mono fun _ _ _ => by rw [sum_cons]; /-> x✝² : ℕ;  x✝¹ : Gr x✝²;  x✝ : Vt x✝² → ℝ  ⊢ F i x✝¹ x✝ + ∑ x ∈ s✝, F x x✝¹ x✝ - (w✝¹ x✝¹ x✝ + w✝ x✝¹ x✝) ≤ F i x✝¹ x✝ - w✝¹ x✝¹ x✝ + (∑ i ∈ s✝, F i x✝¹ x✝ - w✝ x✝¹ x✝) -/ linarith⟩

variable {w : ∀ ⦃n⦄, Gr n → Vt n → ℝ} (W : Bl K K fun _ G h => w G (G h)) (w1 : ∀ n G v, 0 ≤ @w n G v ∧ w G v ≤ 1)
include W w1
lemma dichotomy (τ b) : ∃ H, Low H ∧ Ng fun _ G x =>
    (∑ e ∈ fib (cls K G) univ τ, ind (Lt G (G (e, b))) * (w G * x) (G (e, b))) ^ 2 / #(fib (cls K G) univ τ) - H G x := by
  have B : Bl K K fun _ G h => h.2 = b ∧ cls K G h.1 = τ :=
    ⟨fun x y => (dcd x).1 = b ∧ cond b (x, y) (y, x) = τ, by ext n G ⟨e, _ | _⟩ <;> cases b <;> simp [cls, bar]⟩
  --> B : Bl K K fun x G h => h.2 = b ∧ cls K G h.1 = τ
  have S {n} (G : Gr n) (f : He n → ℝ) : ∑ h, ind (h.2 = b ∧ cls K G h.1 = τ) * f h = ∑ e ∈ fib (cls K G) univ τ, f (e, b) := by
    cases b <;> simp [ind_eq, Fintype.sum_prod_type, fib, sum_filter]
  obtain ⟨c, H⟩ := B.lim (ind · * 1)
  --> c : ℝ;  H : Tendsto (fun ω => 𝔼 h, ind (h.2 = b ∧ cls K ω.snd h.1 = τ) * 1) 𝓦 (𝓝 c)
  simp only [ex_h, S, ← cast_card] at H
  --> H : Tendsto (fun ω => ↑(#(fib (cls K ω.snd) univ τ)) / (↑ω.fst + 1) / 4) 𝓦 (𝓝 c)
  rcases le_or_gt c 0 with p | p
  --> p : c ≤ 0
  · refine ⟨_, .sq W, fun d q => (H.eventually_le_const (u := d / 4) (by linarith)).mono fun ⟨n, G⟩ h =>
      (NP.sum (fun e => .pt (G (e, b))) (fib (cls K G) univ τ)).mono (fun x => (sub_le_self _ (by positivity)).trans ?_) (by simpa [field, mul_comm] using h)⟩
    --> d : ℝ;  q : d > 0;  x✝ : Sigma Gr;  n : ℕ;  G : Gr n
    --> h : ↑(#(fib (cls K ⟨n, G⟩.snd) univ τ)) / (↑⟨n, G⟩.fst + 1) / 4 ≤ d / 4;  x : Vt n → ℝ
    --> ⊢ (∑ e ∈ fib (cls K ⟨n, G⟩.snd) univ τ, ind (Lt ⟨n, G⟩.snd (⟨n, G⟩.snd (e, b))) * (w ⟨n, G⟩.snd * x) (⟨n, G⟩.snd (e, b))) ^ 2 / ↑(#(fib (cls K ⟨n, G⟩.snd) univ τ)) ≤ ∑ i ∈ fib (cls K G) univ τ, x (G (i, b)) ^ 2
    refine div_le_of_le_mul₀ (by simp) (by positivity) ?_
    --> ⊢ … ≤ (∑ i ∈ fib (cls K G) univ τ, x (G (i, b)) ^ 2) * ↑(#(fib (cls K ⟨n, G⟩.snd) univ τ))
    grw [sq_sum_le_card_mul_sum_sq, mul_comm]; gcongr (∑ e ∈ _, ?_) * _ with e
    --> e : Ed ⟨n, G⟩.fst;  a✝ : e ∈ fib (cls K ⟨n, G⟩.snd) univ τ
    --> ⊢ (ind (Lt ⟨n, G⟩.snd (⟨n, G⟩.snd (e, b))) * (w ⟨n, G⟩.snd * x) (⟨n, G⟩.snd (e, b))) ^ 2 ≤ x (G (e, b)) ^ 2
    obtain ⟨_, k⟩ := w1 n G (G (e, b)); dsimp [ind]; split_ifs <;> simp [mul_pow, sq_nonneg]; grw [k]; /-> left✝ : 0 ≤ w G (G (e, b));  k : w G (G (e, b)) ≤ 1;  h✝ : Lt G (G (e, b))  ⊢ 1 ^ 2 * x (G (e, b)) ^ 2 ≤ x (G (e, b)) ^ 2 -/ simp
  --> p : 0 < c
  refine ⟨_, .sq (B.map W (ind · * · / √c)), Ng.zero.whp ((H.eventually_const_le (u := c / 4) (by linarith)).mono fun ⟨n, G⟩ h x => ?_)⟩
  --> x✝ : Sigma Gr;  n : ℕ;  G : Gr n
  --> h : c / 4 ≤ ↑(#(fib (cls K ⟨n, G⟩.snd) univ τ)) / (↑⟨n, G⟩.fst + 1) / 4;  x : Vt ⟨n, G⟩.fst → ℝ
  --> ⊢ (∑ e ∈ fib (cls K ⟨n, G⟩.snd) univ τ, ind (Lt ⟨n, G⟩.snd (⟨n, G⟩.snd (e, b))) * (w ⟨n, G⟩.snd * x) (⟨n, G⟩.snd (e, b))) ^ 2 / ↑(#(fib (cls K ⟨n, G⟩.snd) univ τ)) - (x ⬝ᵥ tst ⟨n, G⟩.snd fun h => ind (h.2 = b ∧ cls K ⟨n, G⟩.snd h.1 = τ) * w ⟨n, G⟩.snd (⟨n, G⟩.snd h) / √c) ^ 2 / (↑⟨n, G⟩.fst + 1) ≤ 0
  dsimp +instances only at *; field_simp at h
  --> h : c * (↑n + 1) ≤ ↑(#(fib (cls K G) univ τ))
  --> ⊢ (∑ e ∈ fib (cls K G) univ τ, ind (Lt G (G (e, b))) * (w G * x) (G (e, b))) ^ 2 / ↑(#(fib (cls K G) univ τ)) - (x ⬝ᵥ tst G fun h => ind (h.2 = b ∧ cls K G h.1 = τ) * w G (G h) / √c) ^ 2 / (↑n + 1) ≤ 0
  have : x ⬝ᵥ tst G (fun h => ind (h.2 = b ∧ cls K G h.1 = τ) * w G (G h) / √c) =
      (∑ h, ind (h.2 = b ∧ cls K G h.1 = τ) * (ind (Lt G (G h)) * (w G * x) (G h))) / √c := by
    rw [sum_div, ← sum_fiberwise univ G]; scongr v hv; rw [tst, ite_sum_zero, mul_sum]; scongr h e
    --> v : Vt ⟨n, G⟩.fst;  hv : v ∈ univ;  h : He ⟨n, G⟩.fst;  e : h ∈ {i | G i = v}
    --> ⊢ (x v * if Lt G v then |…| else 0) = … / √c
    have := (w1 n G (G h)).1; rw [abs_of_nonneg (by unfold ind; positivity), mem_str.1 e]; simp [ind_eq]; /-> this : 0 ≤ w G (G h)  ⊢ (if #(str G v) < 37 then x v * ((if h.2 = b ∧ cls K G h.1 = τ then w G v else 0) / √c) else 0) = (if #(str G v) < 37 then if h.2 = b ∧ cls K G h.1 = τ then w G v * x v else 0 else 0) / √c -/ split_ifs <;> ring
  grw [this, S, ← h]; /-> ⊢ … / (c * (↑n + 1)) - ((∑ e ∈ fib (cls K G) univ τ, ind (Lt G (G (e, b))) * (w G * x) (G (e, b))) / √c) ^ 2 / (↑n + 1) ≤ 0 -/ simp [div_pow, p.le, div_div]

theorem flow_low (η0 : 0 < η) (η1 : 0 ≤ 1 - 4 * η) : ∃ H, Low H ∧ ∀ ρ : Fam ℝ, Bl K K ρ →
    (∀ n G h, |@ρ n G h| < 1 ∧ (ρ G h ≠ 0 → Lt G (G h) ∧ Lt G (G (bar h)))) → Ng fun _ G x =>
    -((w G * x) ⬝ᵥ (w G * x) + (1 - 4 * η) * (∑ e, EE (ρ G (e, true)) ((w G * x) (G (e, true))) ((w G * x) (G (e, false))) + H G x)) := by
  obtain ⟨T, t⟩ := typ_fin K
  --> T : Finset ℕ;  t : ∀ (n : ℕ) (G : Gr n) (h : He n), typ K G h ∈ T
  obtain ⟨H, a, b⟩ := Low.sum (fun τ => Low.sum (dichotomy W w1 τ) univ) (T ×ˢ T)
  --> H : FF;  a : Low H
  --> b : Ng fun x G x_1 => ∑ i ∈ T ×ˢ T, ∑ i_1, (∑ e ∈ fib (cls K G) univ i, ind (Lt G (G (e, i_1))) * (w G * x_1) (G (e, i_1))) ^ 2 / ↑(#(fib (cls K G) univ i)) - H G x_1
  refine ⟨H, a, ?_⟩; rintro _ ⟨ρ, rfl⟩ k
  --> ρ : ℕ → ℕ → ℝ
  --> k : ∀ (n : ℕ) (G : Gr n) (h : He n), |(fun x G h => ρ (typ K G h) (typ K G (bar h))) n G h| < 1 ∧ ((fun x G h => ρ (typ K G h) (typ K G (bar h))) n G h ≠ 0 → Lt G (G h) ∧ Lt G (G (bar h)))
  --> ⊢ Ng fun x G x_1 => -((w G * x_1) ⬝ᵥ (w G * x_1) + (1 - 4 * η) * (∑ e, EE ((fun x G h => ρ (typ K G h) (typ K G (bar h))) x G (e, true)) ((w G * x_1) (G (e, true))) ((w G * x_1) (G (e, false))) + H G x_1))
  have L (n) (G : Gr n) (e) (h : ρ.uncurry (cls K G e) ≠ 0) : ∀ b, Lt G (G (e, b)) := Bool.forall_bool.2 ((k n G (e, true)).2 h).symm
  have F := flow_whp η0 η1 (T := T ×ˢ T) (fun n G e => ⟨by simp [cls, t], (k n G (e, true)).1⟩) L
  --> F : Ng fun x G x_1 => -HH (T ×ˢ T) (cls K G) (Function.uncurry ρ) (1 - 4 * η) ∅ G x_1
  have S {F} (h : Ng F) : Ng fun _ G x => F G (w G * x) := fun d p => (h d p).mono fun ω ⟨N, a, b⟩ =>
    ⟨N, a, fun x => (b _).trans (N.mono fun v => by obtain ⟨_, k⟩ := w1 _ ω.2 v; grw [Pi.mul_apply, mul_pow, k]; /-> F : FF;  h : Ng F;  d : ℝ;  p : d > 0;  ω : Sigma Gr;  x✝ : NP (F ω.snd) (d * (↑ω.fst + 1));  N : Law (Vt ω.fst);  a : N.mass ≤ d * (↑ω.fst + 1);  b : ∀ (x : Vt ω.fst → ℝ), F ω.snd x ≤ ↑N fun x_1 => x x_1 ^ 2;  x : Vt ω.fst → ℝ;  v : Vt ω.fst;  left✝ : 0 ≤ w ω.snd v;  k : w ω.snd v ≤ 1  ⊢ 1 ^ 2 * x v ^ 2 ≤ x v ^ 2 -/ simp)⟩
  --> S : ∀ {F : FF}, Ng F → Ng fun x G x_1 => F G (w G * x_1)
  refine ((S F).add (b.smul η1)).mono fun n G x => ?_
  --> n : ℕ;  G : Gr n;  x : Vt n → ℝ
  --> ⊢ -((w G * x) ⬝ᵥ (w G * x) + (1 - 4 * η) * (∑ e, EE (… n G (e, true)) ((w G * x) (G (e, true))) ((w G * x) (G (e, false))) + H G x)) ≤ -HH (T ×ˢ T) (cls K G) (Function.uncurry ρ) (1 - 4 * η) ∅ G (w G * x) + (1 - 4 * η) * (∑ i ∈ T ×ˢ T, ∑ i_1, (∑ e ∈ fib (cls K G) univ i, ind (Lt G (G (e, i_1))) * (w G * x) (G (e, i_1))) ^ 2 / ↑(#(fib (cls K G) univ i)) - H G x)
  generalize w G * x = y
  --> y : Vt n → ℝ
  --> ⊢ -(y ⬝ᵥ y + (1 - 4 * η) * (∑ e, EE … (y (G (e, true))) (y (G (e, false))) + H G x)) ≤ -HH (T ×ˢ T) (cls K G) (Function.uncurry ρ) (1 - 4 * η) ∅ G y + (1 - 4 * η) * (∑ i ∈ T ×ˢ T, ∑ i_1, (∑ e ∈ fib (cls K G) univ i, ind (Lt G (G (e, i_1))) * y (G (e, i_1))) ^ 2 / ↑(#(fib (cls K G) univ i)) - H G x)
  suffices -MM (T ×ˢ T) (cls K G) ρ.uncurry univ G y ≤ ∑ τ ∈ T ×ˢ T, ∑ b, (∑ e ∈ fib (cls K G) univ τ, ind (Lt G (G (e, b))) * y (G (e, b))) ^ 2 / #(fib (cls K G) univ τ) by
    --> this : -MM (T ×ˢ T) (cls K G) (Function.uncurry ρ) univ G y ≤ ∑ τ ∈ T ×ˢ T, ∑ b, (∑ e ∈ fib (cls K G) univ τ, ind (Lt G (G (e, b))) * y (G (e, b))) ^ 2 / ↑(#(fib (cls K G) univ τ))
    rw [HH, show MM _ _ _ ∅ G y = 0 by simp [MM, Mn, fib], compl_empty]; dsimp only [cls, bar, Bool.not, Function.uncurry]; /-> ⊢ -(y ⬝ᵥ y + (1 - 4 * η) * (∑ e, EE (ρ (typ K G (e, true)) (typ K G (e, false))) (y (G (e, true))) (y (G (e, false))) + H G x)) ≤ -(y ⬝ᵥ y + (1 - 4 * η) * (∑ e, EE (ρ (typ K G (e, true)) (typ K G (e, false))) (y (G (e, true))) (y (G (e, false))) + 0 - MM (T ×ˢ T) (cls K G) (Function.uncurry ρ) univ G y)) + … -/ linear_combination (1 - 4 * η) * this
  rw [MM, ← sum_neg_distrib]; gcongr with τ
  --> τ : ℕ × ℕ;  a✝ : τ ∈ T ×ˢ T  ⊢ -Mn (Function.uncurry ρ τ) (fib (cls K G) univ τ) G y ≤ …
  by_cases! h : ρ.uncurry τ = 0 ∨ fib (cls K G) univ τ = ∅
  --> h : Function.uncurry ρ τ = 0 ∨ fib (cls K G) univ τ = ∅
  · rw [show Mn _ _ G y = 0 by rcases h with h | h <;> simp [Mn, EE, h], neg_zero]; /-> ⊢ 0 ≤ ∑ b, (∑ e ∈ fib (cls K G) univ τ, ind (Lt G (G (e, b))) * y (G (e, b))) ^ 2 / ↑(#(fib (cls K G) univ τ)) -/ positivity
  --> h : Function.uncurry ρ τ ≠ 0 ∧ (fib (cls K G) univ τ).Nonempty
  obtain ⟨h, p⟩ := h; have ⟨e, q⟩ := p
  --> h : Function.uncurry ρ τ ≠ 0;  p : (fib (cls K G) univ τ).Nonempty;  e : Ed n
  --> q : e ∈ fib (cls K G) univ τ
  grw [Mn, ← EE_ge ((mem_filter.1 q).2 ▸ (k n G (e, true)).1) _ _ 0 0]
  --> ⊢ -(↑(#(fib (cls K G) univ τ)) * (2 * Function.uncurry ρ τ * 0 * 0 - ((𝔼 e ∈ fib (cls K G) univ τ, y (G (e, true)) - 0) ^ 2 + (𝔼 e ∈ fib (cls K G) univ τ, y (G (e, false)) - 0) ^ 2))) ≤ …
  simp +contextual [ind, fun e (q : e ∈ fib (cls K G) univ τ) => L n G e ((mem_filter.1 q).2 ▸ h), expect_eq_sum_div_card, field]

-- Left out here: 844 repetitive declarations (HF, fQ, fEdge, …, sum).
end
noncomputable section
open Finset hiding Icc Ico Ioo Ioc Ici Ioi Iic Iio mem_Icc mem_Ico mem_Ioo mem_Ioc mem_Ioi mem_Ici
open Real Filter MeasureTheory Topology
variable {n K : ℕ} {G : Gr n} {h : He n} {α β : Type}
lemma gap_edge {τ ρ a k l p q v w : ℝ} (t : |τ| < 1) (r : |ρ| < 1) (v0 : 0 < v) (w0 : 0 < w)
    (A : |k - p| ≤ 8 ∧ |p| ≤ 8 ∧ τ ^ 2 * (k - p) + 1e-47 ≤ q ∧ 1 - 1e-52 * k ≤ a * v ^ 2)
    (B : |l - q| ≤ 8 ∧ |q| ≤ 8 ∧ τ ^ 2 * (l - q) + 1e-47 ≤ p ∧ 1 - 1e-52 * l ≤ a * w ^ 2)
    (J : |ρ * (a * v * w) - τ * (1 - 1e-52 * (p + q))| ≤ 1e-100) (x y) : a * EE ρ (v * x) (w * y) ≤ EE τ x y + 1e-52 * (p * x ^ 2 + q * y ^ 2) := by
  have : 0 < 1 - ρ ^ 2 := by simpa
  obtain ⟨X, Y, E⟩ : ∃ X Y, EE ρ (v * x) (w * y) = 2 * ρ * v * w * X * Y - (v * (x - X)) ^ 2 - (w * (y - Y)) ^ 2 :=
    ⟨(x + ρ * w * y / v) / (1 - ρ ^ 2), (y + ρ * v * x / w) / (1 - ρ ^ 2), by unfold EE; /-> ⊢ (ρ ^ 2 * ((v * x) ^ 2 + (w * y) ^ 2) + 2 * ρ * (v * x) * (w * y)) / (1 - ρ ^ 2) = 2 * ρ * v * w * ((x + ρ * w * y / v) / (1 - ρ ^ 2)) * ((y + ρ * v * x / w) / (1 - ρ ^ 2)) - (v * (x - (x + ρ * w * y / v) / (1 - ρ ^ 2))) ^ 2 - (w * (y - (y + ρ * v * x / w) / (1 - ρ ^ 2))) ^ 2 -/ field⟩
  have C {c : ℝ} (h : |c| ≤ 8) (e y) : 2 * c * e * y ≤ 1e-48 * y ^ 2 + 1e48 * 8 ^ 2 * e ^ 2 := by grw [← h, sq_abs]; /-> ⊢ 2 * c * e * y ≤ 1e-48 * y ^ 2 + 1e48 * c ^ 2 * e ^ 2 -/ linarith only [sq_nonneg (y - 1e48 * c * e)]
  have D {c : ℝ} (h : |c| ≤ 8) := C ((abs_mul_le h t.le).trans_eq (mul_one _))
  --> D : ∀ {c : ℝ}, |c| ≤ 8 → ∀ (e y : ℝ), 2 * (c * τ) * e * y ≤ 1e-48 * y ^ 2 + 1e48 * 8 ^ 2 * e ^ 2
  obtain ⟨e, rfl⟩ : ∃ e, X - τ * Y - e = x := ⟨_, sub_sub_cancel ..⟩
  --> ⊢ a * EE ρ (v * (X - τ * Y - e)) (w * y) ≤ EE τ (X - τ * Y - e) y + 1e-52 * (p * (X - τ * Y - e) ^ 2 + q * y ^ 2)
  obtain ⟨f, rfl⟩ : ∃ f, Y - τ * X - f = y := ⟨_, sub_sub_cancel ..⟩
  --> ⊢ a * EE ρ (v * (X - τ * Y - e)) (w * (Y - τ * X - f)) ≤ EE τ (X - τ * Y - e) (Y - τ * X - f) + 1e-52 * (p * (X - τ * Y - e) ^ 2 + q * (Y - τ * X - f) ^ 2)
  have M {c d : ℝ} (h : |c| ≤ d) (a b) : 2 * a * b * c ≤ (a ^ 2 + b ^ 2) * d := le_of_abs_le (abs_mul_le (by simpa using two_mul_le_add_sq |a| |b|) h)
  have S {a b : ℝ} (h : a ≤ b) (x : ℝ) := mul_le_mul_of_nonneg_left h (sq_nonneg x)
  --> S : ∀ {a b : ℝ}, a ≤ b → ∀ (x : ℝ), x ^ 2 * a ≤ x ^ 2 * b
  grw [E, ← EE_ge t _ _ (X - e / 2) (Y - f / 2)]
  --> ⊢ a * (2 * ρ * v * w * X * Y - (v * (X - τ * Y - e - X)) ^ 2 - (w * (Y - τ * X - f - Y)) ^ 2) ≤ 2 * τ * (X - e / 2) * (Y - f / 2) - ((X - τ * Y - e - (X - e / 2)) ^ 2 + (Y - τ * X - f - (Y - f / 2)) ^ 2) + …
  linarith only [M J X Y, M t.le e (-f), S A.2.2.2 (τ * Y + e), S B.2.2.2 (τ * X + f), S A.2.2.1 Y, S B.2.2.1 X, C A.2.1 e X, C B.2.1 f Y, D A.1 e Y, D B.1 f X,
    S (le_of_abs_le A.1) e, S (le_of_abs_le B.1) f, sq_nonneg e, sq_nonneg f, sq_nonneg X, sq_nonneg Y]
lemma Lc.bl {m : Fam α} (H : Lc K m) (F : _ → _ → β) (c) :
    Bl (K + 1) K fun _ G h => if Lt G (G h) then F (m G (bar h)) (inc (m G) (sib G h)) else c := by
  obtain ⟨f, rfl⟩ := H
  --> f : ℕ → α
  --> ⊢ Bl (K + 1) K fun x G h => if Lt G (G h) then F ((fun x G h => f (Numerics.typ K G h)) x G (bar h)) (inc ((fun x G h => f (Numerics.typ K G h)) x G) (sib G h)) else c
  exact ⟨fun x y => ((dcd x).2.map (.map f)).elim c (F (f y)), by ext; simp only [dcd_succ, ← cap_map]; /-> x✝¹ : Gr x✝²;  x✝ : He x✝²  ⊢ (if Lt x✝¹ (x✝¹ x✝) then F (f (Numerics.typ K x✝¹ (bar x✝))) (inc (fun h => f (Numerics.typ K x✝¹ h)) (sib x✝¹ x✝)) else c) = (cap (inc (fun h => f (Numerics.typ K x✝¹ h)) (sib x✝¹ x✝))).elim c (F (f (Numerics.typ K x✝¹ (bar x✝)))) -/ split_ifs <;> simp [cap, *]⟩

variable [HF]
def ρE (G : Gr n) (h : He n) := √(pr G (G (bar h))) * √(pr G (G h)) * cE G h
@[simp] lemma ρE_bar : ρE G (bar h) = ρE G h := by simp [ρE, mul_comm]
lemma ρE_sq : ρE G h ^ 2 = pr G (G (bar h)) * pr G (G h) * cE G h ^ 2 := by simp [ρE, mul_pow, pr0]
lemma ρE_mem (G : Gr n) (h) : 0 ≤ ρE G h ∧ ρE G h ≤ 1 - 1e-23 := by
  have := cE_pos G h
  --> this : 0 < cE G h
  have : ρE G h ≤ 1e22 * cE G h := by grw [ρE, pr1 G (G h), pr1, mul_self_sqrt]; /-> ⊢ 0 ≤ 1e22 -/ norm_num
  exact ⟨by unfold ρE; positivity, by nlinarith [ρE_sq.trans (cE_eq G h).2, sq_nonneg (ρE G h - 1)]⟩
lemma tρ_le {t : ℝ} (k : t ∈ Set.Icc 0 1) (G : Gr n) (h) : |t * ρE G h| ≤ 1 - 1e-23 := by
  grw [abs_mul, abs_of_nonneg k.1, k.2, one_mul, abs_of_nonneg (ρE_mem G h).1, (ρE_mem G h).2]
def Qt (t : ℝ) (G : Gr n) (x : Vt n → ℝ) := x ⬝ᵥ x + ∑ e, EE (t * ρE G (e, true)) (x (G (e, true))) (x (G (e, false)))
def pk (K : ℕ) (G : Gr n) := prc G (ym (K + 1) G)
lemma approx (f : ℝ → ℝ → ℝ) (C : ∀ r ≥ 0, ∀ s ≥ 0, ContinuousAt ↿f (r, s)) {δ} (q : 0 < δ) :
    ∀ᶠ K in atTop, ∀ n (G : Gr n) u v, |f (pk K G u) (pk K G v) - f (pr G u) (pr G v)| ≤ δ := by
  obtain ⟨d, p, H⟩ := Metric.uniformContinuousOn_iff_le.1 (((isCompact_Icc (b := (1e22 : ℝ))).prod (isCompact_Icc (b := (1e22 : ℝ)))).uniformContinuousOn_of_continuous
    fun _ h => (C _ h.1.1 _ h.2.1).continuousWithinAt) δ q
  --> d : ℝ;  p : d > 0
  --> H : ∀ x ∈ Set.Icc 0 1e22 ×ˢ Set.Icc 0 1e22, ∀ y ∈ Set.Icc 0 1e22 ×ˢ Set.Icc 0 1e22, dist x y ≤ d → dist (↿f x) (↿f y) ≤ δ
  refine (((lk_lim.sub_const 1).mul_const 1e22).eventually_le_const (u := d) (by simpa)).mono fun K k n G u v => ?_
  --> K : ℕ;  k : (lk K - 1) * 1e22 ≤ d;  n : ℕ;  G : Gr n;  u v : Vt n
  have (v : Vt n) : |pk K G v - pr G v| ≤ d := by
    refine le_trans (Cl.abs (.symm ?_) (lk_ge K) (pr0 ..) (pr1 ..)) k; unfold pk pr prc; split_ifs with h
    --> h : Lt G v  ⊢ Cl (lk K) (price (Ys (yI G) (str G v))) (price (Ys (ym (K + 1) G) (str G v)))
    exacts [((yI_adm G).cy h).price_cl (ym_adm.cy h) (lk_ge K) (Ys_cl (lk_ge K) (yI_cl le_rfl) _), by simp [Cl]]
  exact H (pk K G u, pk K G v) ⟨ym_adm.prc .., ym_adm.prc ..⟩ (pr G u, pr G v) ⟨(yI_adm G).prc .., (yI_adm G).prc ..⟩ (max_le (this u) (this v))
lemma pk_bl (K) : Bl (K + 2) (K + 2) fun _ G h => pk K G (G h) := .mono (by simpa only [inc_sib, YS_inc] using! (XS.σ.lc (K + 1)).bl (fun a S => price (YS (a ::ₘ S))) 0) le_rfl (K + 1).le_succ

theorem gap : ∃ H, Low H ∧ ∀ t ∈ Set.Icc 0 1, Ng fun _ G x => 1e-98 * x ⬝ᵥ x - Qt t G x - (1 - 4 * 1e-101) * H G x := by
  let J (r s : ℝ) := √r * √s * cc r s * (1 - 1e-52 * (s * yy s r + 1e-47 + (r * yy r s + 1e-47)))
  let κ (r : ℝ) := (max r (1 / 7))⁻¹
  have q : (0 : ℝ) < 1e-100 := by norm_num
  obtain ⟨K, A, B⟩ := ((approx J (by intros; unfold J yy gg cc eS; fun_prop (disch := positivity)) q).and
    (approx (fun r _ => κ r) (by intros; unfold κ; fun_prop (disch := positivity)) q)).exists
  --> K : ℕ
  --> A : ∀ (n : ℕ) (G : Gr n) (u v : Vt n), |J (pk K G u) (pk K G v) - J (pr G u) (pr G v)| ≤ 1e-100
  --> B : ∀ (n : ℕ) (G : Gr n) (u v : Vt n), |κ (pk K G u) - κ (pr G u)| ≤ 1e-100
  have κ1 {n} (G : Gr n) (v) : 1e-22 ≤ κ (pr G v) ∧ κ (pr G v) ≤ 7 := by
    unfold κ; /-> ⊢ 1e-22 ≤ (max (pr G v) (1 / 7))⁻¹ ∧ (max (pr G v) (1 / 7))⁻¹ ≤ 7 -/ exact ⟨by grw [pr1]; norm_num, by grw [← le_max_right]; /-> ⊢ (1 / 7)⁻¹ ≤ 7 -/ simp⟩
  let w ⦃n⦄ (G : Gr n) v := √(1 - 1e-52 * κ (pk K G v) + 1e-99)
  have W {n} (G : Gr n) (v) : (1 - 1e-30 ≤ w G v ∧ w G v ≤ 1) ∧ 1 - 1e-52 * κ (pr G v) ≤ (1 - 4 * 1e-101) * w G v ^ 2 ∧ w G v ^ 2 ≤ 1 - 1e-52 * κ (pr G v) + 2e-99 := by
    obtain ⟨_, _⟩ := abs_le.1 (B n G v v); obtain ⟨_, _⟩ := κ1 G v
    --> left✝¹ : -1e-100 ≤ κ (pk K G v) - κ (pr G v);  right✝¹ : κ (pk K G v) - κ (pr G v) ≤ 1e-100
    --> left✝ : 1e-22 ≤ κ (pr G v);  right✝ : κ (pr G v) ≤ 7
    refine ⟨⟨le_sqrt_of_sq_le ?_, sqrt_le_one.2 ?_⟩, ?_, ?_⟩ <;> (try rw [sq_sqrt]) <;> linarith
  have w0 {n} (G : Gr n) (v) : 0 < w G v := by linarith [W G v]
  have L := pk_bl K
  --> L : Bl (K + 2) (K + 2) fun x G h => pk K G (G h)
  obtain ⟨H, a, b⟩ := flow_low (w := w) (η := 1e-101) (L.map L fun r _ => √(1 - 1e-52 * κ r + 1e-99)) (fun _ G v => ⟨(w0 G v).le, (W G v).1.2⟩) (by norm_num) (by norm_num)
  --> H : FF;  a : Low H
  --> b : ∀ (ρ : Fam ℝ), Bl (K + 2) (K + 2) ρ → (∀ (n : ℕ) (G : Gr n) (h : He n), |ρ G h| < 1 ∧ (ρ G h ≠ 0 → Lt G (G h) ∧ Lt G (G (bar h)))) → Ng fun x G x_1 => -((w G * x_1) ⬝ᵥ (w G * x_1) + (1 - 4 * 1e-101) * (∑ e, EE (ρ G (e, true)) ((w G * x_1) (G (e, true))) ((w G * x_1) (G (e, false))) + H G x_1))
  refine ⟨H, a, fun t T => ?_⟩
  --> t : ℝ;  T : t ∈ Set.Icc 0 1
  let ρ : Fam ℝ := fun _ G h => t * J (pk K G (G (bar h))) (pk K G (G h)) / ((1 - 4 * 1e-101) * w G (G h) * w G (G (bar h)))
  let P {n} (G : Gr n) h := pr G (G h) * yE G (bar h) + 1e-47
  have p0 {n} (G : Gr n) (h) : 1e-47 ≤ P G h := by simp [P, mul_nonneg, pr0, yE_mem]
  have S {n v} {G : Gr n} (k : Lt G v) : κ (pr G v) = (pr G v)⁻¹ ∧ ∑ h ∈ str G v, P G h + 1e-45 ≤ κ (pr G v) := by
    simp only [κ, max_eq_left k.ge, true_and]; rw [sum_congr rfl fun h e => show P G h = pr G v * yE G (bar h) + 1e-47 by rw [← mem_str.1 e]]; simp [sum_add_distrib, ← mul_sum]
    --> ⊢ pr G v * ∑ i ∈ str G v, yE G (bar i) + ↑(#(str G v)) * 1e-47 + 1e-45 ≤ (pr G v)⁻¹
    grw [k.le, inv_eq_of_mul_eq_one_right ((mul_assoc ..).symm.trans (sq (pr G v) ▸ k.sum)), eps]; push_cast; /-> ⊢ pr G v * ∑ i ∈ str G v, yE G (bar i) + 37 * 1e-47 + 1e-45 ≤ pr G v * (1e-44 + ∑ i ∈ str G v, yE G (bar i)) -/ linarith [k.ge]
  have p1 {n h} {G : Gr n} (k : Lt G (G h)) : P G h ≤ κ (pr G (G h)) := by
    grw [← (S k).2, ← single_le_sum (a := h) (fun h _ => by linarith [p0 G h]) (by simp)]; /-> ⊢ P G h ≤ P G h + 1e-45 -/ norm_num
  have Z {n} (G : Gr n) (h) : ρ G h = 0 ∧ ρE G h = 0 ∨ Lt G (G h) ∧ Lt G (G (bar h)) := by
    rw [or_iff_not_imp_right, not_and_or]; /-> ⊢ ¬Lt G (G h) ∨ ¬Lt G (G (bar h)) → ρ G h = 0 ∧ ρE G h = 0 -/ rintro (k | k) <;> simp [ρ, J, ρE, pk, pr, prc, k]
  have R {n h} {G : Gr n} (k : Lt G (G h) ∧ Lt G (G (bar h))) : |ρ G h| < 1 ∧
      |ρ G h * ((1 - 4 * 1e-101) * w G (G h) * w G (G (bar h))) - t * ρE G h * (1 - 1e-52 * (P G h + P G (bar h)))| ≤ 1e-100 := by
    have p : 1 - 1e-25 ≤ (1 - 4 * 1e-101) * w G (G h) * w G (G (bar h)) := by nlinarith only [(W G (G h)).1.1, (W G (G (bar h))).1.1]
    have a := abs_mul_le ((abs_of_nonneg T.1).trans_le T.2) (A n G (G (bar h)) (G h))
    --> a : |t * (J (pk K G (G (bar h))) (pk K G (G h)) - J (pr G (G (bar h))) (pr G (G h)))| ≤ 1 * 1e-100
    rw [show J (pr ..) (pr ..) = ρE G h * (1 - 1e-52 * (P G h + P G (bar h))) by simp only [P, yE, bar_bar]; rfl] at a
    --> a : |t * (J (pk K G (G (bar h))) (pk K G (G h)) - ρE G h * (1 - 1e-52 * (P G h + P G (bar h))))| ≤ 1 * 1e-100
    have b := abs_mul_le (tρ_le T G h) (show |1 - 1e-52 * (P G h + P G (bar h))| ≤ 1 by
      rw [abs_le]; /-> ⊢ -1 ≤ 1 - 1e-52 * (P G h + P G (bar h)) ∧ 1 - 1e-52 * (P G h + P G (bar h)) ≤ 1 -/ constructor <;> linarith only [p0 G h, p0 G (bar h), p1 k.1, p1 k.2, κ1 G (G h), κ1 G (G (bar h))])
    --> b : |t * ρE G h * (1 - 1e-52 * (P G h + P G (bar h)))| ≤ (1 - 1e-23) * 1
    unfold ρ; generalize _ * w G (G (bar h)) = d at p
    --> d : ℝ;  p : 1 - 1e-25 ≤ d
    --> ⊢ |t * J (pk K G (G (bar h))) (pk K G (G h)) / d| < 1 ∧ |t * J (pk K G (G (bar h))) (pk K G (G h)) / d * d - …| ≤ 1e-100
    have q : 0 < d := by linarith only [p]
    rw [abs_div, abs_of_pos q, div_lt_one q, div_mul_cancel₀ _ q.ne', abs_lt]; rw [abs_le] at a b ⊢; /-> a : -(1 * 1e-100) ≤ … ∧ t * (J (pk K G (G (bar h))) (pk K G (G h)) - ρE G h * (1 - 1e-52 * (P G h + P G (bar h)))) ≤ 1 * 1e-100;  b : -((1 - 1e-23) * 1) ≤ … ∧ t * ρE G h * (1 - 1e-52 * (P G h + P G (bar h))) ≤ (1 - 1e-23) * 1  ⊢ (-d < … ∧ … < d) ∧ -1e-100 ≤ t * J (pk K G (G (bar h))) (pk K G (G h)) - … ∧ t * J (pk K G (G (bar h))) (pk K G (G h)) - t * ρE G h * (1 - 1e-52 * (P G h + P G (bar h))) ≤ 1e-100 -/ and_intros <;> linarith only [a, b, p]
  refine (b ρ (L.map L.rev fun s r => t * J r s / ((1 - 4 * 1e-101) * √(1 - 1e-52 * κ s + 1e-99) * √(1 - 1e-52 * κ r + 1e-99)))
    fun n G h => (Z G h).elim (fun k => by simp [k]) fun k => ⟨(R k).1, fun _ => k⟩).mono fun n G x => ?_
  --> n : ℕ;  G : Gr n;  x : Vt n → ℝ
  --> ⊢ 1e-98 * x ⬝ᵥ x - Qt t G x - (1 - 4 * 1e-101) * H G x ≤ -((w G * x) ⬝ᵥ (w G * x) + (1 - 4 * 1e-101) * (∑ e, EE (ρ G (e, true)) ((w G * x) (G (e, true))) ((w G * x) (G (e, false))) + H G x))
  have V : ∑ h, 1e-52 * (ind (Lt G (G h)) * P G h * x (G h) ^ 2) + (w G * x) ⬝ᵥ (w G * x) ≤ (1 - 1e-98) * x ⬝ᵥ x := by
    rw [← sum_str G fun v h => 1e-52 * (ind (Lt G v) * P G h * x v ^ 2), dotProduct, dotProduct, mul_sum, ← sum_add_distrib]; gcongr with v
    --> v : Vt n;  a✝ : v ∈ univ
    --> ⊢ ∑ h ∈ str G v, 1e-52 * (ind (Lt G v) * P G h * x v ^ 2) + (w G * x) v * (w G * x) v ≤ (1 - 1e-98) * (x v * x v)
    simp only [← mul_sum, ← sum_mul, ind, Pi.mul_apply]; split_ifs with k
    --> k : Lt G v
    --> ⊢ 1e-52 * ((1 * ∑ i ∈ str G v, P G i) * x v ^ 2) + w G v * x v * (w G v * x v) ≤ (1 - 1e-98) * (x v * x v)
    · nlinarith only [(S k).2, (W G v).2.2, sq_nonneg (x v)]
    --> k : ¬Lt G v
    --> ⊢ 1e-52 * ((0 * ∑ i ∈ str G v, P G i) * x v ^ 2) + w G v * x v * (w G v * x v) ≤ (1 - 1e-98) * (x v * x v)
    · nlinarith only [(κ1 G v).1, (W G v).2.2, sq_nonneg (x v)]
  suffices ∀ h, (1 - 4 * 1e-101) * EE (ρ G h) ((w G * x) (G h)) ((w G * x) (G (bar h))) ≤ EE (t * ρE G h) (x (G h)) (x (G (bar h))) +
      1e-52 * (ind (Lt G (G h)) * P G h * x (G h) ^ 2 + ind (Lt G (G (bar h))) * P G (bar h) * x (G (bar h)) ^ 2) by
    --> this : ∀ (h : He n), (1 - 4 * 1e-101) * EE (ρ G h) ((w G * x) (G h)) ((w G * x) (G (bar h))) ≤ EE (t * ρE G h) (x (G h)) (x (G (bar h))) + 1e-52 * (ind (Lt G (G h)) * P G h * x (G h) ^ 2 + ind (Lt G (G (bar h))) * P G (bar h) * x (G (bar h)) ^ 2)
    have := sum_le_sum (s := univ) fun e _ => this (e, true)
    --> this : ∑ i, (1 - 4 * 1e-101) * EE (ρ G (i, true)) ((w G * x) (G (i, true))) ((w G * x) (G (bar (i, true)))) ≤ ∑ i, (EE (t * ρE G (i, true)) (x (G (i, true))) (x (G (bar (i, true)))) + 1e-52 * (ind (Lt G (G (i, true))) * P G (i, true) * x (G (i, true)) ^ 2 + ind (Lt G (G (bar (i, true)))) * P G (bar (i, true)) * x (G (bar (i, true))) ^ 2))
    simp only [Fintype.sum_prod_type, Fintype.sum_bool, sum_add_distrib, ← mul_sum, bar, Bool.not] at V this; rw [Qt]; linarith only [V, this]
  intro h; rcases Z G h with k | k
  --> h : He n;  k : ρ G h = 0 ∧ ρE G h = 0
  · have (h : He n) : 0 ≤ ind (Lt G (G h)) * P G h * x (G h) ^ 2 := by unfold ind; grw [← p0]; /-> ⊢ 0 ≤ (if Lt G (G h) then 1 else 0) * 1e-47 * x (G h) ^ 2 -/ positivity
    simp [k, EE]; /-> ⊢ 0 ≤ 1e-52 * (ind (#(str G (G h)) < 37) * P G h * x (G h) ^ 2 + ind (#(str G (G (bar h))) < 37) * P G (bar h) * x (G (bar h)) ^ 2) -/ linarith only [this h, this (bar h)]
  --> h : He n;  k : Lt G (G h) ∧ Lt G (G (bar h))
  simp only [ind, k, if_true, one_mul]
  --> ⊢ … ≤ … + 1e-52 * (P G h * x (G h) ^ 2 + P G (bar h) * x (G (bar h)) ^ 2)
  have E {h} (k : Lt G (G h)) : |κ (pr G (G h)) - P G h| ≤ 8 ∧ |P G h| ≤ 8 ∧ (t * ρE G h) ^ 2 * (κ (pr G (G h)) - P G h) + 1e-47 ≤ P G (bar h) ∧ type_of% (W G (G h)).2.1 := by
    refine ⟨abs_le.2 ⟨?_, ?_⟩, abs_le.2 ⟨?_, ?_⟩, ?_, (W G (G h)).2.1⟩; /-> ⊢ -8 ≤ κ (pr G (G h)) - P G h -/ any_goals linarith only [p0 G h, p1 k, κ1 G (G h)]
    --> ⊢ (t * ρE G h) ^ 2 * (κ (pr G (G h)) - P G h) + 1e-47 ≤ P G (bar h)
    have := T.1; have := sub_nonneg.2 (p1 k); have := k.spec.1
    --> this✝¹ : 0 ≤ t;  this✝ : 0 ≤ κ (pr G (G h)) - P G h;  this : 0 < pr G (G h)
    grw [mul_pow, T.2, (S k).1, ← show pr G (G h) * yE G (bar h) ≤ P G h by norm_num [P], ρE_sq]; /-> ⊢ 1 ^ 2 * (pr G (G (bar h)) * pr G (G h) * cE G h ^ 2) * ((pr G (G h))⁻¹ - pr G (G h) * yE G (bar h)) + 1e-47 ≤ P G (bar h) -/ simp [P, yE_eq G h, field]
  exact gap_edge (by linarith only [tρ_le T G h]) (R k).1 (w0 ..) (w0 ..) (E k.1) (by simpa only [bar_bar, ρE_bar] using E k.2) (R k).2 _ _

end
end Numerics
end

section -- A.Path

namespace Numerics
noncomputable section
open Finset hiding Icc Ico Ioo Ioc Ici Ioi Iic Iio mem_Icc mem_Ico mem_Ioo mem_Ioc mem_Ioi mem_Ici
set_option autoImplicit false
set_option maxHeartbeats 400000
open Real Filter MeasureTheory Topology
open scoped BigOperators
variable {n K J R : ℕ} {G : Gr n} {h : He n} {α β γ : Type} {c l m r s : ℝ} {Y f : ℝ → ℝ}
open Classical in
def mck (F : α → Multiset α → ℝ) (S : Multiset α) := (S.map fun x => F x (S.erase x)).sum
lemma mck_cons (F) (a : α) (S) : mck F (a ::ₘ S) = F a S + mck (fun x T => F x (a ::ₘ T)) S := by
  simp +contextual [mck, Multiset.erase_cons_tail_of_mem]
lemma mck_inc (F) (m : He n → α) (s) : mck F (inc m s) = ∑ k ∈ s, F (m (bar k)) (inc m (s.erase k)) :=
  (congrArg _ (Multiset.map_map ..)).trans (sum_congr rfl fun k p => by simp [← inc_erase p])
lemma mecke (μ : Law α) (D F) : μ.po (D + 1) (mck F) = 4 * μ fun x => μ.po D (F x) := by
  have e (N) : μ.iid (N + 1) (mck F) = (N + 1) * μ fun x => μ.iid N (F x) := by
    induction N generalizing F with
    --> ⊢ ↑(μ.iid (0 + 1)) (mck F) = (↑0 + 1) * ↑μ fun x => ↑(μ.iid 0) (F x)
    | zero => simp [Law.iid_succ, mck]
    --> i : ∀ (F : α → Multiset α → ℝ), ↑(μ.iid (N + 1)) (mck F) = (↑N + 1) * ↑μ fun x => ↑(μ.iid N) (F x)
    --> ⊢ ↑(μ.iid (N + 1 + 1)) (mck F) = (↑(N + 1) + 1) * ↑μ fun x => ↑(μ.iid (N + 1)) (F x)
    | succ N i => rw [Law.iid_succ]; simp only [mck_cons, Law.add, i, Law.mul]; rw [μ.comm μ]; simp [Law.iid_succ]; /-> ⊢ ((↑μ fun a => ↑μ fun a_1 => ↑(μ.iid N) fun S => F a (a_1 ::ₘ S)) + (↑N + 1) * ↑μ fun a => ↑μ fun a_1 => ↑(μ.iid N) fun S => F a (a_1 ::ₘ S)) = (↑N + 1 + 1) * ↑μ fun a => ↑μ fun a_1 => ↑(μ.iid N) fun S => F a (a_1 ::ₘ S) -/ ring
  simp only [Law.po_eq, sum_range_succ', e, ← mul_assoc, Po_succ, Law.sum, Law.mul, mul_sum]; /-> ⊢ (∑ i ∈ range D, 4 * Po i * ↑μ fun x => ↑(μ.iid i) (F x)) + Po 0 * ↑(μ.iid 0) (mck F) = ∑ i ∈ range D, 4 * Po i * ↑μ fun a => ↑(μ.iid i) (F a) -/ simp [mck]
lemma Conv.pair {a : Fam α} {b : Fam β} {m : Fam γ} {μ ν κ} (A : Conv a μ) (B : Conv b ν) (M : Conv m κ) (i : Lc K a) (j : Lc J b) (k : Lc R m) (F : _ → _ → _ → ℝ) :
    Tendsto (fun ω => 𝔼 h, ∑ k ∈ ls ω.2 h, F (a ω.2 (bar h)) (b ω.2 (bar k)) (inc (m ω.2) ((ls ω.2 h).erase k))) 𝓦
      (𝓝 (4 * μ fun x => ν fun y => κ.po 35 (F x y))) := by
  obtain ⟨L, p, q, r⟩ := directed_of₃ (· ≤ ·) K J R
  --> L : ℕ;  p : K ≤ L;  q : J ≤ L;  r : R ≤ L
  obtain ⟨a, rfl⟩ := i.mono p; obtain ⟨b, rfl⟩ := j.mono q; obtain ⟨m, rfl⟩ := k.mono r; obtain ⟨τ, T⟩ := (Lc.typ (le_refl L)).conv
  --> a : ℕ → α;  A : Conv (fun x G h => a (typ L G h)) μ;  i : Lc K fun x G h => a (typ L G h);  b : ℕ → β
  --> B : Conv (fun x G h => b (typ L G h)) ν;  j : Lc J fun x G h => b (typ L G h);  m : ℕ → γ
  --> M : Conv (fun x G h => m (typ L G h)) κ;  k : Lc R fun x G h => m (typ L G h);  τ : Law ℕ
  --> T : Conv (typ L) τ
  --> ⊢ Tendsto (fun ω => 𝔼 h, ∑ k ∈ ls ω.snd h, F ((fun x G h => a (typ L G h)) ω.fst ω.snd (bar h)) ((fun x G h => b (typ L G h)) ω.fst ω.snd (bar k)) (inc ((fun x G h => m (typ L G h)) ω.fst ω.snd) ((ls ω.snd h).erase k))) 𝓦 …
  have e {α μ} {f : ℕ → α} (H : Conv (fun _ G h => f (typ L G h)) μ) (F) : μ F = τ fun x => F (f x) := tendsto_nhds_unique (H F) (T (F ∘ f))
  have (N : ℕ) (F) : κ.iid N F = τ.iid N fun S => F (S.map m) := by
    induction N generalizing F with
    --> ⊢ ↑(κ.iid 0) F = ↑(τ.iid 0) fun S => F (Multiset.map m S)
    | zero => rfl
    --> i : ∀ (F : Multiset γ → ℝ), ↑(κ.iid N) F = ↑(τ.iid N) fun S => F (Multiset.map m S)
    --> ⊢ ↑(κ.iid (N + 1)) F = ↑(τ.iid (N + 1)) fun S => F (Multiset.map m S)
    | succ N i => simp [Law.iid_succ, e M, i]
  convert T.edge (.typ le_rfl) fun x => mck fun y S => F (a x) (b y) (S.map m) using 2 with ω
  --> ω : Sigma Gr
  --> ⊢ … = 𝔼 h, if Lt ω.snd (ω.snd h) then mck (fun y S => F (a (typ L ω.snd (bar h))) (b y) (Multiset.map m S)) (inc (typ L ω.snd) (sib ω.snd h)) else 0
  · congr; ext h; rw [mck_inc, ls]; /-> h : He ω.fst  ⊢ ∑ k ∈ if Lt ω.snd (ω.snd h) then sib ω.snd h else ∅, F … … (inc … ((if Lt ω.snd (ω.snd h) then sib ω.snd h else ∅).erase k)) = if Lt ω.snd (ω.snd h) then ∑ k ∈ sib ω.snd h, F (a (typ L ω.snd (bar h))) (b (typ L ω.snd (bar k))) (Multiset.map m (inc (typ L ω.snd) ((sib ω.snd h).erase k))) else 0 -/ split_ifs <;> simp [inc, -erase_val]
  --> ⊢ … = ↑τ fun x => ↑(τ.po 36) (mck fun y S => F (a x) (b y) (Multiset.map m S))
  · simp only [mecke, Law.mul, e A, e B]; /-> ⊢ (4 * ↑τ fun x => ↑τ fun x_1 => ↑(κ.po 35) (F (a x) (b x_1))) = 4 * ↑τ fun a_1 => ↑τ fun x => ↑(τ.po 35) fun S => F (a a_1) (b x) (Multiset.map m S) -/ simp only [Law.po_eq, this]
lemma Bl.back {m : Fam α} (H : Bl J (R + 1) m) (p : R ≤ J) : ∃ F : _ → _ → _ → α, ∀ n (G : Gr n) h, ∀ k ∈ ls G h,
    m G (bar k) = F (typ R G (bar h)) (typ J G (bar k)) (inc (typ J G) ((ls G h).erase k)) := by
  obtain ⟨F, rfl⟩ := H; obtain ⟨f, e⟩ := Lc.typ p
  --> F : ℕ → ℕ → α;  f : ℕ → ℕ;  e : typ R = fun x G h => f (typ J G h)
  --> ⊢ ∃ F_1, ∀ (n : ℕ) (G : Gr n) (h k : He n), k ∈ ls G h → (fun x G h => F (typ J G h) (typ (R + 1) G (bar h))) n G (bar k) = F_1 (typ R G (bar h)) (typ J G (bar k)) (inc (typ J G) ((ls G h).erase k))
  refine ⟨fun x y S => F y (Encodable.encode (!(dcd y).1, cap (x ::ₘ S.map f))), fun n G h k p => congrArg (F _) ?_⟩
  --> n : ℕ;  G : Gr n;  h k : He n;  p : k ∈ ls G h
  --> ⊢ typ (R + 1) G (bar (bar k)) = Encodable.encode (!(dcd (typ J G (bar k))).1, cap (typ R G (bar h) ::ₘ Multiset.map f (inc (typ J G) ((ls G h).erase k))))
  rw [bar_bar, typ, ← inc_erase (h := h) (by grind [sib]), dcd_side, show (ls G h).erase k = (sib G k).erase h by clear * - p; ext; grind [sib], e]
  --> ⊢ Encodable.encode (k.2, cap ((fun x G h => f (typ J G h)) n G (bar h) ::ₘ inc ((fun x G h => f (typ J G h)) n G) ((sib G k).erase h))) = Encodable.encode (!(bar k).2, cap ((fun x G h => f (typ J G h)) n G (bar h) ::ₘ Multiset.map f (inc (typ J G) ((sib G k).erase h))))
  simp only [inc, Multiset.map_map, bar, Bool.not_not]; /-> ⊢ Encodable.encode (k.2, cap (f (typ J G (h.1, !h.2)) ::ₘ Multiset.map (fun h => f (typ J G (h.1, !h.2))) ((sib G k).erase h).val)) = Encodable.encode (k.2, cap (f (typ J G (h.1, !h.2)) ::ₘ Multiset.map (f ∘ fun h => typ J G (h.1, !h.2)) ((sib G k).erase h).val)) -/ rfl
lemma Bl.ls (F : _ → _ → α) : Bl (J + 1) R fun _ G h => F (typ R G (bar h)) (inc (typ J G) (ls G h)) :=
  ⟨fun x y => F y ((dcd x).2.getD 0), by ext; simp [cap, Numerics.ls]; /-> x✝¹ : Gr x✝²;  x✝ : He x✝²  ⊢ F (typ R x✝¹ (bar x✝)) (inc (typ J x✝¹) (if #(str x✝¹ (x✝¹ x✝)) < 37 then sib x✝¹ x✝ else ∅)) = F (typ R x✝¹ (bar x✝)) ((if #(str x✝¹ (x✝¹ x✝)) < 37 then some (inc (typ J x✝¹) (sib x✝¹ x✝)) else none).getD 0) -/ split_ifs <;> rfl⟩
lemma Bl.law {m : Fam (Law α)} (H : ∀ F, Bl J R fun _ G h => m G h F) : Bl J R m := by
  choose f e using H; simp only [funext_iff] at e; classical
  --> f : (α → ℝ) → ℕ → ℕ → ℝ
  --> e : ∀ (F : α → ℝ) (x : ℕ) (x_1 : Gr x) (x_2 : He x), ↑(m x_1 x_2) F = f F (typ J x_1 x_2) (typ R x_1 (bar x_2))
  exact ⟨fun x y => if h : IsLaw (f · x y) then ⟨_, h⟩ else ⟨_, .zero⟩, by simp [← e, Law.is]⟩
lemma Bl.tst {ψ} (H : Bl R R ψ) : Bl (R + 1) R fun _ G h => tst G (ψ G) (G h) := by
  obtain ⟨F, e⟩ := (H.rev.mono le_rfl R.le_succ).back le_rfl
  --> F : ℕ → ℕ → Multiset ℕ → ℝ
  --> e : ∀ (n : ℕ) (G : Gr n) (h k : He n), k ∈ Numerics.ls G h → ψ G (bar (bar k)) = F (typ R G (bar h)) (typ R G (bar k)) (inc (typ R G) ((Numerics.ls G h).erase k))
  convert ((Bl.ls (J := R) fun x => mck (|F x · ·|)).map (H.mono R.le_succ le_rfl) (· + |·|)).map ((Lc.typ le_rfl).bl 1 (0 : ℝ)) (· * ·) with n G h
  --> n : ℕ;  G : Gr n;  h : He n
  --> ⊢ Numerics.tst G (ψ G) (G h) = (mck (fun x1 x2 => |F (typ R G (bar h)) x1 x2|) (inc (typ R G) (Numerics.ls G h)) + |ψ G h|) * if Lt G (G h) then 1 (typ R G (bar h)) (inc (typ R G) (sib G h)) else 0
  unfold Numerics.tst; split_ifs with k <;> simp +contextual [mck_inc, ← e]; /-> k : Lt G (G h)  ⊢ ∑ h ∈ str G (G h), |ψ G h| = ∑ h ∈ Numerics.ls G h, |ψ G h| + |ψ G h| -/ simp [Numerics.ls, k, sib]
lemma IsLaw.sum {E : β → (α → ℝ) → ℝ} (s : Finset β) (h : ∀ i, IsLaw (E i)) : IsLaw fun f => ∑ i ∈ s, E i f := by
  induction s using Finset.cons_induction <;> simp [zero, add, *]

lemma Ex_pos (f r) : 0 < Ex f r := exp_pos _
lemma Cl.Ex (H : Cl l r s) (C : CC f fun _ => 0.5) (_ : 1 ≤ l) (q : 0 < s) : Cl l (Ex f r) (Ex f s) := by
  wlog k : s ≤ r
  --> this : ∀ {l r s : ℝ} {f : ℝ → ℝ}, Cl l r s → (CC f fun x => 0.5) → 1 ≤ l → 0 < s → s ≤ r → Cl l (Numerics.Ex f r) (Numerics.Ex f s)
  --> k : ¬s ≤ r
  · exact (this H.symm C ‹_› (by nlinarith [H.2]) (by linarith)).symm
  --> k : s ≤ r
  have a : Numerics.Ex f r ≤ Numerics.Ex f s := by simp [Numerics.Ex, C.anti q k]
  have b : s * Numerics.Ex f s ≤ r * Numerics.Ex f r := mono_deriv (fun r p => (hasDerivAt_id' r).mul ((C r p).1.sub_const _).exp)
    (fun r p => by obtain ⟨-, _, _, -⟩ := C r p; field_simp; simp [exp_pos]; linarith) q k
  have := Ex_pos f r; /-> this : 0 < Numerics.Ex f r -/ constructor <;> nlinarith [H.1]
variable [HF]
def TG (G : Gr n) : Module.End ℝ (He n → ℝ) where
  toFun x h := ρE G h * ∑ k ∈ ls G h, x (bar k)
  map_add' _ _ := by ext; /-> ⊢ ρE G x✝ * ∑ k ∈ ls G x✝, (x✝² + x✝¹) (bar k) = ((fun h => ρE G h * ∑ k ∈ ls G h, x✝² (bar k)) + fun h => ρE G h * ∑ k ∈ ls G h, x✝¹ (bar k)) x✝ -/ simp [sum_add_distrib, mul_add]
  map_smul' _ _ := by ext; /-> ⊢ ρE G x✝ * ∑ k ∈ ls G x✝, (x✝² • x✝¹) (bar k) = ((RingHom.id ℝ) x✝² • fun h => ρE G h * ∑ k ∈ ls G h, x✝¹ (bar k)) x✝ -/ simp [← mul_sum, mul_left_comm]
lemma TG_eq (x) : TG G x h = ρE G h * ∑ k ∈ ls G h, x (bar k) := rfl
lemma ρE_abs : |ρE G h| ≤ 1 := by grind only [ρE_mem G h, abs_le]
omit [HF] in
lemma ls_bd (x : He n → ℝ) : |∑ k ∈ ls G h, x (bar k)| ≤ 36 * ‖x‖ := by grw [abs_sum_le fun _ _ => norm_le_pi_norm x _, sum_const, ls_card]; /-> ⊢ 36 • ‖x‖ ≤ 36 * ‖x‖ -/ simp
lemma TG_bd (j x) : ‖(TG G ^ j) x‖ ≤ 36 ^ j * ‖x‖ := by
  induction j with
  --> ⊢ ‖(TG G ^ 0) x‖ ≤ 36 ^ 0 * ‖x‖
  | zero => simp
  --> i : ‖(TG G ^ j) x‖ ≤ 36 ^ j * ‖x‖  ⊢ ‖(TG G ^ (j + 1)) x‖ ≤ 36 ^ (j + 1) * ‖x‖
  | succ j i => grw [pow_succ', pow_succ', mul_assoc, ← i, pi_norm_le_iff_of_nonneg (by positivity)]; /-> ⊢ ∀ (i : He n), ‖(TG G * TG G ^ j) x i‖ ≤ 36 * ‖(TG G ^ j) x‖ -/ exact fun h => (abs_mul_le ρE_abs (ls_bd _)).trans (by simp)
def tsr (G : Gr n) (ψ : Fam ℝ) (v : Vt n) := √(pr G v) * tst G (ψ G) v
def src (G : Gr n) (x : Vt n → ℝ) (h : He n) := ρE G h * x (G h)
lemma src_bd (x) : ‖src G x‖ ≤ ‖x‖ := (pi_norm_le_iff_of_nonempty _).2 fun _ => (abs_mul_le ρE_abs (norm_le_pi_norm x _)).trans (by simp)
lemma pr2 {v} : |√(pr G v)| ≤ 1e11 := by grw [abs_of_nonneg (by simp), pr1]; /-> ⊢ √1e22 ≤ 1e11 -/ norm_num
lemma Bl.tsr {ψ} (H : Bl R R ψ) : ∃ c, ∀ n (G : Gr n), (∀ v, |Numerics.tst G (ψ G) v| ≤ c) ∧ ‖tsr G ψ‖ ≤ 1e11 * c := (H.tst.bd id).imp fun c k n G => by
  --> ⊢ (∀ (v : Vt n), |Numerics.tst G (ψ G) v| ≤ c) ∧ ‖Numerics.tsr G ψ‖ ≤ 1e11 * c
  suffices _ from ⟨this, (pi_norm_le_iff_of_nonempty _).2 fun v => abs_mul_le pr2 (this v)⟩
  --> ⊢ ∀ (v : Vt n), |Numerics.tst G (ψ G) v| ≤ c
  intro v; rcases (str G v).eq_empty_or_nonempty with e | ⟨h, e⟩
  --> v : Vt n;  e : str G v = ∅
  exacts [by simpa [Numerics.tst, e] using (abs_nonneg _).trans (k n G (0, true)), mem_str.1 e ▸ k n G h]
lemma Bl.dense {ψ} (H : Bl R R ψ) (p : 0 < c) : ∃ K φ, Bl K K φ ∧ ∀ n (G : Gr n) v, |Numerics.tsr G φ v - Numerics.tst G (ψ G) v| ≤ c := by
  obtain ⟨m, M⟩ := H.tsr; obtain ⟨d, q, e⟩ := exists_pos_mul_lt p (1e11 * m)
  --> m : ℝ
  --> M : ∀ (n : ℕ) (G : Gr n), (∀ (v : Vt n), |Numerics.tst G (ψ G) v| ≤ m) ∧ ‖Numerics.tsr G ψ‖ ≤ 1e11 * m
  --> d : ℝ;  q : 0 < d;  e : 1e11 * m * d < c
  obtain ⟨K, A⟩ := (approx (fun r _ => |(√(max r (1 / 7)))⁻¹|) (by intros; fun_prop (disch := positivity)) q).exists
  --> K : ℕ
  --> A : ∀ (n : ℕ) (G : Gr n) (u v : Vt n), ||(√(max (pk K G u) (1 / 7)))⁻¹| - |(√(max (pr G u) (1 / 7)))⁻¹|| ≤ d
  refine ⟨K + R + 2, _, (H.mono (by omega) (by omega)).map ((pk_bl K).mono (by omega) (by omega)) fun x r => x * (√(max r (1 / 7)))⁻¹, fun n G v => ?_⟩
  --> n : ℕ;  G : Gr n;  v : Vt n
  --> ⊢ |Numerics.tsr G (fun x G h => ψ G h * (√(max (pk K G (G h)) (1 / 7)))⁻¹) v - Numerics.tst G (ψ G) v| ≤ c
  by_cases k : Lt G v
  swap; /-> k : ¬Lt G v -/ simp [Numerics.tsr, Numerics.tst, k, p.le]
  --> k : Lt G v
  refine (congrArg _ ?_).trans_le <| (abs_mul_le (abs_mul_le (@pr2 n G _ v) ((M n G).1 v)) (A n G v v)).trans e.le
  --> ⊢ … = √(pr G v) * Numerics.tst G (ψ G) v * (|(√(max (pk K G v) (1 / 7)))⁻¹| - |(√(max (pr G v) (1 / 7)))⁻¹|)
  simp only [Numerics.tsr, Numerics.tst, if_pos k, mul_sum, sum_mul, ← sum_sub_distrib]; scongr h e
  --> h : He n;  e : h ∈ str G v  ⊢ √(pr G v) * |…| - |ψ G h| = √(pr G v) * |ψ G h| * …
  have := k.spec.1; rw [mem_str.1 e, abs_mul, max_eq_left k.ge, abs_of_pos (a := (√(pr G v))⁻¹) (by positivity)]; /-> this : 0 < pr G v  ⊢ √(pr G v) * (|ψ G h| * |(√(max (pk K G v) (1 / 7)))⁻¹|) - |ψ G h| = √(pr G v) * |ψ G h| * (|(√(max (pk K G v) (1 / 7)))⁻¹| - (√(pr G v))⁻¹) -/ field
def sd (K : ℕ) (G : Gr n) (h k : He n) := inc (XS.σ.msg (K + 8) G) ((ls G h).erase k)
lemma sd_card {k} (p : k ∈ ls G h) : (sd K G h k).card < 35 := by rw [sd, inc_card, card_erase_of_mem p]; have := @ls_card n G h; /-> this : #(ls G h) < 36  ⊢ #(ls G h) - 1 < 35 -/ omega
lemma inc_cl (S) : Cf (lk K) (Ys (yI G) S) (YS (inc (XS.σ.msg (K + 8) G) S)) := YS_inc .. ▸ Ys_cl (lk_ge K) (yI_cl (by omega)) S
lemma Cf.cons {s S} {a : Cv} (H : Cf l (Ys (yI G) (erase s h)) (YS S)) (k : Cf l (yI G (bar h)) a.y) (p : h ∈ s) : Cf l (Ys (yI G) s) (YS (a ::ₘ S)) :=
  fun r q => by convert (k r q).add (H r q) using 1 <;> simp [YS_cons, Ys, p]; /-> ⊢ eps + ∑ k ∈ s, yI G (bar k) r = yI G (bar h) r + (eps + (∑ k ∈ s, yI G (bar k) r - yI G (bar h) r)) -/ ring
def Fit (K : ℕ) (G : Gr n) (h : He n) (m c : ℝ) (F : Atom → ℝ) :=
  0 ≤ m ∧ 0 ≤ c ∧ ∀ a : Atom, Cf (lk K) (yI G h) a.y → Cl m (c * √(pr G (G (bar h))) * Ex a.f (pr G (G (bar h)))) (F a)
lemma Fit.act {F} (H : Fit K G h m c F) (k : Lt G (G h)) (I : Inp Y f) (C : Cf (lk K) (Ys (yI G) (ls G h)) Y) :
    Cl (lk K ^ 3 * m) (c * ρE G h * √(pr G (G h)) * Ex f (pr G (G h))) (ww Y f * F ⟨I.cv, _, I.step.2.1⟩) := by
  obtain ⟨m0, c0, H⟩ := H; rw [ls, if_pos k] at C
  --> C : Cf (lk K) (Ys (yI G) (sib G h)) Y;  m0 : 0 ≤ m;  c0 : 0 ≤ c
  --> H : ∀ (a : Atom), Cf (lk K) (yI G h) a.y → Cl m (c * √(pr G (G (bar h))) * Ex a.f (pr G (G (bar h)))) (F a)
  have l := lk_ge K; have r := pr0 G (G (bar h)); have p := (I.cy.spec r).1.le
  --> l : 1 ≤ lk K;  r : 0 ≤ pr G (G (bar h));  p : 0 ≤ gs Y (pr G (G (bar h)))
  have g := (k.cy.Γ_cl I.cy l C r).2
  --> g : Cl (lk K) (gs (Ys (yI G) (sib G h)) (pr G (G (bar h)))) (gs Y (pr G (G (bar h))))
  have s := ((g.mono l p (by nlinarith)).add ((g.mul g l l p p).smul r)); simp only [← sq] at s
  --> s : Cl (lk K ^ 2) (gs (Ys (yI G) (sib G h)) (pr G (G (bar h))) + pr G (G (bar h)) * gs (Ys (yI G) (sib G h)) (pr G (G (bar h))) ^ 2) (gs Y (pr G (G (bar h))) + pr G (G (bar h)) * gs Y (pr G (G (bar h))) ^ 2)
  refine .trans ?_ ((H _ fun r p => by rw [yI_fix p, nxt, if_pos k]; exact (k.cy.Γ_cl I.cy l C p.le).1).smul (exp_nonneg _)) (by positivity) m0
  --> ⊢ Cl (lk K ^ 3) … (ww Y f * (c * √(pr G (G (bar h))) * Ex ….f (pr G (G (bar h)))))
  convert (g.mul (s.Ex I.f (one_le_pow₀ l) (I.cy.ss_pos r)) l (one_le_pow₀ l) p (Ex_pos ..).le).smul (mul_nonneg c0 (sqrt_nonneg (pr G (G (bar h))))) using 1
  --> ⊢ lk K ^ 3 = lk K * lk K ^ 2
  · ring
  --> ⊢ c * ρE G h * √(pr G (G h)) * Ex f (pr G (G h)) = c * √(pr G (G (bar h))) * (gs (Ys (yI G) (sib G h)) (pr G (G (bar h))) * Ex f (gs (Ys (yI G) (sib G h)) (pr G (G (bar h))) + pr G (G (bar h)) * gs (Ys (yI G) (sib G h)) (pr G (G (bar h))) ^ 2))
  · rw [← ss, ← gg_par r (k.cy.spec r).1.le, ← ss, k.ss, ρE, gg, ← cc, ← cE]; ring_nf; rw [sq_sqrt (pr0 ..)]; /-> ⊢ c * √(pr G (G (bar h))) * pr G (G h) * cE G h * Ex f (pr G (G h)) = c * √(pr G (G (bar h))) * cE G h * Ex f (pr G (G h)) * pr G (G h) -/ ring
  --> ⊢ ww Y f * … = c * √(pr G (G (bar h))) * (gs Y (pr G (G (bar h))) * Ex f (gs Y (pr G (G (bar h))) + pr G (G (bar h)) * gs Y (pr G (G (bar h))) ^ 2))
  · erw [mul_left_comm, I.cy.Ex_step r]; /-> ⊢ c * √(pr G (G (bar h))) * (gs Y (pr G (G (bar h))) * Ex f (ss Y (pr G (G (bar h))))) = … -/ rfl
lemma Inp.ww_le (I : Inp Y f) : ww Y f ≤ |KB 6 0| := (I.wz (by simp) (by push_cast; linarith [I.cy.pos r0_pos])).1.trans (le_abs_self _)
def nxA (K : ℕ) (A : Fam (Law Atom)) : Fam (Law Atom) := fun _ G h =>
  ⟨fun F => ∑ k ∈ ls G h, A G (bar k) (·.act (sd K G h k) F), .sum _ fun _ => Law.isBind _ fun _ => .mul (exp_nonneg _) (.pt _)⟩
def Rep (K : ℕ) (l M : ℝ) (A : Fam (Law Atom)) (x : Fam ℝ) :=
  ∀ ⦃n⦄ (G : Gr n) h, ((A G h).mass ≤ M ∧ 0 ≤ x G h) ∧ ∀ {m c F}, Fit K G h m c F → Cl (l * m) (c * x G h) (A G h F)
variable {A B : Fam (Law Atom)} {x y : Fam ℝ}
lemma Rep.step (H : Rep K l m A x) : Rep K (l * lk K ^ 3) (36 * |KB 6 0| * m) (nxA K A) fun _ G => TG G (x G) := fun _ G h => by
  --> ⊢ ((nxA K A G h).mass ≤ 36 * |KB 6 0| * m ∧ 0 ≤ (fun x_1 G => (TG G) (x G)) x✝ G h) ∧ ∀ {m c : ℝ} {F : Atom → ℝ}, Fit K G h m c F → Cl (l * lk K ^ 3 * m) (c * (fun x_1 G => (TG G) (x G)) x✝ G h) (↑(nxA K A G h) F)
  refine ⟨⟨?_, mul_nonneg (ρE_mem ..).1 (sum_nonneg fun _ _ => (H _ _).1.2)⟩, fun {m c F} f => ?_⟩
  --> ⊢ (nxA K A G h).mass ≤ 36 * |KB 6 0| * m
  · have : 0 ≤ m := (Law.nonneg _ (by simp)).trans (H G h).1.1
    refine (sum_le_card_nsmul _ _ (|KB 6 0| * m) fun k p => ?_).trans (by grw [ls_card]; /-> ⊢ 36 • (|KB 6 0| * m) ≤ 36 * |KB 6 0| * m -/ simp [mul_assoc])
    --> k : He x✝;  p : k ∈ ls G h  ⊢ (↑(A G (bar k)) fun x => x.act (sd K G h k) fun x => 1) ≤ |KB 6 0| * m
    grw [← (H G (bar k)).1.1, ← Law.const]; /-> ⊢ (↑(A G (bar k)) fun x => x.act (sd K G h k) fun x => 1) ≤ ↑(A G (bar k)) fun x => |KB 6 0| -/ exact Law.mono _ fun a => (mul_one _).trans_le (a.inp (sd_card p)).ww_le
  --> H : Rep K l m✝ A x;  c : ℝ;  F : Atom → ℝ;  f : Fit K G h m c F
  have := f.1; have := f.2.1; have := lk_ge K; have := (ρE_mem G h).1
  --> this✝² : 0 ≤ m;  this✝¹ : 0 ≤ c;  this✝ : 1 ≤ lk K;  this : 0 ≤ ρE G h
  simp only [TG_eq, mul_sum, ← mul_assoc c, mul_assoc l]
  --> ⊢ Cl (l * (lk K ^ 3 * m)) (∑ x_1 ∈ ls G h, c * ρE G h * x G (bar x_1)) (↑(nxA K A G h) F)
  exact .sum fun k p => (H _ _).2 ⟨by positivity, by positivity, fun a q => by
    --> k : He x✝;  p : k ∈ ls G h;  a : Atom;  q : Cf (lk K) (yI G (bar k)) a.y
    --> ⊢ Cl (lk K ^ 3 * m) (c * ρE G h * √(pr G (G (bar (bar k)))) * Ex a.f (pr G (G (bar (bar k))))) ((fun x => x.act (sd K G h k) F) a)
    simpa [Atom.act, Atom.Φ, sd_card p, mem_ls.1 p] using f.act (mem_ls.1 p).1 (a.inp (sd_card p)) ((inc_cl _).cons q p)⟩
lemma Rep.init {ψ} (H : Bl R R ψ) : ∃ m, ∀ K, ∃ A, (∃ J, Bl J R A) ∧ Rep K (lk K ^ 3) m A fun _ G => src G (tsr G ψ) := by
  obtain ⟨m, b⟩ := H.tst.bd id
  --> m : ℝ;  b : ∀ (n : ℕ) (G : Gr n) (h : He n), |id (tst G (ψ G) (G h))| ≤ m
  have I {S : Multiset Cv} (k : S.card < 36) : Inp (YS S) 0 := ⟨YS_cy (by omega), YS_cc S, .const (by norm_num)⟩
  have p {n} (G : Gr n) (v) : 0 ≤ tst G (ψ G) v := by unfold tst; /-> ⊢ 0 ≤ if Lt G v then ∑ h ∈ str G v, |ψ G h| else 0 -/ positivity
  have C (K) {n} (G : Gr n) (h) : (inc (XS.σ.msg (K + 8) G) (ls G h)).card < 36 := by simp [ls_card]
  have E {S} k := IsLaw.mul (c := ww (YS S) 0) (exp_nonneg _) (.pt (Atom.mk (@I S k).cv _ (I k).step.2.1))
  --> E : ∀ {S : Multiset Cv} (k : S.card < 36), IsLaw fun f => ww (YS S) 0 * f { toCv := ⋯.cv, f := Φf (YS S) 0, cf := ⋯ }
  refine ⟨m * |KB 6 0|, fun K => ⟨fun _ G h => ⟨_, .mul (p G (G h)) (E (C K G h))⟩, ⟨K + 8 + R + 1, .law fun F => ?_⟩, fun _ G h => ⟨⟨?_, mul_nonneg (ρE_mem ..).1 (mul_nonneg (sqrt_nonneg _) (p ..))⟩, fun f => ?_⟩⟩⟩
  --> K : ℕ;  F : Atom → ℝ
  --> ⊢ Bl (K + 8 + R + 1) R fun x G h => ↑{ E := fun f => tst G (ψ G) (G h) * (ww (YS (inc (XS.σ.msg (K + 8) G) (ls G h))) 0 * f { toCv := ⋯.cv, f := Φf (YS (inc (XS.σ.msg (K + 8) G) (ls G h))) 0, cf := ⋯ }), is := ⋯ } F
  · obtain ⟨f, e⟩ := (XS.σ.lc (K + 8)).mono (Nat.le_add_right _ R)
    --> f : ℕ → Cv;  e : XS.σ.msg (K + 8) = fun x G h => f (typ (K + 8 + R) G h)
    have B : Bl (K + 8 + R + 1) R fun _ G h => inc (XS.σ.msg (K + 8) G) (ls G h) := by simpa [e, inc] using Bl.ls fun _ S => S.map f
    --> B : Bl (K + 8 + R + 1) R fun x G h => inc (XS.σ.msg (K + 8) G) (ls G h)
    simpa only [C, dite_true] using (H.tst.mono (by omega) le_rfl).map B fun t S => t * if k : S.card < 36 then Law.mk _ (E k) F else 0
  --> K : ℕ;  G : Gr x✝;  h : He x✝
  --> ⊢ ((fun x G h => { E := fun f => tst G (ψ G) (G h) * (ww (YS (inc (XS.σ.msg (K + 8) G) (ls G h))) 0 * f { toCv := ⋯.cv, f := Φf (YS (inc (XS.σ.msg (K + 8) G) (ls G h))) 0, cf := ⋯ }), is := ⋯ }) x✝ G h).mass ≤ m * |KB 6 0|
  · exact le_of_abs_le (abs_mul_le (b ..) (by simpa [ww] using (I (C K G h)).ww_le))
  --> K : ℕ;  G : Gr x✝;  h : He x✝;  F✝ : Atom → ℝ;  f : Fit K G h m✝ c✝ F✝
  --> ⊢ Cl (lk K ^ 3 * m✝) (c✝ * (fun x G => src G (tsr G ψ)) x✝ G h) (↑((fun x G h => { E := fun f => tst G (ψ G) (G h) * (ww (YS (inc (XS.σ.msg (K + 8) G) (ls G h))) 0 * f { toCv := ⋯.cv, f := Φf (YS (inc (XS.σ.msg (K + 8) G) (ls G h))) 0, cf := ⋯ }), is := ⋯ }) x✝ G h) F✝)
  by_cases k : Lt G (G h)
  --> k : Lt G (G h)
  · convert (f.act k (I (C K G h)) (inc_cl _)).smul (p G (G h)) using 1; simp [src, tsr, Ex]; /-> ⊢ c✝ * (ρE G h * (√(pr G (G h)) * tst G (ψ G) (G h))) = tst G (ψ G) (G h) * (c✝ * ρE G h * √(pr G (G h))) -/ ring
  --> k : ¬Lt G (G h)
  · simp [src, tsr, tst, k, Cl]
lemma Bl.next (H : Bl J R A) : ∃ J, Bl J (R - 1) (nxA K A) := by
  obtain ⟨L, a, b, c⟩ := directed_of₃ (· ≤ ·) J (R - 1) (K + 8)
  --> L : ℕ;  a : J ≤ L;  b : R - 1 ≤ L;  c : K + 8 ≤ L
  obtain ⟨B, e⟩ := (H.mono a (by omega)).back b; obtain ⟨f, k⟩ := (XS.σ.lc _).mono c
  --> B : ℕ → ℕ → Multiset ℕ → Law Atom
  --> e : ∀ (n : ℕ) (G : Gr n) (h k : He n), k ∈ Numerics.ls G h → A G (bar k) = B (typ (R - 1) G (bar h)) (typ L G (bar k)) (inc (typ L G) ((Numerics.ls G h).erase k))
  --> f : ℕ → Cv;  k : XS.σ.msg (K + 8) = fun x G h => f (typ L G h)
  refine ⟨L + 1, .law fun F => ?_⟩
  --> F : Atom → ℝ  ⊢ Bl (L + 1) (R - 1) fun x G h => ↑(nxA K A G h) F
  convert Bl.ls fun x => mck fun y S => B x y S (·.act (S.map f) F) with n G h
  --> n : ℕ;  G : Gr n;  h : He n
  --> ⊢ ↑(nxA K A G h) F = mck (fun y S => ↑(B (typ (R - 1) G (bar h)) y S) fun x => x.act (Multiset.map f S) F) (inc (typ L G) (Numerics.ls G h))
  rw [mck_inc]; scongr j p; simp only [e n G h j p, sd, k, inc, Multiset.map_map]; /-> j : He n;  p : j ∈ Numerics.ls G h  ⊢ (long) -/ rfl
lemma Bl.lc {m : Fam α} (H : Bl J 0 m) : Lc J m := by
  obtain ⟨F, rfl⟩ := H; /-> F : ℕ → ℕ → α  ⊢ Lc J fun x G h => F (typ J G h) (typ 0 G (bar h)) -/ exact ⟨fun x => F x (Encodable.encode (!(dcd x).1, @none (Multiset ℕ))), by simp only [dcd_side]; /-> ⊢ (fun x G h => F (typ J G h) (typ 0 G (bar h))) = fun x G h => F (typ J G h) (Encodable.encode (!h.2, none)) -/ rfl⟩
def Mean (A : Fam (Law Atom)) (Λ : (Atom → ℝ) → ℝ) := ∃ J μ, Lc J A ∧ Conv A μ ∧ ∀ F, Λ F = μ (· F)
lemma Mean.next {Λ} (H : Mean A Λ) : Mean (nxA K A) fun F => Λ (TL K F) := by
  obtain ⟨J, μ, a, b, e⟩ := H
  --> J : ℕ;  μ : Law (Law Atom);  a : Lc J A;  b : Conv A μ;  e : ∀ (F : Atom → ℝ), Λ F = ↑μ fun x => ↑x F
  obtain ⟨_, c⟩ := Bl.next (K := K) (R := 0) (let ⟨f, e⟩ := a; ⟨fun x _ => f x, e⟩); obtain ⟨ν, d⟩ := c.lc.conv
  --> c : Bl w✝ (0 - 1) (nxA K A);  ν : Law (Law Atom);  d : Conv (nxA K A) ν
  refine ⟨_, ν, c.lc, d, fun F => .trans ?_ (tendsto_nhds_unique (b.pair b (XS.σ.conv (K + 8)) a a (XS.σ.lc _) fun _ y S => y (·.act S F)) (d (· F)))⟩
  --> F : Atom → ℝ
  --> ⊢ (fun F => Λ ((TL K) F)) F = 4 * ↑μ fun x => ↑μ fun y => ↑((XS.σ.law (K + 8)).po 35) fun S => ↑y fun x => x.act S F
  dsimp only; rw [μ.const, show μ.mass = 1 from .symm (by simpa using! b fun _ => 1), mul_one, e, ← Law.mul]; congr; ext y; rw [Law.comm, ← Law.mul]; /-> y : Law Atom  ⊢ ↑y ((TL K) F) = ↑y fun a => 4 * ↑((XS.σ.law (K + 8)).po 35) fun x => a.act x F -/ rfl
lemma Mean.law {Λ} (H : Mean A Λ) (k : Rep K l m A x) : ∃ μ : Law Atom, Λ = μ ∧ μ.mass ≤ m := by
  obtain ⟨_, μ, -, b, e⟩ := H
  --> μ : Law (Law Atom);  b : Conv A μ;  e : ∀ (F : Atom → ℝ), Λ F = ↑μ fun x => ↑x F
  exact ⟨⟨_, μ.isBind Law.is⟩, funext e, le_of_tendsto' (b Law.mass) fun _ => expect_le (by simp) fun _ _ => (k _ _).1.1⟩
def βG (G : Gr n) (x y : He n → ℝ) := 𝔼 h, ∑ k ∈ ls G h, x (bar h) * y (bar k)
lemma βG_comm (x y) : βG G x y = βG G y x := by simp only [βG, ex_h]; rw [sum_ls]; /-> ⊢ (∑ h, ∑ k ∈ ls G h, x (bar k) * y (bar h)) / (↑n + 1) / 4 = (∑ h, ∑ k ∈ ls G h, y (bar h) * x (bar k)) / (↑n + 1) / 4 -/ simp only [mul_comm]
lemma βG_pow (j x y) : βG G x ((TG G ^ j) y) = βG G ((TG G ^ j) x) y := by
  induction j generalizing y with
  --> ⊢ βG G x ((TG G ^ 0) y) = βG G ((TG G ^ 0) x) y
  | zero => rfl
  | succ j i =>
    --> i : ∀ (y : He n → ℝ), βG G x ((TG G ^ j) y) = βG G ((TG G ^ j) x) y
    --> ⊢ βG G x ((TG G ^ (j + 1)) y) = βG G ((TG G ^ (j + 1)) x) y
    nth_rw 1 [pow_succ]; simp only [pow_succ', Module.End.mul_apply, i]
    --> ⊢ βG G ((TG G ^ j) x) ((TG G) y) = βG G ((TG G) ((TG G ^ j) x)) y
    rw [βG_comm, βG, ← ex_bar, βG]; simp only [← mul_sum]; /-> ⊢ 𝔼 i, (TG G) y (bar (bar i)) * ∑ i ∈ ls G (bar i), (TG G ^ j) x (bar i) = 𝔼 i, (TG G) ((TG G ^ j) x) (bar i) * ∑ i ∈ ls G i, y (bar i) -/ simp [TG_eq, mul_right_comm]
def Yh (K : ℕ) (Λ : Law Atom) := (4 : ℝ) • fun b => Λ fun a => (lw K).po 35 (Y0 · a b)
lemma Rep.lim {Λ : Law _} {Λ'} (a : Rep K l r A x) (b : Rep K m s B y) (i : Mean A Λ) (j : Mean B Λ') (m0 : 0 ≤ m) :
    ∃ f, Tendsto f 𝓦 (𝓝 (Λ' (Yh K Λ))) ∧ ∀ ω, Cl (l * (m * lk K ^ 3)) (βG ω.2 (x ω.2) (y ω.2)) (f ω) := by
  obtain ⟨_, μ, i, I, e⟩ := i; obtain ⟨_, ν, j, J, f⟩ := j
  --> μ : Law (Law Atom);  i : Lc w✝¹ A;  I : Conv A μ;  e : ∀ (F : Atom → ℝ), ↑Λ F = ↑μ fun x => ↑x F
  --> ν : Law (Law Atom);  j : Lc w✝ B;  J : Conv B ν;  f : ∀ (F : Atom → ℝ), Λ' F = ↑ν fun x => ↑x F
  refine ⟨_, (I.pair J (XS.σ.conv (K + 8)) i j (XS.σ.lc _) fun x y S => x fun a => y (Y0 S a)).trans_eq ?_, fun ⟨n, G⟩ => ?_⟩
  --> ⊢ 𝓝 (4 * ↑μ fun x => ↑ν fun y => ↑((XS.σ.law (K + 8)).po 35) fun S => ↑x fun a => ↑y (Y0 S a)) = 𝓝 (Λ' (Yh K Λ))
  · rw [f, μ.comm, ← Law.mul]; congr; ext y; rw [Yh]; erw [y.mul, y.comm Λ, e]; /-> b : Rep K m s B y✝;  y : Law Atom  ⊢ (4 * ↑μ fun x => …) = 4 * ↑μ fun x => ↑x fun b => ↑y fun x => ↑((lw K).po 35) fun x_1 => Y0 x_1 b x -/ simp only [((lw K).po 35).comm]
  --> x✝ : Sigma Gr;  n : ℕ;  G : Gr n
  --> ⊢ Cl (l * (m * lk K ^ 3)) (βG ⟨n, G⟩.snd (x ⟨n, G⟩.snd) (y ⟨n, G⟩.snd)) (𝔼 h, ∑ k ∈ ls ⟨n, G⟩.snd h, ↑(A ⟨n, G⟩.snd (bar h)) fun a => ↑(B ⟨n, G⟩.snd (bar k)) (Y0 (inc (XS.σ.msg (K + 8) ⟨n, G⟩.snd) ((ls ⟨n, G⟩.snd h).erase k)) a))
  simp only [βG, expect, NNRat.smul_def]
  --> ⊢ Cl (l * (m * lk K ^ 3)) (↑(↑(#univ))⁻¹ * ∑ x_1, ∑ x_2 ∈ ls G x_1, x G (bar x_1) * y G (bar x_2)) (↑(↑(#univ))⁻¹ * ∑ x, ∑ x_1 ∈ ls G x, ↑(A G (bar x)) fun a => ↑(B G (bar x_1)) (Y0 (inc (XS.σ.msg (K + 8) G) ((ls G x).erase x_1)) a))
  have l := lk_ge K
  --> a : Rep K l✝ r A x;  l : 1 ≤ lk K  ⊢ Cl (l✝ * (m * lk K ^ 3)) … …
  refine .smul (.sum fun h _ => .sum fun k p => mul_comm (y _ _) _ ▸ (a _ _).2 ⟨by positivity, (b _ _).1.2, fun a q => ?_⟩) (by positivity)
  --> h : He n;  x✝ : h ∈ univ;  k : He n;  p : k ∈ ls G h;  a : Atom;  q : Cf (lk K) (yI G (bar h)) a.y
  --> ⊢ Cl (m * lk K ^ 3) (y G (bar k) * √(pr G (G (bar (bar h)))) * Ex a.f (pr G (G (bar (bar h))))) ((fun a => ↑(B G (bar k)) (Y0 (inc (XS.σ.msg (K + 8) G) ((ls G h).erase k)) a)) a)
  obtain ⟨L, -, e⟩ := mem_ls.1 p
  --> L : Lt G (G h);  e : G k = G h
  rw [mul_assoc, mul_comm (y _ _)]; refine (b _ _).2 ⟨by positivity, mul_nonneg (by simp) (exp_nonneg _), fun b r => ?_⟩
  --> a✝ : Rep K l✝ r✝ A x;  b : Atom;  r : Cf (lk K) (yI G (bar k)) b.y
  --> ⊢ Cl (lk K ^ 3) (√(pr G (G (bar (bar h)))) * Ex a.f (pr G (G (bar (bar h)))) * √(pr G (G (bar (bar k)))) * Ex b.f (pr G (G (bar (bar k))))) (Y0 … a b)
  have C : CY (a.Y (b.1 ::ₘ sd K G h k)) := YS_cy (by have := sd_card (K := K) p; simp; /-> this : (sd K G h k).card < 35  ⊢ (sd K G h k).card + 1 + 1 < 37 -/ omega)
  have P := ((yI_adm G).cy L).price_cl C l (.cons (h := h) (by simpa [ls, L, sd] using! (inc_cl _).cons r p) q (by simp))
  --> P : Cl (lk K) (price (Ys (yI G) (str G (G h)))) (price (a.Y (b.toCv ::ₘ sd K G h k)))
  have z := C.price_spec.1
  --> z : 0 < price (a.Y (b.toCv ::ₘ sd K G h k))
  rw [← L.eq] at P; rw [bar_bar, bar_bar, e, mul_right_comm (√_), mul_self_sqrt (pr0 ..), mul_assoc, pow_three, Y0]; erw [if_pos (sd_card p)]
  --> P : Cl (lk K) (pr G (G h)) (price (a.Y (b.toCv ::ₘ sd K G h k)))
  --> ⊢ Cl (lk K * (lk K * lk K)) (pr G (G h) * (Ex a.f (pr G (G h)) * Ex b.f (pr G (G h)))) (price (a.Y (b.toCv ::ₘ inc (XS.σ.msg (K + 8) G) ((ls G h).erase k))) * (Ex a.f (price (a.Y (b.toCv ::ₘ inc (XS.σ.msg (K + 8) G) ((ls G h).erase k)))) * Ex b.f (price (a.Y (b.toCv ::ₘ inc (XS.σ.msg (K + 8) G) ((ls G h).erase k))))))
  exact P.mul ((P.Ex a.cf l z).mul (P.Ex b.cf l z) l l (exp_nonneg _) (exp_nonneg _)) l (by nlinarith) z.le (by unfold Ex; /-> ⊢ 0 ≤ rexp (a.f … - a.f 0.75) * rexp (b.f … - b.f 0.75) -/ positivity)

def αG (G : Gr n) (ψ : Fam ℝ) (p : Polynomial ℝ) := 𝔼 h, tsr G ψ (G h) * p.aeval (TG G) (src G (tsr G ψ)) (bar h)
lemma αG_add (ψ p q) : αG G ψ (p + q) = αG G ψ p + αG G ψ q := by simp [αG, mul_add, expect_add_distrib]
lemma αG_smul (ψ p) : αG G ψ (c • p) = c * αG G ψ p := by simp [αG, mul_expect, mul_left_comm]
theorem path {ψ} (H : Bl R R ψ) : ∃ (J m c : _) (Y : ℕ → _), (∀ K, Nrm (Y K) c) ∧ ∀ (p : Polynomial ℝ) a, (∀ K, Nrm (p.aeval (TL K) (Y K)) a) →
    ∀ᶠ ω in 𝓦, |αG ω.2 ψ (.X ^ (J : ℕ) * p)| ≤ 1 + 130 * a * m := by
  obtain ⟨m, I⟩ := Rep.init H; choose A I P using I
  --> m : ℝ;  A : ℕ → Fam (Law Atom);  I : ∀ (K : ℕ), ∃ J, Bl J R (A K)
  --> P : ∀ (K : ℕ), Rep K (lk K ^ 3) m (A K) fun x G => src G (tsr G ψ)
  replace P (K j) : Rep K (lk K ^ (3 * (j + 1))) ((36 * |KB 6 0|) ^ j * m) ((nxA K)^[j] (A K)) fun _ G => (TG G ^ j) (src G (tsr G ψ)) := by
    induction j with
    --> ⊢ Rep K (lk K ^ (3 * (0 + 1))) ((36 * |KB 6 0|) ^ 0 * m) ((nxA K)^[0] (A K)) fun x G => (TG G ^ 0) (src G (tsr G ψ))
    | zero => simpa using @P K
    --> i : Rep K (lk K ^ (3 * (j + 1))) ((36 * |KB 6 0|) ^ j * m) ((nxA K)^[j] (A K)) fun x G => (TG G ^ j) (src G (tsr G ψ))
    --> ⊢ Rep K (lk K ^ (3 * (j + 1 + 1))) ((36 * |KB 6 0|) ^ (j + 1) * m) ((nxA K)^[j + 1] (A K)) fun x G => (TG G ^ (j + 1)) (src G (tsr G ψ))
    | succ j i => rw [Function.iterate_succ_apply', mul_add_one, pow_add]; simp only [pow_succ' _ j, mul_assoc _ _ m]; /-> ⊢ Rep K (lk K ^ (3 * (j + 1)) * lk K ^ 3) (36 * |KB 6 0| * ((36 * |KB 6 0|) ^ j * m)) (nxA K ((nxA K)^[j] (A K))) fun x G => (TG G * TG G ^ j) (src G (tsr G ψ)) -/ exact i.step
  --> P : ∀ (K j : ℕ), Rep K (lk K ^ (3 * (j + 1))) ((36 * |KB 6 0|) ^ j * m) ((nxA K)^[j] (A K)) fun x G => (TG G ^ j) (src G (tsr G ψ))
  replace I (K j) : ∃ J, Bl J (R - j) ((nxA K)^[j] (A K)) := by
    induction j with
    --> ⊢ ∃ J, Bl J (R - 0) ((nxA K)^[0] (A K))
    | zero => exact I K
    --> i : ∃ J, Bl J (R - j) ((nxA K)^[j] (A K))  ⊢ ∃ J, Bl J (R - (j + 1)) ((nxA K)^[j + 1] (A K))
    | succ j i => rw [Function.iterate_succ_apply']; /-> ⊢ ∃ J, Bl J (R - (j + 1)) (nxA K ((nxA K)^[j] (A K))) -/ exact i.choose_spec.next
  have (K : ℕ) : ∃ Λ : Law _, Λ.mass ≤ (36 * |KB 6 0|) ^ R * m ∧ ∀ j, Mean ((nxA K)^[R + j] (A K)) fun F => Λ ((TL K ^ j) F) := by
    obtain ⟨J, a⟩ := R.sub_self ▸ I K R; obtain ⟨μ, b⟩ := a.lc.conv
    --> J : ℕ;  a : Bl J 0 ((nxA K)^[R] (A K));  μ : Law (Law Atom);  b : Conv ((nxA K)^[R] (A K)) μ
    have M : Mean _ _ := ⟨J, μ, a.lc, b, fun _ => rfl⟩
    --> M : Mean ((nxA K)^[R] (A K)) fun x => ↑μ fun x_1 => ↑x_1 x
    obtain ⟨Λ, e, k⟩ := M.law (P K R); refine ⟨Λ, k, fun j => ?_⟩
    --> Λ : Law Atom;  e : (fun x => ↑μ fun x_1 => ↑x_1 x) = ↑Λ;  k : Λ.mass ≤ (36 * |KB 6 0|) ^ R * m;  j : ℕ
    induction j with
    --> ⊢ Mean ((nxA K)^[R + 0] (A K)) fun F => ↑Λ ((TL K ^ 0) F)
    | zero => exact e ▸ M
    --> i : Mean ((nxA K)^[R + j] (A K)) fun F => ↑Λ ((TL K ^ j) F)
    --> ⊢ Mean ((nxA K)^[R + (j + 1)] (A K)) fun F => ↑Λ ((TL K ^ (j + 1)) F)
    | succ j i => rw [← add_assoc, Function.iterate_succ_apply']; /-> ⊢ Mean (nxA K ((nxA K)^[R + j] (A K))) fun F => ↑Λ ((TL K ^ (j + 1)) F) -/ exact i.next
  --> this : ∀ (K : ℕ), ∃ Λ, Λ.mass ≤ (36 * |KB 6 0|) ^ R * m ∧ ∀ (j : ℕ), Mean ((nxA K)^[R + j] (A K)) fun F => ↑Λ ((TL K ^ j) F)
  choose Λ L M using this; obtain ⟨c, C⟩ := H.tsr
  --> Λ : ℕ → Law Atom;  L : ∀ (K : ℕ), (Λ K).mass ≤ (36 * |KB 6 0|) ^ R * m
  --> M : ∀ (K j : ℕ), Mean ((nxA K)^[R + j] (A K)) fun F => ↑(Λ K) ((TL K ^ j) F);  c : ℝ
  --> C : ∀ (n : ℕ) (G : Gr n), (∀ (v : Vt n), |tst G (ψ G) v| ≤ c) ∧ ‖tsr G ψ‖ ≤ 1e11 * c
  refine ⟨R + R + 1, (36 * |KB 6 0|) ^ R * m, |4| * (1e99 * ((36 * |KB 6 0|) ^ R * m)), fun K => Yh K (Λ K), fun K =>
    ((Nrm.law _ fun _ => (Nrm.law _ fun _ => Y0_nrm ..).mono (d := 1e99) (by norm_num [PoS_le])).mono (by grw [Law.const, L])).smul 4, fun p a N => ?_⟩
  --> p : Polynomial ℝ;  a : ℝ
  --> N : ∀ (K : ℕ), Nrm (((Polynomial.aeval (TL K)) p) ((fun K => Yh K (Λ K)) K)) a
  --> ⊢ ∀ᶠ (ω : Sigma Gr) in 𝓦, |αG ω.snd ψ (Polynomial.X ^ (R + R + 1) * p)| ≤ 1 + 130 * a * ((36 * |KB 6 0|) ^ R * m)
  suffices Tendsto (fun x => αG x.2.2 ψ (.X ^ (R + R + 1) * p) - Λ x.1 (p.aeval (TL x.1) (Yh x.1 (Λ x.1)))) (atTop.curry 𝓦) (𝓝 0) by
    --> this : Tendsto (fun x => αG x.2.snd ψ (Polynomial.X ^ (R + R + 1) * p) - ↑(Λ x.1) (((Polynomial.aeval (TL x.1)) p) (Yh x.1 (Λ x.1)))) (atTop.curry 𝓦) (𝓝 0)
    obtain ⟨K, k⟩ := (eventually_curry_iff.1 (this.abs.eventually_le_const (u := 1) (by simp))).exists
    --> K : ℕ
    --> k : ∀ᶠ (y : Sigma Gr) in 𝓦, |αG (K, y).2.snd ψ (Polynomial.X ^ (R + R + 1) * p) - ↑(Λ (K, y).1) (((Polynomial.aeval (TL (K, y).1)) p) (Yh (K, y).1 (Λ (K, y).1)))| ≤ 1
    have := (N K).nonneg
    --> this : 0 ≤ a
    exact k.mono fun _ k => by grw [← k, ← L K, ← Law.const, ← Law.abs_le _ (N K).bound, ← abs_add_le]; simp
  clear N
  induction p using Polynomial.induction_on' with
  --> q : Polynomial ℝ
  --> a : Tendsto (fun x => αG x.2.snd ψ (Polynomial.X ^ (R + R + 1) * p) - ↑(Λ x.1) (((Polynomial.aeval (TL x.1)) p) (Yh x.1 (Λ x.1)))) (atTop.curry 𝓦) (𝓝 0)
  --> b : Tendsto (fun x => αG x.2.snd ψ (Polynomial.X ^ (R + R + 1) * q) - ↑(Λ x.1) (((Polynomial.aeval (TL x.1)) q) (Yh x.1 (Λ x.1)))) (atTop.curry 𝓦) (𝓝 0)
  --> ⊢ Tendsto (fun x => αG x.2.snd ψ (Polynomial.X ^ (R + R + 1) * (p + q)) - ↑(Λ x.1) (((Polynomial.aeval (TL x.1)) (p + q)) (Yh x.1 (Λ x.1)))) (atTop.curry 𝓦) (𝓝 0)
  | add p q a b => simpa [mul_add, αG_add, ← add_sub_add_comm, ← Law.add] using! a.add b
  | monomial j a =>
  --> j : ℕ
  --> ⊢ Tendsto (fun x => αG x.2.snd ψ (Polynomial.X ^ (R + R + 1) * (Polynomial.monomial j) a) - ↑(Λ x.1) (((Polynomial.aeval (TL x.1)) ((Polynomial.monomial j) a)) (Yh x.1 (Λ x.1)))) (atTop.curry 𝓦) (𝓝 0)
  have B (j) {n} (G : Gr n) : ‖(TG G ^ j) (src G (tsr G ψ))‖ ≤ 36 ^ j * (1e11 * c) := by grw [TG_bd, src_bd, (C n G).2]
  have e {n} (G : Gr n) : αG G ψ (.X ^ (R + R + 1) * .X ^ j) = βG G ((TG G ^ R) (src G (tsr G ψ))) ((TG G ^ (R + j)) (src G (tsr G ψ))) := by
    rw [← βG_pow, αG, ← ex_bar, pow_succ', βG]; congr; ext h; simp [← mul_sum, pow_add, TG_eq, src]; /-> h : He n  ⊢ tsr G ψ (G (bar h)) * (ρE G h * ∑ k ∈ ls G h, (TG G ^ R) ((TG G ^ R) ((TG G ^ j) (src G (tsr G ψ)))) (bar k)) = ρE G h * tsr G ψ (G (bar h)) * ∑ k ∈ ls G h, (TG G ^ R) ((TG G ^ R) ((TG G ^ j) (src G (tsr G ψ)))) (bar k) -/ ring
  suffices Tendsto (fun x => αG x.2.2 ψ (.X ^ (R + R + 1) * .X ^ j) - Λ x.1 ((TL x.1 ^ j) (Yh x.1 (Λ x.1)))) (atTop.curry 𝓦) (𝓝 0) by
    --> this : Tendsto (fun x => αG x.2.snd ψ (Polynomial.X ^ (R + R + 1) * Polynomial.X ^ j) - ↑(Λ x.1) ((TL x.1 ^ j) (Yh x.1 (Λ x.1)))) (atTop.curry 𝓦) (𝓝 0)
    simpa [← Polynomial.smul_X_eq_monomial, αG_smul, mul_sub, ← Law.mul] using! this.const_mul a
  refine NormedAddGroup.tendsto_nhds_zero.2 fun d p => eventually_curry_iff.2 ?_
  --> d : ℝ;  p : d > 0
  --> ⊢ ∀ᶠ (x : ℕ) in atTop, ∀ᶠ (y : Sigma Gr) in 𝓦, ‖αG (x, y).2.snd ψ … - ↑(Λ (x, y).1) ((TL (x, y).1 ^ j) (Yh (x, y).1 (Λ (x, y).1)))‖ < d
  refine (((((lk_lim.pow (3 * (R + 1))).mul ((lk_lim.pow (3 * (R + j + 1))).mul (lk_lim.pow 3))).sub_const 1).mul_const
    (36 ^ R * (1e11 * c) * (36 * (36 ^ (R + j) * (1e11 * c))))).eventually_le_const (u := d / 2) (by simpa)).mono fun K k => ?_
  --> K : ℕ
  --> k : (lk K ^ (3 * (R + 1)) * (lk K ^ (3 * (R + j + 1)) * lk K ^ 3) - 1) * (36 ^ R * (1e11 * c) * (36 * (36 ^ (R + j) * (1e11 * c)))) ≤ d / 2
  --> ⊢ ∀ᶠ (y : Sigma Gr) in 𝓦, ‖αG (K, y).2.snd ψ … - ↑(Λ (K, y).1) ((TL (K, y).1 ^ j) (Yh (K, y).1 (Λ (K, y).1)))‖ < d
  have l := lk_ge K
  --> l : 1 ≤ lk K
  obtain ⟨f, a, b⟩ := Rep.lim (P K R) (P K (R + j)) (M K 0) (M K j) (by positivity)
  --> f : Sigma Gr → ℝ;  a : Tendsto f 𝓦 (𝓝 (↑(Λ K) ((TL K ^ j) (Yh K (Λ K)))))
  --> b : ∀ (ω : Sigma Gr), Cl (lk K ^ (3 * (R + 1)) * (lk K ^ (3 * (R + j + 1)) * lk K ^ 3)) (βG ω.snd ((TG ω.snd ^ R) (src ω.snd (tsr ω.snd ψ))) ((TG ω.snd ^ (R + j)) (src ω.snd (tsr ω.snd ψ)))) (f ω)
  refine (Metric.tendsto_nhds.1 a _ (half_pos p)).mono fun ω h => ?_
  --> ω : Sigma Gr;  h : dist (f ω) (↑(Λ K) ((TL K ^ j) (Yh K (Λ K)))) < d / 2
  --> ⊢ ‖αG (K, ω).2.snd ψ … - ↑(Λ (K, ω).1) ((TL (K, ω).1 ^ j) (Yh (K, ω).1 (Λ (K, ω).1)))‖ < d
  have := (b ω).symm.abs (by simp [← pow_add, one_le_pow₀ l]) (ex_nonneg fun _ => sum_nonneg fun _ _ => mul_nonneg (P K _ _ _).1.2 (P K _ _ _).1.2)
    (ex_abs (fun h => mul_sum _ (fun _ => (_ : ℝ)) _ ▸ abs_mul_le ((norm_le_pi_norm _ _).trans (B ..)) ((ls_bd _).trans (mul_le_mul_of_nonneg_left (B ..) (by simp)))) |> le_of_abs_le)
  --> this : |f ω - βG ω.snd ((TG ω.snd ^ R) (src ω.snd (tsr ω.snd ψ))) ((TG ω.snd ^ (R + j)) (src ω.snd (tsr ω.snd ψ)))| ≤ (lk K ^ (3 * (R + 1)) * (lk K ^ (3 * (R + j + 1)) * lk K ^ 3) - 1) * (36 ^ R * (1e11 * c) * (36 * (36 ^ (R + j) * (1e11 * c))))
  rw [abs_sub_comm] at this; dsimp only; rw [e]; /-> this : |… - f ω| ≤ …  ⊢ ‖βG ω.snd ((TG ω.snd ^ R) (src ω.snd (tsr ω.snd ψ))) ((TG ω.snd ^ (R + j)) (src ω.snd (tsr ω.snd ψ))) - ↑(Λ K) ((TL K ^ j) (Yh K (Λ K)))‖ < d -/ exact (abs_tri (this.trans k) le_rfl).trans_lt (by rw [dist_eq] at h; /-> h : |f ω - ↑(Λ K) ((TL K ^ j) (Yh K (Λ K)))| < d / 2  ⊢ d / 2 + |f ω - ↑(Λ K) ((TL K ^ j) (Yh K (Λ K)))| < d -/ linarith)

end
end Numerics
end

section -- A.Ihara

namespace Numerics
noncomputable section
open Finset hiding Icc Ico Ioo Ioc Ici Ioi Iic Iio mem_Icc mem_Ico mem_Ioo mem_Ioc mem_Ioi mem_Ici
set_option autoImplicit false
set_option maxHeartbeats 400000
open Real Filter MeasureTheory Topology
open scoped BigOperators
variable {n : ℕ} {G : Gr n} {ι : Type} [Fintype ι] {t s c : ℝ}
def nq (x : ι → ℝ) := 𝔼 i, x i ^ 2
lemma nq_nonneg (x : ι → ℝ) : 0 ≤ nq x := by unfold nq; /-> ⊢ 0 ≤ 𝔼 i, x i ^ 2 -/ positivity
lemma nq_le [Nonempty ι] {x : ι → ℝ} (h : ∀ i, |x i| ≤ c) : nq x ≤ c ^ 2 := expect_le (by simp) fun i _ => by grw [← h i, sq_abs]
lemma nq_dot (x : Vt n → ℝ) : x ⬝ᵥ x = nq x * (n + 1) := by simp [nq, ex_v, field, dotProduct, ← sq]
lemma nq_add (x y : ι → ℝ) : nq (x + y) ≤ (√(nq x) + √(nq y)) ^ 2 := by
  simp only [add_sq, sq_sqrt, nq_nonneg, mul_assoc, ← sqrt_mul]; simp only [nq, Pi.add_apply, add_sq, mul_assoc]; ex_lin
  --> ⊢ 𝔼 i, x i ^ 2 + 2 * 𝔼 i, x i * y i + 𝔼 i, y i ^ 2 ≤ 𝔼 i, x i ^ 2 + 2 * √((𝔼 i, x i ^ 2) * 𝔼 i, y i ^ 2) + 𝔼 i, y i ^ 2
  grw [le_sqrt_of_sq_le (expect_mul_sq_le_sq_mul_sq _ x y)]
lemma nq_smul (x : ι → ℝ) : nq (c • x) = c ^ 2 * nq x := by simp [nq, mul_pow, mul_expect]
def Sv (G : Gr n) (x : He n → ℝ) (v : Vt n) := if Lt G v then ∑ h ∈ str G v, x (bar h) else 0
lemma Sv_dot (x y) : x ⬝ᵥ Sv G y = ∑ h, if Lt G (G h) then x (G h) * y (bar h) else 0 := by
  simpa [dotProduct, Sv, mul_sum] using sum_str G fun v h => if Lt G v then x v * y (bar h) else 0
lemma Sv_nq (x) : nq (Sv G x) ≤ 148 * nq x := by
  suffices ∑ v, Sv G x v ^ 2 ≤ 37 * ∑ h, x h ^ 2 by grw [nq, nq, ex_v, ex_h, this]; apply le_of_eq; /-> this : ∑ v, Sv G x v ^ 2 ≤ 37 * ∑ h, x h ^ 2  ⊢ (37 * ∑ h, x h ^ 2) / (↑n + 1) = 148 * ((∑ h, x h ^ 2) / (↑n + 1) / 4) -/ ring
  rw [← sum_bar, ← sum_fiberwise univ G, mul_sum]; gcongr with v; unfold Sv; split_ifs with k
  --> v : Vt n;  a✝ : v ∈ univ;  k : Lt G v
  --> ⊢ (∑ h ∈ str G v, x (bar h)) ^ 2 ≤ 37 * ∑ i with G i = v, x (bar i) ^ 2
  · grw [sq_sum_le_card_mul_sum_sq, k.le]; /-> ⊢ ↑37 * ∑ i ∈ str G v, x (bar i) ^ 2 ≤ 37 * ∑ i with G i = v, x (bar i) ^ 2 -/ rfl
  --> v : Vt n;  a✝ : v ∈ univ;  k : ¬Lt G v  ⊢ 0 ^ 2 ≤ 37 * ∑ i with G i = v, x (bar i) ^ 2
  · simp; /-> ⊢ 0 ≤ ∑ i with G i = v, x (bar i) ^ 2 -/ positivity
lemma Sv_bd (x v) : |Sv G x v| ≤ 37 * ‖x‖ := by
  unfold Sv; split_ifs with k
  --> k : Lt G v  ⊢ |∑ h ∈ str G v, x (bar h)| ≤ 37 * ‖x‖
  · grw [abs_sum_le fun _ _ => norm_le_pi_norm x _, sum_const, k.le]; /-> ⊢ 37 • ‖x‖ ≤ 37 * ‖x‖ -/ simp
  --> k : ¬Lt G v  ⊢ |0| ≤ 37 * ‖x‖
  · simp
lemma Law.sq_le (N : Law (Vt n)) {x : _ → ℝ} (h : ∀ v, |x v| ≤ c) : N (x · ^ 2) ≤ c ^ 2 * N.mass := N.const _ ▸ N.mono fun v => by grw [← h v, sq_abs]
variable [HF]
lemma ρE_heavy {h} (k : ¬ Lt G (G h)) : ρE G h = 0 := by simp [ρE, pr_heavy k]
lemma ρE_sum (x : Vt n → ℝ) : ∑ h, ρE G h * x (G h) ^ 2 ≤ 37 * x ⬝ᵥ x := by
  grw [← sum_lt G, sum_filter]; gcongr with h; split_ifs with k
  --> h : He n;  a✝ : h ∈ univ;  k : Lt G (G h)  ⊢ ρE G h * x (G h) ^ 2 ≤ x (G h) ^ 2
  · grw [le_of_abs_le ρE_abs, one_mul]
  --> h : He n;  a✝ : h ∈ univ;  k : ¬Lt G (G h)  ⊢ ρE G h * x (G h) ^ 2 ≤ 0
  · simp [ρE_heavy k]
lemma src_nq (x) : nq (src G x) ≤ 37 / 4 * nq x := by
  grw [nq, ex_h, le_trans (sum_le_sum fun h _ => _) (ρE_sum (G := G) x) (a := ∑ h, _), nq_dot]; /-> ⊢ 37 * (nq x * (↑n + 1)) / (↑n + 1) / 4 ≤ 37 / 4 * nq x -/ simp [field]
  --> ⊢ ∀ h ∈ univ, src G x h ^ 2 ≤ ρE G h * x (G h) ^ 2
  intro h _; rw [src, mul_pow]; gcongr; /-> h : He n;  x✝ : h ∈ univ  ⊢ ρE G h ^ 2 ≤ ρE G h -/ nlinarith [ρE_mem G h]
lemma TG_nq (x) : nq (TG G x) ≤ 36 * 36 * nq x := by
  grw [nq, nq, ex_h, ex_h, mul_div, mul_div, mul_assoc, ← sum_bar (x · ^ 2), ← spread G fun _ => sq_nonneg _, mul_sum]; gcongr with h
  --> h : He n;  a✝ : h ∈ univ  ⊢ (TG G) x h ^ 2 ≤ 36 * ∑ k ∈ ls G h, x (bar k) ^ 2
  grw [TG_eq, mul_pow, ← sq_abs, ρE_abs, sq_sum_le_card_mul_sum_sq, ls_card]; /-> ⊢ 1 ^ 2 * (↑36 * ∑ i ∈ ls G h, x (bar i) ^ 2) ≤ 36 * ∑ k ∈ ls G h, x (bar k) ^ 2 -/ simp
def Wt (t : ℝ) (G : Gr n) (x : He n → ℝ) (h : He n) := (x h + t * ρE G h * x (bar h)) / (1 - (t * ρE G h) ^ 2)
variable (T : t ∈ Set.Icc 0 1)
include T
lemma Wt_den (G : Gr n) (h) : 1e-23 ≤ 1 - (t * ρE G h) ^ 2 := by grw [← sq_abs, tρ_le T]; /-> ⊢ 1e-23 ≤ 1 - (1 - 1e-23) ^ 2 -/ norm_num
lemma Wt_nq (x) : nq (Wt t G x) ≤ 4e46 * nq x := by
  trans 𝔼 h, 2e46 * (x h ^ 2 + x (bar h) ^ 2)
  --> ⊢ nq (Wt t G x) ≤ 𝔼 h, 2e46 * (x h ^ 2 + x (bar h) ^ 2)
  · refine ex_le fun h => ?_
    --> h : He n  ⊢ Wt t G x h ^ 2 ≤ 2e46 * (x h ^ 2 + x (bar h) ^ 2)
    grw [Wt, div_pow, ← Wt_den T, add_sq_le, mul_pow, ← sq_abs (t * _), (tρ_le T G h).trans (c := 1) (by norm_num)]; norm_num; /-> ⊢ 2 * (x h ^ 2 + x (bar h) ^ 2) / (1 / 10000000000000000000000000000000000000000000000) ≤ 20000000000000000000000000000000000000000000000 * (x h ^ 2 + x (bar h) ^ 2) -/ linarith
  --> ⊢ 𝔼 h, 2e46 * (x h ^ 2 + x (bar h) ^ 2) ≤ 4e46 * nq x
  · ex_lin; rw [ex_bar (x · ^ 2), nq]; /-> ⊢ 2e46 * (𝔼 i, x i ^ 2 + 𝔼 h, x h ^ 2) ≤ 4e46 * 𝔼 i, x i ^ 2 -/ linarith
lemma Qt_add (x z) : Qt t G (x + c • z) = Qt t G x + ((2 * c) • x + c ^ 2 • z) ⬝ᵥ (z + t • Sv G (Wt t G (src G z))) := by
  rw [dotProduct_add, dotProduct_smul, Sv_dot, sum_congr rfl fun h _ => ite_eq_left_iff.2 fun k => by simp [Wt, src, ρE_heavy k], Fintype.sum_prod_type]
  --> ⊢ Qt t G (x + c • z) = Qt t G x + (((2 * c) • x + c ^ 2 • z) ⬝ᵥ z + t • ∑ x_1, ∑ y, ((2 * c) • x + c ^ 2 • z) (G (x_1, y)) * Wt t G (src G z) (bar (x_1, y)))
  rw [Qt, Qt, add_add_add_comm (x ⬝ᵥ x), smul_sum, ← sum_add_distrib]; congr 1
  --> ⊢ (x + c • z) ⬝ᵥ (x + c • z) = x ⬝ᵥ x + ((2 * c) • x + c ^ 2 • z) ⬝ᵥ z
  · simp [dotProduct_comm z]; /-> ⊢ x ⬝ᵥ x + c * x ⬝ᵥ z + c * (x ⬝ᵥ z + c * z ⬝ᵥ z) = x ⬝ᵥ x + (2 * c * x ⬝ᵥ z + c ^ 2 * z ⬝ᵥ z) -/ ring
  --> ⊢ ∑ e, EE (t * ρE G (e, true)) ((x + c • z) (G (e, true))) ((x + c • z) (G (e, false))) = ∑ x_1, (EE (t * ρE G (x_1, true)) (x (G (x_1, true))) (x (G (x_1, false))) + t • …)
  scongr e he; simp [Wt, src, EE, bar, show ρE G (e, false) = _ from ρE_bar (h := (e, true))]; /-> e : Ed n;  he : e ∈ univ  ⊢ (long) -/ ring
lemma ihara (G : Gr n) (φ ζ) : ∃ d, nq d ≤ 1e49 * nq (ζ + t • TG G ζ - src G φ) ∧ nq ζ ≤ 1e48 * (nq (φ - t • Sv G ζ) + nq (ζ + t • TG G ζ - src G φ)) ∧
    ∀ x (c : ℝ), Qt t G (x + c • (φ - t • Sv G ζ)) = Qt t G x + ((2 * c) • x + c ^ 2 • (φ - t • Sv G ζ)) ⬝ᵥ (φ - d) := by
  set z := φ - t • Sv G ζ; set e := ζ + t • TG G ζ - src G φ
  --> ⊢ ∃ d, nq d ≤ 1e49 * nq e ∧ nq ζ ≤ 1e48 * (nq z + nq e) ∧ ∀ (x : Vt n → ℝ) (c : ℝ), Qt t G (x + c • z) = Qt t G x + ((2 * c) • x + c ^ 2 • z) ⬝ᵥ (φ - d)
  have A (h) : e h = ζ h - t * ρE G h * ζ (bar h) - src G z h := by
    by_cases k : Lt G (G h) <;> simp [e, z, src, Sv, TG_eq, ls, k, sib, ρE_heavy]; /-> k : Lt G (G h)  ⊢ ζ h + t * (ρE G h * (∑ k ∈ str G (G h), ζ (bar k) - ζ (bar h))) - ρE G h * φ (G h) = ζ h - t * ρE G h * ζ (bar h) - ρE G h * (φ (G h) - t * ∑ k ∈ str G (G h), ζ (bar k)) -/ ring
  have B : ζ = Wt t G (src G z) + Wt t G e := by
    ext h; have := (Wt_den T G h).trans_lt' (c := 0) (by norm_num); simp only [Pi.add_apply, Wt, A, bar_bar, ρE_bar]; generalize t * _ = τ at *; /-> h : He n;  τ : ℝ;  this : 0 < 1 - τ ^ 2  ⊢ ζ h = (src G z h + τ * src G z (bar h)) / (1 - τ ^ 2) + (ζ h - τ * ζ (bar h) - src G z h + τ * (ζ (bar h) - τ * ζ h - src G z (bar h))) / (1 - τ ^ 2) -/ field
  have := T.1; have := nq_nonneg e; have := nq_nonneg z
  --> this✝¹ : 0 ≤ t;  this✝ : 0 ≤ nq e;  this : 0 ≤ nq z
  refine ⟨t • Sv G (Wt t G e), by grw [nq_smul, Sv_nq, Wt_nq T, T.2]; /-> ⊢ 1 ^ 2 * (148 * (4e46 * nq e)) ≤ 1e49 * nq e -/ linarith,
    by grw [B, nq_add, add_sq_le, sq_sqrt (nq_nonneg _), sq_sqrt (nq_nonneg _), Wt_nq T, Wt_nq T, src_nq]; linarith, fun x c => ?_⟩
  --> x : Vt n → ℝ;  c : ℝ
  --> ⊢ Qt t G (x + c • z) = Qt t G x + ((2 * c) • x + c ^ 2 • z) ⬝ᵥ (φ - t • Sv G (Wt t G e))
  rw [Qt_add T, eq_sub_of_add_eq B.symm]; congr 2; ext v; simp [z, Sv]; /-> v : Vt n  ⊢ ((φ v - if #(str G v) < 37 then t * ∑ h ∈ str G v, ζ (bar h) else 0) + if #(str G v) < 37 then t * (∑ h ∈ str G v, ζ (bar h) - ∑ x ∈ str G v, Wt t G e (bar x)) else 0) = φ v - if #(str G v) < 37 then t * ∑ x ∈ str G v, Wt t G e (bar x) else 0 -/ split_ifs <;> ring
def Gp (t c : ℝ) := Ng fun _ G x => c * x ⬝ᵥ x - Qt t G x
lemma Gp.move {d} (H : Gp t c) (S : s ∈ Set.Icc 0 1) (k : d ≤ c - 37e46 * |s - t|) : Gp s d := Ng.mono H fun n G x => by
  --> ⊢ d * x ⬝ᵥ x - Qt s G x ≤ c * x ⬝ᵥ x - Qt t G x
  have := dot_nonneg x
  --> this : 0 ≤ x ⬝ᵥ x
  suffices Qt t G x - Qt s G x ≤ 1e46 * |s - t| * (37 * x ⬝ᵥ x) by grw [k]; /-> this : Qt t G x - Qt s G x ≤ 1e46 * |s - t| * (37 * x ⬝ᵥ x)  ⊢ (c - 37e46 * |s - t|) * x ⬝ᵥ x - Qt s G x ≤ c * x ⬝ᵥ x - Qt t G x -/ linarith
  grw [← ρE_sum (G := G), Qt, Qt, add_sub_add_left_eq_sub, ← sum_sub_distrib, Fintype.sum_prod_type, mul_sum]; gcongr with e
  --> e : Ed n;  a✝ : e ∈ univ
  --> ⊢ EE (t * ρE G (e, true)) (x (G (e, true))) (x (G (e, false))) - EE (s * ρE G (e, true)) (x (G (e, true))) (x (G (e, false))) ≤ 1e46 * |s - t| * ∑ y, ρE G (e, y) * x (G (e, y)) ^ 2
  have E {τ : ℝ} (h : |τ| ≤ 1 - 1e-23) (a b) : EE τ a b = (a + b) ^ 2 / 2 * (1 - τ)⁻¹ + (a - b) ^ 2 / 2 * (1 - -τ)⁻¹ - a ^ 2 - b ^ 2 := by
    have ⟨_, _⟩ : 0 < 1 - τ ∧ 0 < 1 - -τ := by constructor <;> linarith [abs_le.1 h]
    rw [EE, show 1 - τ ^ 2 = (1 - τ) * (1 - -τ) by ring]; /-> ⊢ (τ ^ 2 * (a ^ 2 + b ^ 2) + 2 * τ * a * b) / ((1 - τ) * (1 - -τ)) = … -/ field
  have L {a b : ℝ} (h : |a| ≤ 1 - 1e-23) (k : |b| ≤ 1 - 1e-23) : (1 - a)⁻¹ ≤ (1 - b)⁻¹ + 1e46 * |b - a| := by
    replace h := le_of_abs_le h; replace k := le_of_abs_le k
    --> h : a ≤ 1 - 1e-23;  k : b ≤ 1 - 1e-23
    have ⟨u, v⟩ : 0 < 1 - a ∧ 0 < 1 - b := by constructor <;> linarith
    grw [← sub_le_iff_le_add', inv_sub_inv u.ne' v.ne', show 1 - b - (1 - a) ≤ |b - a| by linarith [neg_le_abs (b - a)]]
    --> ⊢ |b - a| / ((1 - a) * (1 - b)) ≤ 1e46 * |b - a|
    have := abs_nonneg (b - a); generalize |b - a| = c at *; grw [h, k]; norm_num; /-> H : Gp t c✝;  k✝ : d ≤ c✝ - 37e46 * |s - t|;  this : 0 ≤ c  ⊢ c / (1 / 10000000000000000000000000000000000000000000000) ≤ 10000000000000000000000000000000000000000000000 * c -/ linarith
  have a := tρ_le T G (e, true); have b := tρ_le S G (e, true)
  --> a : |t * ρE G (e, true)| ≤ 1 - 1e-23;  b : |s * ρE G (e, true)| ≤ 1 - 1e-23
  grw [E a, E b, L a b, L ((abs_neg _).trans_le a) ((abs_neg _).trans_le b), neg_sub_neg, abs_sub_comm (t * _), ← sub_mul, abs_mul, abs_of_nonneg (ρE_mem ..).1,
    Fintype.sum_bool, show ρE G (e, false) = _ from ρE_bar (h := (e, true))]; linarith
def Cap (c : ℝ) := √(1e48 * (1e49 / c ^ 2 + 1))
lemma Gp.apriori (H : Gp t c) (p : 0 < c) (q : 0 < s) (M) : ∀ᶠ ω in 𝓦, ∀ ζ, ‖ζ‖ ≤ M → nq ζ ≤ Cap c ^ 2 * nq (ζ + t • TG ω.2 ζ) + s := by
  obtain ⟨δ, q, e⟩ := exists_pos_mul_lt q (2e48 / c * (37 * M) ^ 2)
  --> δ : ℝ;  q : 0 < δ;  e : 2e48 / c * (37 * M) ^ 2 * δ < s
  refine (H δ q).mono fun ⟨n, G⟩ ⟨N, a, b⟩ ζ m => ?_
  --> x✝¹ : Sigma Gr;  n : ℕ;  G : Gr n
  --> x✝ : NP ((fun x G x_1 => c * x_1 ⬝ᵥ x_1 - Qt t G x_1) ⟨n, G⟩.fst ⟨n, G⟩.snd) (δ * (↑⟨n, G⟩.fst + 1))
  --> ζ : He ⟨n, G⟩.fst → ℝ;  m : ‖ζ‖ ≤ M;  N : Law (Vt ⟨n, G⟩.fst);  a : N.mass ≤ δ * (↑⟨n, G⟩.fst + 1)
  --> b : ∀ (x : Vt ⟨n, G⟩.fst → ℝ), (fun x G x_1 => c * x_1 ⬝ᵥ x_1 - Qt t G x_1) ⟨n, G⟩.fst ⟨n, G⟩.snd x ≤ ↑N fun x_1 => x x_1 ^ 2
  --> ⊢ nq ζ ≤ Cap c ^ 2 * nq (ζ + t • (TG ⟨n, G⟩.snd) ζ) + s
  obtain ⟨d, i, j, k⟩ := ihara T G 0 ζ
  --> d : Vt n → ℝ;  i : nq d ≤ 1e49 * nq (ζ + t • (TG G) ζ - src G 0)
  --> j : nq ζ ≤ 1e48 * (nq (0 - t • Sv G ζ) + nq (ζ + t • (TG G) ζ - src G 0))
  --> k : ∀ (x : Vt n → ℝ) (c : ℝ), Qt t G (x + c • (0 - t • Sv G ζ)) = Qt t G x + ((2 * c) • x + c ^ 2 • (0 - t • Sv G ζ)) ⬝ᵥ (0 - d)
  have l := N.sq_le (x := 0 - t • Sv G ζ) (c := 37 * M) fun v => by simp; /-> v : Vt ⟨n, G⟩.fst  ⊢ |t| * |Sv G ζ v| ≤ 37 * M -/ grw [Sv_bd, abs_of_nonneg T.1, T.2, m, one_mul]
  --> l : (↑N fun x => (0 - t • Sv G ζ) x ^ 2) ≤ (37 * M) ^ 2 * N.mass
  generalize 0 - t • Sv G ζ = z at *; specialize k 0 1; specialize b z
  --> z : Vt n → ℝ
  --> b : (fun x G x_1 => c * x_1 ⬝ᵥ x_1 - Qt t G x_1) ⟨n, G⟩.fst ⟨n, G⟩.snd z ≤ ↑N fun x => z x ^ 2
  --> j : nq ζ ≤ 1e48 * (nq z + nq (ζ + t • (TG G) ζ - src G 0))
  --> k : Qt t G (0 + 1 • z) = Qt t G 0 + ((2 * 1) • 0 + 1 ^ 2 • z) ⬝ᵥ (0 - d)
  --> l : (↑N fun x => z x ^ 2) ≤ (37 * M) ^ 2 * N.mass
  rw [show src G 0 = 0 from funext fun _ => mul_zero _, sub_zero] at i j
  --> i : nq d ≤ 1e49 * nq (ζ + t • (TG G) ζ);  j : nq ζ ≤ 1e48 * (nq z + nq (ζ + t • (TG G) ζ))
  simp [Qt.eq_1 _ _ 0, EE] at k; dsimp +instances only at *; grw [l, a, k] at b
  --> x✝ : NP (fun x => c * x ⬝ᵥ x - Qt t G x) (δ * (↑n + 1));  a : N.mass ≤ δ * (↑n + 1)
  --> b : c * z ⬝ᵥ z - -(z ⬝ᵥ d) ≤ (37 * M) ^ 2 * (δ * (↑n + 1));  k : Qt t G z = -(z ⬝ᵥ d)
  --> ⊢ nq ζ ≤ Cap c ^ 2 * nq (ζ + t • (TG G) ζ) + s
  have := dot_nonneg (c • z + d); simp [dotProduct_comm d z, nq_dot z, nq_dot d, -dot_nonneg] at this b
  --> this : 0 ≤ c * (c * (nq z * (↑n + 1)) + z ⬝ᵥ d) + (c * z ⬝ᵥ d + nq d * (↑n + 1))
  --> b : c * (nq z * (↑n + 1)) + z ⬝ᵥ d ≤ (37 * M) ^ 2 * (δ * (↑n + 1))
  grw [j, ← e, show nq z ≤ (nq d + 2 * c * (37 * M) ^ 2 * δ) / c ^ 2 by field_simp; /-> ⊢ nq z * c ^ 2 ≤ nq d + 2 * c * 37 ^ 2 * M ^ 2 * δ -/ nlinarith only [this, mul_le_mul_of_nonneg_left b p.le, n.cast_nonneg (α := ℝ)],
    i, Cap, sq_sqrt (by positivity)]; apply le_of_eq; /-> ⊢ 1e48 * ((1e49 * nq (ζ + t • (TG G) ζ) + 2 * c * (37 * M) ^ 2 * δ) / c ^ 2 + nq (ζ + t • (TG G) ζ)) = 1e48 * (1e49 / c ^ 2 + 1) * nq (ζ + t • (TG G) ζ) + 2e48 / c * (37 * M) ^ 2 * δ -/ field

end
end Numerics
end

section -- A.Boot

namespace Numerics
noncomputable section
open Finset hiding Icc Ico Ioo Ioc Ici Ioi Iic Iio mem_Icc mem_Ico mem_Ioo mem_Ioc mem_Ioi mem_Ici
set_option autoImplicit false
set_option maxHeartbeats 400000
open Real Filter MeasureTheory Topology
open scoped BigOperators
abbrev SN := Seminorm ℝ (Polynomial ℝ)
variable {n R : ℕ} {G : Gr n} {t s c B C : ℝ} {ν : SN} {ψ : Fam ℝ}
lemma le_lim {f : ℝ → ℝ} (h : ∀ d > 0, c ≤ f d) (k : Continuous f := by fun_prop) : c ≤ f 0 :=
  ge_of_tendsto (k.continuousWithinAt (s := .Ioi 0)) (eventually_nhdsWithin_of_forall h)
lemma ex_semi (P : Polynomial ℝ → ℝ → Prop) (E : ∀ j : ℕ, ∃ a, P (.X ^ j) a) (A : ∀ p q a b, P p a → P q b → P (p + q) (a + b))
    (S : ∀ p a b (c : ℝ), P p a → |c| * a ≤ b → P (c • p) b) (N : ∀ p a, P p a → 0 ≤ a) : ∃ ν : SN, (∀ p a, P p a → ν p ≤ a) ∧ ∀ p, ∀ d > 0, P p (ν p + d) := by
  have E (p) : ∃ a, P p a := p.induction_on' (fun _ _ ⟨_, a⟩ ⟨_, b⟩ => ⟨_, A _ _ _ _ a b⟩) fun j c =>
    Polynomial.smul_X_eq_monomial (R := ℝ) ▸ ⟨_, S _ _ _ c (E j).choose_spec le_rfl⟩
  have a (p a) : P p a → sInf {a | P p a} ≤ a := csInf_le ⟨0, N p⟩
  have b (p d) (h : 0 < d) : P p (sInf {a | P p a} + d) := by
    obtain ⟨a, h, k⟩ := Real.lt_sInf_add_pos (E p) h; /-> a : ℝ;  h : a ∈ P p;  k : a < sInf (P p) + d -/ simpa using S _ _ _ 1 h (by simpa using! k.le)
  exact ⟨.ofSMulLE (fun p => sInf {a | P p a}) ((a _ _ (by simpa using S _ _ 0 0 (E 0).choose_spec)).antisymm (sInf_nonneg (N 0)))
    (fun p q => by simpa using le_lim fun d h => a _ _ (A _ _ _ _ (b p d h) (b q d h)))
    (fun c p => by simpa using le_lim fun d h => a _ _ (S _ _ _ c (b p d h) le_rfl)), a, b⟩
def Dn (ν : SN) (t : ℝ) := ∀ p, ∀ d > 0, ∃ q, ν (q + t • (.X * q) - p) ≤ d
def Ap (ν : SN) (t C : ℝ) := ∀ p, ν p ≤ C * ν (p + t • (.X * p))
lemma Dn.step (D : Dn ν t) (A : Ap ν t C) (X : ∀ p, ν (.X * p) ≤ B * ν p) (b : 0 ≤ B) (k : |s - t| * (B * C) ≤ 2⁻¹) : Dn ν s := fun p d h => by
  --> ⊢ ∃ q, ν (q + s • (Polynomial.X * q) - p) ≤ d
  suffices ∀ j : ℕ, ∃ q, ν (q + s • (.X * q) - p) ≤ d / 2 + 2⁻¹ ^ j * ν p by
    --> this : ∀ (j : ℕ), ∃ q, ν (q + s • (Polynomial.X * q) - p) ≤ d / 2 + 2⁻¹ ^ j * ν p
    obtain ⟨j, e⟩ := (((tendsto_pow_atTop_nhds_zero_of_lt_one (by simp) two_inv_lt_one).mul_const (ν p)).eventually_le_const (u := d / 2) (by simpa)).exists
    --> j : ℕ;  e : 2⁻¹ ^ j * ν p ≤ d / 2
    exact (this j).imp fun _ _ => by linarith
  intro j
  --> j : ℕ
  induction j with
  --> ⊢ ∃ q, ν (q + s • (Polynomial.X * q) - p) ≤ d / 2 + 2⁻¹ ^ 0 * ν p
  | zero => exact ⟨0, by simp; /-> ⊢ 0 ≤ d / 2 -/ positivity⟩
  | succ j i =>
    --> i : ∃ q, ν (q + s • (Polynomial.X * q) - p) ≤ d / 2 + 2⁻¹ ^ j * ν p
    --> ⊢ ∃ q, ν (q + s • (Polynomial.X * q) - p) ≤ d / 2 + 2⁻¹ ^ (j + 1) * ν p
    obtain ⟨q, i⟩ := i; obtain ⟨r, a⟩ := D (q + s • (.X * q) - p) (d / 6) (by positivity)
    --> q : Polynomial ℝ;  i : ν (q + s • (Polynomial.X * q) - p) ≤ d / 2 + 2⁻¹ ^ j * ν p;  r : Polynomial ℝ
    --> a : ν (r + t • (Polynomial.X * r) - (q + s • (Polynomial.X * q) - p)) ≤ d / 6
    refine ⟨q - r, ?_⟩
    --> ⊢ ν (q - r + s • (Polynomial.X * (q - r)) - p) ≤ d / 2 + 2⁻¹ ^ (j + 1) * ν p
    grw [show q - r + s • (.X * (q - r)) - p = -(r + t • (.X * r) - (q + s • (.X * q) - p)) - (s - t) • (.X * r) by rw [mul_sub]; /-> ⊢ q - r + s • (Polynomial.X * q - Polynomial.X * r) - p = … -/ module,
      map_sub_le_add, map_neg_eq_map, map_smul_eq_mul, X, A r, ← mul_assoc B, ← mul_assoc, norm_eq_abs, k, le_map_add_map_sub ν (r + _) (q + s • (.X * q) - p), pow_succ]
    --> ⊢ ν (r + t • (Polynomial.X * r) - (q + s • (Polynomial.X * q) - p)) + 2⁻¹ * (ν (q + s • (Polynomial.X * q) - p) + ν (r + t • (Polynomial.X * r) - (q + s • (Polynomial.X * q) - p))) ≤ d / 2 + 2⁻¹ ^ j * 2⁻¹ * ν p
    linarith
variable [HF]
def Nice (ν : SN) := (∀ p, ν (.X * p) ≤ (36 + 1e6 * |KB 6 0|) * ν p) ∧ ∀ t ∈ Set.Icc 0 1, ∀ c > 0, Gp t c → Ap ν t (Cap c + 100)
def GG (t : ℝ) := t ∈ Set.Icc 0 1 ∧ ∀ ν, Nice ν → Dn ν t
def ζG (G : Gr n) (ψ : Fam ℝ) (p : Polynomial ℝ) := p.aeval (TG G) (src G (tsr G ψ))
namespace Bl
variable (H : Bl R R ψ)
include H
lemma ζ_bd (p) : ∃ M, ∀ n (G : Gr n), ‖ζG G ψ p‖ ≤ M := by
  obtain ⟨c, h⟩ := H.tsr
  --> c : ℝ
  --> h : ∀ (n : ℕ) (G : Gr n), (∀ (v : Vt n), |Numerics.tst G (ψ G) v| ≤ c) ∧ ‖Numerics.tsr G ψ‖ ≤ 1e11 * c
  refine ⟨∑ j ∈ range (p.natDegree + 1), ‖p.coeff j‖ * (36 ^ j * (1e11 * c)), fun n G => ?_⟩
  --> n : ℕ;  G : Gr n  ⊢ ‖ζG G ψ p‖ ≤ ∑ j ∈ range (p.natDegree + 1), ‖p.coeff j‖ * (36 ^ j * (1e11 * c))
  grw [ζG, p.aeval_eq_sum_range, LinearMap.sum_apply, norm_sum_le]; gcongr; /-> i : ℕ;  a✝ : i ∈ range (p.natDegree + 1)  ⊢ ‖(p.coeff i • TG G ^ i) (src G (Numerics.tsr G ψ))‖ ≤ ‖p.coeff i‖ * (36 ^ i * (1e11 * c)) -/ grw [LinearMap.smul_apply, norm_smul, TG_bd, src_bd, (h ..).2]
lemma semi : ∃ ν, Nice ν ∧ ∀ p, ∀ d > 0, ∀ᶠ ω in 𝓦, nq (ζG ω.2 ψ p) ≤ (ν p + d) ^ 2 := by
  obtain ⟨ν, a, b⟩ := ex_semi (fun p a => 0 ≤ a ∧ ∀ᶠ ω in 𝓦, nq (ζG ω.2 ψ p) ≤ a ^ 2)
    (fun j => (H.ζ_bd (.X ^ j)).imp fun _ h => ⟨(norm_nonneg _).trans (h 0 0), .of_forall fun _ => nq_le fun _ => (norm_le_pi_norm (ζG _ _ _) _).trans (h _ _)⟩)
    (fun p q a b ⟨u, h⟩ ⟨v, k⟩ => ⟨by positivity, (h.and k).mono fun ω h => by
      --> p q : Polynomial ℝ;  a b : ℝ;  x✝¹ : 0 ≤ a ∧ ∀ᶠ (ω : Sigma Gr) in 𝓦, nq (ζG ω.snd ψ p) ≤ a ^ 2
      --> x✝ : 0 ≤ b ∧ ∀ᶠ (ω : Sigma Gr) in 𝓦, nq (ζG ω.snd ψ q) ≤ b ^ 2;  u : 0 ≤ a
      --> h✝ : ∀ᶠ (ω : Sigma Gr) in 𝓦, nq (ζG ω.snd ψ p) ≤ a ^ 2;  v : 0 ≤ b
      --> k : ∀ᶠ (ω : Sigma Gr) in 𝓦, nq (ζG ω.snd ψ q) ≤ b ^ 2;  ω : Sigma Gr
      --> h : nq (ζG ω.snd ψ p) ≤ a ^ 2 ∧ nq (ζG ω.snd ψ q) ≤ b ^ 2  ⊢ nq (ζG ω.snd ψ (p + q)) ≤ (a + b) ^ 2
      grw [ζG, map_add, LinearMap.add_apply, nq_add, ← ζG, ← ζG, h.1, h.2]; /-> ⊢ (√(a ^ 2) + √(b ^ 2)) ^ 2 ≤ (a + b) ^ 2 -/ simp [u, v]⟩)
    (fun p a b c ⟨u, h⟩ k => ⟨le_trans (by positivity) k, h.mono fun ω h => by grw [← k, mul_pow, ← h]; simp [ζG, nq_smul]⟩) fun _ _ => And.left
  --> ν : SN
  --> a : ∀ (p : Polynomial ℝ) (a : ℝ), (0 ≤ a ∧ ∀ᶠ (ω : Sigma Gr) in 𝓦, nq (ζG ω.snd ψ p) ≤ a ^ 2) → ν p ≤ a
  --> b : ∀ (p : Polynomial ℝ), ∀ d > 0, 0 ≤ ν p + d ∧ ∀ᶠ (ω : Sigma Gr) in 𝓦, nq (ζG ω.snd ψ p) ≤ (ν p + d) ^ 2
  refine ⟨ν, ⟨fun p => ?_, fun t T c q g p => ?_⟩, (b · · · |>.2)⟩
  --> p : Polynomial ℝ  ⊢ ν (Polynomial.X * p) ≤ (36 + 1e6 * |KB 6 0|) * ν p
  · have := le_lim fun d h => a (.X * p) (36 * (ν p + d)) ⟨by positivity, (b p d h).2.mono fun ω h => by grw [mul_pow, ← h, sq, ← TG_nq (G := ω.2)]; /-> d : ℝ;  h✝ : d > 0;  ω : Sigma Gr;  h : nq (ζG ω.snd ψ p) ≤ (ν p + d) ^ 2  ⊢ nq (ζG ω.snd ψ (Polynomial.X * p)) ≤ nq ((TG ω.snd) (ζG ω.snd ψ p)) -/ simp [ζG]⟩
    --> this : ν (Polynomial.X * p) ≤ 36 * (ν p + 0)
    grw [this, ← abs_nonneg]; /-> ⊢ 36 * (ν p + 0) ≤ (36 + 1e6 * 0) * ν p -/ simp
  --> t : ℝ;  T : t ∈ Set.Icc 0 1;  c : ℝ;  q : c > 0;  g : Gp t c;  p : Polynomial ℝ
  --> ⊢ ν p ≤ (Cap c + 100) * ν (p + t • (Polynomial.X * p))
  obtain ⟨M, m⟩ := H.ζ_bd p
  --> M : ℝ;  m : ∀ (n : ℕ) (G : Gr n), ‖ζG G ψ p‖ ≤ M
  have z : 0 < Cap c := by unfold Cap; /-> ⊢ 0 < √(1e48 * (1e49 / c ^ 2 + 1)) -/ positivity
  have := le_lim fun d h => a p (Cap c * (ν (p + t • (.X * p)) + d + d)) ⟨by positivity, by
    --> d : ℝ;  h : d > 0
    --> ⊢ ∀ᶠ (ω : Sigma Gr) in 𝓦, nq (ζG ω.snd ψ p) ≤ (Cap c * (ν (p + t • (Polynomial.X * p)) + d + d)) ^ 2
    filter_upwards [(b (p + t • (.X * p)) d h).2, g.apriori T q (s := Cap c ^ 2 * d ^ 2) (by positivity) M] with ω i j
    --> ω : Sigma Gr
    --> i : nq (ζG ω.snd ψ (p + t • (Polynomial.X * p))) ≤ (ν (p + t • (Polynomial.X * p)) + d) ^ 2
    --> j : ∀ (ζ : He ω.fst → ℝ), ‖ζ‖ ≤ M → nq ζ ≤ Cap c ^ 2 * nq (ζ + t • (TG ω.snd) ζ) + Cap c ^ 2 * d ^ 2
    grw [j _ (m ..), mul_pow, ← pow_add_pow_le (by positivity) h.le two_ne_zero, ← i, ← mul_add]; /-> ⊢ Cap c ^ 2 * (nq (ζG ω.snd ψ p + t • (TG ω.snd) (ζG ω.snd ψ p)) + d ^ 2) ≤ Cap c ^ 2 * (nq (ζG ω.snd ψ (p + t • (Polynomial.X * p))) + d ^ 2) -/ simp [ζG]⟩
  --> this : ν p ≤ Cap c * (ν (p + t • (Polynomial.X * p)) + 0 + 0)
  simp at this; /-> this : ν p ≤ Cap c * ν (p + t • (Polynomial.X * p)) -/ linarith [apply_nonneg ν (p + t • (.X * p))]
lemma solve : ∃ C, ∀ t, GG t → ∀ d > 0, ∃ p, ∀ᶠ ω in 𝓦, nq (ζG ω.2 ψ (p + t • (.X * p) - 1)) ≤ d ∧ |αG ω.2 ψ p| ≤ C := by
  obtain ⟨ν, N, n⟩ := H.semi; obtain ⟨J, m, c, Y, y, P⟩ := path H; obtain ⟨_, w⟩ := H.tsr
  --> ν : SN;  N : Nice ν
  --> n : ∀ (p : Polynomial ℝ), ∀ d > 0, ∀ᶠ (ω : Sigma Gr) in 𝓦, nq (ζG ω.snd ψ p) ≤ (ν p + d) ^ 2;  J : ℕ
  --> m c : ℝ;  Y : ℕ → Atom → ℝ;  y : ∀ (K : ℕ), Nrm (Y K) c
  --> P : ∀ (p : Polynomial ℝ) (a : ℝ), (∀ (K : ℕ), Nrm (((Polynomial.aeval (TL K)) p) (Y K)) a) → ∀ᶠ (ω : Sigma Gr) in 𝓦, |αG ω.snd ψ (Polynomial.X ^ J * p)| ≤ 1 + 130 * a * m
  --> w✝ : ℝ
  --> w : ∀ (n : ℕ) (G : Gr n), (∀ (v : Vt n), |Numerics.tst G (ψ G) v| ≤ w✝) ∧ ‖Numerics.tsr G ψ‖ ≤ 1e11 * w✝
  have X {K} {p : Polynomial ℝ} {a} (h : Nrm (p.aeval (TL K) (Y K)) a) : Nrm ((Polynomial.X * p).aeval (TL K) (Y K)) ((36 + 1e6 * |KB 6 0|) * a) := by
    simpa using h.tl.mono (by linarith [h.nonneg])
  obtain ⟨μ, a, b⟩ := ex_semi (fun p a => ∀ K, Nrm (p.aeval (TL K) (Y K)) a) (Nat.rec ⟨c, by simpa⟩ fun j ⟨_, h⟩ => ⟨_, fun K => by rw [pow_succ']; /-> w : ∀ (n : ℕ) (G : Gr n), (∀ (v : Vt n), |Numerics.tst G (ψ G) v| ≤ w✝¹) ∧ ‖Numerics.tsr G ψ‖ ≤ 1e11 * w✝¹;  j : ℕ;  x✝ : ∃ a, ∀ (K : ℕ), Nrm (((Polynomial.aeval (TL K)) (Polynomial.X ^ j)) (Y K)) a;  h : ∀ (K : ℕ), Nrm (((Polynomial.aeval (TL K)) (Polynomial.X ^ j)) (Y K)) w✝;  K : ℕ  ⊢ Nrm (((Polynomial.aeval (TL K)) (Polynomial.X * Polynomial.X ^ j)) (Y K)) (?m.316 j x✝ w✝ h) -/ exact X (h K)⟩)
    (fun _ _ _ _ h k K => by simpa using (h K).add (k K)) (fun _ _ _ c h k K => by simpa using ((h K).smul c).mono k) fun _ _ h => (h 0).nonneg
  --> μ : SN
  --> a : ∀ (p : Polynomial ℝ) (a : ℝ), (∀ (K : ℕ), Nrm (((Polynomial.aeval (TL K)) p) (Y K)) a) → μ p ≤ a
  --> b : ∀ (p : Polynomial ℝ), ∀ d > 0, ∀ (K : ℕ), Nrm (((Polynomial.aeval (TL K)) p) (Y K)) (μ p + d)
  have A (t) (T : t ∈ Set.Icc 0 1) : Ap μ t 100 := fun p => by
    --> t : ℝ;  T : t ∈ Set.Icc 0 1;  p : Polynomial ℝ  ⊢ μ p ≤ 100 * μ (p + t • (Polynomial.X * p))
    linarith [le_lim fun d h => a p (μ (p + t • (.X * p)) + d + 0.99 * (μ p + d)) fun K => (b p d h K).apriori T.1 T.2 (by simpa using b (p + t • (.X * p)) d h K)]
  have M : Nice (ν + μ) := ⟨fun p => by simp; linarith [N.1 p, le_lim fun d h => a _ _ fun K => X (b p d h K)], fun t T c h g p => by
    --> y : ∀ (K : ℕ), Nrm (Y K) c✝;  t : ℝ;  T : t ∈ Set.Icc 0 1;  h : c > 0;  g : Gp t c;  p : Polynomial ℝ
    --> ⊢ (ν + μ) p ≤ (Cap c + 100) * (ν + μ) (p + t • (Polynomial.X * p))
    simp; /-> ⊢ ν p + μ p ≤ (Cap c + 100) * (ν (p + t • (Polynomial.X * p)) + μ (p + t • (Polynomial.X * p))) -/ linarith [N.2 t T c h g p, A t T p, show 0 ≤ Cap c * μ (p + t • (.X * p)) by unfold Cap; /-> ⊢ 0 ≤ √(1e48 * (1e49 / c ^ 2 + 1)) * μ (p + t • (Polynomial.X * p)) -/ positivity]⟩
  obtain ⟨κ, i, j⟩ := ex_semi (fun p a => ∀ᶠ ω in 𝓦, |αG ω.2 ψ p| ≤ a)
    (fun j => let ⟨_, h⟩ := H.ζ_bd (.X ^ j); ⟨_, .of_forall fun ω => ex_abs fun _ =>
      abs_mul_le ((norm_le_pi_norm _ _).trans (w _ ω.2).2) ((norm_le_pi_norm _ _).trans (h _ ω.2))⟩)
    (fun _ _ _ _ h k => (h.and k).mono fun _ h => by grw [αG_add, abs_add_le, h.1, h.2])
    (fun _ _ _ _ h k => h.mono fun _ h => by grw [αG_smul, abs_mul, h, k]) fun _ _ h => (abs_nonneg _).trans h.exists.choose_spec
  --> κ : SN;  i : ∀ (p : Polynomial ℝ) (a : ℝ), (∀ᶠ (ω : Sigma Gr) in 𝓦, |αG ω.snd ψ p| ≤ a) → κ p ≤ a
  --> j : ∀ (p : Polynomial ℝ), ∀ d > 0, ∀ᶠ (ω : Sigma Gr) in 𝓦, |αG ω.snd ψ p| ≤ κ p + d
  let Q (J : ℕ) := ∃ C, ∀ t, GG t → ∀ d > 0, ∃ p, ν (p + t • (.X * p) - 1) ≤ d ∧ κ (.X ^ J * p) ≤ C
  have q : Q J := ⟨1 + 130 * (100 * (μ 1 + 1) + 1) * m, fun t g d h => (g.2 _ M 1 (min d 1) (by positivity)).imp fun p h => by
    --> t : ℝ;  g : GG t;  d : ℝ;  h✝ : d > 0;  p : Polynomial ℝ
    --> h : (ν + μ) (p + t • (Polynomial.X * p) - 1) ≤ min d 1
    --> ⊢ ν (p + t • (Polynomial.X * p) - 1) ≤ d ∧ κ (Polynomial.X ^ J * p) ≤ 1 + 130 * (100 * (μ 1 + 1) + 1) * m
    simp at h; have := apply_nonneg ν (p + t • (.X * p) - 1); have := apply_nonneg μ (p + t • (.X * p) - 1)
    --> h : ν (p + t • (Polynomial.X * p) - 1) + μ (p + t • (Polynomial.X * p) - 1) ≤ d ∧ ν (p + t • (Polynomial.X * p) - 1) + μ (p + t • (Polynomial.X * p) - 1) ≤ 1
    --> this✝ : 0 ≤ ν (p + t • (Polynomial.X * p) - 1);  this : 0 ≤ μ (p + t • (Polynomial.X * p) - 1)
    exact ⟨by linarith, i _ _ (P _ _ fun K => (b p 1 one_pos K).mono (by grw [A t g.1 p, le_map_add_map_sub μ (p + _) 1]; /-> K : ℕ  ⊢ 100 * (μ 1 + μ (p + t • (Polynomial.X * p) - 1)) + 1 ≤ 100 * (μ 1 + 1) + 1 -/ linarith))⟩⟩
  obtain ⟨C, q⟩ : Q 0 := Nat.decreasingInduction (motive := fun J _ => Q J) (fun J _ ⟨C, q⟩ => ⟨κ (.X ^ J) + C, fun t g d h => by
    --> P : ∀ (p : Polynomial ℝ) (a : ℝ), … → ∀ᶠ (ω : Sigma Gr) in 𝓦, |αG ω.snd ψ (Polynomial.X ^ J✝ * p)| ≤ 1 + 130 * a * m
    --> q✝ : Q J✝;  x✝¹ : J < J✝;  x✝ : Q (J + 1);  C : ℝ
    --> q : ∀ (t : ℝ), GG t → ∀ d > 0, ∃ p, ν (p + t • (Polynomial.X * p) - 1) ≤ d ∧ κ (Polynomial.X ^ (J + 1) * p) ≤ C
    --> t : ℝ;  g : GG t;  d : ℝ;  h : d > 0
    --> ⊢ ∃ p, ν (p + t • (Polynomial.X * p) - 1) ≤ d ∧ κ (Polynomial.X ^ J * p) ≤ κ (Polynomial.X ^ J) + C
    obtain ⟨d, h, e⟩ := exists_pos_mul_lt h (36 + 1e6 * |KB 6 0|); obtain ⟨p, a, b⟩ := q t g d h
    --> h✝ : d✝ > 0;  h : 0 < d;  e : (36 + 1e6 * |KB 6 0|) * d < d✝;  p : Polynomial ℝ
    --> a : ν (p + t • (Polynomial.X * p) - 1) ≤ d;  b : κ (Polynomial.X ^ (J + 1) * p) ≤ C
    --> ⊢ ∃ p, ν (p + t • (Polynomial.X * p) - 1) ≤ d✝ ∧ κ (Polynomial.X ^ J * p) ≤ κ (Polynomial.X ^ J) + C
    have T : ‖t‖ ≤ 1 := (abs_of_nonneg g.1.1).trans_le g.1.2
    refine ⟨1 - t • (.X * p), ?_, by grw [mul_sub, map_sub_le_add, mul_smul_comm, map_smul_eq_mul, T, ← b]; /-> ⊢ κ (Polynomial.X ^ J * 1) + 1 * κ (Polynomial.X ^ J * (Polynomial.X * p)) ≤ κ (Polynomial.X ^ J) + κ (Polynomial.X ^ (J + 1) * p) -/ simp [pow_succ, mul_assoc]⟩
    --> ⊢ ν (1 - t • (Polynomial.X * p) + t • (Polynomial.X * (1 - t • (Polynomial.X * p))) - 1) ≤ d✝
    trans ν (-t • (.X * (p + t • (.X * p) - 1)))
    --> ⊢ … ≤ ν (-t • (Polynomial.X * (p + t • (Polynomial.X * p) - 1)))
    · apply le_of_eq; congr 1; simp only [Algebra.smul_def, map_neg]; /-> ⊢ 1 - (algebraMap ℝ (Polynomial ℝ)) t * (Polynomial.X * p) + (algebraMap ℝ (Polynomial ℝ)) t * (Polynomial.X * (1 - (algebraMap ℝ (Polynomial ℝ)) t * (Polynomial.X * p))) - 1 = -(algebraMap ℝ (Polynomial ℝ)) t * (Polynomial.X * (p + (algebraMap ℝ (Polynomial ℝ)) t * (Polynomial.X * p) - 1)) -/ ring
    --> ⊢ ν (-t • (Polynomial.X * (p + t • (Polynomial.X * p) - 1))) ≤ d✝
    · grw [map_smul_eq_mul, norm_neg, T, N.1, a, e, one_mul]⟩) q J.zero_le
  refine ⟨C + 1, fun t g d h => ?_⟩
  --> t : ℝ;  g : GG t;  d : ℝ;  h : d > 0
  --> ⊢ ∃ p, ∀ᶠ (ω : Sigma Gr) in 𝓦, nq (ζG ω.snd ψ (p + t • (Polynomial.X * p) - 1)) ≤ d ∧ |αG ω.snd ψ p| ≤ C + 1
  have k : 0 < √d / 2 := by positivity
  exact (q t g _ k).imp fun p q => ((n _ _ k).mono fun _ e => by grw [e, q.1]; simp [h.le]).and ((j p 1 one_pos).mono fun _ e => by grw [e, ← q.2]; /-> p : Polynomial ℝ;  q : ν (p + t • (Polynomial.X * p) - 1) ≤ √d / 2 ∧ κ (Polynomial.X ^ 0 * p) ≤ C;  x✝ : Sigma Gr;  e : |αG x✝.snd ψ p| ≤ κ p + 1  ⊢ κ p + 1 ≤ κ (Polynomial.X ^ 0 * p) + 1 -/ simp)

lemma rank_one : ∃ C > 0, ∀ t, GG t → ∀ c > 0, Gp t c → Ng fun n G x => (x ⬝ᵥ Numerics.tsr G ψ) ^ 2 / (n + 1) - C * (Qt t G x + c * x ⬝ᵥ x) := by
  obtain ⟨B, S⟩ := H.solve; obtain ⟨m, w⟩ := H.tsr
  --> B : ℝ
  --> S : ∀ (t : ℝ), GG t → ∀ d > 0, ∃ p, ∀ᶠ (ω : Sigma Gr) in 𝓦, nq (ζG ω.snd ψ (p + t • (Polynomial.X * p) - 1)) ≤ d ∧ |αG ω.snd ψ p| ≤ B
  --> m : ℝ
  --> w : ∀ (n : ℕ) (G : Gr n), (∀ (v : Vt n), |Numerics.tst G (ψ G) v| ≤ m) ∧ ‖Numerics.tsr G ψ‖ ≤ 1e11 * m
  obtain ⟨C, C0, C1⟩ := exists_pos_lt_mul one_pos ((1e11 * m) ^ 2 + 4 * B + 3)
  --> C : ℝ;  C0 : 0 < C;  C1 : (1e11 * m) ^ 2 + 4 * B + 3 < C * 1
  refine ⟨C, C0, fun t g c p P δ q => ?_⟩
  --> t : ℝ;  g : GG t;  c : ℝ;  p : c > 0;  P : Gp t c;  δ : ℝ;  q : δ > 0
  --> ⊢ ∀ᶠ (ω : Sigma Gr) in 𝓦, NP ((fun n G x => …) ω.fst ω.snd) (δ * (↑ω.fst + 1))
  obtain ⟨r, S⟩ := S t g (1e-49 * c) (by positivity); obtain ⟨M, z⟩ := H.ζ_bd r
  --> r : Polynomial ℝ
  --> S : ∀ᶠ (ω : Sigma Gr) in 𝓦, nq (ζG ω.snd ψ (r + t • (Polynomial.X * r) - 1)) ≤ 1e-49 * c ∧ |αG ω.snd ψ r| ≤ B
  --> M : ℝ;  z : ∀ (n : ℕ) (G : Gr n), ‖ζG G ψ r‖ ≤ M
  obtain ⟨e, e0, e1⟩ := exists_pos_mul_lt one_pos ((1e11 * m + 37 * M) ^ 2)
  --> e : ℝ;  e0 : 0 < e;  e1 : (1e11 * m + 37 * M) ^ 2 * e < 1
  refine (S.and (P (min e (δ / (2 * C))) (by positivity))).mono fun ⟨n, G⟩ ⟨⟨a, b⟩, N, i, j⟩ => ?_
  --> x✝¹ : Sigma Gr;  n : ℕ;  G : Gr n
  --> x✝ : (nq (ζG ⟨n, G⟩.snd ψ (r + t • (Polynomial.X * r) - 1)) ≤ 1e-49 * c ∧ |αG ⟨n, G⟩.snd ψ r| ≤ B) ∧ NP ((fun x G x_1 => c * x_1 ⬝ᵥ x_1 - Qt t G x_1) ⟨n, G⟩.fst ⟨n, G⟩.snd) (min e (δ / (2 * C)) * (↑⟨n, G⟩.fst + 1))
  --> a : nq (ζG ⟨n, G⟩.snd ψ (r + t • (Polynomial.X * r) - 1)) ≤ 1e-49 * c;  b : |αG ⟨n, G⟩.snd ψ r| ≤ B
  --> N : Law (Vt ⟨n, G⟩.fst);  i : N.mass ≤ min e (δ / (2 * C)) * (↑⟨n, G⟩.fst + 1)
  --> j : ∀ (x : Vt ⟨n, G⟩.fst → ℝ), (fun x G x_1 => c * x_1 ⬝ᵥ x_1 - Qt t G x_1) ⟨n, G⟩.fst ⟨n, G⟩.snd x ≤ ↑N fun x_1 => x x_1 ^ 2
  --> ⊢ NP (… ⟨n, G⟩.fst ⟨n, G⟩.snd) (δ * (↑⟨n, G⟩.fst + 1))
  dsimp +instances only at *
  --> x✝ : (nq (ζG G ψ (r + t • (Polynomial.X * r) - 1)) ≤ 1e-49 * c ∧ |αG G ψ r| ≤ B) ∧ NP (fun x => c * x ⬝ᵥ x - Qt t G x) (min e (δ / (2 * C)) * (↑n + 1))
  --> a : nq (ζG G ψ (r + t • (Polynomial.X * r) - 1)) ≤ 1e-49 * c;  b : |αG G ψ r| ≤ B
  --> i : N.mass ≤ min e (δ / (2 * C)) * (↑n + 1)
  --> j : ∀ (x : Vt n → ℝ), c * x ⬝ᵥ x - Qt t G x ≤ ↑N fun x_1 => x x_1 ^ 2
  --> ⊢ NP (fun x => (x ⬝ᵥ Numerics.tsr G ψ) ^ 2 / (↑n + 1) - C * (Qt t G x + c * x ⬝ᵥ x)) (δ * (↑n + 1))
  refine (NP.smul (a := 2 * C) (by positivity) ⟨N, i, fun _ => le_rfl⟩).mono (fun x => ?_) (by grw [min_le_right]; /-> ⊢ 2 * C * (δ / (2 * C) * (↑n + 1)) ≤ δ * (↑n + 1) -/ simp [field])
  --> x : Vt ⟨n, G⟩.fst → ℝ
  --> ⊢ (x ⬝ᵥ Numerics.tsr G ψ) ^ 2 / (↑n + 1) - C * (Qt t G x + c * x ⬝ᵥ x) ≤ 2 * C * ↑N fun x_1 => x x_1 ^ 2
  replace w := (pi_norm_le_iff_of_nonempty _).1 (w n G).2
  --> w : ∀ (b : Vt n), ‖Numerics.tsr G ψ b‖ ≤ 1e11 * m
  have T := (abs_of_nonneg g.1.1).trans_le g.1.2
  --> T : |t| ≤ 1
  obtain ⟨d, D, -, E⟩ := ihara g.1 G (Numerics.tsr G ψ) (ζG G ψ r)
  --> d : Vt n → ℝ;  D : nq d ≤ 1e49 * nq (ζG G ψ r + t • (TG G) (ζG G ψ r) - src G (Numerics.tsr G ψ))
  --> E : ∀ (x : Vt n → ℝ) (c : ℝ), Qt t G (x + c • (Numerics.tsr G ψ - t • Sv G (ζG G ψ r))) = Qt t G x + ((2 * c) • x + c ^ 2 • (Numerics.tsr G ψ - t • Sv G (ζG G ψ r))) ⬝ᵥ (Numerics.tsr G ψ - d)
  replace D : d ⬝ᵥ d ≤ c * (n + 1) := by rw [nq_dot]; gcongr; simp [ζG] at a D; /-> D : nq d ≤ 1e49 * nq (((Polynomial.aeval (TG G)) r) (src G (Numerics.tsr G ψ)) + t • (TG G) (((Polynomial.aeval (TG G)) r) (src G (Numerics.tsr G ψ))) - src G (Numerics.tsr G ψ));  a : nq (((Polynomial.aeval (TG G)) r) (src G (Numerics.tsr G ψ)) + t • (TG G) (((Polynomial.aeval (TG G)) r) (src G (Numerics.tsr G ψ))) - src G (Numerics.tsr G ψ)) ≤ 1e-49 * c  ⊢ nq d ≤ c -/ linarith
  have L := N.sq_le (x := Numerics.tsr G ψ - t • Sv G (ζG G ψ r)) (c := 1e11 * m + 37 * M) fun v =>
    (abs_sub ..).trans (add_le_add (w v) ((abs_mul_le T (Sv_bd ..)).trans (by simp [z])))
  --> L : (↑N fun x => (Numerics.tsr G ψ - t • Sv G (ζG G ψ r)) x ^ 2) ≤ (1e11 * m + 37 * M) ^ 2 * N.mass
  grw [i, min_le_left, ← mul_assoc, e1.le] at L
  --> L : (↑N fun x => (Numerics.tsr G ψ - t • Sv G (ζG G ψ r)) x ^ 2) ≤ 1 * (↑n + 1)
  have F : (Numerics.tsr G ψ - t • Sv G (ζG G ψ r)) ⬝ᵥ Numerics.tsr G ψ ≤ (C - 3) * (n + 1) := by
    have : Numerics.tsr G ψ ⬝ᵥ Sv G (ζG G ψ r) = 4 * (n + 1) * αG G ψ r := by
      rw [Sv_dot, sum_congr rfl fun h _ => ite_eq_left_iff.2 fun k => by simp [Numerics.tsr, pr_heavy k], αG, ← ζG, ex_h]; /-> ⊢ ∑ h, Numerics.tsr G ψ (G h) * ζG G ψ r (bar h) = 4 * (↑n + 1) * ((∑ h, Numerics.tsr G ψ (G h) * ζG G ψ r (bar h)) / (↑n + 1) / 4) -/ field
    grw [dotProduct_comm, dotProduct_sub, dotProduct_smul, this, nq_dot, nq_le w, smul_eq_mul]
    --> ⊢ (1e11 * m) ^ 2 * (↑n + 1) - t * (4 * (↑n + 1) * αG G ψ r) ≤ (C - 3) * (↑n + 1)
    linear_combination (n + 1) * (C1 + 4 * neg_le_of_abs_le (abs_mul_le T b))
  generalize Numerics.tsr G ψ - t • _ = z at *; generalize Numerics.tsr G ψ = φ at E F
  --> z : Vt n → ℝ;  L : (↑N fun x => z x ^ 2) ≤ 1 * (↑n + 1);  φ : Vt n → ℝ
  --> E : ∀ (x : Vt n → ℝ) (c : ℝ), Qt t G (x + c • z) = Qt t G x + ((2 * c) • x + c ^ 2 • z) ⬝ᵥ (φ - d)
  --> F : z ⬝ᵥ φ ≤ (C - 3) * (↑n + 1)
  --> ⊢ (x ⬝ᵥ φ) ^ 2 / (↑n + 1) - C * (Qt t G x + c * x ⬝ᵥ x) ≤ 2 * C * ↑N fun x_1 => x x_1 ^ 2
  obtain ⟨l, e⟩ : ∃ l, x ⬝ᵥ φ = -l * C * (n + 1) := ⟨-(x ⬝ᵥ φ) / C / (n + 1), by field⟩
  specialize j (x + l • z)
  --> j : c * (x + l • z) ⬝ᵥ (x + l • z) - Qt t G (x + l • z) ≤ ↑N fun x_1 => (x + l • z) x_1 ^ 2
  grw [E, N.mono (g := fun v => 2 * (x v ^ 2 + l ^ 2 * z v ^ 2)) fun v => by rw [← mul_pow]; exact add_sq_le, N.mul, N.add, N.mul, L] at j
  --> j : c * (x + l • z) ⬝ᵥ (x + l • z) - (Qt t G x + ((2 * l) • x + l ^ 2 • z) ⬝ᵥ (φ - d)) ≤ 2 * ((↑N fun v => x v ^ 2) + l ^ 2 * (1 * (↑n + 1)))
  have Y (y) : 0 ≤ c * y ⬝ᵥ y + l * y ⬝ᵥ d + l ^ 2 * (n + 1) / 2 := by
    have := dot_nonneg ((2 * c) • y + l • d); simp [dotProduct_comm d y, -dot_nonneg] at this
    --> this : 0 ≤ 2 * c * (2 * c * y ⬝ᵥ y + l * y ⬝ᵥ d) + l * (2 * c * y ⬝ᵥ d + l * d ⬝ᵥ d)
    refine nonneg_of_mul_nonneg_left ?_ p; /-> ⊢ 0 ≤ (c * y ⬝ᵥ y + l * y ⬝ᵥ d + l ^ 2 * (↑n + 1) / 2) * c -/ linear_combination this / 4 + l ^ 2 * (D / 2 + dot_nonneg d / 4)
  have y := Y (x + l • z)
  --> y : 0 ≤ c * (x + l • z) ⬝ᵥ (x + l • z) + l * (x + l • z) ⬝ᵥ d + l ^ 2 * (↑n + 1) / 2
  simp [e] at j y; rw [e, div_eq_of_eq_mul (c := l ^ 2 * C ^ 2 * (n + 1)) (by positivity) (by ring)]
  --> j : c * (x ⬝ᵥ x + l * z ⬝ᵥ x + l * (x ⬝ᵥ z + l * z ⬝ᵥ z)) ≤ 2 * ((↑N fun v => x v ^ 2) + l ^ 2 * (↑n + 1)) + (Qt t G x + (-(2 * l * (l * C * (↑n + 1))) + l ^ 2 * z ⬝ᵥ φ - (2 * l * x ⬝ᵥ d + l ^ 2 * z ⬝ᵥ d)))
  --> y : 0 ≤ c * (x ⬝ᵥ x + l * z ⬝ᵥ x + l * (x ⬝ᵥ z + l * z ⬝ᵥ z)) + l * (x ⬝ᵥ d + l * z ⬝ᵥ d) + l ^ 2 * (↑n + 1) / 2
  --> ⊢ l ^ 2 * C ^ 2 * (↑n + 1) - C * (Qt t G x + c * x ⬝ᵥ x) ≤ 2 * C * ↑N fun x_1 => x x_1 ^ 2
  linear_combination C * (j + y + Y x + l ^ 2 * F)
end Bl

lemma Low.bound {F} (L : Low F) (p : 0 < s) : ∃ C > 0, ∀ t, GG t → ∀ c > 0, Gp t c → Ng fun _ G x => F G x - C * Qt t G x - s * x ⬝ᵥ x := by
  induction L generalizing s with
  | add _ _ i j =>
    --> a✝¹ : Low F✝;  a✝ : Low H✝
    --> i : ∀ {s : ℝ}, 0 < s → ∃ C > 0, ∀ (t : ℝ), GG t → ∀ c > 0, Gp t c → Ng fun x G x_1 => F✝ G x_1 - C * Qt t G x_1 - s * x_1 ⬝ᵥ x_1
    --> j : ∀ {s : ℝ}, 0 < s → ∃ C > 0, ∀ (t : ℝ), GG t → ∀ c > 0, Gp t c → Ng fun x G x_1 => H✝ G x_1 - C * Qt t G x_1 - s * x_1 ⬝ᵥ x_1
    --> ⊢ ∃ C > 0, ∀ (t : ℝ), GG t → ∀ c > 0, Gp t c → Ng fun x G x_1 => (fun x G x_2 => F✝ G x_2 + H✝ G x_2) x G x_1 - C * Qt t G x_1 - s * x_1 ⬝ᵥ x_1
    obtain ⟨B, a, i⟩ := i (half_pos p); obtain ⟨C, b, j⟩ := j (half_pos p)
    --> B : ℝ;  a : B > 0
    --> i : ∀ (t : ℝ), GG t → ∀ c > 0, Gp t c → Ng fun x G x_1 => F✝ G x_1 - B * Qt t G x_1 - s / 2 * x_1 ⬝ᵥ x_1
    --> C : ℝ;  b : C > 0
    --> j : ∀ (t : ℝ), GG t → ∀ c > 0, Gp t c → Ng fun x G x_1 => H✝ G x_1 - C * Qt t G x_1 - s / 2 * x_1 ⬝ᵥ x_1
    exact ⟨_, add_pos a b, fun t g c p h => ((i t g c p h).add (j t g c p h)).mono fun _ _ _ => by linarith⟩
  | @sq _ ψ H =>
    --> K✝ : ℕ;  ψ : Fam ℝ;  H : Bl K✝ K✝ ψ
    --> ⊢ ∃ C > 0, ∀ (t : ℝ), GG t → ∀ c > 0, Gp t c → Ng fun x G x_1 => (fun n G x => (x ⬝ᵥ tst G (ψ G)) ^ 2 / (↑n + 1)) x G x_1 - C * Qt t G x_1 - s * x_1 ⬝ᵥ x_1
    obtain ⟨_, φ, H, D⟩ := H.dense (c := √(s / 4)) (by positivity); obtain ⟨C, q, H⟩ := H.rank_one
    --> φ : Fam ℝ;  H✝ : Bl w✝ w✝ φ
    --> D : ∀ (n : ℕ) (G : Gr n) (v : Vt n), |tsr G φ v - tst G (ψ G) v| ≤ √(s / 4);  C : ℝ;  q : C > 0
    --> H : ∀ (t : ℝ), GG t → ∀ c > 0, Gp t c → Ng fun n G x => (x ⬝ᵥ tsr G φ) ^ 2 / (↑n + 1) - C * (Qt t G x + c * x ⬝ᵥ x)
    refine ⟨2 * C, by positivity, fun t g c r h => ((H t g (min c (s / 4 / C)) (by positivity) (h.move g.1 g.1 (by simp))).smul two_pos.le).mono fun n G x => ?_⟩
    --> t : ℝ;  g : GG t;  c : ℝ;  r : c > 0;  h : Gp t c;  n : ℕ;  G : Gr n;  x : Vt n → ℝ
    --> ⊢ … n G x - 2 * C * Qt t G x - s * x ⬝ᵥ x ≤ 2 * ((x ⬝ᵥ tsr G φ) ^ 2 / (↑n + 1) - C * (Qt t G x + min c (s / 4 / C) * x ⬝ᵥ x))
    have := dot_nonneg x
    --> this : 0 ≤ x ⬝ᵥ x
    dsimp only; grw [min_le_right, ← sub_sub_cancel (tsr G φ) (tst _ _), dotProduct_sub, sub_eq_add_neg (x ⬝ᵥ _), add_sq_le, neg_sq, dot_cs x (_ - _), nq_dot (_ - _),
      nq_le (x := _ - _) (D n G), sq_sqrt (by positivity)]; apply le_of_eq; /-> ⊢ 2 * ((x ⬝ᵥ tsr G φ) ^ 2 + x ⬝ᵥ x * (s / 4 * (↑n + 1))) / (↑n + 1) - 2 * C * Qt t G x - s * x ⬝ᵥ x = 2 * ((x ⬝ᵥ tsr G φ) ^ 2 / (↑n + 1) - C * (Qt t G x + s / 4 / C * x ⬝ᵥ x)) -/ field
theorem boot : Gp 1 0 := by
  obtain ⟨c, p, q, H⟩ : ∃ c > 0, c ≤ 1 ∧ ∀ t, GG t → Gp t (c / 2) → Gp t c := by
    obtain ⟨F, L, H⟩ := gap; obtain ⟨C, p, L⟩ := L.bound (s := 1e-99) (by norm_num)
    --> F : FF;  L✝ : Low F
    --> H : ∀ t ∈ Set.Icc 0 1, Ng fun x G x_1 => 1e-98 * x_1 ⬝ᵥ x_1 - Qt t G x_1 - (1 - 4 * 1e-101) * F G x_1
    --> C : ℝ;  p : C > 0
    --> L : ∀ (t : ℝ), GG t → ∀ c > 0, Gp t c → Ng fun x G x_1 => F G x_1 - C * Qt t G x_1 - 1e-99 * x_1 ⬝ᵥ x_1
    have q : 0 < 1 + (1 - 4 * 1e-101) * C := by linarith
    refine ⟨1e-99 / (1 + (1 - 4 * 1e-101) * C), by positivity, (div_le_one q).2 (by linarith), fun t g h =>
      (((H t g.1).add ((L t g _ (by positivity) h).smul (α := 1 - 4 * 1e-101) (by norm_num))).smul (inv_pos.2 q).le).mono fun _ _ x => ?_⟩
    --> t : ℝ;  g : GG t;  h : Gp t (1e-99 / (1 + (1 - 4 * 1e-101) * C) / 2);  x✝¹ : ℕ;  x✝ : Gr x✝¹
    --> x : Vt x✝¹ → ℝ
    --> ⊢ 1e-99 / (1 + (1 - 4 * 1e-101) * C) * x ⬝ᵥ x - Qt t x✝ x ≤ (1 + (1 - 4 * 1e-101) * C)⁻¹ * (1e-98 * x ⬝ᵥ x - Qt t x✝ x - (1 - 4 * 1e-101) * F x✝ x + (1 - 4 * 1e-101) * (F x✝ x - C * Qt t x✝ x - 1e-99 * x ⬝ᵥ x))
    rw [le_inv_mul_iff₀ q, mul_sub, ← mul_assoc, mul_div_cancel₀ _ q.ne']; /-> ⊢ 1e-99 * x ⬝ᵥ x - (1 + (1 - 4 * 1e-101) * C) * Qt t x✝ x ≤ … + … -/ linarith [dot_nonneg x]
  obtain ⟨N, a, b⟩ := ((((lim_div 1).abs.const_mul 37e46).eventually_le_const (u := c / 2) (by simpa)).and
    (((lim_div 1).abs.mul_const ((36 + 1e6 * |KB 6 0|) * (Cap c + 100))).eventually_le_const (u := 2⁻¹) (by simp))).exists
  --> N : ℕ;  a : 37e46 * |1 / (↑N + 1)| ≤ c / 2
  --> b : |1 / (↑N + 1)| * ((36 + 1e6 * |KB 6 0|) * (Cap c + 100)) ≤ 2⁻¹
  suffices ∀ k ≤ N + 1, GG (k / (N + 1)) ∧ Gp (k / (N + 1)) c from have ⟨g, h⟩ := this _ le_rfl; h.move g.1 (by simp) (by simp [N.cast_add_one_ne_zero, p.le])
  --> ⊢ ∀ k ≤ N + 1, GG (↑k / (↑N + 1)) ∧ Gp (↑k / (↑N + 1)) c
  intro k h
  --> k : ℕ;  h : k ≤ N + 1
  induction k with
  --> h : 0 ≤ N + 1  ⊢ GG (↑0 / (↑N + 1)) ∧ Gp (↑0 / (↑N + 1)) c
  | zero => simpa using ⟨⟨by simp, fun ν _ p d h => ⟨p, by simp [h.le]⟩⟩, Ng.zero.mono fun _ _ x => by simp [Qt, EE]; /-> x✝ : Gr x✝¹;  x : Vt x✝¹ → ℝ  ⊢ c * x ⬝ᵥ x ≤ x ⬝ᵥ x -/ nlinarith only [q, dot_nonneg x]⟩
  | succ k i =>
    --> i : k ≤ N + 1 → GG (↑k / (↑N + 1)) ∧ Gp (↑k / (↑N + 1)) c;  h : k + 1 ≤ N + 1
    --> ⊢ GG (↑(k + 1) / (↑N + 1)) ∧ Gp (↑(k + 1) / (↑N + 1)) c
    obtain ⟨g, i⟩ := i (by omega)
    --> g : GG (↑k / (↑N + 1));  i : Gp (↑k / (↑N + 1)) c
    have T : ((k + 1 : ℕ) / (N + 1) : ℝ) ∈ Set.Icc 0 1 := ⟨by positivity, by grw [h]; /-> ⊢ ↑(N + 1) / (↑N + 1) ≤ 1 -/ simp [field]⟩
    rw [show (1 / (N + 1) : ℝ) = (k + 1 : ℕ) / (N + 1) - k / (N + 1) by simp [field]] at a b
    --> b : |↑(k + 1) / (↑N + 1) - ↑k / (↑N + 1)| * ((36 + 1e6 * |KB 6 0|) * (Cap c + 100)) ≤ 2⁻¹
    --> a : 37e46 * |↑(k + 1) / (↑N + 1) - ↑k / (↑N + 1)| ≤ c / 2
    have G : GG _ := ⟨T, fun ν n => (g.2 ν n).step (n.2 _ g.1 c p i) n.1 (by positivity) b⟩
    --> G : GG (↑(k + 1) / (↑N + 1))
    exact ⟨G, H _ G (i.move g.1 T (by linarith only [a]))⟩

-- Left out here: 37 repetitive declarations (int, FB, psi_deriv, …, lower).
end
noncomputable section
open Finset hiding Icc Ico Ioo Ioc Ici Ioi Iic Iio mem_Icc mem_Ico mem_Ioo mem_Ioc mem_Ioi mem_Ici
open Real Filter MeasureTheory Topology
open scoped BigOperators
variable [HF] {n : ℕ} {G : Gr n} {c : ℝ}
lemma weak_dual (H : NP (-Qt 1 G ·) (c * (n + 1))) : bst G ≤ 1 + (dual G + 7 * c) / 4 + 2 * (1 - 𝔼 h, if Lt G (G h) then 1 else 0) := bst_le fun x u => by
  --> ⊢ 1 - obj G x ≤ 1 + (dual G + 7 * c) / 4 + 2 * (1 - 𝔼 h, if Lt G (G h) then 1 else 0)
  obtain ⟨N, a, b⟩ := H
  --> N : Law (Vt n);  a : N.mass ≤ c * (↑n + 1)
  --> b : ∀ (x : Vt n → ℝ), (fun x => -Qt 1 G x) x ≤ ↑N fun x_1 => x x_1 ^ 2
  let y v := (√(pr G v))⁻¹ • x v
  have Y (v) : ∑ k, y v k ^ 2 = (pr G v)⁻¹ := by simp only [sq, ← dotProduct.eq_1]; /-> ⊢ y v ⬝ᵥ y v = (pr G v)⁻¹ -/ simp [y, u, ← mul_inv, pr0]
  have b := sum_le_sum (s := univ) fun k _ => b (y · k)
  --> b : (∑ i, (fun x => -Qt 1 G x) fun x => y x i) ≤ ∑ i, ↑N fun x => y x i ^ 2
  simp only [← N.sum, Qt, sum_neg_distrib, sum_add_distrib, dotProduct, ← sq] at b
  --> b : -(∑ x, ∑ x_1, y x_1 x ^ 2 + ∑ x, ∑ x_1, EE (1 * ρE G (x_1, true)) (y (G (x_1, true)) x) (y (G (x_1, false)) x)) ≤ ↑N fun a => ∑ i, y a i ^ 2
  rw [sum_comm, sum_comm (t := (univ : Finset (Ed n)))] at b; simp only [Y] at b
  --> b : -(∑ x, (pr G x)⁻¹ + ∑ y_1, ∑ x, EE (1 * ρE G (y_1, true)) (y (G (y_1, true)) x) (y (G (y_1, false)) x)) ≤ ↑N fun x => (pr G x)⁻¹
  grw [N.mono (g := fun _ => 7) fun v => by by_cases k : Lt G v; grw [← k.ge]; simp; simp [pr_heavy k], N.const, a] at b
  --> b : … ≤ 7 * (c * (↑n + 1))
  let f h := gE G h + x (G h) ⬝ᵥ x (G (bar h)) + 2 * (1 - if Lt G (G h) then 1 else 0)
  have E (h) : ∑ k, EE (1 * ρE G h) (y (G h) k) (y (G (bar h)) k) ≤ f h + f (bar h) := by
    have := cE_pos G h
    --> this : 0 < cE G h
    simp only [EE, ← sum_div, sum_add_distrib, mul_assoc, ← mul_sum, Y, one_mul, ← dotProduct.eq_1, f, bar_bar, gE, cE_bar, dotProduct_comm _ (x (G h))]
    --> ⊢ (ρE G h ^ 2 * ((pr G (G h))⁻¹ + (pr G (G (bar h)))⁻¹) + 2 * (ρE G h * y (G h) ⬝ᵥ y (G (bar h)))) / (1 - ρE G h ^ 2) ≤ pr G (G h) * cE G h + x (G h) ⬝ᵥ x (G (bar h)) + 2 * (1 - if Lt G (G h) then 1 else 0) + (pr G (G (bar h)) * cE G h + x (G h) ⬝ᵥ x (G (bar h)) + 2 * (1 - if Lt G (G (bar h)) then 1 else 0))
    by_cases k : Lt G (G h) ∧ Lt G (G (bar h))
    --> k : Lt G (G h) ∧ Lt G (G (bar h))
    · have := k.1.spec.1; have := k.2.spec.1
      --> this✝ : 0 < pr G (G h);  this : 0 < pr G (G (bar h))
      rw [ρE_sq]; nth_rw 2 [(cE_eq G h).2]; simp [k, y, ρE, field]; /-> ⊢ cE G h * (pr G (G (bar h)) + pr G (G h)) + 2 * x (G h) ⬝ᵥ x (G (bar h)) ≤ cE G h * pr G (G h) + x (G h) ⬝ᵥ x (G (bar h)) + (cE G h * pr G (G (bar h)) + x (G h) ⬝ᵥ x (G (bar h))) -/ linarith only
    --> k : ¬(Lt G (G h) ∧ Lt G (G (bar h)))
    rw [(not_and_or.1 k).elim ρE_heavy fun k => ρE_bar.symm.trans (ρE_heavy k)]
    --> ⊢ (0 ^ 2 * … + 2 * (0 * y (G h) ⬝ᵥ y (G (bar h)))) / (1 - 0 ^ 2) ≤ …
    grw [← neg_le_of_abs_le (dot_le (u _) (u _))]; simp; grw [← pr0, ← pr0]; clear * - k; /-> ⊢ 0 ≤ 0 * cE G h + -1 + 2 * (1 - if #(str G (G h)) < 37 then 1 else 0) + (0 * cE G h + -1 + 2 * (1 - if #(str G (G (bar h))) < 37 then 1 else 0)) -/ grind
  have : 0 ≤ 𝔼 v, (pr G v)⁻¹ + 4 * 𝔼 h, f h + 7 * c := by
    have := sum_le_sum (s := univ) fun e _ => E (e, true)
    --> this : ∑ i, ∑ k, EE (1 * ρE G (i, true)) (y (G (i, true)) k) (y (G (bar (i, true))) k) ≤ ∑ i, (f (i, true) + f (bar (i, true)))
    simp only [ex_v, ex_h, Fintype.sum_prod_type, Fintype.sum_bool, bar, Bool.not] at this ⊢; generalize ∑ v, (pr G v)⁻¹ = s at *; field_simp; /-> this : ∑ i, ∑ k, EE (1 * ρE G (i, true)) (y (G (i, true)) k) (y (G (i, false)) k) ≤ ∑ i, (f (i, true) + f (i, false));  s : ℝ;  b : -(s + ∑ y_1, ∑ x, EE (1 * ρE G (y_1, true)) (y (G (y_1, true)) x) (y (G (y_1, false)) x)) ≤ 7 * (c * (↑n + 1))  ⊢ 0 * (↑n + 1) ≤ s + ∑ x, (f (x, true) + f (x, false)) + (↑n + 1) * 7 * c -/ linarith
  unfold f at this; ex_lin at this; rw [dual, obj]; /-> this : 0 ≤ 𝔼 v, (pr G v)⁻¹ + 4 * (𝔼 i, gE G i + 𝔼 i, x (G i) ⬝ᵥ x (G (bar i)) + 2 * (1 - 𝔼 i, if Lt G (G i) then 1 else 0)) + 7 * c  ⊢ 1 - 𝔼 h, x (G h) ⬝ᵥ x (G (bar h)) ≤ 1 + (𝔼 v, (pr G v)⁻¹ + 4 * 𝔼 h, gE G h + 7 * c) / 4 + … -/ linarith

theorem upper : ∀ᶠ n in atTop, 𝔼 G : Gr n, bst G ≤ 1.83958679958273426875 := by
  refine whp_le (f := (bst ·.2)) (c := 1.83958679958273426874) (fun _ => bst_le fun _ => obj_ge) ?_ (by norm_num)
  --> ⊢ ∀ᶠ (ω : Sigma Gr) in 𝓦, bst ω.snd ≤ 1.83958679958273426874
  filter_upwards [boot 1e-22 (by norm_num), dual_whp (s := 1) (by simp), ((XS.σ.conv 0).edge (XS.σ.lc 0) fun _ _ => 1).eventually_const_le (u := 1 - 2e-20)
    (by have := Po_tail 36; norm_num at this ⊢; linarith)] with ω a b c
  --> ω : Sigma Gr;  a : NP (fun x => 0 * x ⬝ᵥ x - Qt 1 ω.snd x) (1e-22 * (↑ω.fst + 1))
  --> b : 1 * (dual ω.snd - PHI) ≤ 145e-20;  c : 1 - 2e-20 ≤ 𝔼 h, if Lt ω.snd (ω.snd h) then 1 else 0
  rw [PHI] at b; /-> b : 1 * (dual ω.snd - 3.358347198330937073309891) ≤ 145e-20 -/ linarith [weak_dual (G := ω.2) (a.mono (by simp) le_rfl)]

end
end Numerics
end

section -- A.MainU

open Numerics in
theorem main : Facts → Upper (1.83958679958273426875) := fun h => by
  --> ⊢ Upper 1.83958679958273426875
  have : HF := ⟨h⟩
  rw [Upper, value_eq]
  --> ⊢ Filter.limsup (fun n => Finset.univ.expect fun G => bst G) Filter.atTop ≤ 1.83958679958273426875
  exact Filter.limsup_le_of_le (Filter.isCoboundedUnder_le_of_eventually_le _ lower) upper

end
```
